# The Fröhlich polaron: bounds proved in Lean

## Problem

I want a rigorous lower bound on the ground-state energy of the Fröhlich polaron, an electron that polarizes an ionic crystal as it moves, at the intermediate coupling α = 3, which is typical of the alkali halides. The electron's band mass, the frequency of the optical phonons and ħ are all 1. The Hamiltonian is p²/2 + ∫ a†(y) a(y) dy − √(α/(√2 π³)) ∫ (a(y) + a†(y))/|r − y|² dy, where r is the electron's position and a†(y) creates a phonon at y. It has no cutoff, and there may be any number of phonons. The known value, from my own diagrammatic Monte Carlo calculation, is -3.168.

## Result

The exact value is between -3.170626759 and -3.170564601. The bounds differ by 0.002% of the size of the lower one. The known value quoted above is only approximate.

## The claim in Lean 4

```lean
import Mathlib

open MeasureTheory

abbrev Space := EuclideanSpace ℝ (Fin 3)

/-- Fröhlich's coupling constant α. -/
noncomputable def coupling : ℝ := 3

/-- `ψ n (r, y)` is the amplitude for the electron to be at `r`, with `n` phonons at `y`. -/
abbrev Amplitudes := (n : ℕ) → Space × (Fin n → Space) → ℝ

/-- `ψ` is a normalised state with fewer than `M` phonons, which are bosons. -/
def IsState (M : ℕ) (ψ : Amplitudes) : Prop :=
  (∀ n, ContDiff ℝ (⊤ : ℕ∞) (ψ n) ∧ HasCompactSupport (ψ n)) ∧ (∀ n, M ≤ n → ψ n = 0) ∧
    (∀ (n : ℕ) (i j : Fin n) r y, ψ n (r, y ∘ Equiv.swap i j) = ψ n (r, y)) ∧
    (∑ n ∈ Finset.range M, ∫ x, ψ n x ^ 2) = 1

/-- The electron's kinetic energy in the part of `ψ` that has `n` phonons. -/
noncomputable def kinetic (ψ : Amplitudes) (n : ℕ) : ℝ :=
  1 / 2 * ∫ x, ∑ k, fderiv ℝ (ψ n) x (EuclideanSpace.single k 1, 0) ^ 2

/-- The matrix element for the electron to absorb one of `n + 1` phonons. -/
noncomputable def absorption (ψ : Amplitudes) (n : ℕ) : ℝ :=
  √(coupling / (√2 * Real.pi ^ 3)) * √(n + 1) *
    ∫ x : Space × (Fin n → Space), ∫ y : Space,
      ψ n x * ψ (n + 1) (x.1, Fin.cons y x.2) / ‖x.1 - y‖ ^ 2

noncomputable def energy (M : ℕ) (ψ : Amplitudes) : ℝ :=
  ∑ n ∈ Finset.range M, (kinetic ψ n + n * (∫ x, ψ n x ^ 2) - 2 * absorption ψ n)

/-- Every state, with any number of phonons, has energy at least `bound`. -/
def Claim (bound : ℝ) : Prop :=
  ∀ M ψ, IsState M ψ → bound ≤ energy M ψ
```

## Numerical facts

These assertions were checked in ball arithmetic. The proof assumes them, as the proposition `Facts` about exact real numbers, with their definitions in the namespace `Numerics`. A body of `...` stands for an array in the certificate.

```python
bits = 128
# Finite facts for the bound on the polaron's energy.  solver/README.md explains the argument.
# "Untrusted" means that the proof uses nothing about a function except what is asserted.
alpha = real(3)
lowerBound = -3.170626759
upperBound = -3.170564601
def sizes(i: Nat) -> Nat: ...
def params(i: Nat) -> Real: ...

# ---- Clebsch-Gordan and recoupling coefficients ----
SM = sizes(0)
@table(2 * SM + 2)
def sfac(n: Nat) -> Real:
    return sqrt(factorial(n))
@table(2 * SM + 2, 2 * SM + 2)
def bino(n: Nat, k: Nat) -> Real:
    return choose(n, k)
def cgRaw(a: Nat, b: Nat, J: Nat, i: Nat, j: Nat) -> Real:
    c = a + b - J
    return sfac(i) * sfac(2 * a - i) * (sfac(j) * sfac(2 * b - j)) * (sfac(i + j - c) * sfac(2 * J + c - i - j)) * sum((bino(c, c - j + k) if (c - j + k) % 2 == 0 else -bino(c, c - j + k)) * (bino(a + J - b, i - (c - j + k)) * bino(b + J - a, j + (c - j + k) - c)) for k in range(min(c, i) + 1 - (c - j))) if i <= 2 * a and j <= 2 * b and c <= i + j and i + j <= c + 2 * J else 0
@table(SM, SM, SM)
def cgScale(a: Nat, b: Nat, J: Nat) -> Real:
    return 1 / sqrt(sum(cgRaw(a, b, J, a + u - (J + b), 2 * b - u) ** 2 if J + b <= a + u else 0 for u in range(2 * b + 1))) if J <= a + b and a <= b + J and b <= a + J else 0
# The projections are xp - xn and yp - yn.
def ncg(a: Nat, b: Nat, J: Nat, xp: Nat, xn: Nat, yp: Nat, yn: Nat) -> Real:
    return cgScale(a, b, J) * cgRaw(a, b, J, a + xn - xp, b + yn - yp) if (J <= a + b and a <= b + J and b <= a + J) and xp <= a + xn and yp <= b + yn else 0
def sw0(j: Nat, l: Nat, L: Nat, J: Nat, a: Nat, K: Nat) -> Real:
    return sum(ncg(a, L, J, J + L, u, u, L) * ncg(j, L, K, K + L, u, u, L) * ncg(j, l, a, K + L, u, J, K) if K + L <= j + u and J + L <= a + u else 0 for u in range(2 * L + 1)) / ncg(K, l, J, K, 0, J, K) if (J <= K + l and K <= l + J and l <= K + J) and (J <= a + L and a <= L + J and L <= a + J) and (K <= j + L and j <= L + K and L <= j + K) and (a <= j + l and j <= l + a and l <= j + a) else 0
C1 = sizes(1)
C2 = sizes(2)
@table(C1, C1, C1, C1, C1, C1)
def sw1(l: Nat, L: Nat, J: Nat, K: Nat, a: Nat, j: Nat) -> Real:
    return sw0(j, l, L, J, a, K)
@table(C2, C2, 2, 3, 3, C2)
def sw2(l: Nat, L: Nat, J: Nat, K: Nat, a: Nat, j: Nat) -> Real:
    return sw0(j, l, L, J, L + 1 - a, l + 1 - K)
def nsw(j: Nat, l: Nat, L: Nat, J: Nat, a: Nat, K: Nat) -> Real:
    return sw2(l, L, J, l + 1 - K, L + 1 - a, j) if J < 2 and K <= l + 1 and a <= L + 1 and l <= K + 1 and L <= a + 1 and max(j, max(l, L)) < C2 else sw1(l, L, J, K, a, j) if max(max(j, max(l, L)), max(J, max(a, K))) < C1 else sw0(j, l, L, J, a, K)
def own0(a: Nat, M: Nat, l: Nat, L: Nat, J: Nat, K: Nat) -> Real:
    return sum(ncg(a, L, J, J + L, u, u, L) * ncg(a, M, K, J + L, u, K + u, J + L) * ncg(M, l, L, K + u, J + L, J, K) if J + L <= a + u else 0 for u in range(2 * L + 1)) / ncg(K, l, J, K, 0, J, K) if (J <= K + l and K <= l + J and l <= K + J) and (L <= M + l and M <= l + L and l <= M + L) else 0
def nzz(K: Nat) -> Real:
    return ncg(K, K, 0, 0, 0, 0, 0)
def nk1(K: Nat, l: Nat) -> Real:
    return ncg(K, K, 0, K, 0, 0, K) * ncg(K, 1, l, 0, K, 1, 0) / ncg(K, l, 1, K, 0, 1, K)
def nk0(K: Nat, l: Nat) -> Real:
    return ncg(K, l, 1, K, 0, 1, K) / (-ncg(K, K, 0, K, 0, 0, K) * ncg(l, 1, K, 1, K, 0, 1))
def nlower(l: Nat) -> Real:
    return -(real(l) + 1) / ((2 * real(l) + 3) * ncg(l + 1, 1, l, l + 1, 0, 0, 1))
@table(SM)
def nnu(l: Nat) -> Real:
    return prod((real(k) + 1) / (2 * real(k) + 3) for k in range(l))
@table(SM - 1)
def low(l: Nat) -> Real:
    return nlower(l)

# ---- Sums of Gaussians: the displacement (base 0) and the modes of the sum of squares ----
@table(sizes(3))
def gam(n: Nat) -> Real:
    return 8 * pi * sqrt(pi) * prod(real(k) + 3 / 2 for k in range(n))
def gmom(n: Nat, s: Real) -> Real:
    return gam(n) / (s ** (n + 1) * sqrt(s))
NF = sizes(4)
NZ = sizes(5)
SL = sizes(6)
def fb(p: Nat) -> Real: ...
def bc(z: Nat, p: Nat) -> Real: ...
assert all(0 < fb(p) for p in range(NF))
@table(NZ, SL + 3, NF)
def BW(z: Nat, n: Nat, p: Nat) -> Real:
    return sum(0 if bc(z, q) == 0 else bc(z, q) * gmom(n, fb(p) + fb(q)) for q in range(NF))
@table(NZ, NZ, SL + 3)
def BM(y: Nat, z: Nat, n: Nat) -> Real:
    return sum(bc(y, p) * BW(z, n, p) for p in range(NF))
Qf = BM(0, 0, 0) + BM(0, 0, 1) / 2
Vf = sum(bc(0, p) * (sqrt(alpha / (sqrt(2) * pi ** 3)) * (4 * pi * sqrt(pi)) / fb(p)) for p in range(NF))
tiny = params(0)
assert 0 < tiny and show(alpha - 2 * Vf + Qf) <= tiny ** 2 / 4
SR = sizes(7)
def sAll(l: Nat) -> Nat: ...
def sIn(l: Nat) -> Nat: ...
def sBase(l: Nat, i: Nat) -> Nat: ...
def sShift(l: Nat, i: Nat) -> Nat: ...
def sUp(l: Nat, i: Nat) -> Nat: ...
def sDown(l: Nat, i: Nat) -> Nat: ...
def sMom(l: Nat, i: Nat, k: Nat, j: Nat, n: Nat) -> Real:
    return BM(sBase(l, i), sBase(k, j), sShift(l, i) + (n + sShift(k, j)))
@table(SL, SR, SR)
def sR(l: Nat, i: Nat, j: Nat) -> Real:
    return (nnu(l) * sMom(l, i, l, j, l) - sum(sR(l, k, i) * sR(l, k, j) for k in range(i))) / sqrt(nnu(l) * sMom(l, i, l, i, l) - sum(sR(l, k, i) * sR(l, k, i) for k in range(i)))
@table(SL, SR, SR)
def sT(l: Nat, i: Nat, j: Nat) -> Real:
    return ((real(1) if i == j else 0) - sum(sR(l, k, i) * sT(l, k, j) for k in range(i))) / sR(l, i, i)
assert 1 < SL and sizes(8) < sAll(1) and sBase(1, sizes(8)) == 0 and sShift(1, sizes(8)) == 0 and all(sIn(l) <= sAll(l) and all(0 < sR(l, i, i) for i in range(sAll(l))) and all(l + 1 < SL and (sUp(l, i) < sAll(l + 1) and sBase(l + 1, sUp(l, i)) == sBase(l, i) and sShift(l + 1, sUp(l, i)) == sShift(l, i)) and (l == 0 or sDown(l, i) < sAll(l - 1) and sBase(l - 1, sDown(l, i)) == sBase(l, i) and sShift(l - 1, sDown(l, i)) == sShift(l, i) + 1) for i in range(sIn(l))) for l in range(SL))
@table(SL, SR, SL, SR, SL + 1)
def sX(l: Nat, i: Nat, k: Nat, q: Nat, n: Nat) -> Real:
    return (sMom(l, i, k, q, n) - sum(sR(l, p, i) * sX(l, p, k, q, n) for p in range(i))) / sR(l, i, i)
def sUM(l: Nat, i: Nat, k: Nat, j: Nat, n: Nat) -> Real:
    return sum(sT(k, j, q) * sX(l, i, k, q, n) for q in range(sAll(k)))
@table(SL, SR, SL, SR)
def sD(l: Nat, i: Nat, k: Nat, j: Nat) -> Real:
    return nnu(l) * sUM(l, i, k, j, l) if l == k + 1 else low(l) * (nnu(l) * sUM(l, i, k, j, l + 1)) if k == l + 1 else 0
@table(SR)
def sA(i: Nat) -> Real:
    return nnu(1) * sX(1, i, 1, sizes(8), 1)

# ---- The sum of squares.  Letter 0 is 1, 2k+1 creates mode k, 2k+2 destroys it, and the last three are P. ----
NM = sizes(9)
MI = sizes(10)
NI = 2 * MI + 1
NB = 2 * NM + 4
M0 = sizes(11)
def ml(k: Nat) -> Nat: ...
def mi(k: Nat) -> Nat: ...
def mu(k: Nat) -> Nat: ...
def mFirst(l: Nat, i: Nat) -> Nat: ...
assert MI <= NM and all(ml(k) < SL and mi(k) < sAll(ml(k)) and mu(k) < 2 * ml(k) + 1 and mFirst(ml(k), mi(k)) + mu(k) == k for k in range(NM)) and all(mi(k) < sIn(ml(k)) for k in range(MI)) and all(mFirst(l, i) + u < NM and ml(mFirst(l, i) + u) == l and mi(mFirst(l, i) + u) == i and mu(mFirst(l, i) + u) == u for l in range(SL) for i in range(sAll(l)) for u in range(2 * l + 1))
def wW(m: Nat) -> Real: ...
def wEta(m: Nat) -> Real: ...
def wMu(m: Nat) -> Real: ...
def wClass(c: Nat, d: Nat) -> Nat: ...
def wRow(c: Nat, d: Nat, J: Nat) -> Nat: ...
def wCoef(c: Nat, d: Nat, J: Nat) -> Real: ...
def root1(m: Nat, i: Nat, j: Nat) -> Real: ...
def root2(m: Nat, d: Nat, j: Nat) -> Real: ...
shiftS = params(1)
slack = params(2)
coer = params(3)
floorW = params(4)
def conj(a: Nat) -> Nat:
    return 0 if a == 0 else 4 * NM + 4 - a if 2 * NM < a else a + 1 if a % 2 == 1 else a - 1
def after(a: Nat, n: Nat) -> Nat:
    return n if a == 0 or 2 * NM < a else n + 1 if a % 2 == 1 else n - 1
def modeA(k: Nat, q: Nat) -> Real:
    return sA(mi(k)) if ml(k) == 1 and mu(k) == q else 0
def vecP(q: Nat, d: Nat) -> Real:
    return real(1) if d == 2 * NM + 1 + q else 0
def vecG(q: Nat, d: Nat) -> Real:
    return modeA(d // 2, q) if d <= 2 * NM and d % 2 == 1 else 0
def vecA(q: Nat, d: Nat) -> Real:
    return (real(1) if q == 1 else -1) * vecG(2 - q, conj(d))
def quadH(m: Nat, e: Nat, d: Nat) -> Real:
    return (m * (1 - wMu(m) - slack) + shiftS - wW(m) - slack if e == 0 and d == 0 else 0) + (wMu(min(m + 1, M0)) if e == d and d != 0 and d % 2 == 0 and d <= 2 * NM else 0) + sum((1 - wEta(m)) / 2 * ((vecP(q, e) + 2 * vecA(q, e)) * (vecP(q, d) + 2 * vecA(q, d))) + (-1) * (vecA(q, e) * vecA(q, d)) + 1 / 2 * (vecG(q, e) * vecA(q, d)) + 1 / 2 * (vecA(q, e) * vecG(q, d)) + (-slack) * (vecP(q, e) * vecP(q, d)) for q in range(3))
def localZ(m: Nat, e: Nat, d: Nat) -> Real:
    return sum(root2(m, e, j) * root2(m, d, j) for j in range(NI)) if (m < M0 and e < NI) and (m < M0 and d < NI) else 0
def squares(m: Nat, b: Nat, e: Nat, c: Nat, d: Nat) -> Real:
    return sum(wCoef(b, e, J) * wCoef(c, d, J) * sum(root1(m, wRow(b, e, J), j) * root1(m, wRow(c, d, J), j) for j in range(sizes(13))) for J in range(sizes(12))) if wClass(b, e) < 100 and wClass(b, e) == wClass(c, d) else 0
def gramX(m: Nat, b: Nat, e: Nat, c: Nat, d: Nat) -> Real:
    return ((quadH(m, e, d) - m * localZ(m, e, d) if c == 0 else localZ(m + 1, e, d) if c % 2 == 0 else 0) if b == c else 0) - squares(m, b, e, c, d)
def word(n: Nat, a: Nat, b: Nat, c: Nat, d: Nat) -> Real:
    g = gramX(min(after(c, after(d, n)), M0), conj(b), conj(a), c, d)
    return -g if 2 * NM < a and a % 2 == 1 else g
# The coefficient of letter g in the commutator of P with a creation operator, and then with any letter.
def comCr(q: Nat, k: Nat, g: Nat) -> Real:
    return sD(ml(g // 2), mi(g // 2), ml(k), mi(k)) * ncg(ml(k), 1, ml(g // 2), mu(k), ml(k), q, 1) if (g <= 2 * NM and g % 2 == 1) and mu(g // 2) + ml(k) + 1 == mu(k) + q + ml(g // 2) else 0
@table(3, NB, NB)
def comP(q: Nat, d: Nat, g: Nat) -> Real:
    return 0 if d == 0 or 2 * NM < d else comCr(q, (d - 1) // 2, g) if d % 2 == 1 else (-1 if q == 1 else real(1)) * comCr(2 - q, (d - 1) // 2, conj(g))
# A word is dead if it destroys a phonon when there is none.
def kills(a: Nat, n: Nat) -> Nat:
    return 1 if n == 0 and a != 0 and a <= 2 * NM and a % 2 == 0 else 0
def meets(a: Nat, b: Nat) -> Nat:
    return 1 if b % 2 == 1 and a == b + 1 else 0
def dead(n: Nat, a: Nat, b: Nat, c: Nat, d: Nat) -> Nat:
    return 1 if n < M0 + 2 and (kills(d, n) == 1 or kills(c, after(d, n)) == 1 or kills(b, after(c, after(d, n))) == 1 or kills(a, after(b, after(c, after(d, n)))) == 1 or n < kills(a, 0) + kills(b, 0) + kills(c, 0) + kills(d, 0) and max(max(a, b), max(c, d)) <= 2 * NM and meets(a, b) + meets(a, c) + meets(a, d) + meets(b, c) + meets(b, d) + meets(c, d) == 0) else 0
# What is left of the identity on n phonons, after its words are sorted.  z weights the quadratic words.
def leftover(n: Nat, z: Real) -> Real:
    @table(NI, NI, NI, NI)
    def t0(a: Nat, b: Nat, c: Nat, d: Nat) -> Real:
        return word(n, a, b, c, d)
    @table(NI, NI, NI, NI)
    def t1(a: Nat, b: Nat, c: Nat, d: Nat) -> Real:
        return t0(a, b, c, d) + t0(b, a, c, d) if a < b else t0(a, b, c, d) + (sum(t0(2 * u + 2, 2 * u + 1, c, d) for u in range(MI)) if a == 0 else 0) if a == b else 0
    @table(NI, NI, NI, NI)
    def t2(a: Nat, b: Nat, c: Nat, d: Nat) -> Real:
        return t1(a, b, c, d) + t1(a, c, b, d) if b < c else t1(a, b, c, d) + (sum(t1(a, 2 * u + 2, 2 * u + 1, d) for u in range(MI)) if b == 0 else 0) if b == c else 0
    @table(NI, NI, NI, NI)
    def t3(a: Nat, b: Nat, c: Nat, d: Nat) -> Real:
        return t2(a, b, c, d) + t2(a, b, d, c) if c < d else t2(a, b, c, d) + (sum(t2(a, b, 2 * u + 2, 2 * u + 1) for u in range(MI)) if c == 0 else 0) if c == d else 0
    @table(NI, NI, NI, NI)
    def t4(a: Nat, b: Nat, c: Nat, d: Nat) -> Real:
        return t3(a, b, c, d) + t3(b, a, c, d) if a < b else t3(a, b, c, d) + (sum(t3(2 * u + 2, 2 * u + 1, c, d) for u in range(MI)) if a == 0 else 0) if a == b else 0
    @table(NI, NI, NI, NI)
    def t5(a: Nat, b: Nat, c: Nat, d: Nat) -> Real:
        return t4(a, b, c, d) + t4(a, c, b, d) if b < c else t4(a, b, c, d) + (sum(t4(a, 2 * u + 2, 2 * u + 1, d) for u in range(MI)) if b == 0 else 0) if b == c else 0
    @table(NI, NI, NI, NI)
    def t6(a: Nat, b: Nat, c: Nat, d: Nat) -> Real:
        return t5(a, b, c, d) + t5(b, a, c, d) if a < b else t5(a, b, c, d) + (sum(t5(2 * u + 2, 2 * u + 1, c, d) for u in range(MI)) if a == 0 else 0) if a == b else 0
    @table(NI, NI, NI, NI)
    def t7(a: Nat, b: Nat, c: Nat, d: Nat) -> Real:
        return t6(a, b, c, d) + t6(b, a, c, d) if a < b else t6(a, b, c, d) + (sum(t6(2 * u + 2, 2 * u + 1, c, d) for u in range(MI)) if a == 0 else 0) if a == b else 0
    @table(NI, NI, NI, NI)
    def t8(a: Nat, b: Nat, c: Nat, d: Nat) -> Real:
        return t7(a, b, c, d) + t7(a, c, b, d) if b < c else t7(a, b, c, d) + (sum(t7(a, 2 * u + 2, 2 * u + 1, d) for u in range(MI)) if b == 0 else 0) if b == c else 0
    @table(NI, NI, NI, NI)
    def t9(a: Nat, b: Nat, c: Nat, d: Nat) -> Real:
        return t8(a, b, c, d) + t8(a, b, d, c) if c < d else t8(a, b, c, d) + (sum(t8(a, b, 2 * u + 2, 2 * u + 1) for u in range(MI)) if c == 0 else 0) if c == d else 0
    @table(NI, NI, NI, NI)
    def t10(a: Nat, b: Nat, c: Nat, d: Nat) -> Real:
        return t9(a, b, c, d) + t9(b, a, c, d) if a < b else t9(a, b, c, d) + (sum(t9(2 * u + 2, 2 * u + 1, c, d) for u in range(MI)) if a == 0 else 0) if a == b else 0
    @table(NI, NI, NI, NI)
    def t11(a: Nat, b: Nat, c: Nat, d: Nat) -> Real:
        return t10(a, b, c, d) + t10(a, c, b, d) if b < c else t10(a, b, c, d) + (sum(t10(a, 2 * u + 2, 2 * u + 1, d) for u in range(MI)) if b == 0 else 0) if b == c else 0
    @table(NI, NI, NI, NI)
    def t12(a: Nat, b: Nat, c: Nat, d: Nat) -> Real:
        return t11(a, b, c, d) + t11(b, a, c, d) if a < b else t11(a, b, c, d) + (sum(t11(2 * u + 2, 2 * u + 1, c, d) for u in range(MI)) if a == 0 else 0) if a == b else 0
    @table(3, NI, NI)
    def tw(q: Nat, c: Nat, d: Nat) -> Real:
        return 0 if c == 0 else word(n, 2 * NM + 1 + q, 0, c, d)
    def tg(a: Nat, b: Nat, c: Nat, d: Nat) -> Real:
        return (t12(a, b, c, d) if a < NI and d < NI else word(n, a, b, c, d)) - (tw(a - (2 * NM + 1), c, d) if b == 0 and 2 * NM < a and d < NI else 0) + (tw(d - (2 * NM + 1), a, b) if c == 0 and 2 * NM < d and a < NI else 0)
    def tx(a: Nat, c: Nat, d: Nat) -> Real:
        return word(n, a, 0, c, d) if NI <= a and a <= 2 * NM and c != 0 else 0
    def tf(a: Nat, b: Nat, c: Nat, d: Nat) -> Real:
        return tg(a, b, c, d) - (tx(a, c, d) if b == 0 and d < NI else 0) + (tx(d, a, b) if a < NI and c == 0 else 0) if b == 0 or c == 0 else tg(a, b, c, d)
    @table(NB, NB)
    def tq(a: Nat, d: Nat) -> Real:
        return tf(a, 0, 0, d) + (tf(0, 0, a, d) if a < NI and a != 0 else 0) + (sum(tw(q, c, d) * comP(q, c, a) for q in range(3) for c in range(NI)) if d < NI else 0) + (sum(tw(q, a, c) * comP(q, c, d) for q in range(3) for c in range(NI)) if a < NI else 0)
    def ty(a: Nat, d: Nat) -> Real:
        return tq(a, d) if d < a and d <= 2 * NM and (a <= 2 * NM or d == 0 or mi((d - 1) // 2) < sIn(ml((d - 1) // 2))) else 0
    return sum(0 if b == 0 and (c == 0 or a == 0) else 0 if dead(n, a, b, c, d) == 1 else abs(tf(a, b, c, d)) for a in range(NB) for b in range(NI) for c in range(NI) for d in range(NB)) + z * sum(0 if dead(n, a, 0, 0, d) == 1 else abs(tq(a, d) - ty(a, d) + ty(d, a) + (sum(ty(b, c) * (comP(b - (2 * NM + 1), c, d) if 2 * NM < b else real(1) if d == 0 and c % 2 == 1 and b == c + 1 else 0) for b in range(NB) for c in range(NB)) if a == 0 else 0)) for a in range(NB) for d in range(NB))
assert wMu(M0) + slack <= 1 and leftover(M0 + 2, 0) <= 0 and show(sum((real(n) + 3) * leftover(n, 1) for n in range(M0 + 3))) + coer <= slack
assert 0 < coer and 0 < M0 and all(0 <= wMu(m) and 0 < wEta(m) and 0 <= wW(m) + floorW and (m == 0 or 0 < wW(m)) for m in range(M0 + 1))

# ---- The radial functions of the trial state.  Their coefficients rc are untrusted. ----
NL = sizes(14)
NR = sizes(15)
NP = sizes(16)
N0 = sizes(17)
def rFirst(l: Nat) -> Nat: ...
def rCount(l: Nat) -> Nat: ...
def rPow(l: Nat) -> Nat: ...
def rPole(l: Nat, j: Nat) -> Real: ...
def rHead(l: Nat) -> Nat: ...
def rRec(l: Nat, i: Nat, k: Nat) -> Real: ...
def rFilter(odd: Nat, m: Nat) -> Real: ...
@table(NP + 100)
def rk(p: Nat) -> Real:
    return exp(params(6) + params(7) * (real(p) - 50))
@table(NP)
def rb(p: Nat) -> Real:
    return N0 / (2 * rk(p + 50) ** 2)
@table(NL + 3, NR, NP + 100)
def rVal(l: Nat, i: Nat, p: Nat) -> Real:
    s = rk(p) ** 2
    return 0 if p < rFirst(l) or rFirst(l) + rCount(l) + 100 < p else rRec(l, 0, 0) * rk(p) ** l / prod(s + rPole(l, j) for j in range(rHead(l))) if i == 0 else ((rRec(l, i, 0) * s + rRec(l, i, 1)) * rVal(l, i - 1, p) + (0 if i < 2 else rRec(l, i, 2) * (s + rPole(l, rHead(l) + i - 3)) * rVal(l, i - 2, p))) / (s + rPole(l, rHead(l) + i - 1))
@table(2, NP)
def rScale(odd: Nat, p: Nat) -> Real:
    return exp(N0 / 2) / (rk(p + 50) ** (N0 + 1 + odd) * sqrt(32 * pi))
@table(NL + 3, NR, NP)
def rc0(l: Nat, i: Nat, p: Nat) -> Real:
    return rScale(l % 2, rFirst(l) + p) / sqrt(nnu(l)) * sum(rFilter(l % 2, m) * rVal(l, i, rFirst(l) + p + m) for m in range(101)) if p < rCount(l) else 0
def rMix(l: Nat, i: Nat, j: Nat) -> Real: ...
@table(NL + 3, NR, NP)
def rc(l: Nat, i: Nat, p: Nat) -> Real:
    return sum(rMix(l, i, j) * rc0(l, j, p) for j in range(NR)) if p < rCount(l) else 0
@table(4, NP, NP)
def rG(n: Nat, p: Nat, q: Nat) -> Real:
    return gmom(N0 + n, rb(p) + rb(q))
# Kind e pairs channel l with channel l + (e - 1), through the power l + (e + 1) // 2 of the Laplacian.
@table(NL + 3, 4, NR, NP)
def rW(l: Nat, e: Nat, j: Nat, p: Nat) -> Real:
    k = l + (e - 1)
    return sum(rc(k, j, q) * rG(rPow(l) + (l + (e + 1) // 2 + rPow(k)) - N0, rFirst(l) + p, rFirst(k) + q) for q in range(rCount(k))) if k < NL + 3 and p < rCount(l) else 0
@table(NL + 3, 4, NR, NR)
def rM(l: Nat, e: Nat, i: Nat, j: Nat) -> Real:
    return sum(rc(l, i, p) * rW(l, e, j, p) for p in range(rCount(l)))
@table(NL + 3, NR, NR)
def rR(l: Nat, i: Nat, j: Nat) -> Real:
    return (nnu(l) * rM(l, 0, i, j) - sum(rR(l, k, i) * rR(l, k, j) for k in range(i))) / sqrt(nnu(l) * rM(l, 0, i, i) - sum(rR(l, k, i) * rR(l, k, i) for k in range(i)))
@table(NL + 3, NR, NR)
def rT(l: Nat, i: Nat, j: Nat) -> Real:
    return ((real(1) if i == j else 0) - sum(rR(l, k, i) * rT(l, k, j) for k in range(i))) / rR(l, i, i)
assert all(all(0 < rb(rFirst(l) + p) for p in range(rCount(l))) and N0 <= 2 * rPow(l) + l and all(0 < rR(l, i, i) for i in range(NR)) for l in range(NL + 3))
@table(NL + 3, 4, NR, NR)
def rH(l: Nat, e: Nat, p: Nat, j: Nat) -> Real:
    return sum(rT(l + (e - 1), j, q) * rM(l, e, p, q) for q in range(NR)) if l + (e - 1) < NL + 3 else 0
@table(NL + 3, 4, NR, NR)
def UM(l: Nat, e: Nat, i: Nat, j: Nat) -> Real:
    return sum(rT(l, i, p) * rH(l, e, p, j) for p in range(NR))
@table(3, NP)
def rF(l: Nat, p: Nat) -> Real:
    return sum(bc(0, q) * gmom(rPow(l) + max(l, 1), rb(rFirst(l) + p) + fb(q)) for q in range(NF)) if p < rCount(l) else 0
@table(3, NR)
def UF(l: Nat, i: Nat) -> Real:
    return sum(rT(l, i, j) * sum(rc(l, j, p) * rF(l, p) for p in range(rCount(l))) for j in range(NR))
# Sources in channel l: the momentum applied to shell t of channel l - 1 (e = 0) or l + 1 (e = 1), or to f (e = 2).
def BD(l: Nat, i: Nat, e: Nat, t: Nat) -> Real:
    return nnu(l) * ((0 if l == 0 else UM(l - 1, 2, t, i)) if e == 0 else low(l) * UM(l, 2, i, t) if e == 1 else UF(1, i) if l == 1 else 0)
def BH(l: Nat, e: Nat, t: Nat, g: Nat, u: Nat) -> Real:
    return nnu(l) * (0 if e == 0 and l == 0 or g == 2 and l != 1 else (UM(l - 1, 1, t, u) if g == 0 else low(l) * UM(l - 1, 3, t, u) if g == 1 else UF(0, t)) if e == 0 else low(l) * (low(l) * UM(l + 1, 1, t, u) if g == 1 else UF(2, t)) if e == 1 else BM(0, 0, 1))
def share(i: Nat, e: Nat, t: Nat) -> Real:
    return 1 if e < 2 or t <= i else 1 / 2 if t == i + 1 else 0
@table(2, NL + 1, 3)
def scale(J: Nat, l: Nat, e: Nat) -> Real:
    return 1 / nzz(1) if e == 2 else 0 if l + e == 0 else nk0(l, l + 2 * e - 1) / 2 if J == 0 else nk1(l + 2 * e - 1, l)
@table(2, NL + 1, NR, 3, NR + 1)
def DS(J: Nat, l: Nat, i: Nat, e: Nat, t: Nat) -> Real:
    return scale(J, l, e) * (share(i, e, t) * BD(l, i, e, t)) if t < NR + e // 2 else 0
@table(2, NL + 1, 3, NR + 1, 3, NR + 1)
def KS(J: Nat, l: Nat, e: Nat, t: Nat, g: Nat, u: Nat) -> Real:
    return scale(J, l, e) * scale(J, l, g) * ((BH(l, e, t, g, u) if e <= g else BH(l, g, u, e, t)) + sum((share(i, e, t) * share(i, g, u) - 1) * (BD(l, i, e, t) * BD(l, i, g, u)) for i in range(NR))) if t < NR + e // 2 and u < NR + g // 2 else 0
@table(NR)
def AV(i: Nat) -> Real:
    return BD(1, i, 2, 0)
outerA = BH(1, 2, 0, 2, 0) - sum(AV(i) ** 2 for i in range(NR))
@table(NR)
def pairW(t: Nat) -> Real:
    return AV(t) ** 2 * (sum((share(i, 2, t + 1) * AV(i)) ** 2 for i in range(NR)) + outerA)
pairAll = sum(pairW(t) for t in range(NR)) + outerA ** 2 / 4

# ---- Level h has hm phonons in one shell of spin hl.  Its hn multiplets have spins hs. ----
NH = sizes(18)
def hl(h: Nat) -> Nat: ...
def hm(h: Nat) -> Nat: ...
def hn(h: Nat) -> Nat: ...
def hs(h: Nat, v: Nat) -> Nat: ...
def hp(h: Nat, v: Nat) -> Nat: ...
def hOne(l: Nat) -> Nat: ...
@table(NH, sizes(19), sizes(20))
def cfp(h: Nat, v: Nat, q: Nat) -> Real:
    def top(z: Nat) -> Real:
        return 0 if h == 0 else (real(1) if hp(h, v) == z else 0) + sum(cfp(h - 1, hp(h, v), r) * cfp(h - 1, z, r) * nsw(hs(h - 2, r), hl(h), hl(h), hs(h, v), hs(h - 1, hp(h, v)), hs(h - 1, z)) for r in range(hn(h - 2))) - sum(cfp(h, u, hp(h, v)) * cfp(h, u, z) if hs(h, u) == hs(h, v) else 0 for u in range(v))
    return 1 if hm(h) < 2 else top(q) / sqrt(top(hp(h, v))) if v < hn(h) and q < hn(h - 1) and (hs(h, v) <= hs(h - 1, q) + hl(h) and hs(h - 1, q) <= hl(h) + hs(h, v) and hl(h) <= hs(h - 1, q) + hs(h, v)) else 0
assert all(hl(h) < NL and hm(h) <= h and (hm(h) == 0 or hl(h - 1) == hl(h) and hm(h - 1) + 1 == hm(h)) and (hn(h) == 1 and hs(h, 0) == hm(h) * hl(h) if hm(h) < 2 else choose(2 * hl(h) + hm(h), hm(h)) <= sum(2 * hs(h, v) + 1 for v in range(hn(h))) and all(hp(h, v) < hn(h - 1) and 0 < cfp(h, v, hp(h, v)) for v in range(hn(h)))) and (hl(h) != 0 or hn(h) == 1 and hs(h, 0) == 0) for h in range(NH))

# ---- An angular type is a chain of levels, without the s waves.  It has dimT(t, J) multiplets of spin J. ----
NT = sizes(21)
JM = sizes(22)
def tKids(t: Nat) -> Nat: ...
def th(t: Nat) -> Nat: ...
@table(NT + 1)
def tFirst(i: Nat) -> Nat:
    return 1 if i == 0 else tFirst(i - 1) + tKids(i - 1)
def tFirstFind(f: Nat, low0: Nat, high0: Nat, key: Nat) -> Nat:
    mid = (low0 + high0) // 2
    return low0 if f == 0 or high0 <= low0 + 1 else tFirstFind(f - 1, mid, high0, key) if tFirst(mid) <= key else tFirstFind(f - 1, low0, mid, key)
@table(NT)
def tpar(t: Nat) -> Nat:
    return tFirstFind(40, 0, NT, t)
def branch(L: Nat, J: Nat, k: Nat) -> Nat:
    return (J - L) + (L - J) + (2 * J - k % (2 * J + 1))
@table(NT, JM)
def dimT(t: Nat, J: Nat) -> Nat:
    return sum(dimT(tpar(t), branch(hs(th(t), k // (2 * J + 1)), J, k)) if branch(hs(th(t), k // (2 * J + 1)), J, k) < min(JM, J + hs(th(t), k // (2 * J + 1)) + 1) else 0 for k in range(hn(th(t)) * (2 * J + 1))) if tpar(t) < t else 1 if J == 0 else 0
# Multiplet a is the x-th of branch k.  This returns x * total + k.
def locate(h: Nat, t: Nat, J: Nat, n: Nat, a: Nat) -> Nat:
    L = hs(h, (n - 1) // (2 * J + 1))
    size = dimT(t, branch(L, J, n - 1)) if branch(L, J, n - 1) < min(JM, J + L + 1) else 0
    return 0 if n == 0 else a * (hn(h) * (2 * J + 1)) + (n - 1) if a < size else locate(h, t, J, n - 1, a - size)
# The reduced matrix element of a creation operator from type u to type t, acting p levels from the end.
def beta(p: Nat, l: Nat, t: Nat, u: Nat, J: Nat, K: Nat, a: Nat, b: Nat) -> Real:
    na = hn(th(t)) * (2 * J + 1)
    ca = locate(th(t), tpar(t), J, na, a)
    va = ca % na // (2 * J + 1)
    ja = branch(hs(th(t), va), J, ca % na)
    nb = hn(th(u)) * (2 * K + 1)
    cb = locate(th(u), tpar(u), K, nb, b)
    vb = cb % nb // (2 * K + 1)
    jb = branch(hs(th(u), vb), K, cb % nb)
    return ((real(1) if ja == K and ca // na == b else 0) if hm(th(t)) == 1 else cfp(th(t), va, vb) * own0(ja, hs(th(u), vb), l, hs(th(t), va), J, K) if ja == jb and ca // na == cb // nb else 0) if p == 0 else beta(p - 1, l, tpar(t), tpar(u), ja, jb, ca // na, cb // nb) * nsw(jb, l, hs(th(t), va), J, ja, K) if va == vb and (ja <= jb + l and jb <= l + ja and l <= jb + ja) else 0
# 0 if beta vanishes by a selection rule.
def live(p: Nat, l: Nat, t: Nat, u: Nat, J: Nat, K: Nat, a: Nat, b: Nat) -> Nat:
    na = hn(th(t)) * (2 * J + 1)
    ca = locate(th(t), tpar(t), J, na, a)
    va = ca % na // (2 * J + 1)
    ja = branch(hs(th(t), va), J, ca % na)
    nb = hn(th(u)) * (2 * K + 1)
    cb = locate(th(u), tpar(u), K, nb, b)
    vb = cb % nb // (2 * K + 1)
    jb = branch(hs(th(u), vb), K, cb % nb)
    return ((1 if ja == K and ca // na == b else 0) if hm(th(t)) == 1 else 1 if ja == jb and ca // na == cb // nb else 0) if p == 0 else live(p - 1, l, tpar(t), tpar(u), ja, jb, ca // na, cb // nb) if va == vb and (ja <= jb + l and jb <= l + ja and l <= jb + ja) else 0
@table(NT)
def tSum(t: Nat) -> Nat:
    return tSum(tpar(t)) + hl(th(t)) * hm(th(t)) if tpar(t) < t else 0
assert 0 < NT and tSum(0) == 0 and NL + 1 < JM and 1 < NL and SL <= NL and all(tSum(t) < JM and (t == 0 or tpar(t) < t and all(tSum(tpar(t)) + hs(th(t), v) <= tSum(t) for v in range(hn(th(t))))) for t in range(NT))
def thFind(f: Nat, low0: Nat, high0: Nat, key: Nat) -> Nat:
    mid = (low0 + high0) // 2
    return low0 if f == 0 or high0 <= low0 + 1 else thFind(f - 1, mid, high0, key) if th(mid) <= key else thFind(f - 1, low0, mid, key)
def tChild(t: Nat, h: Nat) -> Nat:
    return t if hm(h) == 0 or hl(h) == 0 else thFind(40, tFirst(t), tFirst(t + 1), h)
def tRest(p: Nat, t: Nat) -> Nat:
    return tChild(tpar(t), th(t) - 1) if p == 0 else tChild(tRest(p - 1, tpar(t)), th(t))
def tAnc(p: Nat, t: Nat) -> Nat:
    return t if p == 0 else tAnc(p - 1, tpar(t))
# Matrix o belongs to type o // 32 and position o // 2 % 16.
NO = 32 * NT
@table(NO)
def ol(o: Nat) -> Nat:
    return hl(th(tAnc(o // 2 % 16, o // 32)))
@table(NO)
def ou(o: Nat) -> Nat:
    return 0 if ol(o) == 0 else tRest(o // 2 % 16, o // 32)
def oJ(o: Nat) -> Nat:
    return tSum(o // 32) % 2
def oK(o: Nat) -> Nat:
    return ol(o) + oJ(o) if (ol(o) + oJ(o)) // 2 % 2 == o % 2 else ol(o) - oJ(o)
@table(NO)
def oRows(o: Nat) -> Nat:
    return dimT(o // 32, oJ(o))
def oCols(o: Nat) -> Nat:
    return dimT(ou(o), oK(o)) if ol(o) != 0 and oK(o) // 2 % 2 == o % 2 else 0
@table(NO + 1)
def oOff(i: Nat) -> Nat:
    return 0 if i == 0 else oOff(i - 1) + oRows(i - 1) * oCols(i - 1)
def oOffFind(f: Nat, low0: Nat, high0: Nat, key: Nat) -> Nat:
    mid = (low0 + high0) // 2
    return low0 if f == 0 or high0 <= low0 + 1 else oOffFind(f - 1, mid, high0, key) if oOff(mid) <= key else oOffFind(f - 1, low0, mid, key)
def oOwn(e: Nat) -> Nat:
    return oOffFind(40, 0, NO, e)
def liveAt(o: Nat, i: Nat) -> Nat:
    return live(o // 2 % 16, ol(o), o // 32, ou(o), oJ(o), oK(o), i % oRows(o), i // oRows(o))
# Only the live entries are stored.  Word w has a bit for each of 32 entries.
NE = oOff(NO)
NW = NE // 32 + 1
@table(33)
def two(j: Nat) -> Nat:
    return 2 ** j
@table(65536)
def ones16(x: Nat) -> Nat:
    return sum(x // two(j) % 2 for j in range(16))
def ones(x: Nat) -> Nat:
    return ones16(x % 65536) + ones16(x // 65536)
@table(NW)
def wordOwn(w: Nat) -> Nat:
    return oOwn(32 * w)
def eOwn(e: Nat) -> Nat:
    return wordOwn(e // 32) if e < oOff(wordOwn(e // 32) + 1) else oOwn(e)
@table(NW)
def liveBits(w: Nat) -> Nat:
    return sum(two(j) * liveAt(eOwn(32 * w + j), 32 * w + j - oOff(eOwn(32 * w + j))) for j in range(min(32, NE - 32 * w)))
@table(NW + 1)
def liveOff(i: Nat) -> Nat:
    return 1 if i == 0 else liveOff(i - 1) + ones(liveBits(i - 1))
def liveOffFind(f: Nat, low0: Nat, high0: Nat, key: Nat) -> Nat:
    mid = (low0 + high0) // 2
    return low0 if f == 0 or high0 <= low0 + 1 else liveOffFind(f - 1, mid, high0, key) if liveOff(mid) <= key else liveOffFind(f - 1, low0, mid, key)
def slotOf(e: Nat) -> Nat:
    return 0 if liveBits(e // 32) // two(e % 32) % 2 == 0 else liveOff(e // 32) + ones(liveBits(e // 32) % two(e % 32))
def nthOne(f: Nat, x: Nat, n: Nat) -> Nat:
    return 32 - f if f == 0 or n < x % 2 else nthOne(f - 1, x // 2, n - x % 2)
def slotKey(j: Nat) -> Nat:
    w = liveOffFind(40, 0, NW, j)
    e = 32 * w + nthOne(32, liveBits(w), j - liveOff(w))
    return eOwn(e) * 4294967296 + (e - oOff(eOwn(e)))
def slotOk(o: Nat, i: Nat, key: Nat) -> Nat:
    return 1 if key // 4294967296 == o and key % 4294967296 == i else 0
assert all(liveAt(o, i) == 0 if slotOf(oOff(o) + i) == 0 else slotOk(o, i, slotKey(slotOf(oOff(o) + i))) == 1 for o in range(NO) for i in range(oCols(o) * oRows(o)))
@table(liveOff(NW))
def betaV(j: Nat) -> Real:
    key = 0 if j == 0 else slotKey(j)
    o = key // 4294967296
    return 0 if j == 0 else beta(o // 2 % 16, ol(o), o // 32, ou(o), oJ(o), oK(o), key % 4294967296 % oRows(o), key % 4294967296 // oRows(o))
def betaT(e: Nat) -> Real:
    return betaV(slotOf(e))

# ---- Configurations: a tree, in which c adds level ch(c) of radial shell ci(c) to cpar(c). ----
NC = sizes(23)
def cKids(c: Nat) -> Nat: ...
def cStepH(c: Nat) -> Nat: ...
def cStepI(c: Nat) -> Nat: ...
def cChannels(c: Nat) -> Nat: ...
@table(NC + 1)
def cFirst(i: Nat) -> Nat:
    return 1 if i == 0 else cFirst(i - 1) + cKids(i - 1)
def cFirstFind(f: Nat, low0: Nat, high0: Nat, key: Nat) -> Nat:
    mid = (low0 + high0) // 2
    return low0 if f == 0 or high0 <= low0 + 1 else cFirstFind(f - 1, mid, high0, key) if cFirst(mid) <= key else cFirstFind(f - 1, low0, mid, key)
@table(NC)
def cpar(c: Nat) -> Nat:
    return cFirstFind(40, 0, NC, c)
@table(NC)
def cKey(c: Nat) -> Nat:
    before = 0 if c == 0 else cKey(c - 1) + 1 if cFirst(cpar(c)) < c else 64 * (hOne(hl(cKey(cpar(c)) // 64)) - 1) if cpar(c) < c else 0
    return (before if cStepH(c) == 0 else 64 * (before // 64 + cStepH(c))) + cStepI(c)
def ch(c: Nat) -> Nat:
    return cKey(c) // 64
def ci(c: Nat) -> Nat:
    return cKey(c) % 64
@table(NC)
def ct(c: Nat) -> Nat:
    return tChild(ct(cpar(c)), ch(c)) if cpar(c) < c else 0
@table(NC)
def cPack(c: Nat) -> Nat:
    return cPack(cpar(c)) + 1 + hm(ch(c)) * (256 + (65536 if SL <= hl(ch(c)) else 0) + 16777216 * hl(ch(c))) if cpar(c) < c else 0
def cLen(c: Nat) -> Nat:
    return cPack(c) % 256
def cNum(c: Nat) -> Nat:
    return cPack(c) // 256 % 256
def cOut(c: Nat) -> Nat:
    return cPack(c) // 65536 % 256
def cJ(c: Nat) -> Nat:
    return cPack(c) // 16777216 % 2
@table(NC)
def cDim(c: Nat) -> Nat:
    return dimT(ct(c), cJ(c))
def cKeyFind(f: Nat, low0: Nat, high0: Nat, key: Nat) -> Nat:
    mid = (low0 + high0) // 2
    return low0 if f == 0 or high0 <= low0 + 1 else cKeyFind(f - 1, mid, high0, key) if cKey(mid) <= key else cKeyFind(f - 1, low0, mid, key)
def cChild(c: Nat, h: Nat, i: Nat) -> Nat:
    found = cKeyFind(40, cFirst(c), cFirst(c + 1), 64 * h + i)
    return c if hm(h) == 0 else found if found < cFirst(c + 1) and cKey(found) == 64 * h + i else 0
def cLookup(c: Nat, l: Nat, i: Nat, m: Nat) -> Nat:
    return cChild(c, hOne(l) + m - 1, i)
assert 0 < NC and ct(0) == 0 and cLen(0) == 0 and cNum(0) == 0 and cOut(0) == 0 and cJ(0) == 0 and all(c == 0 or cpar(c) < c and ch(c) < NH and 0 < hm(ch(c)) and ci(c) < NR and ct(c) < NT and (cpar(c) == 0 or hl(ch(cpar(c))) < hl(ch(c)) or hl(ch(cpar(c))) == hl(ch(c)) and ci(cpar(c)) < ci(c)) and cLookup(cpar(c), hl(ch(c)), ci(c), hm(ch(c))) == c and (ct(c) == 0 and ct(cpar(c)) == 0 if hl(ch(c)) == 0 else ct(c) != 0 and th(ct(c)) == ch(c) and tpar(ct(c)) == ct(cpar(c))) and cLen(c) == cLen(cpar(c)) + 1 and cNum(c) == cNum(cpar(c)) + hm(ch(c)) and cOut(c) == cOut(cpar(c)) + (hm(ch(c)) if SL <= hl(ch(c)) else 0) for c in range(NC))
# Link k > 0 removes a phonon of shell (ll, li) from configuration lc, which leaves lr.
@table(NC + 1)
def lFirst(i: Nat) -> Nat:
    return 1 if i == 0 else lFirst(i - 1) + cLen(i - 1)
def lFirstFind(f: Nat, low0: Nat, high0: Nat, key: Nat) -> Nat:
    mid = (low0 + high0) // 2
    return low0 if f == 0 or high0 <= low0 + 1 else lFirstFind(f - 1, mid, high0, key) if lFirst(mid) <= key else lFirstFind(f - 1, low0, mid, key)
NK = lFirst(NC)
def cAnc(p: Nat, c: Nat) -> Nat:
    return c if p == 0 else cAnc(p - 1, cpar(c))
def cRest(p: Nat, c: Nat) -> Nat:
    return cChild(cpar(c), ch(c) - 1, ci(c)) if p == 0 else cChild(cRest(p - 1, cpar(c)), ch(c), ci(c))
def related(p: Nat, c: Nat, r: Nat) -> Nat:
    return 0 if c == 0 else (1 if (r == cpar(c) if hm(ch(c)) == 1 else r != 0 and cpar(r) == cpar(c) and ci(r) == ci(c) and ch(r) + 1 == ch(c)) else 0) if p == 0 else related(p - 1, cpar(c), cpar(r)) if r != 0 and ci(r) == ci(c) and ch(r) == ch(c) else 0
@table(NK)
def lc(k: Nat) -> Nat:
    return lFirstFind(40, 0, NC, k)
def lp(k: Nat) -> Nat:
    return k - lFirst(lc(k))
@table(NK)
def lPack(k: Nat) -> Nat:
    c = cAnc(lp(k), lc(k))
    return 0 if k == 0 else hl(ch(c)) + 256 * (ci(c) + 64 * (cRest(lp(k), lc(k)) + 33554432 * (ch(c) if hl(ch(c)) == 0 else 16 * ct(lc(k)) + lp(k))))
def ll(k: Nat) -> Nat:
    return lPack(k) % 256
def li(k: Nat) -> Nat:
    return lPack(k) // 256 % 64
def lr(k: Nat) -> Nat:
    return lPack(k) // 16384 % 33554432
def lKey(k: Nat) -> Nat:
    return lPack(k) // 549755813888
def lo(k: Nat, K: Nat) -> Nat:
    return 2 * lKey(k) + K // 2 % 2
def cAdd(f: Nat, r: Nat, l: Nat, i: Nat) -> Nat:
    last = 64 * hl(ch(r)) + ci(r)
    inner = 0 if f == 0 or last <= 64 * l + i else cAdd(f - 1, cpar(r), l, i)
    return cChild(r, hOne(l), i) if r == 0 or last < 64 * l + i else (cChild(cpar(r), ch(r) + 1, i) if hm(ch(r) + 1) != 0 else 0) if last == 64 * l + i else 0 if inner == 0 else cChild(inner, ch(r), ci(r))
def cScan(i: Nat, r: Nat, l: Nat) -> Nat:
    return 0 if i == 0 else i if cAdd(16, r, l, i - 1) != 0 else cScan(i - 1, r, l)
@table(NC + 1)
def vFirst(i: Nat) -> Nat:
    return 0 if i == 0 else vFirst(i - 1) + cChannels(i - 1)
def vFirstFind(f: Nat, low0: Nat, high0: Nat, key: Nat) -> Nat:
    mid = (low0 + high0) // 2
    return low0 if f == 0 or high0 <= low0 + 1 else vFirstFind(f - 1, mid, high0, key) if vFirst(mid) <= key else vFirstFind(f - 1, low0, mid, key)
NV = vFirst(NC)
@table(NV)
def vOwn(v: Nat) -> Nat:
    return vFirstFind(40, 0, NC, v)
@table(NV)
def vCount(v: Nat) -> Nat:
    return cScan(NR, vOwn(v), v - vFirst(vOwn(v)))
@table(NV + 1)
def vOff(i: Nat) -> Nat:
    return 0 if i == 0 else vOff(i - 1) + vCount(i - 1)
def vOffFind(f: Nat, low0: Nat, high0: Nat, key: Nat) -> Nat:
    mid = (low0 + high0) // 2
    return low0 if f == 0 or high0 <= low0 + 1 else vOffFind(f - 1, mid, high0, key) if vOff(mid) <= key else vOffFind(f - 1, low0, mid, key)
@table(vOff(NV))
def upT(e: Nat) -> Nat:
    v = vOffFind(40, 0, NV, e)
    c = cAdd(16, vOwn(v), v - vFirst(vOwn(v)), e - vOff(v))
    return sum(lFirst(c) + p if lr(lFirst(c) + p) == vOwn(v) else 0 for p in range(cLen(c)))
def cnt(r: Nat, l: Nat) -> Nat:
    return vCount(vFirst(r) + l) if l < cChannels(r) else 0
# The link that adds shell (l, i) to r, for i < cnt(r, l), or 0 if there is none.
def upL(r: Nat, l: Nat, i: Nat) -> Nat:
    return upT(vOff(vFirst(r) + l) + i)
def matrixOk(k: Nat, K: Nat) -> Nat:
    o = lo(k, K)
    return 1 if o < NO and o // 32 == ct(lc(k)) and o // 2 % 16 == lp(k) and ol(o) == ll(k) and ou(o) == ct(lr(k)) and oJ(o) == cJ(lc(k)) and oK(o) == K and oCols(o) == dimT(ct(lr(k)), K) else 0
assert all(k == 0 or lc(k) < NC and lr(k) < NC and related(lp(k), lc(k), lr(k)) == 1 and ll(k) == hl(ch(cAnc(lp(k), lc(k)))) and li(k) == ci(cAnc(lp(k), lc(k))) and cJ(lc(k)) == (cJ(lr(k)) + ll(k)) % 2 and li(k) < cnt(lr(k), ll(k)) and upL(lr(k), ll(k), li(k)) == k and lFirst(lc(k)) <= k and lp(k) < cLen(lc(k)) and (lKey(k) == ch(cAnc(lp(k), lc(k))) if ll(k) == 0 else matrixOk(k, ll(k) + cJ(lc(k))) == 1 and matrixOk(k, ll(k) - cJ(lc(k))) == 1) for k in range(NK))
assert all(cChannels(c) <= NL and all(0 < lFirst(c) + p and lFirst(c) + p < NK and lc(lFirst(c) + p) == c for p in range(cLen(c))) and all(cnt(c, l) <= NR and all(upL(c, l, i) == 0 or upL(c, l, i) < NK and lr(upL(c, l, i)) == c and ll(upL(c, l, i)) == l and li(upL(c, l, i)) == i for i in range(cnt(c, l))) for l in range(cChannels(c))) for c in range(NC))

# ---- The trial state: amp(c, a) is untrusted.  It belongs to phi if cJ(c) = 0, and to sigma if cJ(c) = 1. ----
def ampLow(e: Nat) -> Nat: ...
def ampHigh(e: Nat) -> Nat: ...
def shellK(l: Nat, i: Nat) -> Nat: ...
def stiff(J: Nat, n: Nat, k: Nat) -> Real: ...
@table(NC + 1)
def xOff(i: Nat) -> Nat:
    return 0 if i == 0 else xOff(i - 1) + cDim(i - 1)
def xOffFind(f: Nat, low0: Nat, high0: Nat, key: Nat) -> Nat:
    mid = (low0 + high0) // 2
    return low0 if f == 0 or high0 <= low0 + 1 else xOffFind(f - 1, mid, high0, key) if xOff(mid) <= key else xOffFind(f - 1, low0, mid, key)
NX = xOff(NC)
@table(NX + 1)
def xBig(i: Nat) -> Nat:
    return 0 if i == 0 else xBig(i - 1) + (1 if ampLow(i - 1) >= 128 else 0)
def xBigFind(f: Nat, low0: Nat, high0: Nat, key: Nat) -> Nat:
    mid = (low0 + high0) // 2
    return low0 if f == 0 or high0 <= low0 + 1 else xBigFind(f - 1, mid, high0, key) if xBig(mid) <= key else xBigFind(f - 1, low0, mid, key)
@table(NX)
def xOwn(e: Nat) -> Nat:
    return xOffFind(40, 0, NC, e)
@table(NC)
def cKin(c: Nat) -> Nat:
    return cKin(cpar(c)) + hm(ch(c)) * shellK(hl(ch(c)), ci(c)) if cpar(c) < c else 0
@table(NX)
def ampT(e: Nat) -> Real:
    c = xOwn(e)
    z = ampLow(e) + (128 * ampHigh(xBig(e)) if ampLow(e) >= 128 else 0)
    return 1 if e == 0 else (real(z // 2) if z % 2 == 0 else -real((z + 1) // 2)) / sqrt(stiff(cJ(c), cNum(c), 0) + stiff(cJ(c), cNum(c), 1) * cKin(c))
def amp(c: Nat, a: Nat) -> Real:
    return ampT(xOff(c) + a)
@table(NH)
def sWave(h: Nat) -> Real:
    return 1 if hm(h) == 1 else cfp(h, 0, 0) * own0(0, 0, 0, 0, 0, 0)
def down0(k: Nat, K: Nat, b: Nat) -> Real:
    x0 = xOff(lc(k))
    b0 = 0 if ll(k) == 0 else oOff(lo(k, K)) + b * cDim(lc(k))
    return ampT(x0 + b) * sWave(lKey(k)) if ll(k) == 0 else sum(0 if slotOf(b0 + a) == 0 else ampT(x0 + a) * betaV(slotOf(b0 + a)) for a in range(cDim(lc(k))))
def uK(z: Nat) -> Nat:
    return ll(z // 2) + cJ(lc(z // 2)) if (ll(z // 2) + cJ(lc(z // 2))) // 2 % 2 == z % 2 else ll(z // 2) - cJ(lc(z // 2))
@table(2*NK + 1)
def uOff(i: Nat) -> Nat:
    return 0 if i == 0 else uOff(i - 1) + (dimT(ct(lr((i - 1) // 2)), uK(i - 1)) if 2 < i and uK(i - 1) // 2 % 2 == (i - 1) % 2 else 0)
def uOffFind(f: Nat, low0: Nat, high0: Nat, key: Nat) -> Nat:
    mid = (low0 + high0) // 2
    return low0 if f == 0 or high0 <= low0 + 1 else uOffFind(f - 1, mid, high0, key) if uOff(mid) <= key else uOffFind(f - 1, low0, mid, key)
def uMax(n: Nat, z: Nat) -> Nat:
    return 0 if n == 0 else max(uOff(z + 1) - uOff(z), uMax(n - 1, z + 1))
# A cached value is used only if its label says that it is the right one.
@table(uOff(2 * NK))
def uOwn(e: Nat) -> Nat:
    z = uOffFind(40, 0, 2 * NK, e)
    return (z // 2 * 256 + uK(z)) * 65536 + (e - uOff(z))
@table(uOff(2 * NK))
def downT(e: Nat) -> Real:
    return down0(uOwn(e) // 16777216, uOwn(e) // 65536 % 256, uOwn(e) % 65536)
def downV(k: Nat, K: Nat, b: Nat) -> Real:
    e = uOff(2 * k + K // 2 % 2) + b
    return 0 if k == 0 else downT(e) if uOwn(e) // 16777216 == k and uOwn(e) // 65536 % 256 == K and uOwn(e) % 65536 == b else down0(k, K, b)
zz1 = nzz(1)
def absorb0(r: Nat, b: Nat) -> Real:
    return zz1 * sum(AV(t) * downV(upL(r, 1, t), 1, b) for t in range(cnt(r, 1))) if cJ(r) == 1 else 0
@table(NX)
def absorbT(e: Nat) -> Real:
    return absorb0(xOwn(e), e - xOff(xOwn(e)))
def absorb(r: Nat, b: Nat) -> Real:
    return absorbT(xOff(r) + b) if xOwn(xOff(r) + b) == r else absorb0(r, b)
def absorb2(r: Nat, b: Nat) -> Real:
    def term(k: Nat) -> Real:
        return 0 if k == 0 else sum(absorb(lc(k), a) * betaT(oOff(lo(k, 0)) + b * cDim(lc(k)) + a) for a in range(cDim(lc(k))))
    return 3 * sum(AV(t) * term(upL(r, 1, t)) for t in range(cnt(r, 1)))
def emit0(k: Nat, a: Nat) -> Real:
    return AV(li(k)) * sum(betaT(oOff(lo(k, 0)) + b * cDim(lc(k)) + a) * amp(lr(k), b) for b in range(dimT(ct(lr(k)), 0)))
@table(NK + 1)
def gOff(i: Nat) -> Nat:
    return 0 if i == 0 else gOff(i - 1) + (cDim(lc(i - 1)) if ll(i - 1) == 1 and cJ(lc(i - 1)) == 1 and 1 < cChannels(lc(i - 1)) else 0)
def gOffFind(f: Nat, low0: Nat, high0: Nat, key: Nat) -> Nat:
    mid = (low0 + high0) // 2
    return low0 if f == 0 or high0 <= low0 + 1 else gOffFind(f - 1, mid, high0, key) if gOff(mid) <= key else gOffFind(f - 1, low0, mid, key)
@table(gOff(NK))
def gOwn(e: Nat) -> Nat:
    return gOffFind(40, 0, NK, e)
@table(gOff(NK))
def emitT(e: Nat) -> Real:
    return emit0(gOwn(e), e - gOff(gOwn(e)))
def emit(k: Nat, a: Nat) -> Real:
    return 0 if ll(k) != 1 else emitT(gOff(k) + a) if gOff(k) < gOff(k + 1) and gOwn(gOff(k) + a) == k else emit0(k, a)
# The residual of spin J adds a phonon of spin l to multiplet (r, K, b).  Its radial function is a sum of sources.
def srcN(J: Nat, r: Nat, K: Nat, l: Nat, e: Nat) -> Nat:
    return (cLen(r) + 1 if J == 0 and l == 1 else 0) if e == 2 else cnt(r, l + 2 * e - 1) if l + e != 0 and (J == 0 or l + 2 * e - 1 == K) else 0
def srcT(r: Nat, e: Nat, t: Nat) -> Nat:
    return li(lFirst(r) + (t - 1)) + 1 if e == 2 and t != 0 else t
def srcV(r: Nat, K: Nat, b: Nat, l: Nat, e: Nat, t: Nat) -> Real:
    return (amp(r, b) - absorb(r, b) if t == 0 else emit(lFirst(r) + (t - 1), b)) if e == 2 else downV(upL(r, l + 2 * e - 1, t), K, b)
def flux(J: Nat, r: Nat, K: Nat, b: Nat, l: Nat, i: Nat) -> Real:
    return sum(srcV(r, K, b, l, e, t) * DS(J, l, i, e, srcT(r, e, t)) for e in range(3) for t in range(srcN(J, r, K, l, e)))
# The squared norm of the part that leaves the set of configurations.
def leakAt(J: Nat, r: Nat, K: Nat, b: Nat, l: Nat) -> Real:
    @table(3)
    def n(e: Nat) -> Nat:
        return srcN(J, r, K, l, e)
    @table(3, max(n(0), max(n(1), n(2))))
    def v(e: Nat, t: Nat) -> Real:
        return srcV(r, K, b, l, e, t) if t < n(e) else 0
    return sum(v(e, t) * sum(v(g, u) * KS(J, l, e, srcT(r, e, t), g, srcT(r, g, u)) for g in range(3) for u in range(n(g))) for e in range(3) for t in range(n(e))) - sum(0 if upL(r, l, i) == 0 else sum(v(e, t) * DS(J, l, i, e, srcT(r, e, t)) for e in range(3) for t in range(n(e))) ** 2 for i in range(cnt(r, l)))
def leakSum(J: Nat, r: Nat, K: Nat, l: Nat) -> Real:
    return sum(leakAt(J, r, K, b, l) for b in range(dimT(ct(r), K))) if (cJ(r) + K) % 2 == 0 and srcN(J, r, K, l, 0) + srcN(J, r, K, l, 1) + srcN(J, r, K, l, 2) != 0 else 0
@table(NC)
def leak1(r: Nat) -> Real:
    return sum(leakSum(1, r, l + 1, l) + (0 if l == 0 else leakSum(1, r, l - 1, l)) for l in range(min(cChannels(r) + 2, NL + 1)))
def leakW(l: Nat, n: Nat) -> Real:
    return 1 / (wW(min(n + 1, M0)) / (real(n) + 1) + wMu(min(n + 1, M0)) * (real(1) if SL <= l else 0))
@table(NC)
def weight(c: Nat) -> Real:
    return sum(amp(c, a) ** 2 for a in range(cDim(c))) if cJ(c) == 0 else 0
shiftT = params(5)
# The squared norm, on configuration c, of the image of the flux plus z times the amplitude.
def image(c: Nat, z: Real) -> Real:
    J = cJ(c)
    d = cDim(c)
    def spin(p: Nat, e: Nat) -> Nat:
        return ll(lFirst(c) + p) + J - 2 * e
    @table(cLen(c), J + 1)
    def cols(p: Nat, e: Nat) -> Nat:
        return dimT(ct(lr(lFirst(c) + p)), spin(p, e)) if e <= ll(lFirst(c) + p) and d != 0 else 0
    @table(cLen(c), J + 1)
    def start(p: Nat, e: Nat) -> Nat:
        return 0 if ll(lFirst(c) + p) == 0 else oOff(lo(lFirst(c) + p, spin(p, e)))
    @table(cLen(c), J + 1, uMax(2 * cLen(c), 2 * lFirst(c)))
    def y(p: Nat, e: Nat, b: Nat) -> Real:
        return flux(J, lr(lFirst(c) + p), spin(p, e), b, ll(lFirst(c) + p), li(lFirst(c) + p)) if b < cols(p, e) else 0
    return sum((sum(sWave(lKey(lFirst(c) + p)) * y(p, 0, a) if ll(lFirst(c) + p) == 0 else sum(0 if slotOf(start(p, e) + b * d + a) == 0 else betaV(slotOf(start(p, e) + b * d + a)) * y(p, e, b) for e in range(J + 1) for b in range(cols(p, e))) for p in range(cLen(c))) + (absorb2(c, a) / 2 if J == 0 else 2 * absorb(c, a)) + z * amp(c, a)) ** 2 for a in range(d))
@table(NC)
def energyAt(c: Nat) -> Real:
    return (cNum(c) + shiftT) * weight(c) + sum(amp(c, a) * absorb2(c, a) for a in range(cDim(c))) if cJ(c) == 0 else 3 / 2 * image(c, 0) - 3 * sum(absorb(c, a) ** 2 for a in range(cDim(c)))
@table(NC)
def residualAt(c: Nat) -> Real:
    n = cNum(c)
    inside = (0 if n == 0 else image(c, n + shiftT) / (wW(min(n, M0)) + wMu(min(n, M0)) * cOut(c))) if cJ(c) == 0 else 3 * (image(c, -1) / (2 * wEta(min(n, M0))))
    return inside + sum(leakW(l, n) * leakSum(0, c, l, l) for l in range(min(cChannels(c) + 2, NL + 1))) + 3 * ((real(n) + 1) * leakW(1, n + 1) * weight(c) * (pairAll - sum(0 if upL(c, 1, t) == 0 else pairW(t) for t in range(cnt(c, 1))))) + 3 * ((real(n) + 1) / (2 * wEta(min(n + 1, M0))) * leak1(c))
normT = show(sum(weight(c) for c in range(NC)))
energyT = show(sum(energyAt(c) for c in range(NC)))
excessT = show(3 / 2 * sum((real(cNum(c)) + 1) * leak1(c) for c in range(NC)))
residualT = show(sum(residualAt(c) for c in range(NC)))

# ---- The bounds ----
mix = tiny * (2 + 16 * Qf) / coer
assert 0 <= mix and mix <= 1 and 0 <= floorW and amp(0, 0) == 1
assert 0 <= wW(0) and lowerBound <= show(-(Qf + shiftS + mix * floorW)) or shiftS <= shiftT and lowerBound <= show(-(Qf + (shiftT + max(0, residualT - energyT)) + mix * floorW))
assert 0 < normT and show((1 + mix) * (energyT + excessT) / normT + mix * floorW - Qf - shiftT) < upperBound and shiftS <= shiftT
```

The certificate's arrays, by value or by size: sBase = [[0, 1, 2, 3, 4, 0, 0], [3, 4, 0, 1, 2, 3, 4], [3, 4, 0, 0, 0, 0, 0], [3, 4, 0, 0, 0, 0, 0]]; sShift = [[0, 0, 0, 1, 1, 0, 0], [0, 0, 0, 0, 0, 1, 1], [0, 0, 0, 0, 0, 0, 0], [0, 0, 0, 0, 0, 0, 0]]; sUp = [[2, 3, 4, 0, 0, 0, 0], [0, 1, 0, 0, 0, 0, 0], [0, 1, 0, 0, 0, 0, 0], [0, 0, 0, 0, 0, 0, 0]]; sDown = [[0, 0, 0, 0, 0, 0, 0], [3, 4, 0, 0, 0, 0, 0], [5, 6, 0, 0, 0, 0, 0], [0, 0, 0, 0, 0, 0, 0]]; mFirst = [[0, 1, 2, 42, 43, 0, 0], [3, 6, 19, 36, 39, 44, 47], [9, 14, 0, 0, 0, 0, 0], [22, 29, 0, 0, 0, 0, 0]]; sAll = [5, 7, 2, 2]; sIn = [3, 2, 2, 0]; ml: 50; mi: 50; mu: 50; wClass: 39 × 104; wRow: 39 × 104 × 5; wCoef: 39 × 104 × 5; root1: 22 × 206 × 48; root2: 22 × 39 × 39; fb: 1081; bc: 5 × 1081; wW: 22; wEta: 22; wMu: 22; hOne: 36; hl: 162; hm: 162; hn: 162; th: 43706; tKids: 43706; cKids: 6016532; cStepH: 6016532; cStepI: 6016532; cChannels: 6016532; hs: 162 × 252; hp: 162 × 252; ampLow: 35741456; ampHigh: 515163; stiff: 2 × 32 × 2; shellK: 36 × 48; rFirst: 39; rCount: 39; rPow: 39; rPole: 39 × 86; rHead: 39; rRec: 39 × 48 × 3; rMix: 39 × 48 × 48; rFilter: 2 × 101; sizes = [71, 14, 36, 665, 1081, 5, 4, 7, 2, 50, 19, 21, 5, 48, 36, 48, 1463, 660, 162, 252, 86, 43706, 76, 6016532]; params: 8.

The calls to `show` printed:

```text
[1.218469368694423300845891e-29 +/- 1.51e-35]
[2.012795263892571562265718e-7 +/- 1.25e-15]
[1.072687205596676631075469 +/- 2.67e-26]
[6.443371142293056298799747e-5 +/- 7.09e-23]
[2.106569964105370439117819e-6 +/- 1.23e-19]
[6.448505682065235316902860e-5 +/- 4.33e-19]
[-3.170626758460772187435119 +/- 4.33e-19]
[-3.170564601491762684425092 +/- 1.14e-19]
```

## Proof

Comments that start with `-->` or `/->` are Lean's own output: what is new in the first goal and its hypotheses before the next tactic, apart from very long entries. In them, … is a subterm that hasn't changed since that goal or hypothesis was last shown.

```lean
/-! Abstract Fock space: the number bound, the displacement, and the replacement of the coupling by a smooth one. -/
noncomputable section
namespace Pol
open scoped RealInnerProductSpace Topology
open Finset Filter

structure Grading (F : Type) [NormedAddCommGroup F] [InnerProductSpace ℝ F] where
  fn : (ℕ → ℝ) →ₗ[ℝ] F →ₗ[ℝ] F
  fn_fn : ∀ v w x, fn v (fn w x) = fn (fun n => v n * w n) x
  fn_one : ∀ x, fn (fun _ => 1) x = x
  fn_adj : ∀ w x y, ⟪fn w x, y⟫ = ⟪x, fn w y⟫
  fin : ∀ x, ∃ M : ℕ, fn (fun n => if n < M then 1 else 0) x = x

variable {F S : Type} [NormedAddCommGroup F] [InnerProductSpace ℝ F] [NormedAddCommGroup S] [InnerProductSpace ℝ S]

lemma inner_sq_le (x y : F) : ⟪x, y⟫ ^ 2 ≤ ‖x‖ ^ 2 * ‖y‖ ^ 2 := by
  rw [← mul_pow, ← sq_abs]; gcongr; /-> ⊢ |⟪x, y⟫| ≤ ‖x‖ * ‖y‖ -/ exact abs_real_inner_le_norm _ _
lemma le_of_sq_le_mul {t c : ℝ} (hc : 0 ≤ c) (h : t ^ 2 ≤ c * t) : t ≤ c := by
  by_contra! h'; nlinarith

namespace Grading
variable (G : Grading F)
def Q (w : ℕ → ℝ) (x : F) : ℝ := ⟪x, G.fn w x⟫
def pr (n : ℕ) : F →ₗ[ℝ] F := G.fn fun k => if k = n then 1 else 0
lemma fn_congr {v w : ℕ → ℝ} (h : ∀ n, v n = w n) (x : F) : G.fn v x = G.fn w x := by rw [funext h]
lemma fn_smul (c : ℝ) (w : ℕ → ℝ) (x : F) : G.fn (fun n => c * w n) x = c • G.fn w x :=
  congrArg (· x) (G.fn.map_smul c w)
lemma fn_add (v w : ℕ → ℝ) (x : F) : G.fn (fun n => v n + w n) x = G.fn v x + G.fn w x :=
  congrArg (· x) (G.fn.map_add v w)
lemma fn_const (c : ℝ) (x : F) : G.fn (fun _ => c) x = c • x := by
  simpa [G.fn_one] using G.fn_smul c (fun _ => 1) x
lemma fn_sum {ι} (s : Finset ι) (w : ι → ℕ → ℝ) (x : F) :
    G.fn (fun n => ∑ i ∈ s, w i n) x = ∑ i ∈ s, G.fn (w i) x := by
  rw [← LinearMap.sum_apply, ← map_sum]; /-> ⊢ (G.fn fun n => ∑ i ∈ s, w i n) x = (G.fn (∑ x ∈ s, w x)) x -/ exact G.fn_congr (by simp) x
lemma norm_fn (w : ℕ → ℝ) (x : F) : ‖G.fn w x‖ ^ 2 = G.Q (fun n => w n * w n) x := by
  rw [← real_inner_self_eq_norm_sq, G.fn_adj, G.fn_fn, Q]
lemma Q_congr {v w : ℕ → ℝ} (h : ∀ n, v n = w n) (x : F) : G.Q v x = G.Q w x := by rw [funext h]
lemma Q_nonneg {w : ℕ → ℝ} (h : ∀ n, 0 ≤ w n) (x : F) : 0 ≤ G.Q w x := by
  rw [← G.Q_congr (fun n => Real.mul_self_sqrt (h n)), ← norm_fn]; /-> ⊢ 0 ≤ ‖(G.fn fun n => √(w n)) x‖ ^ 2 -/ positivity
lemma Q_add (v w : ℕ → ℝ) (x : F) : G.Q (fun n => v n + w n) x = G.Q v x + G.Q w x := by
  simp only [Q, fn_add, inner_add_right]
lemma Q_smul (c : ℝ) (w : ℕ → ℝ) (x : F) : G.Q (fun n => c * w n) x = c * G.Q w x := by
  simp only [Q, fn_smul, inner_smul_right]
lemma Q_const (c : ℝ) (x : F) : G.Q (fun _ => c) x = c * ‖x‖ ^ 2 := by
  simp only [Q, fn_const, inner_smul_right, real_inner_self_eq_norm_sq]
lemma Q_sum {ι} (s : Finset ι) (w : ι → ℕ → ℝ) (x : F) :
    G.Q (fun n => ∑ i ∈ s, w i n) x = ∑ i ∈ s, G.Q (w i) x := by simp only [Q, fn_sum, inner_sum]
lemma Q_mono {v w : ℕ → ℝ} (h : ∀ n, v n ≤ w n) (x : F) : G.Q v x ≤ G.Q w x := by
  have h1 := G.Q_nonneg (fun n => sub_nonneg.2 (h n)) x
  --> h1 : 0 ≤ G.Q (fun n => w n - v n) x
  have h2 := G.Q_add (fun n => w n - v n) v x
  --> h2 : G.Q (fun n => w n - v n + v n) x = G.Q (fun n => w n - v n) x + G.Q v x
  simp only [sub_add_cancel] at h2; /-> h2 : G.Q (fun n => w n) x = G.Q (fun n => w n - v n) x + G.Q v x -/ linarith
lemma Q_expand (w : ℕ → ℝ) (x : F) : ∀ᶠ M in atTop, G.Q w x = ∑ n ∈ range M, w n * ‖G.pr n x‖ ^ 2 := by
  obtain ⟨K, hK⟩ := G.fin x
  --> K : ℕ;  hK : (G.fn fun n => if n < K then 1 else 0) x = x
  filter_upwards [eventually_ge_atTop K] with M hM
  --> M : ℕ;  hM : K ≤ M
  simp only [pr, norm_fn, ← Q_smul, ← Q_sum]
  --> ⊢ G.Q w x = G.Q (fun n => ∑ i ∈ range M, w i * ((if n = i then 1 else 0) * if n = i then 1 else 0)) x
  unfold Q; congr 1
  --> ⊢ (G.fn w) x = (G.fn fun n => ∑ i ∈ range M, w i * ((if n = i then 1 else 0) * if n = i then 1 else 0)) x
  rw [← hK, G.fn_fn, G.fn_fn]; apply G.fn_congr; intro n
  --> n : ℕ  ⊢ (w n * if n < K then 1 else 0) = (∑ i ∈ range M, …) * if n < K then 1 else 0
  by_cases h : n < K
  --> h : n < K
  · simp [h, h.trans_le hM]
  --> h : ¬n < K
  · simp [h]

/-- Orthonormal modes hold at most all the phonons. -/
lemma bessel {ι} [DecidableEq ι] (s : Finset ι) (cr an : ι → F →ₗ[ℝ] F) (c : ι → ℝ) (C : ℝ) (hC : 0 ≤ C) (hc : ∀ i, c i ≤ C)
    (adj : ∀ i x y, ⟪cr i x, y⟫ = ⟪x, an i y⟫)
    (ccr : ∀ i j x, an i (cr j x) = cr j (an i x) + if i = j then c i • x else 0)
    (comm : ∀ i j x, an i (an j x) = an j (an i x))
    (gr : ∀ i w x, an i (G.fn w x) = G.fn (fun n => w (n + 1)) (an i x))
    (w : ℕ → ℝ) (hw : ∀ n, 0 ≤ w (n + 1)) (x : F) :
    ∑ i ∈ s, G.Q (fun n => w (n + 1)) (an i x) ≤ C * G.Q (fun n => n * w n) x := by
  have hp : ∀ i n x, an i (G.pr (n + 1) x) = G.pr n (an i x) := by intro i n x; /-> i : ι;  n : ℕ -/ simp [pr, gr]
  have key : ∀ (n : ℕ) x, ∑ i ∈ s, ‖an i (G.pr n x)‖ ^ 2 ≤ C * n * ‖G.pr n x‖ ^ 2 := by
    intro n
    --> n : ℕ  ⊢ ∀ (x : F), ∑ i ∈ s, ‖(an i) ((G.pr n) x)‖ ^ 2 ≤ C * ↑n * ‖(G.pr n) x‖ ^ 2
    induction n with
    --> ⊢ ∀ (x : F), ∑ i ∈ s, ‖(an i) ((G.pr 0) x)‖ ^ 2 ≤ C * ↑0 * ‖(G.pr 0) x‖ ^ 2
    | zero => intro x; simp [pr, gr, fn_const]
    | succ n ih =>
      --> ih : ∀ (x : F), ∑ i ∈ s, ‖(an i) ((G.pr n) x)‖ ^ 2 ≤ C * ↑n * ‖(G.pr n) x‖ ^ 2
      --> ⊢ ∀ (x : F), ∑ i ∈ s, ‖(an i) ((G.pr (n + 1)) x)‖ ^ 2 ≤ C * ↑(n + 1) * ‖(G.pr (n + 1)) x‖ ^ 2
      intro x
      set z := G.pr (n + 1) x with hz
      --> ⊢ ∑ i ∈ s, ‖(an i) z‖ ^ 2 ≤ C * ↑(n + 1) * ‖z‖ ^ 2
      have h1 : ⟪∑ i ∈ s, cr i (an i z), z⟫ = ∑ i ∈ s, ‖an i z‖ ^ 2 := by
        simp only [sum_inner, adj, real_inner_self_eq_norm_sq]
      have h2 : ‖∑ i ∈ s, cr i (an i z)‖ ^ 2 ≤ C * (n + 1) * ∑ i ∈ s, ‖an i z‖ ^ 2 := by
        rw [← real_inner_self_eq_norm_sq, inner_sum, mul_sum]
        --> ⊢ ∑ i ∈ s, ⟪∑ i ∈ s, (cr i) ((an i) z), (cr i) ((an i) z)⟫ ≤ ∑ i ∈ s, C * (↑n + 1) * ‖(an i) z‖ ^ 2
        refine sum_le_sum fun i hi => ?_
        --> i : ι;  hi : i ∈ s  ⊢ ⟪∑ i ∈ s, (cr i) ((an i) z), (cr i) ((an i) z)⟫ ≤ C * (↑n + 1) * ‖(an i) z‖ ^ 2
        rw [real_inner_comm, adj, real_inner_comm]
        --> ⊢ ⟪(an i) (∑ i ∈ s, (cr i) ((an i) z)), (an i) z⟫ ≤ C * (↑n + 1) * ‖(an i) z‖ ^ 2
        simp only [map_sum, ccr, sum_add_distrib, sum_ite_eq, hi, if_true, inner_add_left, sum_inner, adj,
          real_inner_smul_left, comm i, real_inner_self_eq_norm_sq]
        --> ⊢ ∑ x ∈ s, ‖(an x) ((an i) z)‖ ^ 2 + c i * ‖(an i) z‖ ^ 2 ≤ C * (↑n + 1) * ‖(an i) z‖ ^ 2
        have := ih (an i x); rw [← hp, ← hz] at this
        --> this : ∑ i_1 ∈ s, ‖(an i_1) ((an i) z)‖ ^ 2 ≤ C * ↑n * ‖(an i) z‖ ^ 2
        nlinarith [hc i, sq_nonneg ‖an i z‖]
      have h3 := inner_sq_le (∑ i ∈ s, cr i (an i z)) z
      --> h3 : ⟪∑ i ∈ s, (cr i) ((an i) z), z⟫ ^ 2 ≤ ‖∑ i ∈ s, (cr i) ((an i) z)‖ ^ 2 * ‖z‖ ^ 2
      rw [h1] at h3
      --> h3 : (∑ i ∈ s, ‖(an i) z‖ ^ 2) ^ 2 ≤ ‖∑ i ∈ s, (cr i) ((an i) z)‖ ^ 2 * ‖z‖ ^ 2
      apply le_of_sq_le_mul (by positivity); push_cast
      --> ⊢ (∑ i ∈ s, ‖(an i) z‖ ^ 2) ^ 2 ≤ C * (↑n + 1) * ‖z‖ ^ 2 * ∑ i ∈ s, ‖(an i) z‖ ^ 2
      nlinarith [sq_nonneg ‖z‖]
  obtain ⟨M, h1, h2⟩ := (((eventually_all_finset s).2 fun i _ => G.Q_expand (fun n => w (n + 1)) (an i x)).and
    ((tendsto_add_atTop_nat 1).eventually (G.Q_expand (fun n => n * w n) x))).exists
  --> M : ℕ
  --> h1 : ∀ i ∈ s, G.Q (fun n => w (n + 1)) ((an i) x) = ∑ n ∈ range M, w (n + 1) * ‖(G.pr n) ((an i) x)‖ ^ 2
  --> h2 : G.Q (fun n => ↑n * w n) x = ∑ n ∈ range (M + 1), ↑n * w n * ‖(G.pr n) x‖ ^ 2
  rw [sum_congr rfl h1, h2, sum_comm, sum_range_succ']
  --> ⊢ ∑ y ∈ range M, ∑ x_1 ∈ s, w (y + 1) * ‖(G.pr y) ((an x_1) x)‖ ^ 2 ≤ C * (∑ k ∈ range M, ↑(k + 1) * w (k + 1) * ‖(G.pr (k + 1)) x‖ ^ 2 + ↑0 * w 0 * ‖(G.pr 0) x‖ ^ 2)
  simp only [Nat.cast_zero, zero_mul, add_zero, mul_sum]
  --> ⊢ … ≤ ∑ i ∈ range M, C * (↑(i + 1) * w (i + 1) * ‖(G.pr (i + 1)) x‖ ^ 2)
  refine sum_le_sum fun n _ => ?_
  --> n : ℕ;  x✝ : n ∈ range M
  --> ⊢ ∑ x_1 ∈ s, w (n + 1) * ‖(G.pr n) ((an x_1) x)‖ ^ 2 ≤ C * (↑(n + 1) * w (n + 1) * ‖(G.pr (n + 1)) x‖ ^ 2)
  have := key (n + 1) x
  --> this : ∑ i ∈ s, ‖(an i) ((G.pr (n + 1)) x)‖ ^ 2 ≤ C * ↑(n + 1) * ‖(G.pr (n + 1)) x‖ ^ 2
  simp only [hp] at this
  --> this : ∑ x_1 ∈ s, ‖(G.pr n) ((an x_1) x)‖ ^ 2 ≤ C * ↑(n + 1) * ‖(G.pr (n + 1)) x‖ ^ 2
  rw [← mul_sum]; /-> ⊢ w (n + 1) * ∑ i ∈ s, ‖(G.pr n) ((an i) x)‖ ^ 2 ≤ C * (↑(n + 1) * w (n + 1) * ‖(G.pr (n + 1)) x‖ ^ 2) -/ nlinarith [hw n]
end Grading

structure Fock (S F : Type) [NormedAddCommGroup F] [InnerProductSpace ℝ F] [NormedAddCommGroup S]
    [InnerProductSpace ℝ S] extends Grading F where
  cr : S →ₗ[ℝ] F →ₗ[ℝ] F
  an : S →ₗ[ℝ] F →ₗ[ℝ] F
  d : Fin 3 → S →ₗ[ℝ] S
  D : Fin 3 → F →ₗ[ℝ] F
  vac : F
  adj : ∀ g x y, ⟪cr g x, y⟫ = ⟪x, an g y⟫
  ccr : ∀ g h x, an g (cr h x) = cr h (an g x) + ⟪g, h⟫ • x
  cr_comm : ∀ g h x, cr g (cr h x) = cr h (cr g x)
  an_fn : ∀ g w x, an g (fn w x) = fn (fun n => w (n + 1)) (an g x)
  d_anti : ∀ j g h, ⟪d j g, h⟫ = -⟪g, d j h⟫
  D_anti : ∀ j x y, ⟪D j x, y⟫ = -⟪x, D j y⟫
  D_cr : ∀ j g x, D j (cr g x) = cr g (D j x) + cr (d j g) x
  D_fn : ∀ j w x, D j (fn w x) = fn w (D j x)
  D_vac : ∀ j, D j vac = 0
  norm_vac : ‖vac‖ = 1
  pr_zero : ∀ x, fn (fun n => if n = 0 then 1 else 0) x = ⟪vac, x⟫ • vac

section Exp
variable (X : F →ₗ[ℝ] F)
def term : ℕ → F →ₗ[ℝ] F
  | 0 => LinearMap.id
  | k + 1 => ((k : ℝ) + 1)⁻¹ • X ∘ₗ term k
lemma X_term (k : ℕ) (x : F) : X (term X k x) = ((k : ℝ) + 1) • term X (k + 1) x := by
  simp [term, smul_smul, mul_inv_cancel₀ (Nat.cast_add_one_ne_zero (R := ℝ) k)]
def partialExp (K : ℕ) (x : F) : F := ∑ k ∈ range K, term X k x
def fullExp (x : F) : UniformSpace.Completion F := ∑' k, ((term X k x : F) : UniformSpace.Completion F)
def Conv (s : ℕ → F) (x : F) : Prop :=
  Tendsto (fun K => ((s K : F) : UniformSpace.Completion F)) atTop (𝓝 (fullExp X x))
variable {X} (hs : ∀ x, Summable fun k => ‖term X k x‖)
include hs
lemma conv_self (x : F) : Conv X (partialExp X · x) x := by
  have : Summable fun k => ((term X k x : F) : UniformSpace.Completion F) := .of_norm (by simpa using hs x)
  refine this.hasSum.tendsto_sum_nat.congr fun K => ?_
  --> K : ℕ  ⊢ ∑ i ∈ range K, ↑((term X i) x) = ↑((fun x_1 => partialExp X x_1 x) K)
  exact (map_sum (UniformSpace.Completion.toCompl (α := F)) _ _).symm
lemma Conv.comb {s t : ℕ → F} {x y : F} (h : Conv X s x) (h' : Conv X t y) (c : ℝ) :
    Conv X (fun K => s K + c • t K) (x + c • y) := by
  have key : ∀ {s t : ℕ → F}, Conv X s x → Conv X t y → Tendsto (fun K => ((s K + c • t K : F) : UniformSpace.Completion F))
      atTop (𝓝 (fullExp X x + c • fullExp X y)) := fun h h' => by
    --> h : Conv X s✝ x;  h' : Conv X t✝ y
    --> ⊢ Tendsto (fun K => ↑(s✝ K + c • t✝ K)) atTop (𝓝 (fullExp X x + c • fullExp X y))
    simpa only [UniformSpace.Completion.coe_add, UniformSpace.Completion.coe_smul] using Tendsto.add h (Tendsto.const_smul h' c)
  have : fullExp X (x + c • y) = fullExp X x + c • fullExp X y :=
    tendsto_nhds_unique (conv_self hs _) ((key (conv_self hs x) (conv_self hs y)).congr fun K => by
      --> K : ℕ  ⊢ ↑(partialExp X K x + c • partialExp X K y) = ↑((fun x_1 => partialExp X x_1 (x + c • y)) K)
      congr 1; /-> ⊢ partialExp X K x + c • partialExp X K y = (fun x_1 => partialExp X x_1 (x + c • y)) K -/ simp [partialExp, sum_add_distrib, smul_sum])
  unfold Conv; rw [this]; /-> ⊢ Tendsto (fun K => ↑((fun K => s K + c • t K) K)) atTop (𝓝 (fullExp X x + c • fullExp X y)) -/ exact key h h'
lemma conv_op (T T' : F →ₗ[ℝ] F) (c : ℝ) (h1 : ∀ x, T (X x) = X (T x) + T' x)
    (h2 : ∀ x, T' (X x) = X (T' x) + (2 * c) • x) (x : F) :
    Conv X (fun K => T (partialExp X K x)) (T x + T' x + c • x) := by
  have t1 : ∀ x, term X 1 x = X x := by simp [term]
  have t0 : ∀ x, term X 0 x = x := by simp [term]
  have a : ∀ k, T' (term X (k + 1) x) = term X (k + 1) (T' x) + (2 * c) • term X k x := by
    intro k; induction k with
    --> ⊢ T' ((term X (0 + 1)) x) = (term X (0 + 1)) (T' x) + (2 * c) • (term X 0) x
    | zero => simp [t1, t0, h2]
    | succ k ih =>
      --> k : ℕ;  ih : T' ((term X (k + 1)) x) = (term X (k + 1)) (T' x) + (2 * c) • (term X k) x
      --> ⊢ T' ((term X (k + 1 + 1)) x) = (term X (k + 1 + 1)) (T' x) + (2 * c) • (term X (k + 1)) x
      apply smul_right_injective F (Nat.cast_add_one_ne_zero (R := ℝ) (k + 1))
      --> ⊢ (fun x => (↑(k + 1) + 1) • x) (T' ((term X (k + 1 + 1)) x)) = (fun x => (↑(k + 1) + 1) • x) ((term X (k + 1 + 1)) (T' x) + (2 * c) • (term X (k + 1)) x)
      beta_reduce
      --> ⊢ (↑(k + 1) + 1) • T' ((term X (k + 1 + 1)) x) = (↑(k + 1) + 1) • …
      rw [← map_smul, ← X_term, h2, ih]; simp only [map_add, map_smul, X_term]; push_cast; /-> ⊢ (↑k + 1 + 1) • (term X (k + 1 + 1)) (T' x) + (2 * c) • (↑k + 1) • (term X (k + 1)) x + (2 * c) • (term X (k + 1)) x = (↑k + 1 + 1) • … -/ module
  have b : ∀ k, T (term X (k + 2) x) = term X (k + 2) (T x) + term X (k + 1) (T' x) + c • term X k x := by
    intro k; induction k with
    --> ⊢ T ((term X (0 + 2)) x) = (term X (0 + 2)) (T x) + (term X (0 + 1)) (T' x) + c • (term X 0) x
    | zero => simp [term, h1, h2]; /-> ⊢ (1 + 1)⁻¹ • X (X (T x)) + (1 + 1)⁻¹ • X (T' x) + ((1 + 1)⁻¹ • X (T' x) + (1 + 1)⁻¹ • (2 * c) • x) = (1 + 1)⁻¹ • X (X (T x)) + X (T' x) + c • x -/ module
    | succ k ih =>
      --> k : ℕ
      --> ih : T ((term X (k + 2)) x) = (term X (k + 2)) (T x) + (term X (k + 1)) (T' x) + c • (term X k) x
      --> ⊢ T ((term X (k + 1 + 2)) x) = (term X (k + 1 + 2)) (T x) + (term X (k + 1 + 1)) (T' x) + c • (term X (k + 1)) x
      apply smul_right_injective F (Nat.cast_add_one_ne_zero (R := ℝ) (k + 2))
      --> ⊢ (fun x => (↑(k + 2) + 1) • x) (T ((term X (k + 1 + 2)) x)) = (fun x => (↑(k + 2) + 1) • x) (… + c • (term X (k + 1)) x)
      beta_reduce
      --> ⊢ (↑(k + 2) + 1) • T ((term X (k + 1 + 2)) x) = (↑(k + 2) + 1) • …
      rw [← map_smul, ← X_term, h1, ih, a]; simp only [map_add, map_smul, X_term]; push_cast; /-> ⊢ (↑k + 2 + 1) • (term X (k + 2 + 1)) (T x) + (↑k + 1 + 1) • (term X (k + 1 + 1)) (T' x) + c • (↑k + 1) • (term X (k + 1)) x + ((term X (k + 1 + 1)) (T' x) + (2 * c) • (term X (k + 1)) x) = (↑k + 2 + 1) • … -/ module
  have e : ∀ K, T (partialExp X (K + 2) x) = partialExp X (K + 2) (T x) + partialExp X (K + 1) (T' x) + c • partialExp X K x := by
    intro K; unfold partialExp; induction K with
    --> ⊢ T (∑ k ∈ range (0 + 2), (term X k) x) = ∑ k ∈ range (0 + 2), (term X k) (T x) + ∑ k ∈ range (0 + 1), (term X k) (T' x) + c • ∑ k ∈ range 0, (term X k) x
    | zero => simp [sum_range_succ, t0, t1, h1, add_assoc]
    --> K : ℕ
    --> ih : T (∑ k ∈ range (K + 2), (term X k) x) = ∑ k ∈ range (K + 2), (term X k) (T x) + ∑ k ∈ range (K + 1), (term X k) (T' x) + c • ∑ k ∈ range K, (term X k) x
    --> ⊢ T (∑ k ∈ range (K + 1 + 2), (term X k) x) = ∑ k ∈ range (K + 1 + 2), (term X k) (T x) + ∑ k ∈ range (K + 1 + 1), (term X k) (T' x) + c • ∑ k ∈ range (K + 1), (term X k) x
    | succ K ih => rw [sum_range_succ _ (K + 2), map_add, ih, b]; simp only [sum_range_succ]; module
  have sh : ∀ j y, Conv X (fun K => partialExp X (K + j) y) y := fun j y => (conv_self hs y).comp (tendsto_add_atTop_nat j)
  have := ((sh 2 (T x)).comb hs (sh 1 (T' x)) 1).comb hs (conv_self hs x) c
  --> this : Conv X (fun K => partialExp X (K + 2) (T x) + 1 • partialExp X (K + 1) (T' x) + c • partialExp X K x) (T x + 1 • T' x + c • x)
  simp only [one_smul, ← e] at this
  --> this : Conv X (fun K => T (partialExp X (K + 2) x)) (T x + T' x + c • x)
  exact (tendsto_add_atTop_iff_nat 2).1 this
lemma Conv.inner (ha : ∀ x y, ⟪X x, y⟫ = -⟪x, X y⟫) {s t : ℕ → F} {x y : F} (h : Conv X s x) (h' : Conv X t y) :
    Tendsto (fun K => ⟪s K, t K⟫) atTop (𝓝 ⟪x, y⟫) := by
  have key : ∀ {s t : ℕ → F}, Conv X s x → Conv X t y → Tendsto (fun K => ⟪s K, t K⟫) atTop (𝓝 ⟪fullExp X x, fullExp X y⟫) :=
    fun h h' => by simpa using Tendsto.inner (𝕜 := ℝ) h h'
  let g : ℕ × ℕ → ℝ := fun p => ⟪term X p.1 x, term X p.2 y⟫
  have hg : Summable g := ((hs x).mul_of_nonneg (hs y) (fun _ => norm_nonneg _) fun _ => norm_nonneg _).of_norm_bounded
    fun p => norm_inner_le_norm _ _
  have h0 : ∀ n, ∑ p ∈ antidiagonal (n + 1), g p = 0 := by
    intro n
    --> n : ℕ
    have : ((n : ℝ) + 1) * ∑ p ∈ antidiagonal (n + 1), g p = ∑ p ∈ antidiagonal (n + 1), p.1 * g p + ∑ p ∈ antidiagonal (n + 1), p.2 * g p := by
      rw [mul_sum, ← sum_add_distrib]; refine sum_congr rfl fun p hp => ?_
      --> p : ℕ × ℕ;  hp : p ∈ HasAntidiagonal.antidiagonal (n + 1)  ⊢ (↑n + 1) * g p = ↑p.1 * g p + ↑p.2 * g p
      rw [← add_mul]; congr 1; /-> ⊢ ↑n + 1 = ↑p.1 + ↑p.2 -/ exact_mod_cast (mem_antidiagonal.1 hp).symm
    rw [Nat.sum_antidiagonal_succ (f := fun p => p.1 * g p), Nat.sum_antidiagonal_succ' (f := fun p => p.2 * g p)] at this
    --> this : … = ↑(0, n + 1).1 * g (0, n + 1) + ∑ p ∈ HasAntidiagonal.antidiagonal n, ↑(p.1 + 1, p.2).1 * g (p.1 + 1, p.2) + (↑(n + 1, 0).2 * g (n + 1, 0) + ∑ p ∈ HasAntidiagonal.antidiagonal n, ↑(p.1, p.2 + 1).2 * g (p.1, p.2 + 1))
    simp only [Nat.cast_zero, zero_mul, zero_add, ← sum_add_distrib] at this
    --> this : … = ∑ x ∈ HasAntidiagonal.antidiagonal n, (↑(x.1 + 1) * g (x.1 + 1, x.2) + ↑(x.2 + 1) * g (x.1, x.2 + 1))
    rw [sum_eq_zero (s := antidiagonal n)] at this
    --> this : (↑n + 1) * ∑ p ∈ HasAntidiagonal.antidiagonal (n + 1), g p = 0
    · exact (mul_eq_zero.1 this).resolve_left (by positivity)
    --> ⊢ ∀ x ∈ HasAntidiagonal.antidiagonal n, ↑(x.1 + 1) * g (x.1 + 1, x.2) + ↑(x.2 + 1) * g (x.1, x.2 + 1) = 0
    · intro p _
      --> p : ℕ × ℕ;  a✝ : p ∈ HasAntidiagonal.antidiagonal n
      --> ⊢ ↑(p.1 + 1) * g (p.1 + 1, p.2) + ↑(p.2 + 1) * g (p.1, p.2 + 1) = 0
      have := ha (term X p.1 x) (term X p.2 y)
      --> this : ⟪X ((term X p.1) x), (term X p.2) y⟫ = -⟪(term X p.1) x, X ((term X p.2) y)⟫
      simp only [X_term, real_inner_smul_left, real_inner_smul_right] at this
      --> this : (↑p.1 + 1) * ⟪(term X (p.1 + 1)) x, (term X p.2) y⟫ = -((↑p.2 + 1) * ⟪(term X p.1) x, (term X (p.2 + 1)) y⟫)
      simp only [g]; push_cast; /-> ⊢ (↑p.1 + 1) * ⟪(term X (p.1 + 1)) x, (term X p.2) y⟫ + (↑p.2 + 1) * ⟪(term X p.1) x, (term X (p.2 + 1)) y⟫ = 0 -/ linarith
  have h1 : ∑' p, g p = ⟪x, y⟫ := by
    have h3 : HasSum (fun n => ∑ p ∈ antidiagonal n, g p) (∑' p, g p) :=
      ((HasAntidiagonal.sigmaAntidiagonalEquivProd (A := ℕ)).hasSum_iff.2 hg.hasSum).sigma fun n => (antidiagonal n).hasSum g
    rw [h3.unique (hasSum_single 0 fun n hn => by obtain ⟨k, rfl⟩ := Nat.exists_eq_succ_of_ne_zero hn; /-> k : ℕ;  hn : k.succ ≠ 0  ⊢ ∑ p ∈ HasAntidiagonal.antidiagonal k.succ, g p = 0 -/ exact h0 k)]
    --> ⊢ ∑ p ∈ HasAntidiagonal.antidiagonal 0, g p = ⟪x, y⟫
    simp [g, term]
  have h2 : Tendsto (fun K => ⟪partialExp X K x, partialExp X K y⟫) atTop (𝓝 ⟪x, y⟫) := by
    rw [← h1]
    --> ⊢ Tendsto (fun K => ⟪partialExp X K x, partialExp X K y⟫) atTop (𝓝 (∑' (p : ℕ × ℕ), g p))
    refine (Tendsto.comp hg.hasSum (f := fun K => range K ×ˢ range K) (tendsto_atTop_finset_of_monotone
      (fun a b hab => product_subset_product (range_mono hab) (range_mono hab)) fun p => ⟨p.1 + p.2 + 1, by simp⟩)).congr fun K => ?_
    --> K : ℕ
    --> ⊢ ((fun s => ∑ b ∈ s, g b) ∘ fun K => range K ×ˢ range K) K = ⟪partialExp X K x, partialExp X K y⟫
    simp only [Function.comp, sum_product, partialExp, sum_inner]; /-> ⊢ ∑ x ∈ range K, ∑ y ∈ range K, g (x, y) = ∑ i ∈ range K, ⟪(term X i) x, ∑ k ∈ range K, (term X k) y⟫ -/ simp only [inner_sum, g]
  rw [tendsto_nhds_unique h2 (key (conv_self hs x) (conv_self hs y))]; /-> ⊢ Tendsto (fun K => ⟪s K, t K⟫) atTop (𝓝 ⟪fullExp X x, fullExp X y⟫) -/ exact key h h'
end Exp

namespace Fock
variable (A : Fock S F)
lemma adj' (g x y) : ⟪x, A.cr g y⟫ = ⟪A.an g x, y⟫ := by rw [real_inner_comm, A.adj, real_inner_comm]
lemma an_comm (g h x) : A.an g (A.an h x) = A.an h (A.an g x) :=
  ext_inner_left ℝ fun y => by simp only [← A.adj, A.cr_comm g h]
lemma fn_cr (g w x) : A.fn w (A.cr g x) = A.cr g (A.fn (fun n => w (n + 1)) x) :=
  ext_inner_right ℝ fun y => by simp only [A.adj, A.fn_adj, A.an_fn]
lemma D_an (j g x) : A.D j (A.an g x) = A.an g (A.D j x) + A.an (A.d j g) x :=
  ext_inner_right ℝ fun y => by simp only [inner_add_left, ← A.adj', A.D_anti, A.D_cr, inner_add_right]; /-> ⊢ -⟪x, (A.cr g) ((A.D j) y)⟫ = -(⟪x, (A.cr g) ((A.D j) y)⟫ + ⟪x, (A.cr ((A.d j) g)) y⟫) + ⟪x, (A.cr ((A.d j) g)) y⟫ -/ ring
lemma d_self (j g) : ⟪A.d j g, g⟫ = 0 := by linarith [A.d_anti j g g, real_inner_comm g (A.d j g)]
def N (x : F) : ℝ := A.Q (fun n => n) x
lemma N_nonneg (x) : 0 ≤ A.N x := A.Q_nonneg (fun n => n.cast_nonneg) x
lemma an_le (g x) : ‖A.an g x‖ ^ 2 ≤ ‖g‖ ^ 2 * A.N x := by
  simpa [A.Q_const, N] using A.bessel {()} (fun _ => A.cr g) (fun _ => A.an g) (fun _ => ‖g‖ ^ 2) (‖g‖ ^ 2) (by positivity) (fun _ => le_rfl)
    (fun _ => A.adj g) (by simp [A.ccr]) (by simp) (fun _ => A.an_fn g) (fun _ => 1) (by simp) x
lemma cr_eq (g x) : ‖A.cr g x‖ ^ 2 = ‖A.an g x‖ ^ 2 + ‖g‖ ^ 2 * ‖x‖ ^ 2 := by
  simp only [← real_inner_self_eq_norm_sq]; /-> ⊢ ⟪(A.cr g) x, (A.cr g) x⟫ = ⟪(A.an g) x, (A.an g) x⟫ + ⟪g, g⟫ * ⟪x, x⟫ -/ rw [A.adj, A.ccr, inner_add_right, A.adj', inner_smul_right]
def X (g : S) : F →ₗ[ℝ] F := A.cr g - A.an g
lemma X_apply (g x) : A.X g x = A.cr g x - A.an g x := rfl
lemma X_le (g x) : ‖A.X g x‖ ^ 2 ≤ 4 * ‖g‖ ^ 2 * (A.N x + ‖x‖ ^ 2) := by
  rw [X_apply]
  --> ⊢ ‖(A.cr g) x - (A.an g) x‖ ^ 2 ≤ 4 * ‖g‖ ^ 2 * (A.N x + ‖x‖ ^ 2)
  nlinarith [A.cr_eq g x, A.an_le g x, norm_sub_sq_real (A.cr g x) (A.an g x), norm_add_sq_real (A.cr g x) (A.an g x),
    sq_nonneg ‖A.cr g x + A.an g x‖, sq_nonneg (‖g‖ * ‖x‖)]
lemma summable (g x) : Summable fun k => ‖term (A.X g) k x‖ := by
  obtain ⟨M, hM⟩ := A.fin x
  --> M : ℕ;  hM : (A.fn fun n => if n < M then 1 else 0) x = x
  have h1 : ∀ k (w : ℕ → ℝ), (∀ n < M + k, w n = 0) → A.fn w (term (A.X g) k x) = 0 := by
    intro k; induction k with
    | zero =>
      --> ⊢ ∀ (w : ℕ → ℝ), (∀ n < M + 0, w n = 0) → (A.fn w) ((term (A.X g) 0) x) = 0
      intro w hw; show A.fn w x = 0
      --> w : ℕ → ℝ;  hw : ∀ n < M + 0, w n = 0
      rw [← hM, A.fn_fn, A.fn_congr (w := fun _ => 0) (fun n => by simpa using hw n), A.fn_const, zero_smul]
    | succ k ih =>
      --> k : ℕ;  ih : ∀ (w : ℕ → ℝ), (∀ n < M + k, w n = 0) → (A.fn w) ((term (A.X g) k) x) = 0
      --> ⊢ ∀ (w : ℕ → ℝ), (∀ n < M + (k + 1), w n = 0) → (A.fn w) ((term (A.X g) (k + 1)) x) = 0
      intro w hw
      --> w : ℕ → ℝ;  hw : ∀ n < M + (k + 1), w n = 0
      have := A.an_fn g (fun n => w (n - 1)) (term (A.X g) k x)
      --> this : (A.an g) ((A.fn fun n => w (n - 1)) ((term (A.X g) k) x)) = (A.fn fun n => w (n + 1 - 1)) ((A.an g) ((term (A.X g) k) x))
      rw [ih _ fun n hn => hw _ (by omega)] at this
      --> this : (A.an g) 0 = (A.fn fun n => w (n + 1 - 1)) ((A.an g) ((term (A.X g) k) x))
      simp only [Nat.add_sub_cancel, map_zero] at this
      --> this : 0 = (A.fn fun n => w n) ((A.an g) ((term (A.X g) k) x))
      simp [term, X_apply, A.fn_cr, ← this, ih (fun n => w (n + 1)) fun n hn => hw _ (by omega)]
  have h2 : ∀ k : ℕ, A.N (term (A.X g) k x) ≤ (M + k) * ‖term (A.X g) k x‖ ^ 2 := by
    intro k
    --> k : ℕ
    refine (A.Q_mono (w := fun n => (M + k : ℝ) + if n < M + k then 0 else (n : ℝ)) (fun n => ?_) _).trans ?_
    --> n : ℕ  ⊢ ↑n ≤ ↑M + ↑k + if n < M + k then 0 else ↑n
    · split_ifs with h
      --> h : n < M + k  ⊢ ↑n ≤ ↑M + ↑k + 0
      · rw [add_zero]; /-> ⊢ ↑n ≤ ↑M + ↑k -/ exact_mod_cast h.le
      --> h : ¬n < M + k  ⊢ ↑n ≤ ↑M + ↑k + ↑n
      · exact le_add_of_nonneg_left (by positivity)
    --> ⊢ A.Q (fun n => ↑M + ↑k + if n < M + k then 0 else ↑n) ((term (A.X g) k) x) ≤ …
    · rw [A.Q_add, A.Q_const, Grading.Q, h1 k _ fun n hn => if_pos hn]; /-> ⊢ (↑M + ↑k) * ‖(term (A.X g) k) x‖ ^ 2 + ⟪(term (A.X g) k) x, 0⟫ ≤ (↑M + ↑k) * ‖(term (A.X g) k) x‖ ^ 2 -/ simp
  refine summable_of_ratio_norm_eventually_le (r := 1 / 2) (by norm_num) ?_
  --> ⊢ ∀ᶠ (n : ℕ) in atTop, ‖‖(term (A.X g) (n + 1)) x‖‖ ≤ 1 / 2 * ‖‖(term (A.X g) n) x‖‖
  filter_upwards [tendsto_natCast_atTop_atTop.eventually_ge_atTop (16 * ‖g‖ ^ 2 * (M + 1))] with k hk
  --> k : ℕ;  hk : 16 * ‖g‖ ^ 2 * (↑M + 1) ≤ ↑k
  --> ⊢ ‖‖(term (A.X g) (k + 1)) x‖‖ ≤ 1 / 2 * ‖‖(term (A.X g) k) x‖‖
  have h3 := A.X_le g (term (A.X g) k x)
  --> h3 : ‖(A.X g) ((term (A.X g) k) x)‖ ^ 2 ≤ 4 * ‖g‖ ^ 2 * (A.N ((term (A.X g) k) x) + ‖(term (A.X g) k) x‖ ^ 2)
  rw [X_term, norm_smul, mul_pow, Real.norm_eq_abs, sq_abs] at h3
  --> h3 : (↑k + 1) ^ 2 * ‖(term (A.X g) (k + 1)) x‖ ^ 2 ≤ …
  simp only [norm_norm]
  --> ⊢ ‖(term (A.X g) (k + 1)) x‖ ≤ 1 / 2 * ‖(term (A.X g) k) x‖
  rw [← sq_le_sq₀ (norm_nonneg _) (by positivity)]
  --> ⊢ ‖(term (A.X g) (k + 1)) x‖ ^ 2 ≤ (1 / 2 * ‖(term (A.X g) k) x‖) ^ 2
  refine le_of_mul_le_mul_left (h3.trans ?_) (by positivity : 0 < ((k : ℝ) + 1) ^ 2)
  --> ⊢ 4 * ‖g‖ ^ 2 * (A.N ((term (A.X g) k) x) + ‖(term (A.X g) k) x‖ ^ 2) ≤ (↑k + 1) ^ 2 * (1 / 2 * ‖(term (A.X g) k) x‖) ^ 2
  calc _ ≤ 4 * ‖g‖ ^ 2 * ((M + 1) * (k + 1) * ‖term (A.X g) k x‖ ^ 2) := by
        gcongr; have : (0 : ℝ) ≤ M * k * ‖term (A.X g) k x‖ ^ 2 := by positivity
        --> ⊢ A.N ((term (A.X g) k) x) + ‖(term (A.X g) k) x‖ ^ 2 ≤ (↑M + 1) * (↑k + 1) * ‖(term (A.X g) k) x‖ ^ 2
        linarith [h2 k]
    _ = 16 * ‖g‖ ^ 2 * (M + 1) * ((k + 1) * ‖term (A.X g) k x‖ ^ 2 / 4) := by ring
    _ ≤ (k + 1) * ((k + 1) * ‖term (A.X g) k x‖ ^ 2 / 4) := mul_le_mul_of_nonneg_right (by linarith) (by positivity)
    _ = _ := by ring

def kin (g : S) (x : F) : ℝ := ∑ j, ‖A.D j x + A.X (A.d j g) x‖ ^ 2
def num (g : S) (x : F) : ℝ := A.N x + 2 * ⟪x, A.an g x⟫ + ‖g‖ ^ 2 * ‖x‖ ^ 2
def form (a b c : ℝ) (v g : S) (x : F) : ℝ :=
  a * A.kin g x + b * A.num g x + c * ‖x‖ ^ 2 - 2 * (⟪x, A.an v x⟫ + ⟪v, g⟫ * ‖x‖ ^ 2)
/-- Displacing the field doesn't change whether an energy can be negative. -/
lemma displace {a b c : ℝ} {v g f : S} {x : F} (h : A.form a b c v (g + f) x < 0) : ∃ y, A.form a b c v g y < 0 := by
  have hs := A.summable f
  --> hs : ∀ (x : F), Summable fun k => ‖(term (A.X f) k) x‖
  have ha : ∀ x y, ⟪A.X f x, y⟫ = -⟪x, A.X f y⟫ := by
    intro x y; simp only [X_apply, inner_sub_left, inner_sub_right, A.adj, A.adj']; /-> h : A.form a b c v (g + f) x✝ < 0;  y : F  ⊢ ⟪x, (A.an f) y⟫ - ⟪(A.an f) x, y⟫ = -(⟪(A.an f) x, y⟫ - ⟪x, (A.an f) y⟫) -/ ring
  have c0 := conv_self hs x
  --> c0 : Conv (A.X f) (fun x_1 => partialExp (A.X f) x_1 x) x
  have t0 := c0.inner hs ha c0
  --> t0 : Tendsto (fun K => ⟪partialExp (A.X f) K x, partialExp (A.X f) K x⟫) atTop (𝓝 ⟪x, x⟫)
  have t1 := fun v => c0.inner hs ha (conv_op hs (A.an v) (⟪v, f⟫ • LinearMap.id) 0
    (fun x => by simp [X_apply, A.ccr, A.an_comm v f]; abel) (by simp) x)
  --> t1 : ∀ (v : S), Tendsto (fun K => ⟪partialExp (A.X f) K x, (A.an v) (partialExp (A.X f) K x)⟫) atTop (𝓝 ⟪x, (A.an v) x + (⟪v, f⟫ • LinearMap.id) x + 0 • x⟫)
  have t2 := c0.inner hs ha (conv_op hs (A.fn fun n => n) (A.cr f + A.an f) (‖f‖ ^ 2)
    (fun x => by simp [X_apply, A.fn_cr, A.an_fn, A.fn_add, A.fn_one]; abel) (fun x => by simp [X_apply, A.ccr]; module) x)
  --> t2 : Tendsto (fun K => ⟪partialExp (A.X f) K x, (A.fn fun n => ↑n) (partialExp (A.X f) K x)⟫) atTop (𝓝 ⟪x, (A.fn fun n => ↑n) x + (A.cr f + A.an f) x + ‖f‖ ^ 2 • x⟫)
  have c3 := fun j => conv_op hs (A.D j + A.X (A.d j g)) (A.X (A.d j f)) 0
    (fun x => by simp [X_apply, A.ccr, A.D_cr, A.D_an, A.an_comm f, A.cr_comm f, real_inner_comm f]; abel)
    (fun x => by simp [X_apply, A.ccr, A.an_comm f, A.cr_comm f, real_inner_comm f]; abel) x
  --> c3 : ∀ (j : Fin 3), Conv (A.X f) (fun K => (A.D j + A.X ((A.d j) g)) (partialExp (A.X f) K x)) ((A.D j + A.X ((A.d j) g)) x + (A.X ((A.d j) f)) x + 0 • x)
  have t3 := tendsto_finset_sum univ fun j _ => (c3 j).inner hs ha (c3 j)
  --> t3 : Tendsto (fun b => ∑ c, ⟪(A.D c + A.X ((A.d c) g)) (partialExp (A.X f) b x), (A.D c + A.X ((A.d c) g)) (partialExp (A.X f) b x)⟫) atTop (𝓝 (∑ c, ⟪(A.D c + A.X ((A.d c) g)) x + (A.X ((A.d c) f)) x + 0 • x, (A.D c + A.X ((A.d c) g)) x + (A.X ((A.d c) f)) x + 0 • x⟫))
  simp only [real_inner_self_eq_norm_sq, zero_smul, add_zero, LinearMap.add_apply] at t0 t1 t3
  --> t0 : Tendsto (fun K => ‖partialExp (A.X f) K x‖ ^ 2) atTop (𝓝 (‖x‖ ^ 2))
  --> t1 : ∀ (v : S), Tendsto … atTop (𝓝 ⟪x, …⟫)
  --> t3 : Tendsto (fun b => ∑ x_1, ‖(A.D x_1) (partialExp (A.X f) b x) + (A.X ((A.d x_1) g)) (partialExp (A.X f) b x)‖ ^ 2) atTop (𝓝 (∑ x_1, ‖(A.D x_1) x + (A.X ((A.d x_1) g)) x + (A.X ((A.d x_1) f)) x‖ ^ 2))
  refine (((((t3.const_mul a).add (((t2.add ((t1 g).const_mul 2)).add (t0.const_mul (‖g‖ ^ 2))).const_mul b)).add (t0.const_mul c)).sub
    (((t1 v).add (t0.const_mul ⟪v, g⟫)).const_mul 2)).eventually (gt_mem_nhds (lt_of_eq_of_lt ?_ h))).exists.elim fun K hK => ⟨_, hK⟩
  --> ⊢ a * ∑ x_1, ‖(A.D x_1) x + (A.X ((A.d x_1) g)) x + (A.X ((A.d x_1) f)) x‖ ^ 2 + b * (⟪x, (A.fn fun n => ↑n) x + (A.cr f + A.an f) x + ‖f‖ ^ 2 • x⟫ + 2 * ⟪x, (A.an g) x + (⟪g, f⟫ • LinearMap.id) x⟫ + ‖g‖ ^ 2 * ‖x‖ ^ 2) + c * ‖x‖ ^ 2 - 2 * (⟪x, (A.an v) x + (⟪v, f⟫ • LinearMap.id) x⟫ + ⟪v, g⟫ * ‖x‖ ^ 2) = A.form a b c v (g + f) x
  have : ∀ j, A.D j x + A.X (A.d j (g + f)) x = A.D j x + A.X (A.d j g) x + A.X (A.d j f) x := by
    intro j; simp [X_apply]; /-> j : Fin 3  ⊢ (A.D j) x + ((A.cr ((A.d j) g)) x + (A.cr ((A.d j) f)) x - ((A.an ((A.d j) g)) x + (A.an ((A.d j) f)) x)) = (A.D j) x + ((A.cr ((A.d j) g)) x - (A.an ((A.d j) g)) x) + ((A.cr ((A.d j) f)) x - (A.an ((A.d j) f)) x) -/ abel
  simp only [form, kin, this]
  --> ⊢ … = a * ∑ x_1, ‖(A.D x_1) x + (A.X ((A.d x_1) g)) x + (A.X ((A.d x_1) f)) x‖ ^ 2 + b * A.num (g + f) x + c * ‖x‖ ^ 2 - 2 * (⟪x, (A.an v) x⟫ + ⟪v, g + f⟫ * ‖x‖ ^ 2)
  simp only [num, N, Grading.Q, map_add, LinearMap.add_apply, inner_add_right, inner_smul_right, LinearMap.smul_apply, LinearMap.id_apply,
    real_inner_self_eq_norm_sq, norm_add_sq_real g f, A.adj', real_inner_comm x (A.an f x)]
  ring

def Qs (g : S) : ℝ := ‖g‖ ^ 2 + (∑ j, ‖A.d j g‖ ^ 2) / 2
def src (f : S) : S := f - (1 / 2 : ℝ) • ∑ j, A.d j (A.d j f)
lemma inner_src (f u : S) : ⟪A.src f, u⟫ = ⟪f, u⟫ + (∑ j, ⟪A.d j f, A.d j u⟫) / 2 := by
  simp only [src, inner_sub_left, real_inner_smul_left, sum_inner, fun j => A.d_anti j (A.d j f), sum_neg_distrib]; /-> ⊢ ⟪f, u⟫ - 1 / 2 * -∑ x, ⟪(A.d x) f, (A.d x) u⟫ = ⟪f, u⟫ + (∑ x, ⟪(A.d x) f, (A.d x) u⟫) / 2 -/ ring
/-- The size of a state: squared momentum, plus phonon number, plus one. -/
def size (x : F) : ℝ := ∑ j, ‖A.D j x‖ ^ 2 + A.N x + ‖x‖ ^ 2
/-- The Lee-Low-Pines form of the energy. -/
def llp (f : S) (x : F) : ℝ := A.N x + ∑ j, (‖A.D j x - (2 : ℝ) • A.an (A.d j f) x‖ ^ 2 / 2 - ‖A.an (A.d j f) x‖ ^ 2
  - ⟪A.cr (A.d j f) x, A.an (A.d j f) x⟫)
lemma form_llp (f x) : A.form (1 / 2) 1 0 (A.src f) f x = A.llp f x - A.Qs f * ‖x‖ ^ 2 := by
  have h : ∀ j, ‖A.D j x + A.X (A.d j f) x‖ ^ 2 = 2 * (‖A.D j x - (2 : ℝ) • A.an (A.d j f) x‖ ^ 2 / 2 - ‖A.an (A.d j f) x‖ ^ 2
      - ⟪A.cr (A.d j f) x, A.an (A.d j f) x⟫) + ‖A.d j f‖ ^ 2 * ‖x‖ ^ 2 - 2 * ⟪x, A.an (A.d j (A.d j f)) x⟫ := by
    intro j
    --> j : Fin 3
    have := A.D_anti j x (A.an (A.d j f) x)
    --> this : ⟪(A.D j) x, (A.an ((A.d j) f)) x⟫ = -⟪x, (A.D j) ((A.an ((A.d j) f)) x)⟫
    rw [A.D_an, inner_add_right, ← A.adj _ x, real_inner_comm (A.D j x)] at this
    --> this : ⟪(A.D j) x, (A.an ((A.d j) f)) x⟫ = -(⟪(A.D j) x, (A.cr ((A.d j) f)) x⟫ + ⟪x, (A.an ((A.d j) ((A.d j) f))) x⟫)
    simp only [X_apply, norm_add_sq_real, norm_sub_sq_real, A.cr_eq, inner_sub_right, inner_smul_right, norm_smul, Real.norm_two]
    --> ⊢ ‖(A.D j) x‖ ^ 2 + 2 * (⟪(A.D j) x, (A.cr ((A.d j) f)) x⟫ - ⟪(A.D j) x, (A.an ((A.d j) f)) x⟫) + (‖(A.an ((A.d j) f)) x‖ ^ 2 + ‖(A.d j) f‖ ^ 2 * ‖x‖ ^ 2 - 2 * … + ‖(A.an ((A.d j) f)) x‖ ^ 2) = 2 * ((‖(A.D j) x‖ ^ 2 - 2 * (2 * ⟪(A.D j) x, (A.an ((A.d j) f)) x⟫) + (2 * ‖(A.an ((A.d j) f)) x‖) ^ 2) / 2 - ‖(A.an ((A.d j) f)) x‖ ^ 2 - ⟪(A.cr ((A.d j) f)) x, (A.an ((A.d j) f)) x⟫) + ‖(A.d j) f‖ ^ 2 * ‖x‖ ^ 2 - …
    linarith
  simp only [form, kin, h, llp, num, Qs, inner_src, real_inner_self_eq_norm_sq]
  simp only [src, Fin.sum_univ_three, map_sub, map_smul, map_add, LinearMap.sub_apply, LinearMap.smul_apply, LinearMap.add_apply,
    inner_sub_right, inner_smul_right, inner_add_right]
  ring
lemma shifted_size (f x) : A.kin f x + A.num f x + ‖x‖ ^ 2 ≤ (2 + 16 * A.Qs f) * A.size x := by
  have h1 : A.kin f x ≤ 2 * ∑ j, ‖A.D j x‖ ^ 2 + (∑ j, ‖A.d j f‖ ^ 2) * (8 * (A.N x + ‖x‖ ^ 2)) := by
    rw [mul_sum, sum_mul, ← sum_add_distrib]; refine sum_le_sum fun j _ => ?_
    --> j : Fin 3;  x✝ : j ∈ univ
    --> ⊢ ‖(A.D j) x + (A.X ((A.d j) f)) x‖ ^ 2 ≤ 2 * ‖(A.D j) x‖ ^ 2 + ‖(A.d j) f‖ ^ 2 * (8 * (A.N x + ‖x‖ ^ 2))
    linarith [A.X_le (A.d j f) x, norm_sub_sq_real (A.D j x) (A.X (A.d j f) x), norm_add_sq_real (A.D j x) (A.X (A.d j f) x),
      sq_nonneg ‖A.D j x - A.X (A.d j f) x‖]
  have hN := A.N_nonneg x
  --> hN : 0 ≤ A.N x
  have h2 : 0 ≤ A.Qs f * ∑ j, ‖A.D j x‖ ^ 2 := by unfold Qs; /-> ⊢ 0 ≤ (‖f‖ ^ 2 + (∑ j, ‖(A.d j) f‖ ^ 2) / 2) * ∑ j, ‖(A.D j) x‖ ^ 2 -/ positivity
  have h3 : 0 ≤ ‖f‖ ^ 2 * (A.N x + ‖x‖ ^ 2) := by positivity
  unfold num size; unfold Qs at *
  --> h2 : 0 ≤ (‖f‖ ^ 2 + (∑ j, ‖(A.d j) f‖ ^ 2) / 2) * ∑ j, ‖(A.D j) x‖ ^ 2
  --> ⊢ A.kin f x + (A.N x + 2 * ⟪x, (A.an f) x⟫ + ‖f‖ ^ 2 * ‖x‖ ^ 2) + ‖x‖ ^ 2 ≤ (2 + 16 * (‖f‖ ^ 2 + (∑ j, ‖(A.d j) f‖ ^ 2) / 2)) * (∑ j, ‖(A.D j) x‖ ^ 2 + A.N x + ‖x‖ ^ 2)
  linarith [A.an_le f x, norm_sub_sq_real x (A.an f x), sq_nonneg ‖x - A.an f x‖]
lemma form_bound {e E : ℝ} (he : 0 ≤ e) (f x) :
    A.llp f x - (A.Qs f + E) * ‖x‖ ^ 2 - e * (2 + 16 * A.Qs f) * A.size x ≤ A.form (1 / 2 - e) (1 - e) (-E - e) (A.src f) f x ∧
    A.form (1 / 2 + e) (1 + e) (-E + e) (A.src f) f x ≤ A.llp f x - (A.Qs f + E) * ‖x‖ ^ 2 + e * (2 + 16 * A.Qs f) * A.size x := by
  have h1 := A.form_llp f x
  --> h1 : A.form (1 / 2) 1 0 (A.src f) f x = A.llp f x - A.Qs f * ‖x‖ ^ 2
  have h2 := mul_le_mul_of_nonneg_left (A.shifted_size f x) he
  --> h2 : e * (A.kin f x + A.num f x + ‖x‖ ^ 2) ≤ e * ((2 + 16 * A.Qs f) * A.size x)
  unfold form at *; /-> h1 : 1 / 2 * A.kin f x + 1 * A.num f x + 0 * ‖x‖ ^ 2 - 2 * (⟪x, (A.an (A.src f)) x⟫ + ⟪A.src f, f⟫ * ‖x‖ ^ 2) = A.llp f x - A.Qs f * ‖x‖ ^ 2  ⊢ … ≤ (1 / 2 - e) * A.kin f x + (1 - e) * A.num f x + (-E - e) * ‖x‖ ^ 2 - 2 * (⟪x, (A.an (A.src f)) x⟫ + ⟪A.src f, f⟫ * ‖x‖ ^ 2) ∧ (1 / 2 + e) * A.kin f x + (1 + e) * A.num f x + (-E + e) * ‖x‖ ^ 2 - 2 * (⟪x, (A.an (A.src f)) x⟫ + ⟪A.src f, f⟫ * ‖x‖ ^ 2) ≤ … -/ constructor <;> linarith

lemma perturb {V : S →ₗ[ℝ] ℝ} {α e : ℝ} {f : S} (he : 0 < e) (hV : ∀ u, 2 * V u - A.Qs u ≤ α)
    (hf : α - 2 * V f + A.Qs f ≤ e ^ 2 / 4) {x : F} {u : S} (hu : ∀ g, ⟪g, u⟫ = ⟪x, A.an g x⟫) :
    |2 * (V u - ⟪x, A.an (A.src f) x⟫)| ≤ e * A.size x := by
  have hN := A.N_nonneg x
  --> hN : 0 ≤ A.N x
  have h1 : ‖u‖ ^ 2 ≤ ‖x‖ ^ 2 * A.N x := by
    apply le_of_sq_le_mul (by positivity)
    --> ⊢ (‖u‖ ^ 2) ^ 2 ≤ ‖x‖ ^ 2 * A.N x * ‖u‖ ^ 2
    have := inner_sq_le x (A.an u x)
    --> this : ⟪x, (A.an u) x⟫ ^ 2 ≤ ‖x‖ ^ 2 * ‖(A.an u) x‖ ^ 2
    rw [← hu, real_inner_self_eq_norm_sq] at this
    --> this : (‖u‖ ^ 2) ^ 2 ≤ ‖x‖ ^ 2 * ‖(A.an u) x‖ ^ 2
    nlinarith [A.an_le u x, sq_nonneg ‖x‖]
  have h2 : ∀ j, ‖A.d j u‖ ^ 2 ≤ ‖A.D j x‖ ^ 2 * (4 * (A.N x + ‖x‖ ^ 2)) := by
    intro j
    --> j : Fin 3
    apply le_of_sq_le_mul (by positivity)
    --> ⊢ (‖(A.d j) u‖ ^ 2) ^ 2 ≤ ‖(A.D j) x‖ ^ 2 * (4 * (A.N x + ‖x‖ ^ 2)) * ‖(A.d j) u‖ ^ 2
    have e1 := A.D_anti j x (A.an (A.d j u) x)
    --> e1 : ⟪(A.D j) x, (A.an ((A.d j) u)) x⟫ = -⟪x, (A.D j) ((A.an ((A.d j) u)) x)⟫
    rw [A.D_an, inner_add_right, ← hu, A.d_anti, ← A.adj _ x, real_inner_comm (A.D j x), real_inner_self_eq_norm_sq] at e1
    --> e1 : ⟪(A.D j) x, (A.an ((A.d j) u)) x⟫ = -(⟪(A.D j) x, (A.cr ((A.d j) u)) x⟫ + -‖(A.d j) u‖ ^ 2)
    set h := A.d j u
    --> ⊢ (‖h‖ ^ 2) ^ 2 ≤ ‖(A.D j) x‖ ^ 2 * (4 * (A.N x + ‖x‖ ^ 2)) * ‖h‖ ^ 2
    have e2 : ⟪A.D j x, A.cr h x + A.an h x⟫ = ‖h‖ ^ 2 := by rw [inner_add_right]; /-> ⊢ ⟪(A.D j) x, (A.cr h) x⟫ + ⟪(A.D j) x, (A.an h) x⟫ = ‖h‖ ^ 2 -/ linarith
    have e3 : ‖A.cr h x + A.an h x‖ ^ 2 ≤ 4 * ‖h‖ ^ 2 * (A.N x + ‖x‖ ^ 2) := by
      nlinarith [A.cr_eq h x, A.an_le h x, norm_sub_sq_real (A.cr h x) (A.an h x), norm_add_sq_real (A.cr h x) (A.an h x),
        sq_nonneg ‖A.cr h x - A.an h x‖, sq_nonneg (‖h‖ * ‖x‖)]
    have := inner_sq_le (A.D j x) (A.cr h x + A.an h x)
    --> this : ⟪(A.D j) x, (A.cr h) x + (A.an h) x⟫ ^ 2 ≤ ‖(A.D j) x‖ ^ 2 * ‖(A.cr h) x + (A.an h) x‖ ^ 2
    rw [e2] at this
    --> this : (‖h‖ ^ 2) ^ 2 ≤ ‖(A.D j) x‖ ^ 2 * ‖(A.cr h) x + (A.an h) x‖ ^ 2
    nlinarith [mul_le_mul_of_nonneg_left e3 (sq_nonneg ‖A.D j x‖)]
  have h3 : A.Qs u ≤ A.size x ^ 2 := by
    have := sum_le_sum fun j (_ : j ∈ univ) => h2 j
    --> this : ∑ i, ‖(A.d i) u‖ ^ 2 ≤ ∑ i, ‖(A.D i) x‖ ^ 2 * (4 * (A.N x + ‖x‖ ^ 2))
    rw [← sum_mul] at this
    --> this : ∑ i, ‖(A.d i) u‖ ^ 2 ≤ (∑ i, ‖(A.D i) x‖ ^ 2) * (4 * (A.N x + ‖x‖ ^ 2))
    unfold Qs size
    --> ⊢ ‖u‖ ^ 2 + (∑ j, ‖(A.d j) u‖ ^ 2) / 2 ≤ (∑ j, ‖(A.D j) x‖ ^ 2 + A.N x + ‖x‖ ^ 2) ^ 2
    nlinarith [sq_nonneg (∑ j, ‖A.D j x‖ ^ 2), sq_nonneg (A.N x), sq_nonneg (‖x‖ ^ 2), sq_nonneg ‖u‖]
  have h4 := discrim_le_zero (a := A.Qs u) (b := -(2 * (V u - ⟪x, A.an (A.src f) x⟫))) (c := e ^ 2 / 4) fun t => by
    --> t : ℝ  ⊢ 0 ≤ A.Qs u * (t * t) + -(2 * (V u - ⟪x, (A.an (A.src f)) x⟫)) * t + e ^ 2 / 4
    have := hV (f + t • u)
    --> this : 2 * V (f + t • u) - A.Qs (f + t • u) ≤ α
    rw [← hu, inner_src]
    --> ⊢ 0 ≤ A.Qs u * (t * t) + -(2 * (V u - (⟪f, u⟫ + (∑ j, ⟪(A.d j) f, (A.d j) u⟫) / 2))) * t + e ^ 2 / 4
    simp only [Qs, map_add, map_smul, norm_add_sq_real, norm_smul, mul_pow, Real.norm_eq_abs, sq_abs, inner_smul_right, Fin.sum_univ_three, smul_eq_mul] at this hf ⊢
    --> this : 2 * (V f + t * V u) - (‖f‖ ^ 2 + 2 * (t * ⟪f, u⟫) + t ^ 2 * ‖u‖ ^ 2 + (‖(A.d 0) f‖ ^ 2 + 2 * (t * ⟪(A.d 0) f, (A.d 0) u⟫) + t ^ 2 * ‖(A.d 0) u‖ ^ 2 + (‖(A.d 1) f‖ ^ 2 + 2 * (t * ⟪(A.d 1) f, (A.d 1) u⟫) + t ^ 2 * ‖(A.d 1) u‖ ^ 2) + (‖(A.d 2) f‖ ^ 2 + 2 * (t * ⟪(A.d 2) f, (A.d 2) u⟫) + t ^ 2 * ‖(A.d 2) u‖ ^ 2)) / 2) ≤ α
    --> hf : α - 2 * V f + (‖f‖ ^ 2 + (‖(A.d 0) f‖ ^ 2 + ‖(A.d 1) f‖ ^ 2 + ‖(A.d 2) f‖ ^ 2) / 2) ≤ e ^ 2 / 4
    --> ⊢ 0 ≤ (‖u‖ ^ 2 + (‖(A.d 0) u‖ ^ 2 + ‖(A.d 1) u‖ ^ 2 + ‖(A.d 2) u‖ ^ 2) / 2) * (t * t) + -(2 * (V u - (⟪f, u⟫ + (⟪(A.d 0) f, (A.d 0) u⟫ + ⟪(A.d 1) f, (A.d 1) u⟫ + ⟪(A.d 2) f, (A.d 2) u⟫) / 2))) * t + e ^ 2 / 4
    linarith
  --> h4 : discrim (A.Qs u) (-(2 * (V u - ⟪x, (A.an (A.src f)) x⟫))) (e ^ 2 / 4) ≤ 0
  apply abs_le_of_sq_le_sq _ (by unfold size; /-> ⊢ 0 ≤ e * (∑ j, ‖(A.D j) x‖ ^ 2 + A.N x + ‖x‖ ^ 2) -/ positivity)
  --> ⊢ (2 * (V u - ⟪x, (A.an (A.src f)) x⟫)) ^ 2 ≤ (e * A.size x) ^ 2
  unfold discrim at h4
  --> h4 : (-(2 * (V u - ⟪x, (A.an (A.src f)) x⟫))) ^ 2 - 4 * A.Qs u * (e ^ 2 / 4) ≤ 0
  nlinarith [mul_le_mul_of_nonneg_left h3 (sq_nonneg e)]

variable {V : S →ₗ[ℝ] ℝ} {α e E : ℝ} {f : S} {u : F → S} (he : 0 < e) (hV : ∀ u, 2 * V u - A.Qs u ≤ α)
    (hf : α - 2 * V f + A.Qs f ≤ e ^ 2 / 4) (hu : ∀ x g, ⟪g, u x⟫ = ⟪x, A.an g x⟫)
include he hV hf hu
lemma lower (h : ∀ x, (A.Qs f + E) * ‖x‖ ^ 2 + e * (2 + 16 * A.Qs f) * A.size x ≤ A.llp f x) (x : F) :
    E * ‖x‖ ^ 2 ≤ (∑ j, ‖A.D j x‖ ^ 2) / 2 + A.N x - 2 * V (u x) := by
  by_contra! hx
  --> hx : (∑ j, ‖(A.D j) x‖ ^ 2) / 2 + A.N x - 2 * V (u x) < E * ‖x‖ ^ 2  ⊢ False
  have h1 := (abs_le.1 (A.perturb he hV hf (hu x))).2
  --> h1 : 2 * (V (u x) - ⟪x, (A.an (A.src f)) x⟫) ≤ e * A.size x
  obtain ⟨y, hy⟩ := A.displace (a := 1 / 2 - e) (b := 1 - e) (c := -E - e) (v := A.src f) (g := f) (f := -f) (x := x) (by
    --> ⊢ A.form (1 / 2 - e) (1 - e) (-E - e) (A.src f) (f + -f) x < 0
    unfold size at h1; simp [form, kin, num, X_apply]; /-> h1 : 2 * (V (u x) - ⟪x, (A.an (A.src f)) x⟫) ≤ e * (∑ j, ‖(A.D j) x‖ ^ 2 + A.N x + ‖x‖ ^ 2)  ⊢ (2⁻¹ - e) * ∑ x_1, ‖(A.D x_1) x‖ ^ 2 + (1 - e) * A.N x + (-E - e) * ‖x‖ ^ 2 < 2 * ⟪x, (A.an (A.src f)) x⟫ -/ linarith)
  --> y : F;  hy : A.form (1 / 2 - e) (1 - e) (-E - e) (A.src f) f y < 0
  linarith [(A.form_bound (E := E) he.le f y).1, h y]
lemma upper {x : F} (h : A.llp f x + e * (2 + 16 * A.Qs f) * A.size x < (A.Qs f + E) * ‖x‖ ^ 2) :
    ∃ y, (∑ j, ‖A.D j y‖ ^ 2) / 2 + A.N y - 2 * V (u y) < E * ‖y‖ ^ 2 := by
  obtain ⟨y, hy⟩ := A.displace (a := 1 / 2 + e) (b := 1 + e) (c := -E + e) (v := A.src f) (g := 0) (f := f) (x := x) (by
    --> ⊢ A.form (1 / 2 + e) (1 + e) (-E + e) (A.src f) (0 + f) x < 0
    rw [zero_add]; /-> ⊢ A.form (1 / 2 + e) (1 + e) (-E + e) (A.src f) f x < 0 -/ linarith [(A.form_bound (E := E) he.le f x).2])
  --> y : F;  hy : A.form (1 / 2 + e) (1 + e) (-E + e) (A.src f) 0 y < 0
  have h1 := (abs_le.1 (A.perturb he hV hf (hu y))).1
  --> h1 : -(e * A.size y) ≤ 2 * (V (u y) - ⟪y, (A.an (A.src f)) y⟫)
  unfold size at h1; simp [form, kin, num, X_apply] at hy
  --> h1 : -(e * (∑ j, ‖(A.D j) y‖ ^ 2 + A.N y + ‖y‖ ^ 2)) ≤ 2 * (V (u y) - ⟪y, (A.an (A.src f)) y⟫)
  --> hy : (2⁻¹ + e) * ∑ x, ‖(A.D x) y‖ ^ 2 + (1 + e) * A.N y + (-E + e) * ‖y‖ ^ 2 < 2 * ⟪y, (A.an (A.src f)) y⟫
  exact ⟨y, by linarith⟩
end Fock
end Pol
end

/-! Schwartz functions: tensor products and partial integrals. -/
noncomputable section
namespace Pol
open scoped Topology SchwartzMap ContDiff
open Finset Filter MeasureTheory

variable {E E' : Type} [NormedAddCommGroup E] [NormedSpace ℝ E] [FiniteDimensional ℝ E]
  [NormedAddCommGroup E'] [NormedSpace ℝ E'] [FiniteDimensional ℝ E']

def Sch (f : E → ℝ) : Prop := ∃ g : 𝓢(E, ℝ), ⇑g = f
def dd (v : E) (f : E → ℝ) (x : E) : ℝ := fderiv ℝ f x v
lemma line_deriv {f : E → ℝ} (h : Differentiable ℝ f) (v x : E) : HasDerivAt (fun t : ℝ => f (x + t • v)) (dd v f x) 0 :=
  (h x).hasFDerivAt.hasLineDerivAt v
lemma dd_eq {f : E → ℝ} (h : Differentiable ℝ f) {v x : E} {c : ℝ} (hc : HasDerivAt (fun t : ℝ => f (x + t • v)) c 0) :
    dd v f x = c := (line_deriv h v x).unique hc
lemma dd_mul {f g : E → ℝ} (hf : Differentiable ℝ f) (hg : Differentiable ℝ g) (v x : E) :
    dd v (fun x => f x * g x) x = dd v f x * g x + f x * dd v g x :=
  dd_eq (hf.fun_mul hg) (by simpa using (line_deriv hf v x).fun_mul (line_deriv hg v x))
lemma dd_tensor {f : E → ℝ} {g : E' → ℝ} (hf : Differentiable ℝ f) (hg : Differentiable ℝ g) (v x : E × E') :
    dd v (fun x => f x.1 * g x.2) x = dd v.1 f x.1 * g x.2 + f x.1 * dd v.2 g x.2 :=
  dd_eq (by fun_prop) (by simpa using (line_deriv hf v.1 x.1).fun_mul (line_deriv hg v.2 x.2))

namespace Sch
variable {f g : E → ℝ}
lemma smooth (h : Sch f) : ContDiff ℝ ∞ f := by obtain ⟨g, rfl⟩ := h; /-> g : 𝓢(E, ℝ)  ⊢ ContDiff ℝ ∞ ⇑g -/ exact g.smooth ⊤
lemma diff (h : Sch f) : Differentiable ℝ f := h.smooth.differentiable (by simp)
lemma cont (h : Sch f) : Continuous f := h.smooth.continuous
lemma zero : Sch fun _ : E => (0 : ℝ) := ⟨0, rfl⟩
lemma add (hf : Sch f) (hg : Sch g) : Sch fun x => f x + g x := by
  obtain ⟨f, rfl⟩ := hf; obtain ⟨g, rfl⟩ := hg; /-> f g : 𝓢(E, ℝ) -/ exact ⟨f + g, rfl⟩
lemma smul (hf : Sch f) (c : ℝ) : Sch fun x => c * f x := by obtain ⟨f, rfl⟩ := hf; /-> f : 𝓢(E, ℝ) -/ exact ⟨c • f, rfl⟩
lemma congr (hf : Sch f) (h : ∀ x, f x = g x) : Sch g := funext h ▸ hf
lemma sum {ι} (s : Finset ι) {f : ι → E → ℝ} (h : ∀ i, Sch (f i)) : Sch fun x => ∑ i ∈ s, f i x := by
  classical
  induction s using Finset.induction with
  --> ⊢ Sch fun x => ∑ i ∈ ∅, f i x
  | empty => simpa using zero
  --> a : ι;  ha : a ∉ s;  ih : Sch fun x => ∑ i ∈ s, f i x  ⊢ Sch fun x => ∑ i ∈ insert a s, f i x
  | insert a s ha ih => simpa [sum_insert ha] using (h a).add ih
lemma tmul (hg : Sch g) (hf : f.HasTemperateGrowth) : Sch fun x => f x * g x := by
  obtain ⟨g, rfl⟩ := hg; /-> g : 𝓢(E, ℝ) -/ exact ⟨SchwartzMap.smulLeftCLM ℝ f g, by ext x; /-> x : E  ⊢ ((SchwartzMap.smulLeftCLM ℝ f) g) x = f x * g x -/ simp [hf]⟩
lemma mul (hf : Sch f) (hg : Sch g) : Sch fun x => f x * g x := by
  obtain ⟨f, rfl⟩ := hf; exact hg.tmul f.hasTemperateGrowth
lemma comp_mul {f : E' → ℝ} (hf : Sch f) (L : E →L[ℝ] E') (hg : Sch g) : Sch fun x => f (L x) * g x := by
  obtain ⟨f, rfl⟩ := hf; /-> f : 𝓢(E', ℝ) -/ exact hg.tmul (f.hasTemperateGrowth.comp L.hasTemperateGrowth)
lemma comp (hf : Sch f) (L : E' →ₗ[ℝ] E) (hL : Function.Injective L) : Sch fun x => f (L x) := by
  obtain ⟨f, rfl⟩ := hf; obtain ⟨K, -, hK⟩ := L.injective_iff_antilipschitz.1 hL
  --> f : 𝓢(E, ℝ);  K : NNReal;  hK : AntilipschitzWith K ⇑L
  exact ⟨SchwartzMap.compCLMOfAntilipschitz ℝ L.toContinuousLinearMap.hasTemperateGrowth hK f, rfl⟩
lemma swap {f : E × E' → ℝ} (hf : Sch f) : Sch fun x : E' × E => f (x.2, x.1) :=
  hf.comp (LinearEquiv.prodComm ℝ E' E).toLinearMap (LinearEquiv.injective _)
lemma dd (hf : Sch f) (v : E) : Sch (dd v f) := by
  obtain ⟨f, rfl⟩ := hf; /-> f : 𝓢(E, ℝ)  ⊢ Sch (Pol.dd v ⇑f) -/ exact ⟨LineDeriv.lineDerivOp v f, rfl⟩
lemma of_compact (h1 : ContDiff ℝ ∞ f) (h2 : HasCompactSupport f) : Sch f := ⟨h2.toSchwartzMap h1, rfl⟩
lemma decay' {V : Type} [NormedAddCommGroup V] [NormedSpace ℝ V] (f : 𝓢(E, V)) (k : ℕ) : ∃ C, ∀ x, (1 + ‖x‖) ^ k * ‖f x‖ ≤ C :=
  ⟨_, fun x => by simpa using SchwartzMap.one_add_le_sup_seminorm_apply (𝕜 := ℝ) (m := (k, 0)) le_rfl le_rfl f x⟩
lemma decay (hf : Sch f) (k : ℕ) : ∃ C, ∀ x, (1 + ‖x‖) ^ k * ‖f x‖ ≤ C := by obtain ⟨f, rfl⟩ := hf; exact decay' f k

/-- A family of rapidly decreasing functions whose span is closed under derivatives consists of Schwartz functions. -/
lemma of_closed (C : Set (E → ℝ)) (h1 : ∀ f ∈ C, Differentiable ℝ f) (h2 : ∀ f ∈ C, ∀ k : ℕ, ∃ B, ∀ x, (1 + ‖x‖) ^ k * ‖f x‖ ≤ B)
    (h3 : ∀ f ∈ C, ∀ v, ∃ g ∈ C, ∃ h ∈ C, Pol.dd v f = g + h) (hf : f ∈ C) : Sch f := by
  have sm : ∀ n : ℕ, ∀ f ∈ C, ContDiff ℝ n f := by
    intro n; induction n with
    --> ⊢ ∀ f ∈ C, ContDiff ℝ (↑0) f
    | zero => intro f hf; /-> hf✝ : f✝ ∈ C -/ exact contDiff_zero.2 (h1 f hf).continuous
    | succ n ih =>
      --> n : ℕ;  ih : ∀ f ∈ C, ContDiff ℝ (↑n) f  ⊢ ∀ f ∈ C, ContDiff ℝ (↑(n + 1)) f
      intro f hf; push_cast
      --> hf✝ : f✝ ∈ C  ⊢ ContDiff ℝ (↑n + 1) f
      refine contDiff_succ_iff_fderiv_apply.2 ⟨h1 f hf, by simp, fun v => ?_⟩
      --> v : E  ⊢ ContDiff ℝ ↑n fun x => (fderiv ℝ f x) v
      obtain ⟨g, hg, h, hh, e⟩ := h3 f hf v
      --> g : E → ℝ;  hg : g ∈ C;  h : E → ℝ;  hh : h ∈ C;  e : Pol.dd v f = g + h
      change ContDiff ℝ n (Pol.dd v f); rw [e]; /-> ⊢ ContDiff ℝ (↑n) (g + h) -/ exact (ih g hg).add (ih h hh)
  have de : ∀ (k n : ℕ), ∀ f ∈ C, ∃ B, ∀ x, ‖x‖ ^ k * ‖iteratedFDeriv ℝ n f x‖ ≤ B := by
    intro k n; induction n with
    | zero =>
      --> k : ℕ  ⊢ ∀ f ∈ C, ∃ B, ∀ (x : E), ‖x‖ ^ k * ‖iteratedFDeriv ℝ 0 f x‖ ≤ B
      intro f hf; obtain ⟨B, hB⟩ := h2 f hf k
      --> hf✝ : f✝ ∈ C;  B : ℝ;  hB : ∀ (x : E), (1 + ‖x‖) ^ k * ‖f x‖ ≤ B
      refine ⟨B, fun x => le_trans ?_ (hB x)⟩; rw [norm_iteratedFDeriv_zero]; gcongr; /-> x : E  ⊢ ‖x‖ ≤ 1 + ‖x‖ -/ simp
    | succ n ih =>
      --> k n : ℕ;  ih : ∀ f ∈ C, ∃ B, ∀ (x : E), ‖x‖ ^ k * ‖iteratedFDeriv ℝ n f x‖ ≤ B
      --> ⊢ ∀ f ∈ C, ∃ B, ∀ (x : E), ‖x‖ ^ k * ‖iteratedFDeriv ℝ (n + 1) f x‖ ≤ B
      intro f hf
      --> hf✝ : f✝ ∈ C
      have hv : ∀ v, ContDiff ℝ n (Pol.dd v f) ∧ ∃ B, ∀ x, ‖x‖ ^ k * ‖iteratedFDeriv ℝ n (Pol.dd v f) x‖ ≤ B := by
        intro v; obtain ⟨g, hg, h, hh, e⟩ := h3 f hf v
        --> v : E;  g : E → ℝ;  hg : g ∈ C;  h : E → ℝ;  hh : h ∈ C;  e : Pol.dd v f = g + h
        obtain ⟨B, hB⟩ := ih g hg; obtain ⟨B', hB'⟩ := ih h hh
        --> B : ℝ;  hB : ∀ (x : E), ‖x‖ ^ k * ‖iteratedFDeriv ℝ n g x‖ ≤ B;  B' : ℝ
        --> hB' : ∀ (x : E), ‖x‖ ^ k * ‖iteratedFDeriv ℝ n h x‖ ≤ B'
        rw [e]; refine ⟨(sm n g hg).add (sm n h hh), B + B', fun x => le_trans ?_ (add_le_add (hB x) (hB' x))⟩
        --> x : E
        --> ⊢ ‖x‖ ^ k * ‖iteratedFDeriv ℝ n (g + h) x‖ ≤ ‖x‖ ^ k * ‖iteratedFDeriv ℝ n g x‖ + ‖x‖ ^ k * ‖iteratedFDeriv ℝ n h x‖
        rw [iteratedFDeriv_add_apply (sm n g hg).contDiffAt (sm n h hh).contDiffAt, ← mul_add]; gcongr; /-> ⊢ ‖iteratedFDeriv ℝ n g x + iteratedFDeriv ℝ n h x‖ ≤ ‖iteratedFDeriv ℝ n g x‖ + ‖iteratedFDeriv ℝ n h x‖ -/ exact norm_add_le _ _
      choose hs B hB using hv
      --> hs : ∀ (v : E), ContDiff ℝ (↑n) (Pol.dd v f);  B : E → ℝ
      --> hB : ∀ (v x : E), ‖x‖ ^ k * ‖iteratedFDeriv ℝ n (Pol.dd v f) x‖ ≤ B v
      let b := Module.finBasis ℝ E
      let L : Fin _ → ℝ →L[ℝ] E →L[ℝ] ℝ := fun i => ContinuousLinearMap.toSpanSingleton ℝ (b.coord i).toContinuousLinearMap
      have e : fderiv ℝ f = fun x => ∑ i, (L i ∘ Pol.dd (b i) f) x := by
        ext x v; conv_lhs => rw [← b.sum_repr v]
        --> x v : E  ⊢ (fderiv ℝ f x) (∑ i, (b.repr v) i • b i) = (∑ i, (⇑(L i) ∘ Pol.dd (b i) f) x) v
        simp [L, Pol.dd, mul_comm, -Module.Basis.sum_repr]
      refine ⟨∑ i, ‖L i‖ * B (b i), fun x => ?_⟩
      --> x : E  ⊢ ‖x‖ ^ k * ‖iteratedFDeriv ℝ (n + 1) f x‖ ≤ ∑ i, ‖L i‖ * B (b i)
      rw [← norm_iteratedFDeriv_fderiv, e, iteratedFDeriv_sum fun i _ => (L i).contDiff.comp (hs _), Finset.sum_apply]
      --> ⊢ ‖x‖ ^ k * ‖∑ c, iteratedFDeriv ℝ n (⇑(L c) ∘ Pol.dd (b c) f) x‖ ≤ ∑ i, ‖L i‖ * B (b i)
      grw [norm_sum_le, mul_sum]; refine sum_le_sum fun i _ => ?_
      --> i : Fin (Module.finrank ℝ E);  x✝ : i ∈ univ
      --> ⊢ ‖x‖ ^ k * ‖iteratedFDeriv ℝ n (⇑(L i) ∘ Pol.dd (b i) f) x‖ ≤ ‖L i‖ * B (b i)
      grw [(L i).norm_iteratedFDeriv_comp_left (hs _).contDiffAt le_rfl, mul_left_comm, hB]
  exact ⟨⟨f, contDiff_infty.2 fun n => sm n f hf, fun k n => de k n f hf⟩, rfl⟩

lemma tensor {g : E' → ℝ} (hf : Sch f) (hg : Sch g) : Sch fun x : E × E' => f x.1 * g x.2 := by
  refine of_closed {h | ∃ f g, Sch f ∧ Sch g ∧ h = fun x : E × E' => f x.1 * g x.2} ?_ ?_ ?_ ⟨f, g, hf, hg, rfl⟩
  --> ⊢ ∀ f ∈ {h | ∃ f g, Sch f ∧ Sch g ∧ h = fun x => f x.1 * g x.2}, Differentiable ℝ f
  · rintro _ ⟨f, g, hf, hg, rfl⟩; have := hf.diff; have := hg.diff; /-> hf✝ : Sch f✝;  hg✝ : Sch g✝;  this✝ : Differentiable ℝ f;  this : Differentiable ℝ g  ⊢ Differentiable ℝ fun x => f x.1 * g x.2 -/ fun_prop
  --> ⊢ ∀ f ∈ {h | ∃ f g, Sch f ∧ Sch g ∧ h = fun x => f x.1 * g x.2}, ∀ (k : ℕ), ∃ B, ∀ (x : E × E'), (1 + ‖x‖) ^ k * ‖f x‖ ≤ B
  · rintro _ ⟨f, g, hf, hg, rfl⟩ k
    --> hf✝ : Sch f✝;  hg✝ : Sch g✝;  k : ℕ
    --> ⊢ ∃ B, ∀ (x : E × E'), (1 + ‖x‖) ^ k * ‖(fun x => f x.1 * g x.2) x‖ ≤ B
    obtain ⟨B, hB⟩ := hf.decay k; obtain ⟨B', hB'⟩ := hg.decay k
    --> B : ℝ;  hB : ∀ (x : E), (1 + ‖x‖) ^ k * ‖f x‖ ≤ B;  B' : ℝ
    --> hB' : ∀ (x : E'), (1 + ‖x‖) ^ k * ‖g x‖ ≤ B'
    refine ⟨B * B', fun x => le_trans ?_ (mul_le_mul (hB x.1) (hB' x.2) (by positivity) (le_trans (by positivity) (hB 0)))⟩
    --> x : E × E'
    --> ⊢ (1 + ‖x‖) ^ k * ‖(fun x => f x.1 * g x.2) x‖ ≤ (1 + ‖x.1‖) ^ k * ‖f x.1‖ * ((1 + ‖x.2‖) ^ k * ‖g x.2‖)
    rw [mul_mul_mul_comm, ← mul_pow, norm_mul]; gcongr
    --> ⊢ 1 + ‖x‖ ≤ (1 + ‖x.1‖) * (1 + ‖x.2‖)
    have : ‖x‖ ≤ ‖x.1‖ + ‖x.2‖ := max_le (by simp) (by simp)
    nlinarith [mul_nonneg (norm_nonneg x.1) (norm_nonneg x.2)]
  --> ⊢ ∀ f ∈ {h | ∃ f g, Sch f ∧ Sch g ∧ h = fun x => f x.1 * g x.2}, ∀ (v : E × E'), ∃ g ∈ {h | ∃ f g, Sch f ∧ Sch g ∧ h = fun x => f x.1 * g x.2}, ∃ h ∈ {h | ∃ f g, Sch f ∧ Sch g ∧ h = fun x => f x.1 * g x.2}, Pol.dd v f = g + h
  · rintro _ ⟨f, g, hf, hg, rfl⟩ v
    --> hf✝ : Sch f✝;  hg✝ : Sch g✝;  v : E × E'
    --> ⊢ ∃ g_1 ∈ …, ∃ h ∈ …, (Pol.dd v fun x => f x.1 * g x.2) = g_1 + h
    exact ⟨_, ⟨_, _, hf.dd v.1, hg, rfl⟩, _, ⟨_, _, hf, hg.dd v.2, rfl⟩, funext (dd_tensor hf.diff hg.diff v)⟩

lemma decay2 {V : Type} [NormedAddCommGroup V] [NormedSpace ℝ V] (f : 𝓢(E × E', V)) (k l : ℕ) :
    ∃ C, ∀ x y, ‖f (x, y)‖ ≤ C * ((1 + ‖x‖) ^ k)⁻¹ * ((1 + ‖y‖) ^ l)⁻¹ := by
  obtain ⟨C, hC⟩ := decay' f (l + k)
  --> C : ℝ;  hC : ∀ (x : E × E'), (1 + ‖x‖) ^ (l + k) * ‖f x‖ ≤ C
  refine ⟨C, fun x y => ?_⟩
  --> x : E;  y : E'
  rw [le_mul_inv_iff₀ (by positivity), le_mul_inv_iff₀ (by positivity)]
  --> ⊢ ‖f (x, y)‖ * (1 + ‖y‖) ^ l * (1 + ‖x‖) ^ k ≤ C
  refine le_trans ?_ (hC (x, y))
  --> ⊢ ‖f (x, y)‖ * (1 + ‖y‖) ^ l * (1 + ‖x‖) ^ k ≤ (1 + ‖(x, y)‖) ^ (l + k) * ‖f (x, y)‖
  rw [mul_assoc, mul_comm, pow_add]; gcongr
  --> ⊢ ‖y‖ ≤ ‖(x, y)‖
  · exact norm_snd_le (x, y)
  --> ⊢ ‖x‖ ≤ ‖(x, y)‖
  · exact norm_fst_le (x, y)

variable [MeasureSpace E'] [BorelSpace E'] [(volume : Measure E').IsAddHaarMeasure]
lemma weight_int : Integrable fun y : E' => ((1 + ‖y‖) ^ (Module.finrank ℝ E' + 1))⁻¹ := by
  refine (integrable_one_add_norm (E := E') (μ := volume) (r := (Module.finrank ℝ E' + 1 : ℕ)) (by simp)).congr (ae_of_all _ fun y => ?_)
  --> y : E'  ⊢ (fun x => (1 + ‖x‖) ^ (-↑(Module.finrank ℝ E' + 1))) y = … y
  beta_reduce; /-> ⊢ (1 + ‖y‖) ^ (-↑(Module.finrank ℝ E' + 1)) = ((1 + ‖y‖) ^ (Module.finrank ℝ E' + 1))⁻¹ -/ rw [Real.rpow_neg (by positivity), Real.rpow_natCast]
lemma int {f : E' → ℝ} (hf : Sch f) : Integrable f := by obtain ⟨f, rfl⟩ := hf; /-> f : 𝓢(E', ℝ)  ⊢ Integrable (⇑f) volume -/ exact f.integrable
lemma slice_int' {V : Type} [NormedAddCommGroup V] [NormedSpace ℝ V] (f : 𝓢(E × E', V)) (x : E) : Integrable fun y => f (x, y) := by
  obtain ⟨C, hC⟩ := decay2 f 0 (Module.finrank ℝ E' + 1)
  --> C : ℝ
  --> hC : ∀ (x : E) (y : E'), ‖f (x, y)‖ ≤ C * ((1 + ‖x‖) ^ 0)⁻¹ * ((1 + ‖y‖) ^ (Module.finrank ℝ E' + 1))⁻¹
  exact (weight_int.const_mul _).mono' (by fun_prop : Continuous fun y => f (x, y)).aestronglyMeasurable (ae_of_all _ (hC x))
lemma slice_int {f : E × E' → ℝ} (hf : Sch f) (x : E) : Integrable fun y => f (x, y) := by
  obtain ⟨f, rfl⟩ := hf; /-> f : 𝓢(E × E', ℝ) -/ exact slice_int' f x
lemma integral_deriv {f : E × E' → ℝ} (hf : Sch f) (x : E) :
    DifferentiableAt ℝ (fun x => ∫ y, f (x, y)) x ∧ ∀ v, Pol.dd v (fun x => ∫ y, f (x, y)) x = ∫ y, Pol.dd (v, 0) f (x, y) := by
  obtain ⟨f, rfl⟩ := hf
  --> f : 𝓢(E × E', ℝ)  ⊢ … ∧ ∀ (v : E), … = ∫ (y : E'), Pol.dd (v, 0) ⇑f (x, y)
  let g := SchwartzMap.postcompCLM (𝕜 := ℝ) ((ContinuousLinearMap.compL ℝ E (E × E') ℝ).flip (ContinuousLinearMap.inl ℝ E E'))
    (SchwartzMap.fderivCLM ℝ (E × E') ℝ f)
  obtain ⟨C, hC⟩ := decay2 g 0 (Module.finrank ℝ E' + 1)
  --> C : ℝ
  --> hC : ∀ (x : E) (y : E'), ‖g (x, y)‖ ≤ C * ((1 + ‖x‖) ^ 0)⁻¹ * ((1 + ‖y‖) ^ (Module.finrank ℝ E' + 1))⁻¹
  have h : HasFDerivAt (fun x => ∫ y, f (x, y)) (∫ y, g (x, y)) x :=
    hasFDerivAt_integral_of_dominated_of_fderiv_le (F' := fun x y => g (x, y)) univ_mem (.of_forall fun x => (slice_int' f x).1) (slice_int' f x) (slice_int' g x).1
      (ae_of_all _ fun y x _ => by simpa using hC x y) (weight_int.const_mul C)
      (ae_of_all _ fun y x _ => (f.differentiable (x, y)).hasFDerivAt.comp x (hasFDerivAt_prodMk_left x y))
  refine ⟨h.differentiableAt, fun v => ?_⟩
  --> v : E
  rw [Pol.dd, h.fderiv, ContinuousLinearMap.integral_apply (slice_int' g x)]; /-> ⊢ ∫ (x_1 : E'), (g (x, x_1)) v = ∫ (y : E'), Pol.dd (v, 0) ⇑f (x, y) -/ rfl
lemma integral {f : E × E' → ℝ} (hf : Sch f) : Sch fun x => ∫ y, f (x, y) := by
  refine of_closed {h | ∃ f : E × E' → ℝ, Sch f ∧ h = fun x => ∫ y, f (x, y)} ?_ ?_ ?_ ⟨f, hf, rfl⟩
  --> ⊢ ∀ f ∈ {h | ∃ f, Sch f ∧ h = fun x => ∫ (y : E'), f (x, y)}, Differentiable ℝ f
  · rintro _ ⟨f, hf, rfl⟩ x; /-> hf✝ : Sch f✝;  x : E  ⊢ DifferentiableAt ℝ (fun x => ∫ (y : E'), f (x, y)) x -/ exact (hf.integral_deriv x).1
  --> ⊢ ∀ f ∈ {h | ∃ f, Sch f ∧ h = fun x => ∫ (y : E'), f (x, y)}, ∀ (k : ℕ), ∃ B, ∀ (x : E), (1 + ‖x‖) ^ k * ‖f x‖ ≤ B
  · rintro _ ⟨_, ⟨f, rfl⟩, rfl⟩ k
    --> hf : Sch f✝;  f : 𝓢(E × E', ℝ);  k : ℕ
    --> ⊢ ∃ B, ∀ (x : E), (1 + ‖x‖) ^ k * ‖(fun x => ∫ (y : E'), f (x, y)) x‖ ≤ B
    obtain ⟨C, hC⟩ := decay2 f k (Module.finrank ℝ E' + 1)
    --> C : ℝ
    --> hC : ∀ (x : E) (y : E'), ‖f (x, y)‖ ≤ C * ((1 + ‖x‖) ^ k)⁻¹ * ((1 + ‖y‖) ^ (Module.finrank ℝ E' + 1))⁻¹
    refine ⟨C * ∫ y : E', ((1 + ‖y‖) ^ (Module.finrank ℝ E' + 1))⁻¹, fun x => ?_⟩
    --> x : E  ⊢ … ≤ C * ∫ (y : E'), ((1 + ‖y‖) ^ (Module.finrank ℝ E' + 1))⁻¹
    grw [norm_integral_le_of_norm_le (weight_int.const_mul _) (ae_of_all _ (hC x))]
    --> ⊢ (1 + ‖x‖) ^ k * ∫ (x_1 : E'), C * ((1 + ‖x‖) ^ k)⁻¹ * ((1 + ‖x_1‖) ^ (Module.finrank ℝ E' + 1))⁻¹ ≤ …
    rw [integral_const_mul, ← mul_assoc]; apply le_of_eq; congr 1; /-> ⊢ (1 + ‖x‖) ^ k * (C * ((1 + ‖x‖) ^ k)⁻¹) = C -/ field_simp
  --> ⊢ ∀ f ∈ {h | ∃ f, Sch f ∧ h = fun x => ∫ (y : E'), f (x, y)}, ∀ (v : E), ∃ g ∈ {h | ∃ f, Sch f ∧ h = fun x => ∫ (y : E'), f (x, y)}, ∃ h ∈ {h | ∃ f, Sch f ∧ h = fun x => ∫ (y : E'), f (x, y)}, Pol.dd v f = g + h
  · rintro _ ⟨f, hf, rfl⟩ v
    --> hf✝ : Sch f✝;  v : E  ⊢ ∃ g ∈ …, ∃ h ∈ …, (Pol.dd v fun x => ∫ (y : E'), f (x, y)) = g + h
    exact ⟨_, ⟨_, hf.dd (v, 0), rfl⟩, _, ⟨_, zero, rfl⟩, funext fun x => by simp [(hf.integral_deriv x).2]⟩
lemma parts {f g : E' → ℝ} (hf : Sch f) (hg : Sch g) (v : E') : ∫ x, Pol.dd v f x * g x = -∫ x, f x * Pol.dd v g x := by
  have := integral_mul_fderiv_eq_neg_fderiv_mul_of_integrable ((hf.dd v).mul hg).int (hf.mul (hg.dd v)).int (hf.mul hg).int
    (fun x _ => hf.diff x) fun x _ => hg.diff x
  --> this : ∫ (x : E'), f x * (fderiv ℝ g x) v = -∫ (x : E'), (fderiv ℝ f x) v * g x
  unfold Pol.dd; /-> ⊢ ∫ (x : E'), (fderiv ℝ f x) v * g x = -∫ (x : E'), f x * (fderiv ℝ g x) v -/ linarith
lemma eq_zero {f : E' → ℝ} (hf : Sch f) (h : ∫ x, f x * f x = 0) (x : E') : f x = 0 := by
  have := (integral_eq_zero_iff_of_nonneg (fun x => mul_self_nonneg (f x)) (hf.mul hf).int).1 h
  --> this : (fun x => f x * f x) =ᵐ[volume] 0
  exact mul_self_eq_zero.1 (congrFun (((hf.mul hf).cont.ae_eq_iff_eq volume continuous_const).1 this) x)
lemma singular_weight : Integrable fun y : Space => ((1 + ‖y‖) ^ 2)⁻¹ / ‖y‖ ^ 2 := by
  refine (integrable_fun_norm_addHaar volume (f := fun r => ((1 + r) ^ 2)⁻¹ / r ^ 2)).2 ?_
  --> ⊢ IntegrableOn (fun y => y ^ (Module.finrank ℝ Space - 1) • (((1 + y) ^ 2)⁻¹ / y ^ 2)) (Set.Ioi 0) volume
  refine (weight_int (E' := ℝ)).integrableOn.congr_fun (fun r (hr : 0 < r) => ?_) measurableSet_Ioi
  --> r : ℝ;  hr : 0 < r
  --> ⊢ (fun y => ((1 + ‖y‖) ^ (Module.finrank ℝ ℝ + 1))⁻¹) r = r ^ (Module.finrank ℝ Space - 1) • (((1 + r) ^ 2)⁻¹ / r ^ 2)
  simp [abs_of_pos hr]; /-> ⊢ ((1 + r) ^ 2)⁻¹ = r ^ 2 * (((1 + r) ^ 2)⁻¹ / r ^ 2) -/ field_simp
lemma singular1 {f : Space → ℝ} (hf : Sch f) : Integrable fun y => f y / ‖y‖ ^ 2 := by
  obtain ⟨C, hC⟩ := hf.decay 2
  --> C : ℝ;  hC : ∀ (x : Space), (1 + ‖x‖) ^ 2 * ‖f x‖ ≤ C
  refine (singular_weight.const_mul C).mono' (hf.cont.measurable.div (by fun_prop)).aestronglyMeasurable (ae_of_all _ fun y => ?_)
  --> y : Space  ⊢ ‖f y / ‖y‖ ^ 2‖ ≤ C * (((1 + ‖y‖) ^ 2)⁻¹ / ‖y‖ ^ 2)
  rw [norm_div, norm_pow, norm_norm, ← mul_div_assoc]; gcongr
  --> ⊢ ‖f y‖ ≤ C * ((1 + ‖y‖) ^ 2)⁻¹
  rw [le_mul_inv_iff₀ (by positivity), mul_comm]; /-> ⊢ (1 + ‖y‖) ^ 2 * ‖f y‖ ≤ C -/ exact hC y
lemma singular {f : E' × Space → ℝ} (hf : Sch f) : Integrable fun z : E' × Space => f z / ‖z.2‖ ^ 2 := by
  have hm := hf.cont.measurable
  --> hm : Measurable f
  obtain ⟨f, rfl⟩ := hf
  --> f : 𝓢(E' × Space, ℝ);  hm : Measurable ⇑f
  obtain ⟨C, hC⟩ := decay2 f (Module.finrank ℝ E' + 1) 2
  --> C : ℝ
  --> hC : ∀ (x : E') (y : Space), ‖f (x, y)‖ ≤ C * ((1 + ‖x‖) ^ (Module.finrank ℝ E' + 1))⁻¹ * ((1 + ‖y‖) ^ 2)⁻¹
  refine ((weight_int.const_mul C).mul_prod singular_weight).mono' (hm.div (by fun_prop)).aestronglyMeasurable (ae_of_all _ fun z => ?_)
  --> z : E' × Space
  --> ⊢ ‖f z / ‖z.2‖ ^ 2‖ ≤ C * ((1 + ‖z.1‖) ^ (Module.finrank ℝ E' + 1))⁻¹ * (((1 + ‖z.2‖) ^ 2)⁻¹ / ‖z.2‖ ^ 2)
  rw [norm_div, norm_pow, norm_norm, ← mul_div_assoc]; gcongr; /-> ⊢ ‖f z‖ ≤ C * ((1 + ‖z.1‖) ^ (Module.finrank ℝ E' + 1))⁻¹ * ((1 + ‖z.2‖) ^ 2)⁻¹ -/ exact hC z.1 z.2
end Sch
end Pol
end

/-! Reduction of the problem to total momentum zero, in both directions. -/
noncomputable section
namespace Pol
open scoped Topology ContDiff
open Finset Filter MeasureTheory

abbrev Cloud (n : ℕ) := Fin n → Space
def ax (k : Fin 3) : Space := EuclideanSpace.single k 1
instance (n : ℕ) : (volume : Measure (Cloud n × Space)).IsAddHaarMeasure := Measure.prod.instIsAddHaarMeasure _ _
def ins {n : ℕ} (i : Fin (n + 1)) : Cloud (n + 1) ≃ₗ[ℝ] Cloud n × Space where
  toFun y := (i.removeNth y, y i)
  invFun z := i.insertNth z.2 z.1
  map_add' _ _ := rfl
  map_smul' _ _ := rfl
  left_inv y := by simp
  right_inv z := by simp
lemma Sch.cons {n : ℕ} {f : Cloud (n + 1) → ℝ} (h : Sch f) : Sch fun z : Cloud n × Space => f (Fin.cons z.2 z.1) :=
  (h.comp (ins 0).symm.toLinearMap (LinearEquiv.injective _)).congr fun z => by simp [ins]
lemma Sch.pair {n : ℕ} {g : Cloud n → ℝ} {f : Cloud (n + 1) → ℝ} (hg : Sch g) (h : Sch f) :
    Sch fun z : Cloud n × Space => g z.1 * f (Fin.cons z.2 z.1) := hg.comp_mul (.fst ℝ _ _) h.cons
def strength : ℝ := √(coupling / (√2 * Real.pi ^ 3))
abbrev Fiber := (n : ℕ) → Cloud n → ℝ
def fab (χ : Fiber) (n : ℕ) : ℝ := ∫ y : Space, (∫ x, χ n x * χ (n + 1) (Fin.cons y x)) / ‖y‖ ^ 2
def fnorm (M : ℕ) (χ : Fiber) : ℝ := ∑ n ∈ range M, ∫ x, χ n x ^ 2
def fenergy (M : ℕ) (χ : Fiber) : ℝ := ∑ n ∈ range M,
  (1 / 2 * (∑ k, ∫ x, dd (fun _ => ax k) (χ n) x ^ 2) + n * (∫ x, χ n x ^ 2) - 2 * (strength * √(n + 1) * fab χ n))
def IsFiber (M : ℕ) (χ : Fiber) : Prop := (∀ n, Sch (χ n)) ∧ (∀ n, M ≤ n → χ n = 0) ∧
  ∀ (n : ℕ) (i j : Fin n) y, χ n (y ∘ Equiv.swap i j) = χ n y

section
variable {E : Type} [NormedAddCommGroup E] [NormedSpace ℝ E] [FiniteDimensional ℝ E]
lemma Sch.sq {f : E → ℝ} (h : Sch f) : Sch fun x => f x ^ 2 := (h.mul h).congr fun x => (pow_two _).symm
lemma Sch.bounded {f : E → ℝ} (h : Sch f) : ∃ C, ∀ x, |f x| ≤ C := by simpa using h.decay 0
lemma majorant {f : E → ℝ} (h : Continuous f) (hc : HasCompactSupport f) : ∃ B, Sch B ∧ ∀ x, |f x| ≤ |B x| := by
  obtain ⟨C, hC⟩ := hc.exists_bound_of_continuous h
  --> C : ℝ;  hC : ∀ (x : E), ‖f x‖ ≤ C
  obtain ⟨R, hR, h0⟩ := hc.exists_pos_le_norm
  --> R : ℝ;  hR : 0 < R;  h0 : ∀ (x : E), R ≤ ‖x‖ → f x = 0
  let b : ContDiffBump (0 : E) := ⟨R, R + 1, hR, by linarith⟩
  refine ⟨_, (Sch.of_compact b.contDiff b.hasCompactSupport).smul C, fun x => ?_⟩
  --> x : E  ⊢ |f x| ≤ |C * ↑b x|
  rcases le_total R ‖x‖ with h | h
  --> h : R ≤ ‖x‖
  · rw [h0 x h, abs_zero]; /-> ⊢ 0 ≤ |C * ↑b x| -/ positivity
  --> h : ‖x‖ ≤ R
  · rw [b.one_of_mem_closedBall (by simpa using h), mul_one]; /-> ⊢ |f x| ≤ |C| -/ exact (hC x).trans (le_abs_self _)
variable [MeasureSpace E] [BorelSpace E] [(volume : Measure E).IsAddHaarMeasure]
lemma Sch.cauchy {f g : E → ℝ} (hf : Sch f) (hg : Sch g) : (∫ x, f x * g x) ^ 2 ≤ (∫ x, f x ^ 2) * ∫ x, g x ^ 2 := by
  have := discrim_le_zero (a := ∫ x, f x ^ 2) (b := 2 * ∫ x, f x * g x) (c := ∫ x, g x ^ 2) fun t => by
    --> t : ℝ  ⊢ 0 ≤ (∫ (x : E), f x ^ 2) * (t * t) + (2 * ∫ (x : E), f x * g x) * t + ∫ (x : E), g x ^ 2
    have h : 0 ≤ ∫ x, (t * t * f x ^ 2 + 2 * t * (f x * g x) + g x ^ 2) := integral_nonneg fun x => by
      --> x : E  ⊢ 0 x ≤ t * t * f x ^ 2 + 2 * t * (f x * g x) + g x ^ 2
      show (0 : ℝ) ≤ _; /-> ⊢ 0 ≤ t * t * f x ^ 2 + 2 * t * (f x * g x) + g x ^ 2 -/ nlinarith [sq_nonneg (t * f x + g x)]
    rw [integral_add ((hf.sq.smul _).add ((hf.mul hg).smul _)).int hg.sq.int, integral_add (hf.sq.smul _).int ((hf.mul hg).smul _).int,
      integral_const_mul, integral_const_mul] at h
    --> h : 0 ≤ ((t * t * ∫ (a : E), f a ^ 2) + 2 * t * ∫ (a : E), f a * g a) + ∫ (a : E), g a ^ 2
    linarith
  --> this : discrim (∫ (x : E), f x ^ 2) (2 * ∫ (x : E), f x * g x) (∫ (x : E), g x ^ 2) ≤ 0
  unfold discrim at this; /-> this : (2 * ∫ (x : E), f x * g x) ^ 2 - (4 * ∫ (x : E), f x ^ 2) * ∫ (x : E), g x ^ 2 ≤ 0 -/ linarith
lemma Sch.sing_swap {f : E × Space → ℝ} (hf : Sch f) : ∫ z, f z / ‖z.2‖ ^ 2 = ∫ y, (∫ x, f (x, y)) / ‖y‖ ^ 2 :=
  (integral_prod_symm _ hf.singular).trans (by simp only [integral_div])
end

lemma fiber_limit {l : Filter ℝ} [l.IsCountablyGenerated] {χ : ℝ → Fiber} {χ' : Fiber} (hs : ∀ᶠ t in l, ∀ n, Sch (χ t n))
    (hb : ∀ n, ∃ B, Sch B ∧ ∀ᶠ t in l, ∀ x, |χ t n x| ≤ |B x|) (hl : ∀ n x, Tendsto (χ · n x) l (𝓝 (χ' n x))) (hc : ∀ n, Continuous (χ' n)) [l.NeBot] (n : ℕ) :
    Tendsto (fun t => ∫ x, χ t n x ^ 2) l (𝓝 (∫ x, χ' n x ^ 2)) ∧ Tendsto (fun t => fab (χ t) n) l (𝓝 (fab χ' n)) ∧
      Integrable fun z : Cloud n × Space => χ' n z.1 * χ' (n + 1) (Fin.cons z.2 z.1) / ‖z.2‖ ^ 2 := by
  choose B hB hb using hb
  --> B : (n : ℕ) → Cloud n → ℝ;  hB : ∀ (n : ℕ), Sch (B n)
  --> hb : ∀ (n : ℕ), ∀ᶠ (t : ℝ) in l, ∀ (x : Cloud n), |χ t n x| ≤ |B n x|
  have hb' : ∀ n x, |χ' n x| ≤ |B n x| := fun n x => le_of_tendsto (hl n x).abs ((hb n).mono fun t h => h x)
  have hi : Integrable fun z : Cloud n × Space => χ' n z.1 * χ' (n + 1) (Fin.cons z.2 z.1) / ‖z.2‖ ^ 2 := by
    refine ((hB n).pair (hB (n + 1))).singular.mono (Measurable.aestronglyMeasurable (Measurable.div (Continuous.measurable ?_) (by fun_prop))) (ae_of_all _ fun z => ?_)
    --> ⊢ Continuous fun z => χ' n z.1 * χ' (n + 1) (Fin.cons z.2 z.1)
    · fun_prop
    --> z : Cloud n × Space
    --> ⊢ ‖χ' n z.1 * χ' (n + 1) (Fin.cons z.2 z.1) / ‖z.2‖ ^ 2‖ ≤ ‖B n z.1 * B (n + 1) (Fin.cons z.2 z.1) / ‖z.2‖ ^ 2‖
    · simp only [norm_div, norm_mul, Real.norm_eq_abs]; /-> ⊢ |χ' n z.1| * |χ' (n + 1) (Fin.cons z.2 z.1)| / |‖z.2‖ ^ 2| ≤ |B n z.1| * |B (n + 1) (Fin.cons z.2 z.1)| / |‖z.2‖ ^ 2| -/ gcongr ?_ * ?_ / _ <;> apply hb'
  refine ⟨?_, ?_, hi⟩
  --> ⊢ Tendsto (fun t => ∫ (x : Cloud n), χ t n x ^ 2) l (𝓝 (∫ (x : Cloud n), χ' n x ^ 2))
  · refine tendsto_integral_filter_of_dominated_convergence _ (hs.mono fun t h => (h n).sq.int.1)
      ((hb n).mono fun t h => ae_of_all _ fun x => ?_) (hB n).sq.int (ae_of_all _ fun x => (hl n x).pow 2)
    --> t : ℝ;  h : ∀ (x : Cloud n), |χ t n x| ≤ |B n x|;  x : Cloud n  ⊢ ‖χ t n x ^ 2‖ ≤ B n x ^ 2
    simpa using sq_le_sq.2 (h x)
  --> ⊢ Tendsto (fun t => fab (χ t) n) l (𝓝 (fab χ' n))
  · have e : fab χ' n = _ := Eq.trans (by simp only [fab, integral_div]) (integral_prod_symm _ hi).symm
    --> e : fab χ' n = ∫ (z : Cloud n × Space), χ' n z.1 * χ' (n + 1) (Fin.cons z.2 z.1) / ‖z.2‖ ^ 2 ∂volume.prod volume
    rw [e]
    --> ⊢ Tendsto (fun t => fab (χ t) n) l (𝓝 (∫ (z : Cloud n × Space), χ' n z.1 * χ' (n + 1) (Fin.cons z.2 z.1) / ‖z.2‖ ^ 2 ∂volume.prod volume))
    refine Tendsto.congr' (hs.mono fun t h => ((h n).pair (h (n + 1))).sing_swap) ?_
    --> ⊢ Tendsto (fun t => ∫ (z : Cloud n × Space), χ t n z.1 * χ t (n + 1) (Fin.cons z.2 z.1) / ‖z.2‖ ^ 2) l …
    refine tendsto_integral_filter_of_dominated_convergence _ (hs.mono fun t h => ((h n).pair (h (n + 1))).singular.1)
      (((hb n).and (hb (n + 1))).mono fun t h => ae_of_all _ fun x => ?_) ((hB n).pair (hB (n + 1))).singular.norm
      (ae_of_all _ fun x => ((hl _ _).mul (hl _ _)).div_const _)
    --> t : ℝ
    --> h : (∀ (x : Cloud n), |χ t n x| ≤ |B n x|) ∧ ∀ (x : Cloud (n + 1)), |χ t (n + 1) x| ≤ |B (n + 1) x|
    --> x : Cloud n × Space
    --> ⊢ ‖χ t n x.1 * χ t (n + 1) (Fin.cons x.2 x.1) / ‖x.2‖ ^ 2‖ ≤ ‖B n x.1 * B (n + 1) (Fin.cons x.2 x.1) / ‖x.2‖ ^ 2‖
    simp only [norm_div, norm_mul, Real.norm_eq_abs]; gcongr ?_ * ?_ / _; /-> ⊢ |χ t n x.1| ≤ |B n x.1| -/ exacts [h.1 _, h.2 _]

/-- Coordinates relative to the electron. -/
def shear (n : ℕ) : (Cloud n × Space) ≃L[ℝ] (Space × Cloud n) := LinearEquiv.toContinuousLinearEquiv
  { toFun := fun z => (z.2, fun i => z.1 i + z.2)
    invFun := fun z => (fun i => z.2 i - z.1, z.1)
    map_add' := fun a b => Prod.ext rfl (funext fun i => by simp; /-> ⊢ a.1 i + b.1 i + (a.2 + b.2) = a.1 i + a.2 + (b.1 i + b.2) -/ abel)
    map_smul' := fun a b => Prod.ext rfl (funext fun i => by simp)
    left_inv := fun z => by simp
    right_inv := fun z => by simp }
lemma shear_apply (n : ℕ) (z) : shear n z = (z.2, fun i => z.1 i + z.2) := rfl
lemma shear_int (n : ℕ) (g : Space × Cloud n → ℝ) : ∫ x, g x = ∫ z, g (shear n z) := by
  have h : MeasurePreserving (shear n) volume volume :=
    ((MeasurePreserving.id (volume : Measure Space)).skew_product (g := fun r (x : Cloud n) => x + fun _ => r) (by fun_prop)
      (ae_of_all _ fun r => map_add_right_eq_self volume _)).comp Measure.measurePreserving_swap
  exact (h.integral_comp (shear n).toHomeomorph.measurableEmbedding g).symm
lemma Sch.triple {n : ℕ} {g : Cloud n × Space → ℝ} {f : Cloud (n + 1) × Space → ℝ} (hg : Sch g) (hf : Sch f) :
    Sch fun z : (Cloud n × Space) × Space => g z.1 * f (Fin.cons z.2 z.1.1, z.1.2) := by
  let L : (Cloud (n + 1) × Space) ≃ₗ[ℝ] (Cloud n × Space) × Space :=
    { toFun := fun z => ((Fin.tail z.1, z.2), z.1 0), invFun := fun z => (Fin.cons z.2 z.1.1, z.1.2)
      map_add' := fun _ _ => rfl, map_smul' := fun _ _ => rfl, left_inv := fun z => by simp, right_inv := fun z => by simp }
  exact hg.comp_mul (.fst ℝ _ _) (hf.comp L.symm.toLinearMap (LinearEquiv.injective _))
lemma energy_rel (M : ℕ) (ψ : Amplitudes) (φ : (n : ℕ) → Cloud n × Space → ℝ) (hφ : ∀ n, Sch (φ n))
    (h : ∀ n z, ψ n (shear n z) = φ n z) : energy M ψ = ∑ n ∈ range M,
    (1 / 2 * (∑ k, ∫ z, dd (fun _ => -ax k, ax k) (φ n) z ^ 2) + n * (∫ z, φ n z ^ 2) - 2 * (strength * √(n + 1) *
      ∫ y : Space, (∫ z, φ n z * φ (n + 1) (Fin.cons y z.1, z.2)) / ‖y‖ ^ 2)) := by
  refine sum_congr rfl fun n _ => ?_
  --> n : ℕ;  x✝ : n ∈ range M
  --> ⊢ (kinetic ψ n + ↑n * ∫ (x : Space × (Fin n → Space)), ψ n x ^ 2) - 2 * absorption ψ n = … - …
  unfold kinetic absorption
  --> ⊢ ((1 / 2 * ∫ (x : Space × (Fin n → Space)), ∑ k, (fderiv ℝ (ψ n) x) (EuclideanSpace.single k 1, 0) ^ 2) + …) - 2 * (√(coupling / (√2 * Real.pi ^ 3)) * √(↑n + 1) * ∫ (x : Space × (Fin n → Space)) (y : Space), ψ n x * ψ (n + 1) (x.1, Fin.cons y x.2) / ‖x.1 - y‖ ^ 2) = …
  simp only [shear_int n, h]
  congr 3
  --> ⊢ ∫ (z : Cloud n × Space), ∑ k, (fderiv ℝ (ψ n) ((shear n) z)) (EuclideanSpace.single k 1, 0) ^ 2 = …
  · rw [← integral_finset_sum _ fun k _ => ((hφ n).dd _).sq.int]
    --> ⊢ … = ∫ (a : Cloud n × Space), ∑ i, dd (fun x => -ax i, ax i) (φ n) a ^ 2
    congr with z; congr with k; congr 1
    --> z : Cloud n × Space;  k : Fin 3
    --> ⊢ (fderiv ℝ (ψ n) ((shear n) z)) (EuclideanSpace.single k 1, 0) = dd (fun x => -ax k, ax k) (φ n) z
    have hd : Differentiable ℝ (ψ n) := by
      rw [show ψ n = φ n ∘ (shear n).symm from funext fun x => by simp [← h]]; /-> ⊢ Differentiable ℝ (φ n ∘ ⇑(shear n).symm) -/ exact (hφ n).diff.comp (shear n).symm.differentiable
    refine dd_eq hd ?_
    --> ⊢ HasDerivAt (fun t => ψ n ((shear n) z + t • (EuclideanSpace.single k 1, 0))) (dd (fun x => -ax k, ax k) (φ n) z) 0
    convert line_deriv (hφ n).diff (fun _ => -ax k, ax k) z using 2 with t
    --> t : ℝ
    --> ⊢ ψ n ((shear n) z + t • (EuclideanSpace.single k 1, 0)) = φ n (z + t • (fun x => -ax k, ax k))
    rw [← h]; congr 1; refine Prod.ext rfl (funext fun i => ?_); simp [shear_apply, -map_add]; /-> i : Fin n  ⊢ z.1 i + z.2 = z.1 i + -(t • ax k) + (z.2 + t • ax k) -/ abel
  --> ⊢ ∫ (z : Cloud n × Space) (y : Space), φ n z * ψ (n + 1) (((shear n) z).1, Fin.cons y ((shear n) z).2) / ‖((shear n) z).1 - y‖ ^ 2 = …
  · refine Eq.trans ?_ ((integral_prod _ ((hφ n).triple (hφ (n + 1))).singular).symm.trans ((hφ n).triple (hφ (n + 1))).sing_swap)
    --> ⊢ … = ∫ (x : Cloud n × Space) (y : Space), φ n (x, y).1 * φ (n + 1) (Fin.cons (x, y).2 (x, y).1.1, (x, y).1.2) / ‖(x, y).2‖ ^ 2
    congr with z
    --> z : Cloud n × Space
    --> ⊢ ∫ (y : Space), … = ∫ (y : Space), φ n (z, y).1 * φ (n + 1) (Fin.cons (z, y).2 (z, y).1.1, (z, y).1.2) / ‖(z, y).2‖ ^ 2
    rw [← integral_add_right_eq_self _ z.2]; congr with y
    --> y : Space
    --> ⊢ φ n z * ψ (n + 1) (((shear n) z).1, Fin.cons (y + z.2) ((shear n) z).2) / ‖((shear n) z).1 - (y + z.2)‖ ^ 2 = …
    simp only [← h (n + 1), shear_apply, sub_add_cancel_right, norm_neg]
    --> ⊢ φ n z * ψ (n + 1) (z.2, Fin.cons (y + z.2) fun i => z.1 i + z.2) / ‖y‖ ^ 2 = φ n z * ψ (n + 1) (z.2, fun i => Fin.cons y z.1 i + z.2) / ‖y‖ ^ 2
    congr 4; funext i; /-> i : Fin (n + 1)  ⊢ Fin.cons (y + z.2) (fun i => z.1 i + z.2) i = Fin.cons y z.1 i + z.2 -/ refine Fin.cases ?_ (fun i => ?_) i <;> simp

theorem claim_of_fiber {E : ℝ} (H : ∀ M χ, IsFiber M χ → E * fnorm M χ ≤ fenergy M χ) : Claim E := by
  rintro M ψ ⟨h1, h2, h3, h4⟩
  --> M : ℕ;  ψ : Amplitudes;  h1 : ∀ (n : ℕ), ContDiff ℝ ∞ (ψ n) ∧ HasCompactSupport (ψ n)
  --> h2 : ∀ (n : ℕ), M ≤ n → ψ n = 0
  --> h3 : ∀ (n : ℕ) (i j : Fin n) (r : Space) (y : Fin n → Space), ψ n (r, y ∘ ⇑(Equiv.swap i j)) = ψ n (r, y)
  --> h4 : ∑ n ∈ range M, ∫ (x : Space × (Fin n → Space)), ψ n x ^ 2 = 1  ⊢ E ≤ energy M ψ
  obtain ⟨φ, h⟩ : ∃ φ : (n : ℕ) → Cloud n × Space → ℝ, ∀ n z, ψ n (shear n z) = φ n z := ⟨_, fun _ _ => rfl⟩
  have hc : ∀ n, HasCompactSupport (φ n) := fun n => funext (h n) ▸ (h1 n).2.comp_homeomorph (shear n).toHomeomorph
  have hφ : ∀ n, Sch (φ n) := fun n => ((Sch.of_compact (h1 n).1 (h1 n).2).comp (shear n).toLinearMap (shear n).injective).congr (h n)
  have sl : ∀ {n} {f : Cloud n × Space → ℝ}, Sch f → HasCompactSupport f → ∀ x, Sch fun r => f (x, r) := fun hf hc x =>
    .of_compact (hf.smooth.comp (by fun_prop)) (.intro (hc.image continuous_snd) fun r hr =>
      image_eq_zero_of_notMem_tsupport (x := (x, r)) fun h => hr ⟨_, h, rfl⟩)
  let ρ : Fiber := fun n x => ∫ r, φ n (x, r) ^ 2
  have hρ : ∀ n, Sch (ρ n) := fun n => (hφ n).sq.integral
  have ρ0 : ∀ n x, 0 ≤ ρ n x := fun n x => integral_nonneg fun r => sq_nonneg _
  have ρc : ∀ n, HasCompactSupport (ρ n) := fun n => .intro ((hc n).image continuous_fst) fun x hx => by
    --> n : ℕ;  x : Cloud n;  hx : x ∉ Prod.fst '' tsupport (φ n)  ⊢ ρ n x = 0
    simp [ρ, fun r => image_eq_zero_of_notMem_tsupport (f := φ n) (x := (x, r)) fun h => hx ⟨_, h, rfl⟩]
  let χ : ℝ → Fiber := fun t n x => √(ρ n x + t ^ 2) - t
  have hχ : ∀ t, 0 < t → IsFiber M (χ t) := by
    intro t ht
    --> t : ℝ;  ht : 0 < t
    refine ⟨fun n => .of_compact ((((hρ n).smooth.add contDiff_const).sqrt fun x => ?_).sub contDiff_const)
      ((ρc n).comp_left (g := fun a => √(a + t ^ 2) - t) (by simp [ht.le])), fun n hn => ?_, fun n i j y => ?_⟩
    --> n : ℕ;  x : Cloud n  ⊢ ρ n x + t ^ 2 ≠ 0
    · have := ρ0 n x; /-> this : 0 ≤ ρ n x -/ positivity
    --> n : ℕ;  hn : M ≤ n  ⊢ χ t n = 0
    · ext x; /-> x : Cloud n  ⊢ χ t n x = 0 x -/ simp [χ, ρ, ← h, h2 n hn, ht.le]
    --> n : ℕ;  i j : Fin n;  y : Fin n → Space  ⊢ χ t n (y ∘ ⇑(Equiv.swap i j)) = χ t n y
    · simp only [χ, ρ, ← h, shear_apply]; congr with r; congr 1; /-> r : Space  ⊢ ψ n (r, fun i_1 => (y ∘ ⇑(Equiv.swap i j)) i_1 + r) = ψ n (r, fun i => y i + r) -/ exact h3 n i j r fun i => y i + r
  have lim := fiber_limit (l := 𝓝[>] 0) (χ := χ) (χ' := fun n x => √(ρ n x)) (eventually_nhdsWithin_of_forall fun t ht => (hχ t ht).1)
    (fun n => by
      --> n : ℕ  ⊢ ∃ B, Sch B ∧ ∀ᶠ (t : ℝ) in 𝓝[>] 0, ∀ (x : Cloud n), |χ t n x| ≤ |B x|
      obtain ⟨B, hB, hb⟩ := majorant (hρ n).cont.sqrt ((ρc n).comp_left Real.sqrt_zero)
      --> B : Cloud n → ℝ;  hB : Sch B;  hb : ∀ (x : Cloud n), |√(ρ n x)| ≤ |B x|
      refine ⟨B, hB, eventually_nhdsWithin_of_forall fun t (ht : 0 < t) x => le_trans ?_ (hb x)⟩
      --> t : ℝ;  ht : 0 < t;  x : Cloud n  ⊢ |χ t n x| ≤ |√(ρ n x)|
      refine abs_le_abs_of_nonneg (sub_nonneg.2 (Real.le_sqrt_of_sq_le (by linarith [ρ0 n x]))) (sub_le_iff_le_add.2 (Real.sqrt_le_iff.2 ⟨by positivity, ?_⟩))
      --> ⊢ ρ n x + t ^ 2 ≤ (√(ρ n x) + t) ^ 2
      nlinarith [Real.sq_sqrt (ρ0 n x), Real.sqrt_nonneg (ρ n x)])
    (fun n x => tendsto_nhdsWithin_of_tendsto_nhds (Continuous.tendsto' (by fun_prop) _ _ (by simp [χ]))) fun n => (hρ n).cont.sqrt
  --> lim : ∀ (n : ℕ), Tendsto (fun t => ∫ (x : Cloud n), χ t n x ^ 2) (𝓝[>] 0) (𝓝 (∫ (x : Cloud n), √(ρ n x) ^ 2)) ∧ Tendsto (fun t => fab (χ t) n) (𝓝[>] 0) (𝓝 (fab (fun n x => √(ρ n x)) n)) ∧ Integrable (fun z => √(ρ n z.1) * √(ρ (n + 1) (Fin.cons z.2 z.1)) / ‖z.2‖ ^ 2) volume
  have hn : ∀ n, ∫ x, √(ρ n x) ^ 2 = ∫ z, φ n z ^ 2 := fun n => by
    --> n : ℕ  ⊢ ∫ (x : Cloud n), √(ρ n x) ^ 2 = ∫ (z : Cloud n × Space), φ n z ^ 2
    simp only [Real.sq_sqrt (ρ0 n _)]; /-> ⊢ ∫ (x : Cloud n), ρ n x = ∫ (z : Cloud n × Space), φ n z ^ 2 -/ exact (integral_prod _ (hφ n).sq.int).symm
  have hk : ∀ t, 0 < t → ∀ n k, ∫ x, dd (fun _ => ax k) (χ t n) x ^ 2 ≤ ∫ z, dd (fun _ => -ax k, ax k) (φ n) z ^ 2 := by
    intro t ht n k
    --> t : ℝ;  ht : 0 < t;  n : ℕ;  k : Fin 3
    have hd := (hφ n).dd (fun _ => -ax k, ax k)
    --> hd : Sch (dd (fun x => -ax k, ax k) (φ n))
    refine le_of_le_of_eq (integral_mono (((hχ t ht).1 n).dd _).sq.int hd.sq.integral.int fun x => ?_) (integral_prod _ hd.sq.int).symm
    --> x : Fin n → Space
    --> ⊢ dd (fun x => ax k) (χ t n) x ^ 2 ≤ ∫ (y : Space), dd (fun x => -ax k, ax k) (φ n) (x, y) ^ 2
    have s0 := sl (hφ n) (hc n) x
    --> s0 : Sch fun r => φ n (x, r)
    have s1 := sl hd ((hc n).fderiv_apply ℝ _) x
    --> s1 : Sch fun r => dd (fun x => -ax k, ax k) (φ n) (x, r)
    have e1 : dd (fun _ => ax k) (ρ n) x = -2 * ∫ r, φ n (x, r) * dd (fun _ => -ax k, ax k) (φ n) (x, r) := by
      have e2 : ∀ r, dd (fun _ => ax k, 0) (fun z => φ n z ^ 2) (x, r) = -2 * (φ n (x, r) * dd (fun _ => -ax k, ax k) (φ n) (x, r)) +
          2 * (φ n (x, r) * dd (ax k) (fun r => φ n (x, r)) r) := by
        intro r
        --> r : Space
        rw [dd_eq s0.diff (c := dd (0, ax k) (φ n) (x, r)) (by simpa using line_deriv (hφ n).diff (0, ax k) (x, r))]
        --> ⊢ … = … + 2 * (φ n (x, r) * dd (0, ax k) (φ n) (x, r))
        simp only [pow_two, dd_mul (hφ n).diff (hφ n).diff]
        --> ⊢ dd (fun x => ax k, 0) (φ n) (x, r) * φ n (x, r) + φ n (x, r) * dd (fun x => ax k, 0) (φ n) (x, r) = …
        rw [show ((fun _ => -ax k, ax k) : Cloud n × Space) = (0, ax k) - (fun _ => ax k, 0) by ext <;> simp]
        --> ⊢ … = -2 * (φ n (x, r) * dd ((0, ax k) - (fun x => ax k, 0)) (φ n) (x, r)) + …
        simp only [dd, map_sub]; /-> ⊢ (fderiv ℝ (φ n) (x, r)) (fun x => ax k, 0) * φ n (x, r) + φ n (x, r) * (fderiv ℝ (φ n) (x, r)) (fun x => ax k, 0) = -2 * (φ n (x, r) * ((fderiv ℝ (φ n) (x, r)) (0, ax k) - (fderiv ℝ (φ n) (x, r)) (fun x => ax k, 0))) + 2 * (φ n (x, r) * (fderiv ℝ (φ n) (x, r)) (0, ax k)) -/ ring
      --> e2 : ∀ (r : Space), dd (fun x => ax k, 0) (fun z => φ n z ^ 2) (x, r) = -2 * (φ n (x, r) * dd (fun x => -ax k, ax k) (φ n) (x, r)) + 2 * (φ n (x, r) * dd (ax k) (fun r => φ n (x, r)) r)
      rw [((hφ n).sq.integral_deriv x).2]; simp only [e2]
      --> ⊢ ∫ (y : Space), -2 * (φ n (x, y) * dd (fun x => -ax k, ax k) (φ n) (x, y)) + 2 * (φ n (x, y) * dd (ax k) (fun r => φ n (x, r)) y) = …
      rw [integral_add ((s0.mul s1).smul _).int ((s0.mul (s0.dd _)).smul _).int, integral_const_mul, integral_const_mul]
      --> ⊢ (-2 * ∫ (a : Space), φ n (x, a) * dd (fun x => -ax k, ax k) (φ n) (x, a)) + 2 * ∫ (a : Space), φ n (x, a) * dd (ax k) (fun r => φ n (x, r)) a = …
      have := s0.parts s0 (ax k); simp only [mul_comm (dd _ _ _)] at this; /-> this : ∫ (x_1 : Space), φ n (x, x_1) * dd (ax k) (fun r => φ n (x, r)) x_1 = -∫ (x_1 : Space), φ n (x, x_1) * dd (ax k) (fun r => φ n (x, r)) x_1 -/ linarith
    --> e1 : dd (fun x => ax k) (ρ n) x = -2 * ∫ (r : Space), φ n (x, r) * dd (fun x => -ax k, ax k) (φ n) (x, r)
    have hp : 0 < ρ n x + t ^ 2 := by have := ρ0 n x; positivity
    beta_reduce
    rw [dd_eq ((hχ t ht).1 n).diff ((((line_deriv (hρ n).diff _ x).add_const (t ^ 2)).sqrt (by simpa using hp.ne')).sub_const t)]
    --> ⊢ (dd (fun x => ax k) (ρ n) x / (2 * √(ρ n (x + 0 • fun x => ax k) + t ^ 2))) ^ 2 ≤ …
    simp only [zero_smul, add_zero, div_pow, mul_pow, Real.sq_sqrt hp.le, e1]
    --> ⊢ (-2) ^ 2 * (∫ (r : Space), φ n (x, r) * dd (fun x => -ax k, ax k) (φ n) (x, r)) ^ 2 / (2 ^ 2 * (ρ n x + t ^ 2)) ≤ …
    rw [div_le_iff₀ (by positivity)]
    --> ⊢ … ≤ (∫ (y : Space), …) * (2 ^ 2 * (ρ n x + t ^ 2))
    have h5 : 0 ≤ (∫ r, dd (fun _ => -ax k, ax k) (φ n) (x, r) ^ 2) * t ^ 2 := by positivity
    --> h5 : 0 ≤ (∫ (r : Space), dd (fun x => -ax k, ax k) (φ n) (x, r) ^ 2) * t ^ 2
    have := s0.cauchy s1; simp only [ρ]; /-> this : (∫ (x_1 : Space), φ n (x, x_1) * dd (fun x => -ax k, ax k) (φ n) (x, x_1)) ^ 2 ≤ (∫ (x_1 : Space), φ n (x, x_1) ^ 2) * ∫ (x_1 : Space), dd (fun x => -ax k, ax k) (φ n) (x, x_1) ^ 2  ⊢ … ≤ … * (2 ^ 2 * ((∫ (r : Space), φ n (x, r) ^ 2) + t ^ 2)) -/ linarith
  --> hk : ∀ (t : ℝ), 0 < t → ∀ (n : ℕ) (k : Fin 3), ∫ (x : Fin n → Space), dd (fun x => ax k) (χ t n) x ^ 2 ≤ ∫ (z : (Fin n → Space) × Space), dd (fun x => -ax k, ax k) (φ n) z ^ 2
  have ha : ∀ n, ∫ y : Space, (∫ z, φ n z * φ (n + 1) (Fin.cons y z.1, z.2)) / ‖y‖ ^ 2 ≤ fab (fun n x => √(ρ n x)) n := by
    intro n
    --> n : ℕ
    have h3 := ((hφ n).triple (hφ (n + 1))).swap
    --> h3 : Sch fun x => φ n (x.2, x.1).1 * φ (n + 1) (Fin.cons (x.2, x.1).2 (x.2, x.1).1.1, (x.2, x.1).1.2)
    refine integral_mono h3.integral.singular1 (by simpa only [integral_div] using (lim n).2.2.integral_prod_right) fun y => ?_
    --> y : Space
    --> ⊢ … ≤ (∫ (x : Cloud n), (fun n x => √(ρ n x)) n x * (fun n x => √(ρ n x)) (n + 1) (Fin.cons y x)) / ‖y‖ ^ 2
    refine div_le_div_of_nonneg_right ((integral_prod _ (h3.slice_int y)).trans_le (integral_mono (h3.slice_int y).integral_prod_left ?_ fun x => ?_)) (by positivity)
    --> ⊢ Integrable (fun x => (fun n x => √(ρ n x)) n x * (fun n x => √(ρ n x)) (n + 1) (Fin.cons y x)) volume
    · have := (hρ n).cont; have := (hρ (n + 1)).cont
      --> this✝ : Continuous (ρ n);  this : Continuous (ρ (n + 1))
      exact Continuous.integrable_of_hasCompactSupport (by fun_prop) ((ρc n).comp_left Real.sqrt_zero).mul_right
    --> x : Cloud n
    --> ⊢ ∫ (y_1 : Space), φ n ((y, x, y_1).2, (y, x, y_1).1).1 * φ (n + 1) (Fin.cons ((y, x, y_1).2, (y, x, y_1).1).2 ((y, x, y_1).2, (y, x, y_1).1).1.1, ((y, x, y_1).2, (y, x, y_1).1).1.2) ≤ …
    · beta_reduce; rw [← Real.sqrt_mul (ρ0 _ _)]
      --> ⊢ … ≤ √(ρ n x * ρ (n + 1) (Fin.cons y x))
      exact Real.le_sqrt_of_sq_le ((sl (hφ n) (hc n) x).cauchy (sl (hφ (n + 1)) (hc _) (Fin.cons y x)))
  have t1 := (tendsto_finset_sum (range M) fun n _ => (lim n).1).const_mul E
  --> t1 : Tendsto (fun x => E * ∑ c ∈ range M, ∫ (x_1 : Cloud c), χ x c x_1 ^ 2) (𝓝[>] 0) (𝓝 (E * ∑ c ∈ range M, ∫ (x : Cloud c), √(ρ c x) ^ 2))
  have t2 := tendsto_finset_sum (range M) fun n _ => (((lim n).1.const_mul (n : ℝ)).const_add
    (1 / 2 * ∑ k, ∫ z, dd (fun _ => -ax k, ax k) (φ n) z ^ 2)).sub (((lim n).2.1.const_mul (strength * √(n + 1))).const_mul 2)
  --> t2 : Tendsto (fun b => ∑ c ∈ range M, (((1 / 2 * ∑ k, ∫ (z : (Fin c → Space) × Space), dd (fun x => -ax k, ax k) (φ c) z ^ 2) + ↑c * ∫ (x : Cloud c), χ b c x ^ 2) - 2 * (strength * √(↑c + 1) * fab (χ b) c))) (𝓝[>] 0) (𝓝 (∑ c ∈ range M, (((1 / 2 * ∑ k, ∫ (z : (Fin c → Space) × Space), dd (fun x => -ax k, ax k) (φ c) z ^ 2) + ↑c * ∫ (x : Cloud c), √(ρ c x) ^ 2) - 2 * (strength * √(↑c + 1) * fab (fun n x => √(ρ n x)) c))))
  have := le_of_tendsto_of_tendsto t1 t2 (eventually_nhdsWithin_of_forall fun t ht => (H M _ (hχ t ht)).trans (sum_le_sum fun n _ => by
    --> t : ℝ;  ht : t ∈ Set.Ioi 0;  n : ℕ;  x✝ : n ∈ range M
    --> ⊢ ((1 / 2 * ∑ k, ∫ (x : Fin n → Space), dd (fun x => ax k) (χ t n) x ^ 2) + ↑n * ∫ (x : Cloud n), χ t n x ^ 2) - 2 * (strength * √(↑n + 1) * fab (χ t) n) ≤ ((1 / 2 * ∑ k, ∫ (z : (Fin n → Space) × Space), dd (fun x => -ax k, ax k) (φ n) z ^ 2) + ↑n * ∫ (x : Cloud n), χ t n x ^ 2) - 2 * (strength * √(↑n + 1) * fab (χ t) n)
    linarith [sum_le_sum fun k (_ : k ∈ univ) => hk t ht n k]))
  --> this : E * ∑ c ∈ range M, ∫ (x : Cloud c), √(ρ c x) ^ 2 ≤ ∑ c ∈ range M, (((1 / 2 * ∑ k, ∫ (z : (Fin c → Space) × Space), dd (fun x => -ax k, ax k) (φ c) z ^ 2) + ↑c * ∫ (x : Cloud c), √(ρ c x) ^ 2) - 2 * (strength * √(↑c + 1) * fab (fun n x => √(ρ n x)) c))
  simp only [shear_int, h] at h4
  --> h4 : ∑ x ∈ range M, ∫ (z : Cloud x × Space), φ x z ^ 2 = 1
  simp only [hn, h4, mul_one] at this
  --> this : E ≤ ∑ x ∈ range M, (((1 / 2 * ∑ k, ∫ (z : (Fin x → Space) × Space), dd (fun x => -ax k, ax k) (φ x) z ^ 2) + ↑x * ∫ (z : Cloud x × Space), φ x z ^ 2) - 2 * (strength * √(↑x + 1) * fab (fun n x => √(ρ n x)) x))
  rw [energy_rel M ψ φ hφ h]
  --> ⊢ E ≤ ∑ n ∈ range M, (((1 / 2 * ∑ k, ∫ (z : (Fin n → Space) × Space), dd (fun x => -ax k, ax k) (φ n) z ^ 2) + ↑n * ∫ (z : Cloud n × Space), φ n z ^ 2) - 2 * (strength * √(↑n + 1) * ∫ (y : Space), (∫ (z : Cloud n × Space), φ n z * φ (n + 1) (Fin.cons y z.1, z.2)) / ‖y‖ ^ 2))
  refine this.trans (sum_le_sum fun n _ => ?_)
  --> n : ℕ;  x✝ : n ∈ range M
  --> ⊢ … - 2 * (strength * √(↑n + 1) * fab (fun n x => √(ρ n x)) n) ≤ ((1 / 2 * ∑ k, ∫ (z : (Fin n → Space) × Space), dd (fun x => -ax k, ax k) (φ n) z ^ 2) + ↑n * ∫ (z : Cloud n × Space), φ n z ^ 2) - …
  linarith [mul_le_mul_of_nonneg_left (ha n) (by unfold strength; positivity : 0 ≤ strength * √(n + 1))]

lemma dd_scale {E : Type} [NormedAddCommGroup E] [NormedSpace ℝ E] [FiniteDimensional ℝ E] {f : E → ℝ} (hf : Differentiable ℝ f) (t : ℝ) (v x : E) :
    dd v (fun x => f (t • x)) x = t * dd v f (t • x) :=
  dd_eq (by fun_prop) (by simpa [dd, smul_comm t] using line_deriv hf (t • v) (t • x))
lemma dd_smul {E : Type} [NormedAddCommGroup E] [NormedSpace ℝ E] [FiniteDimensional ℝ E] {f : E → ℝ} (hf : Differentiable ℝ f) (t : ℝ) (v x : E) :
    dd v (fun x => t * f x) x = t * dd v f x := dd_eq (by fun_prop) ((line_deriv hf v x).const_mul t)
def bump : ContDiffBump (0 : Space) := ⟨1, 2, one_pos, one_lt_two⟩
lemma bump_zero : bump 0 = 1 := bump.one_of_mem_closedBall (by simp [bump])
lemma wave_packet {m δ : ℝ} (hm : 0 < m) (hδ : 0 < δ) : ∃ η : Space → ℝ, Sch η ∧ HasCompactSupport η ∧ ∫ r, η r ^ 2 = m ∧
    ∑ k, ∫ r, dd (ax k) η r ^ 2 < δ := by
  have hb : Sch bump := .of_compact bump.contDiff bump.hasCompactSupport
  have h0 : 0 < ∫ r, bump r ^ 2 := lt_of_le_of_ne (by positivity) fun h => by
    --> h : 0 = ∫ (r : Space), ↑bump r ^ 2  ⊢ False
    simpa [bump_zero] using hb.eq_zero (by simpa [pow_two] using h.symm) 0
  obtain ⟨t, ht, (h : 0 < t)⟩ := (((tendsto_nhdsWithin_of_tendsto_nhds (s := Set.Ioi (0 : ℝ)) (Continuous.tendsto' (f := fun t : ℝ => ∑ k, t ^ 2 * m / (∫ r, bump r ^ 2) *
    ∫ r, dd (ax k) bump r ^ 2) (by fun_prop) 0 0 (by simp))).eventually (gt_mem_nhds hδ)).and self_mem_nhdsWithin).exists
  --> t : ℝ
  --> ht : ∑ k, (t ^ 2 * m / ∫ (r : Space), ↑bump r ^ 2) * ∫ (r : Space), dd (ax k) (↑bump) r ^ 2 < δ
  --> h : 0 < t
  have hc : HasCompactSupport fun r => bump (t • r) := bump.hasCompactSupport.comp_smul h.ne'
  have hs : Sch fun r => bump (t • r) := .of_compact (hb.smooth.comp (by fun_prop)) hc
  have sc : ∀ g : Space → ℝ, ∫ r, g (t • r) ^ 2 = (t ^ 3)⁻¹ * ∫ r, g r ^ 2 := fun g => by
    --> g : Space → ℝ  ⊢ ∫ (r : Space), g (t • r) ^ 2 = (t ^ 3)⁻¹ * ∫ (r : Space), g r ^ 2
    simpa using Measure.integral_comp_smul_of_nonneg volume (fun r => g r ^ 2) t (hR := h.le)
  have hq := Real.sq_sqrt (by positivity : 0 ≤ m * t ^ 3 / ∫ r, bump r ^ 2)
  --> hq : √(m * t ^ 3 / ∫ (r : Space), ↑bump r ^ 2) ^ 2 = m * t ^ 3 / ∫ (r : Space), ↑bump r ^ 2
  refine ⟨_, hs.smul √(m * t ^ 3 / ∫ r, bump r ^ 2), hc.mul_left, ?_, lt_of_eq_of_lt (sum_congr rfl fun k _ => ?_) ht⟩
  --> ⊢ ∫ (r : Space), (√(m * t ^ 3 / ∫ (r : Space), ↑bump r ^ 2) * ↑bump (t • r)) ^ 2 = m
  · simp only [mul_pow, integral_const_mul, sc bump, hq]; /-> ⊢ (m * t ^ 3 / ∫ (r : Space), ↑bump r ^ 2) * ((t ^ 3)⁻¹ * ∫ (r : Space), ↑bump r ^ 2) = m -/ field_simp
  --> k : Fin 3;  x✝ : k ∈ univ
  --> ⊢ ∫ (r : Space), dd (ax k) (fun x => √(m * t ^ 3 / ∫ (r : Space), ↑bump r ^ 2) * ↑bump (t • x)) r ^ 2 = (t ^ 2 * m / ∫ (r : Space), ↑bump r ^ 2) * ∫ (r : Space), dd (ax k) (↑bump) r ^ 2
  · simp only [dd_smul hs.diff, dd_scale hb.diff, mul_pow, integral_const_mul, sc (dd (ax k) bump), hq]; /-> ⊢ … * (t ^ 2 * ((t ^ 3)⁻¹ * …)) = (t ^ 2 * m / ∫ (r : Space), ↑bump r ^ 2) * ∫ (r : Space), dd (ax k) (↑bump) r ^ 2 -/ field_simp

lemma cutoff {E : ℝ} {M : ℕ} {χ : Fiber} (h : IsFiber M χ) (h0 : 0 < fnorm M χ) (hE : fenergy M χ < E * fnorm M χ) :
    ∃ χ, IsFiber M χ ∧ (∀ n, HasCompactSupport (χ n)) ∧ 0 < fnorm M χ ∧ fenergy M χ < E * fnorm M χ := by
  let Θ : Fiber := fun n x => ∏ i, bump (x i)
  have Θc : ∀ n, HasCompactSupport (Θ n) := fun n => .intro (isCompact_univ_pi fun _ => bump.hasCompactSupport) fun x hx => by
    --> n : ℕ;  x : Cloud n;  hx : x ∉ Set.univ.pi fun x => tsupport ↑bump  ⊢ Θ n x = 0
    obtain ⟨i, hi⟩ := not_forall.1 (Set.mem_univ_pi.not.1 hx)
    --> i : Fin n;  hi : x i ∉ tsupport ↑bump
    exact prod_eq_zero (mem_univ i) (image_eq_zero_of_notMem_tsupport hi)
  have Θs : ∀ n, Sch (Θ n) := fun n => .of_compact (contDiff_prod fun i _ => bump.contDiff.comp (by fun_prop)) (Θc n)
  have Θ0 : ∀ n, Θ n 0 = 1 := by simp [Θ, bump_zero]
  let ξ : ℝ → Fiber := fun t n x => Θ n (t • x) * χ n x
  have ξc : ∀ t, 0 < t → ∀ n, HasCompactSupport (ξ t n) := fun t ht n => ((Θc n).comp_smul ht.ne').mul_right
  have ξs : ∀ t, 0 < t → ∀ n, Sch (ξ t n) := fun t ht n => .of_compact (((Θs n).smooth.comp (by fun_prop)).mul (h.1 n).smooth) (ξc t ht n)
  have lim := fiber_limit (l := 𝓝[>] 0) (χ := ξ) (χ' := χ) (eventually_nhdsWithin_of_forall ξs)
    (fun n => by
      --> n : ℕ  ⊢ ∃ B, Sch B ∧ ∀ᶠ (t : ℝ) in 𝓝[>] 0, ∀ (x : Cloud n), |ξ t n x| ≤ |B x|
      obtain ⟨C, hC⟩ := (Θs n).bounded
      --> C : ℝ;  hC : ∀ (x : Cloud n), |Θ n x| ≤ C
      refine ⟨_, (h.1 n).smul C, .of_forall fun t x => ?_⟩
      --> t : ℝ;  x : Cloud n  ⊢ |ξ t n x| ≤ |C * χ n x|
      simp only [ξ, abs_mul]; gcongr ?_ * _; /-> ⊢ |Θ n (t • x)| ≤ |C| -/ exact (hC _).trans (le_abs_self _))
    (fun n x => tendsto_nhdsWithin_of_tendsto_nhds (Continuous.tendsto' (((Θs n).cont.comp (by fun_prop)).mul continuous_const) _ _ (by simp [ξ, Θ0]))) fun n => (h.1 n).cont
  --> lim : ∀ (n : ℕ), Tendsto (fun t => ∫ (x : Cloud n), ξ t n x ^ 2) (𝓝[>] 0) (𝓝 (∫ (x : Cloud n), χ n x ^ 2)) ∧ Tendsto (fun t => fab (ξ t) n) (𝓝[>] 0) (𝓝 (fab χ n)) ∧ Integrable (fun z => χ n z.1 * χ (n + 1) (Fin.cons z.2 z.1) / ‖z.2‖ ^ 2) volume
  have lk : ∀ n v, Tendsto (fun t => ∫ x, dd v (ξ t n) x ^ 2) (𝓝[>] 0) (𝓝 (∫ x, dd v (χ n) x ^ 2)) := by
    intro n v
    --> n : ℕ;  v : Cloud n
    obtain ⟨C, hC⟩ := (Θs n).bounded; obtain ⟨C', hC'⟩ := ((Θs n).dd v).bounded
    --> C : ℝ;  hC : ∀ (x : Cloud n), |Θ n x| ≤ C;  C' : ℝ;  hC' : ∀ (x : Cloud n), |dd v (Θ n) x| ≤ C'
    have e : ∀ t x, dd v (ξ t n) x = t * dd v (Θ n) (t • x) * χ n x + Θ n (t • x) * dd v (χ n) x := fun t x => by
      --> t : ℝ;  x : Cloud n  ⊢ dd v (ξ t n) x = t * dd v (Θ n) (t • x) * χ n x + Θ n (t • x) * dd v (χ n) x
      rw [← dd_scale (Θs n).diff]; /-> ⊢ dd v (ξ t n) x = dd v (fun x => Θ n (t • x)) x * χ n x + Θ n (t • x) * dd v (χ n) x -/ exact dd_mul ((Θs n).diff.comp (by fun_prop)) (h.1 n).diff v x
    refine tendsto_integral_filter_of_dominated_convergence _ (eventually_nhdsWithin_of_forall fun t ht => ((ξs t ht n).dd v).sq.int.1) ?_
      ((((h.1 n).smul C').sq.add (((h.1 n).dd v).smul C).sq).smul 2).int (ae_of_all _ fun x => ?_)
    --> ⊢ ∀ᶠ (n_1 : ℝ) in 𝓝[>] 0, ∀ᵐ (a : Cloud n), ‖dd v (ξ n_1 n) a ^ 2‖ ≤ 2 * ((C' * χ n a) ^ 2 + (C * dd v (χ n) a) ^ 2)
    · filter_upwards [Ioo_mem_nhdsGT one_pos] with t ht; refine ae_of_all _ fun x => ?_
      --> t : ℝ;  ht : t ∈ Set.Ioo 0 1;  x : Cloud n
      --> ⊢ ‖dd v (ξ t n) x ^ 2‖ ≤ 2 * ((C' * χ n x) ^ 2 + (C * dd v (χ n) x) ^ 2)
      rw [Real.norm_eq_abs, abs_sq, e]; refine add_sq_le.trans ?_
      --> ⊢ 2 * ((t * dd v (Θ n) (t • x) * χ n x) ^ 2 + (Θ n (t • x) * dd v (χ n) x) ^ 2) ≤ …
      rw [mul_pow, mul_pow (Θ _ _), mul_pow C, mul_pow C']; gcongr 2 * (?_ * _ + ?_ * _)
      --> ⊢ (t * dd v (Θ n) (t • x)) ^ 2 ≤ C' ^ 2
      · rw [← sq_abs, abs_mul, abs_of_pos ht.1]; gcongr; /-> ⊢ 0 ≤ t * |dd v (Θ n) (t • x)| -/ exact mul_nonneg ht.1.le (abs_nonneg _)
        --> ⊢ t * |dd v (Θ n) (t • x)| ≤ C'
        exact (mul_le_of_le_one_left (abs_nonneg _) ht.2.le).trans (hC' _)
      --> ⊢ Θ n (t • x) ^ 2 ≤ C ^ 2
      · rw [← sq_abs]; gcongr; /-> ⊢ |Θ n (t • x)| ≤ C -/ exact hC _
    --> x : Cloud n  ⊢ Tendsto (fun n_1 => dd v (ξ n_1 n) x ^ 2) (𝓝[>] 0) (𝓝 (dd v (χ n) x ^ 2))
    · simp only [e]; have h1 := (Θs n).cont; have h2 := ((Θs n).dd v).cont
      --> h1 : Continuous (Θ n);  h2 : Continuous (dd v (Θ n))
      --> ⊢ Tendsto (fun n_1 => (n_1 * dd v (Θ n) (n_1 • x) * χ n x + Θ n (n_1 • x) * dd v (χ n) x) ^ 2) (𝓝[>] 0) (𝓝 (dd v (χ n) x ^ 2))
      exact tendsto_nhdsWithin_of_tendsto_nhds (Continuous.tendsto' (by clear_value Θ; fun_prop) _ _ (by simp [Θ0]))
  have t1 : Tendsto (fun t => fnorm M (ξ t)) (𝓝[>] 0) (𝓝 (fnorm M χ)) := tendsto_finset_sum _ fun n _ => (lim n).1
  have t2 : Tendsto (fun t => fenergy M (ξ t)) (𝓝[>] 0) (𝓝 (fenergy M χ)) := tendsto_finset_sum _ fun n _ =>
    (((tendsto_finset_sum _ fun k _ => lk n _).const_mul _).add ((lim n).1.const_mul _)).sub (((lim n).2.1.const_mul _).const_mul _)
  obtain ⟨t, h1, (ht : 0 < t)⟩ := (((t1.eventually (lt_mem_nhds h0)).and (t2.eventually_lt (t1.const_mul E) hE)).and self_mem_nhdsWithin).exists
  --> t : ℝ;  h1 : 0 < fnorm M (ξ t) ∧ fenergy M (ξ t) < E * fnorm M (ξ t);  ht : 0 < t
  refine ⟨ξ t, ⟨ξs t ht, fun n hn => by ext; simp [ξ, h.2.1 n hn], fun n i j y => ?_⟩, ξc t ht, h1⟩
  --> n : ℕ;  i j : Fin n;  y : Fin n → Space  ⊢ ξ t n (y ∘ ⇑(Equiv.swap i j)) = ξ t n y
  simp only [ξ, h.2.2]; congr 1; /-> ⊢ Θ n (t • y ∘ ⇑(Equiv.swap i j)) = Θ n (t • y) -/ exact Equiv.prod_comp (Equiv.swap i j) fun i => bump (t • y i)

theorem not_claim_of_fiber {E : ℝ} {M : ℕ} {χ' : Fiber} (h' : IsFiber M χ') (h0' : 0 < fnorm M χ') (hE' : fenergy M χ' < E * fnorm M χ') : ¬Claim E := by
  obtain ⟨χ, h, hc, h0, hE⟩ := cutoff h' h0' hE'
  --> χ : Fiber;  h : IsFiber M χ;  hc : ∀ (n : ℕ), HasCompactSupport (χ n);  h0 : 0 < fnorm M χ
  --> hE : fenergy M χ < E * fnorm M χ
  obtain ⟨η, ηs, ηc, η1, η2⟩ := wave_packet (inv_pos.2 h0) (div_pos (sub_pos.2 hE) (pow_pos h0 2))
  --> η : Space → ℝ;  ηs : Sch η;  ηc : HasCompactSupport η;  η1 : ∫ (r : Space), η r ^ 2 = (fnorm M χ)⁻¹
  --> η2 : ∑ k, ∫ (r : Space), dd (ax k) η r ^ 2 < (E * fnorm M χ - fenergy M χ) / fnorm M χ ^ 2
  let φ : (n : ℕ) → Cloud n × Space → ℝ := fun n z => χ n z.1 * η z.2
  have φs : ∀ n, Sch (φ n) := fun n => (h.1 n).tensor ηs
  have pm : ∀ {n} (f : Cloud n → ℝ) (g : Space → ℝ), ∫ z : Cloud n × Space, f z.1 * g z.2 = (∫ x, f x) * ∫ r, g r := fun f g => integral_prod_mul f g
  have hn : ∀ n, ∫ z, φ n z ^ 2 = (∫ x, χ n x ^ 2) * (fnorm M χ)⁻¹ := fun n => by rw [← η1, ← pm]; /-> n : ℕ  ⊢ ∫ (z : Cloud n × Space), φ n z ^ 2 = ∫ (z : Cloud n × Space), χ n z.1 ^ 2 * η z.2 ^ 2 -/ simp only [φ, mul_pow]
  intro H
  --> H : Claim E  ⊢ False
  have H := H M (fun n x => φ n ((shear n).symm x)) ⟨fun n => ⟨(φs n).smooth.comp (shear n).symm.contDiff,
    HasCompactSupport.comp_homeomorph (f := φ n) (.intro (IsCompact.prod (hc n) ηc) fun z hz => by
      --> n : ℕ;  z : Cloud n × Space;  hz : z ∉ tsupport (χ n) ×ˢ tsupport η  ⊢ φ n z = 0
      rcases not_and_or.1 hz with hz | hz <;> simp [φ, image_eq_zero_of_notMem_tsupport hz]) (shear n).symm.toHomeomorph⟩,
    fun n hn => by ext; simp [φ, h.2.1 n hn], fun n i j r y => congrArg (· * η r) (h.2.2 n i j fun i => y i - r), by
      --> ⊢ ∑ n ∈ range M, ∫ (x : Space × (Fin n → Space)), (fun n x => φ n ((shear n).symm x)) n x ^ 2 = 1
      simp only [shear_int, ContinuousLinearEquiv.symm_apply_apply, hn, ← sum_mul]; /-> ⊢ (∑ i ∈ range M, ∫ (x : Cloud i), χ i x ^ 2) * (fnorm M χ)⁻¹ = 1 -/ exact mul_inv_cancel₀ h0.ne'⟩
  --> H : E ≤ energy M fun n x => φ n ((shear n).symm x)
  rw [energy_rel M _ φ φs (by simp)] at H
  --> H : E ≤ ∑ n ∈ range M, (((1 / 2 * ∑ k, ∫ (z : (Fin n → Space) × Space), dd (fun x => -ax k, ax k) (φ n) z ^ 2) + ↑n * ∫ (z : Cloud n × Space), φ n z ^ 2) - 2 * (strength * √(↑n + 1) * ∫ (y : Space), (∫ (z : Cloud n × Space), φ n z * φ (n + 1) (Fin.cons y z.1, z.2)) / ‖y‖ ^ 2))
  have hk : ∀ n k, ∫ z, dd (fun _ => -ax k, ax k) (φ n) z ^ 2 = (∫ x, dd (fun _ => ax k) (χ n) x ^ 2) * (fnorm M χ)⁻¹ + (∫ x, χ n x ^ 2) * ∫ r, dd (ax k) η r ^ 2 := by
    intro n k
    --> n : ℕ;  k : Fin 3
    have hd := (h.1 n).dd (fun _ => ax k)
    --> hd : Sch (dd (fun x => ax k) (χ n))
    have z : ∫ r, η r * dd (ax k) η r = 0 := by have := ηs.parts ηs (ax k); simp only [mul_comm (dd _ _ _)] at this; /-> this : ∫ (x : Space), η x * dd (ax k) η x = -∫ (x : Space), η x * dd (ax k) η x -/ linarith
    have e := pm (fun x => -2 * (χ n x * dd (fun _ => ax k) (χ n) x)) fun r => η r * dd (ax k) η r
    --> e : ∫ (z : Cloud n × Space), -2 * (χ n z.1 * dd (fun x => ax k) (χ n) z.1) * (η z.2 * dd (ax k) η z.2) = (∫ (x : Cloud n), -2 * (χ n x * dd (fun x => ax k) (χ n) x)) * ∫ (r : Space), η r * dd (ax k) η r
    rw [z, mul_zero] at e
    --> e : ∫ (z : Cloud n × Space), -2 * (χ n z.1 * dd (fun x => ax k) (χ n) z.1) * (η z.2 * dd (ax k) η z.2) = 0
    rw [← η1, ← pm, ← pm, ← add_zero (_ + _), ← e, ← integral_add (hd.sq.tensor ηs.sq).int ((h.1 n).sq.tensor (ηs.dd _).sq).int,
      ← integral_add ((hd.sq.tensor ηs.sq).add ((h.1 n).sq.tensor (ηs.dd _).sq)).int ((((h.1 n).mul hd).smul _).tensor (ηs.mul (ηs.dd _))).int]
    --> ⊢ … = ∫ (a : Cloud n × Space), dd (fun x => ax k) (χ n) a.1 ^ 2 * η a.2 ^ 2 + χ n a.1 ^ 2 * dd (ax k) η a.2 ^ 2 + -2 * (χ n a.1 * dd (fun x => ax k) (χ n) a.1) * (η a.2 * dd (ax k) η a.2)
    congr with z; rw [dd_tensor (h.1 n).diff ηs.diff]
    --> z : (Fin n → Space) × Space
    --> ⊢ (dd (fun x => -ax k, ax k).1 (χ n) z.1 * η z.2 + χ n z.1 * dd (fun x => -ax k, ax k).2 η z.2) ^ 2 = dd (fun x => ax k) (χ n) z.1 ^ 2 * η z.2 ^ 2 + χ n z.1 ^ 2 * dd (ax k) η z.2 ^ 2 + -2 * (χ n z.1 * dd (fun x => ax k) (χ n) z.1) * (η z.2 * dd (ax k) η z.2)
    rw [show dd (fun _ => -ax k) (χ n) z.1 = -dd (fun _ => ax k) (χ n) z.1 from (fderiv ℝ (χ n) z.1).map_neg fun _ => ax k]; /-> ⊢ (-dd (fun x => ax k) (χ n) z.1 * η z.2 + …) ^ 2 = … -/ ring
  --> hk : ∀ (n : ℕ) (k : Fin 3), ∫ (z : (Fin n → Space) × Space), dd (fun x => -ax k, ax k) (φ n) z ^ 2 = (∫ (x : Fin n → Space), dd (fun x => ax k) (χ n) x ^ 2) * (fnorm M χ)⁻¹ + (∫ (x : Cloud n), χ n x ^ 2) * ∫ (r : Space), dd (ax k) η r ^ 2
  have ha : ∀ n, ∫ y : Space, (∫ z, φ n z * φ (n + 1) (Fin.cons y z.1, z.2)) / ‖y‖ ^ 2 = fab χ n * (fnorm M χ)⁻¹ := by
    intro n; rw [fab, ← integral_mul_const]; congr with y
    --> n : ℕ;  y : Space
    --> ⊢ … = (∫ (x : Cloud n), χ n x * χ (n + 1) (Fin.cons y x)) / ‖y‖ ^ 2 * (fnorm M χ)⁻¹
    rw [div_mul_eq_mul_div, ← η1, ← pm]; congr with z; simp only [φ]; /-> z : Cloud n × Space  ⊢ χ n z.1 * η z.2 * (χ (n + 1) (Fin.cons y z.1) * η z.2) = χ n z.1 * χ (n + 1) (Fin.cons y z.1) * η z.2 ^ 2 -/ ring
  have H2 : E ≤ fenergy M χ * (fnorm M χ)⁻¹ + (∑ n ∈ range M, ∫ x, χ n x ^ 2) * ((∑ k, ∫ r, dd (ax k) η r ^ 2) / 2) := by
    refine H.trans_eq ?_
    --> ⊢ ∑ n ∈ range M, (((1 / 2 * ∑ k, ∫ (z : (Fin n → Space) × Space), dd (fun x => -ax k, ax k) (φ n) z ^ 2) + ↑n * ∫ (z : Cloud n × Space), φ n z ^ 2) - 2 * (strength * √(↑n + 1) * ∫ (y : Space), (∫ (z : Cloud n × Space), φ n z * φ (n + 1) (Fin.cons y z.1, z.2)) / ‖y‖ ^ 2)) = …
    rw [fenergy, sum_mul, sum_mul, ← sum_add_distrib]; refine sum_congr rfl fun n _ => ?_
    --> n : ℕ;  x✝ : n ∈ range M
    --> ⊢ … - … = (((1 / 2 * ∑ k, ∫ (x : Fin n → Space), dd (fun x => ax k) (χ n) x ^ 2) + ↑n * ∫ (x : Cloud n), χ n x ^ 2) - 2 * (strength * √(↑n + 1) * fab χ n)) * (fnorm M χ)⁻¹ + (∫ (x : Cloud n), χ n x ^ 2) * …
    rw [ha, hn]; simp only [hk, Fin.sum_univ_three]; ring
  rw [← fnorm, ← sub_le_iff_le_add, le_mul_inv_iff₀ h0] at H2
  --> H2 : (E - fnorm M χ * ((∑ k, ∫ (r : Space), dd (ax k) η r ^ 2) / 2)) * fnorm M χ ≤ fenergy M χ
  rw [lt_div_iff₀ (by positivity)] at η2
  --> η2 : (∑ k, ∫ (r : Space), dd (ax k) η r ^ 2) * fnorm M χ ^ 2 < E * fnorm M χ - fenergy M χ
  linarith
end Pol
end

/-! The Fock space of Schwartz functions at total momentum zero. -/
noncomputable section
namespace Pol
open scoped Topology RealInnerProductSpace Nat
open Finset Filter MeasureTheory

def oneSub : Submodule ℝ (Space → ℝ) where
  carrier := {f | Sch f}
  add_mem' := Sch.add
  zero_mem' := Sch.zero
  smul_mem' c _ h := Sch.smul h c
def Wave : Type := oneSub
def Wave.f (g : Wave) : Space → ℝ := Subtype.val (p := (· ∈ oneSub)) g
lemma Wave.s (g : Wave) : Sch g.f := Subtype.prop (p := (· ∈ oneSub)) g
def Wave.mk (f : Space → ℝ) (h : Sch f) : Wave := (⟨f, h⟩ : oneSub)
@[simp] lemma Wave.mk_f (f h) : (Wave.mk f h).f = f := rfl
lemma Wave.ext {g h : Wave} (e : ∀ x, g.f x = h.f x) : g = h := Subtype.ext (p := (· ∈ oneSub)) (funext e)
section
local instance oneGroup : AddCommGroup Wave := inferInstanceAs (AddCommGroup oneSub)
local instance oneModule : Module ℝ Wave := inferInstanceAs (Module ℝ oneSub)
@[reducible] def oneCore : InnerProductSpace.Core ℝ Wave where
  inner g h := ∫ x, g.f x * h.f x
  conj_inner_symm g h := by simp [mul_comm]
  re_inner_nonneg g := integral_nonneg fun x => mul_self_nonneg _
  add_left a b c := by rw [← integral_add (a.s.mul c.s).int (b.s.mul c.s).int]; congr with x; /-> x : Space  ⊢ (a + b).f x * c.f x = a.f x * c.f x + b.f x * c.f x -/ exact add_mul _ _ _
  smul_left a b c := by rw [← integral_const_mul]; congr with x; /-> x : Space  ⊢ (c • a).f x * b.f x = (starRingEnd ℝ) c * (a.f x * b.f x) -/ exact mul_assoc _ _ _
  definite g h := Wave.ext (g.s.eq_zero h)
instance : NormedAddCommGroup Wave := oneCore.toNormedAddCommGroup
instance : InnerProductSpace ℝ Wave := InnerProductSpace.ofCore oneCore.toCore
end
lemma Wave.inner_def (g h : Wave) : ⟪g, h⟫ = ∫ x, g.f x * h.f x := rfl
@[simp] lemma Wave.add_f (g h : Wave) (x) : (g + h).f x = g.f x + h.f x := rfl
@[simp] lemma Wave.sub_f (g h : Wave) (x) : (g - h).f x = g.f x - h.f x := rfl
@[simp] lemma Wave.smul_f (c : ℝ) (h : Wave) (x) : (c • h).f x = c * h.f x := rfl
def Wave.d (j : Fin 3) : Wave →ₗ[ℝ] Wave where
  toFun g := .mk _ (g.s.dd (ax j))
  map_add' g h := Wave.ext fun x => dd_eq (g + h).s.diff ((line_deriv g.s.diff _ x).fun_add (line_deriv h.s.diff _ x))
  map_smul' c g := Wave.ext fun x => dd_smul g.s.diff c _ x
lemma Wave.d_f (j g) : (Wave.d j g).f = dd (ax j) g.f := rfl
def Wave.V : Wave →ₗ[ℝ] ℝ where
  toFun g := strength * ∫ y, g.f y / ‖y‖ ^ 2
  map_add' g h := by simp only [add_f, add_div, integral_add g.s.singular1 h.s.singular1, mul_add]
  map_smul' c g := by simp [mul_div_assoc, integral_const_mul, mul_left_comm]

def ms {n : ℕ} (y : Cloud n) : Multiset Space := ∑ i, {y i}
lemma ms_zero (y : Cloud 0) : ms y = 0 := rfl
lemma ms_remove {n : ℕ} (y : Cloud (n + 1)) (i) : ms y = y i ::ₘ ms (Fin.removeNth i y) := Fin.sum_univ_succAbove _ i
lemma ms_cons {n : ℕ} (a) (y : Cloud n) : ms (Fin.cons a y : Cloud (n + 1)) = a ::ₘ ms y := by simp [ms_remove _ 0]
@[simp] lemma ms_card {n : ℕ} (y : Cloud n) : (ms y).card = n := by simp [ms, Multiset.card_sum]
lemma ms_surj (s : Multiset Space) : ∃ (n : ℕ) (y : Cloud n), ms y = s := by
  induction s using Multiset.induction with
  --> ⊢ ∃ n y, ms y = 0
  | empty => exact ⟨0, 0, rfl⟩
  --> a : Space;  ih : ∃ n y, ms y = s  ⊢ ∃ n y, ms y = a ::ₘ s
  | cons a s ih => obtain ⟨n, y, rfl⟩ := ih; /-> n : ℕ;  y : Cloud n  ⊢ ∃ n_1 y_1, ms y_1 = a ::ₘ ms y -/ exact ⟨_, _, ms_cons a y⟩
lemma ms_map {n : ℕ} (y : Cloud n) (g : Space → Space) : (ms y).map g = ms fun i => g (y i) :=
  map_sum (Multiset.mapAddMonoidHom g) _ _
def manySub : Submodule ℝ (Multiset Space → ℝ) where
  carrier := {T | (∀ n, Sch fun y : Cloud n => T (ms y)) ∧ ∃ M, ∀ s, M ≤ s.card → T s = 0}
  add_mem' := by
    --> ⊢ ∀ {a b : Multiset Space → ℝ}, a ∈ {T | (∀ (n : ℕ), Sch fun y => T (ms y)) ∧ ∃ M, ∀ (s : Multiset Space), M ≤ s.card → T s = 0} → b ∈ {T | (∀ (n : ℕ), Sch fun y => T (ms y)) ∧ ∃ M, ∀ (s : Multiset Space), M ≤ s.card → T s = 0} → a + b ∈ {T | (∀ (n : ℕ), Sch fun y => T (ms y)) ∧ ∃ M, ∀ (s : Multiset Space), M ≤ s.card → T s = 0}
    rintro a b ⟨h, M, hM⟩ ⟨h', M', hM'⟩
    --> a b : Multiset Space → ℝ;  h : ∀ (n : ℕ), Sch fun y => a (ms y);  M : ℕ
    --> hM : ∀ (s : Multiset Space), M ≤ s.card → a s = 0;  h' : ∀ (n : ℕ), Sch fun y => b (ms y);  M' : ℕ
    --> hM' : ∀ (s : Multiset Space), M' ≤ s.card → b s = 0
    exact ⟨fun n => (h n).add (h' n), M + M', fun s hs => by simp [hM s (by omega), hM' s (by omega)]⟩
  zero_mem' := ⟨fun n => Sch.zero, 0, fun _ _ => rfl⟩
  smul_mem' := by rintro c a ⟨h, M, hM⟩; /-> c : ℝ;  a : Multiset Space → ℝ;  h : ∀ (n : ℕ), Sch fun y => a (ms y);  M : ℕ;  hM : ∀ (s : Multiset Space), M ≤ s.card → a s = 0  ⊢ c • a ∈ {T | (∀ (n : ℕ), Sch fun y => T (ms y)) ∧ ∃ M, ∀ (s : Multiset Space), M ≤ s.card → T s = 0} -/ exact ⟨fun n => (h n).smul c, M, fun s hs => by simp [hM s hs]⟩
def Many : Type := manySub
namespace Many
def f (g : Many) : Multiset Space → ℝ := Subtype.val (p := (· ∈ manySub)) g
lemma s (g : Many) (n) : Sch fun y : Cloud n => g.f (ms y) := (Subtype.prop (p := (· ∈ manySub)) g).1 n
lemma fin (g : Many) : ∃ M, ∀ s, M ≤ s.card → g.f s = 0 := (Subtype.prop (p := (· ∈ manySub)) g).2
def mk (T : Multiset Space → ℝ) (h : ∀ n, Sch fun y : Cloud n => T (ms y)) (h' : ∃ M, ∀ s, M ≤ s.card → T s = 0) : Many := (⟨T, h, h'⟩ : manySub)
@[simp] lemma mk_f (T h h') : (mk T h h').f = T := rfl
lemma ext {g h : Many} (e : ∀ x, g.f x = h.f x) : g = h := Subtype.ext (p := (· ∈ manySub)) (funext e)
def ip (g h : Many) (n : ℕ) : ℝ := (n ! : ℝ)⁻¹ * ∫ y : Cloud n, g.f (ms y) * h.f (ms y)
lemma ip_zero {g : Many} {M} (hM : ∀ s, M ≤ s.card → g.f s = 0) (h : Many) (n) (hn : n ∉ range M) : ip g h n = 0 := by
  simp [ip, fun y : Cloud n => hM (ms y) (by simpa using hn)]
lemma ip_sum (g h : Many) : Summable (ip g h) := g.fin.elim fun _ hM => summable_of_ne_finset_zero (ip_zero hM h)
lemma ip_nonneg (g : Many) (n) : 0 ≤ ip g g n := mul_nonneg (by positivity) (integral_nonneg fun x => mul_self_nonneg _)
section
local instance manyGroup : AddCommGroup Many := inferInstanceAs (AddCommGroup manySub)
local instance manyModule : Module ℝ Many := inferInstanceAs (Module ℝ manySub)
@[reducible] def core : InnerProductSpace.Core ℝ Many where
  inner g h := ∑' n, ip g h n
  conj_inner_symm g h := by simp [ip, mul_comm]
  re_inner_nonneg g := tsum_nonneg (ip_nonneg g)
  add_left a b c := by
    --> ⊢ ∑' (n : ℕ), (a + b).ip c n = ∑' (n : ℕ), a.ip c n + ∑' (n : ℕ), b.ip c n
    rw [← (ip_sum a c).tsum_add (ip_sum b c)]; congr with n; unfold ip
    --> n : ℕ
    --> ⊢ (↑n !)⁻¹ * ∫ (y : Cloud n), (a + b).f (ms y) * c.f (ms y) = ((↑n !)⁻¹ * ∫ (y : Cloud n), a.f (ms y) * c.f (ms y)) + (↑n !)⁻¹ * ∫ (y : Cloud n), b.f (ms y) * c.f (ms y)
    rw [← mul_add, ← integral_add ((a.s n).mul (c.s n)).int ((b.s n).mul (c.s n)).int]; congr with x; /-> x : Cloud n  ⊢ (a + b).f (ms x) * c.f (ms x) = a.f (ms x) * c.f (ms x) + b.f (ms x) * c.f (ms x) -/ exact add_mul _ _ _
  smul_left a b c := by
    --> ⊢ ∑' (n : ℕ), (c • a).ip b n = (starRingEnd ℝ) c * ∑' (n : ℕ), a.ip b n
    rw [← tsum_mul_left]; congr with n; unfold ip
    --> n : ℕ
    --> ⊢ (↑n !)⁻¹ * ∫ (y : Cloud n), (c • a).f (ms y) * b.f (ms y) = (starRingEnd ℝ) c * ((↑n !)⁻¹ * ∫ (y : Cloud n), a.f (ms y) * b.f (ms y))
    rw [mul_left_comm]; congr 1; rw [← integral_const_mul]; congr with x; /-> x : Cloud n  ⊢ (c • a).f (ms x) * b.f (ms x) = (starRingEnd ℝ) c * (a.f (ms x) * b.f (ms x)) -/ exact mul_assoc _ _ _
  definite g h := ext fun s => by
    --> ⊢ g.f s = f 0 s
    obtain ⟨n, y, rfl⟩ := ms_surj s
    --> n : ℕ;  y : Cloud n  ⊢ g.f (ms y) = f 0 (ms y)
    have := le_antisymm (h ▸ (ip_sum g g).le_tsum n fun k _ => ip_nonneg g k) (ip_nonneg g n)
    --> this : g.ip g n = 0
    exact (g.s n).eq_zero ((mul_eq_zero.1 this).resolve_left (by positivity)) y
instance : NormedAddCommGroup Many := core.toNormedAddCommGroup
instance : InnerProductSpace ℝ Many := InnerProductSpace.ofCore core.toCore
end
lemma inner_def (g h : Many) : ⟪g, h⟫ = ∑' n, ip g h n := rfl
lemma inner_fin {g : Many} {M} (hM : ∀ s, M ≤ s.card → g.f s = 0) (h : Many) : ⟪g, h⟫ = ∑ n ∈ range M, ip g h n := tsum_eq_sum (ip_zero hM h)
@[simp] lemma add_f (g h : Many) (x) : (g + h).f x = g.f x + h.f x := rfl
@[simp] lemma zero_f (x) : (0 : Many).f x = 0 := rfl
@[simp] lemma smul_f (c : ℝ) (h : Many) (x) : (c • h).f x = c * h.f x := rfl
def fn : (ℕ → ℝ) →ₗ[ℝ] Many →ₗ[ℝ] Many := LinearMap.mk₂ ℝ (fun w T => mk (fun s => w s.card * T.f s)
    (fun n => by simpa using (T.s n).smul (w n)) (T.fin.imp fun M h s hs => by simp [h s hs]))
  (fun _ _ _ => ext fun s => by simp; ring) (fun _ _ _ => ext fun s => by simp; /-> ⊢ x✝² * x✝¹ s.card * x✝.f s = x✝² * (x✝¹ s.card * x✝.f s) -/ ring)
  (fun _ _ _ => ext fun s => by simp; ring) (fun _ _ _ => ext fun s => by simp; /-> ⊢ x✝¹ s.card * (x✝² * x✝.f s) = x✝² * (x✝¹ s.card * x✝.f s) -/ ring)
@[simp] lemma fn_f (w T s) : (fn w T).f s = w s.card * T.f s := rfl
open scoped Classical
def crf (g : Space → ℝ) (T : Multiset Space → ℝ) (s : Multiset Space) : ℝ := (s.map fun x => g x * T (s.erase x)).sum
lemma crf_zero (g T) : crf g T 0 = 0 := rfl
lemma crf_cons (g T a s) : crf g T (a ::ₘ s) = g a * T s + crf g (fun t => T (a ::ₘ t)) s := by
  simp only [crf, Multiset.map_cons, Multiset.sum_cons, Multiset.erase_cons_head]
  --> ⊢ g a * T s + (Multiset.map (fun x => g x * T ((a ::ₘ s).erase x)) s).sum = g a * T s + (Multiset.map (fun x => g x * T (a ::ₘ s.erase x)) s).sum
  congr 2; /-> ⊢ Multiset.map (fun x => g x * T ((a ::ₘ s).erase x)) s = Multiset.map (fun x => g x * T (a ::ₘ s.erase x)) s -/ exact Multiset.map_congr rfl fun x hx => by rw [Multiset.erase_cons_tail_of_mem hx]
lemma crf_ms {n : ℕ} (g T) (y : Cloud (n + 1)) : crf g T (ms y) = ∑ i, g (y i) * T (ms (Fin.removeNth i y)) := by
  refine (map_sum (Multiset.sumAddMonoidHom.comp (Multiset.mapAddMonoidHom fun x => g x * T ((ms y).erase x))) (fun i => {y i}) univ).trans (sum_congr rfl fun i _ => ?_)
  --> i : Fin (n + 1);  x✝ : i ∈ univ
  --> ⊢ (Multiset.sumAddMonoidHom.comp (Multiset.mapAddMonoidHom fun x => g x * T ((ms y).erase x))) {y i} = g (y i) * T (ms (i.removeNth y))
  simp [ms_remove y i]
def cr : Wave →ₗ[ℝ] Many →ₗ[ℝ] Many := LinearMap.mk₂ ℝ (fun g T => mk (crf g.f T.f)
    (fun n => by
      --> ⊢ Sch fun y => crf g.f T.f (ms y)
      cases n with
      | zero => exact Sch.zero
      | succ n =>
        simp only [crf_ms, mul_comm (g.f _)]
        --> ⊢ Sch fun y => ∑ x, T.f (ms (x.removeNth y)) * g.f (y x)
        exact Sch.sum _ fun i => ((T.s n).tensor g.s).comp (ins i).toLinearMap (LinearEquiv.injective _))
    (T.fin.elim fun M h => ⟨M + 1, fun s hs => by
      --> ⊢ crf g.f T.f s = 0
      obtain ⟨_ | n, y, rfl⟩ := ms_surj s
      --> y : Cloud 0;  hs : M + 1 ≤ (ms y).card  ⊢ crf g.f T.f (ms y) = 0
      · rfl
      --> n : ℕ;  y : Cloud (n + 1);  hs : M + 1 ≤ (ms y).card  ⊢ crf g.f T.f (ms y) = 0
      · rw [crf_ms]; /-> ⊢ ∑ i, g.f (y i) * T.f (ms (i.removeNth y)) = 0 -/ exact sum_eq_zero fun i _ => by rw [h _ (by simpa using hs), mul_zero]⟩))
  (fun _ _ _ => ext fun s => by simp [crf, add_mul]) (fun _ _ _ => ext fun s => by simp [crf, mul_assoc, Multiset.sum_map_mul_left])
  (fun _ _ _ => ext fun s => by simp [crf, mul_add]) (fun c _ _ => ext fun s => by simp [crf, mul_left_comm _ c, Multiset.sum_map_mul_left])
lemma cr_f (g T) : (cr g T).f = crf g.f T.f := rfl
lemma an_sch (g : Wave) (T : Many) (n) : Sch fun z : Cloud n × Space => g.f z.2 * T.f (z.2 ::ₘ ms z.1) :=
  (g.s.comp_mul (.snd ℝ _ _) (T.s (n + 1)).cons).congr fun z => by simp [ms_cons]
lemma an_int (g : Wave) (T : Many) (s) : Integrable fun a => g.f a * T.f (a ::ₘ s) := by
  obtain ⟨n, y, rfl⟩ := ms_surj s; /-> n : ℕ;  y : Cloud n  ⊢ Integrable (fun a => g.f a * T.f (a ::ₘ ms y)) volume -/ exact (an_sch g T n).slice_int y
def an : Wave →ₗ[ℝ] Many →ₗ[ℝ] Many := LinearMap.mk₂ ℝ (fun g T => mk (fun s => ∫ a, g.f a * T.f (a ::ₘ s))
    (fun n => (an_sch g T n).integral) (T.fin.imp fun M h s hs => by simp [fun a => h (a ::ₘ s) (by simp; /-> a : Space  ⊢ M ≤ s.card + 1 -/ omega)]))
  (fun _ _ _ => ext fun s => by simp [add_mul, integral_add, an_int]) (fun _ _ _ => ext fun s => by simp [mul_assoc, integral_const_mul])
  (fun _ _ _ => ext fun s => by simp [mul_add, integral_add, an_int]) (fun c _ _ => ext fun s => by simp [mul_left_comm _ c, integral_const_mul])
lemma an_f (g T) : (an g T).f = fun s => ∫ a, g.f a * T.f (a ::ₘ s) := rfl
def Df (v : Space) (T : Multiset Space → ℝ) (s : Multiset Space) : ℝ := deriv (fun t : ℝ => T (s.map (· + t • v))) 0
lemma Df_ms' (v : Space) (T : Many) {n} (y : Cloud n) :
    HasDerivAt (fun t : ℝ => T.f ((ms y).map (· + t • v))) (dd (fun _ => v) (fun y => T.f (ms y)) y) 0 := by
  simp only [ms_map]; /-> ⊢ HasDerivAt (fun t => T.f (ms fun i => y i + t • v)) (dd (fun x => v) (fun y => T.f (ms y)) y) 0 -/ exact line_deriv (T.s n).diff (fun _ => v) y
lemma Df_ms (v : Space) (T : Many) {n} (y : Cloud n) : Df v T.f (ms y) = dd (fun _ => v) (fun y => T.f (ms y)) y := (Df_ms' v T y).deriv
lemma has_Df (v : Space) (T : Many) (s : Multiset Space) : HasDerivAt (fun t : ℝ => T.f (s.map (· + t • v))) (Df v T.f s) 0 := by
  obtain ⟨n, y, rfl⟩ := ms_surj s; rw [Df_ms]; /-> n : ℕ;  y : Cloud n  ⊢ HasDerivAt (fun t => T.f (Multiset.map (fun x => x + t • v) (ms y))) (dd (fun x => v) (fun y => T.f (ms y)) y) 0 -/ exact Df_ms' v T y
lemma Df_zero {T : Many} {M} (h : ∀ s, M ≤ s.card → T.f s = 0) (v s) (hs : M ≤ s.card) : Df v T.f s = 0 := by
  simp [Df, fun g : Space → Space => h (s.map g) (by simpa)]
def D (j : Fin 3) : Many →ₗ[ℝ] Many where
  toFun T := mk (Df (ax j) T.f) (fun n => by simpa only [Df_ms] using (T.s n).dd _) (T.fin.imp fun M h => Df_zero h _)
  map_add' a b := ext fun s => ((has_Df _ a s).fun_add (has_Df _ b s)).deriv
  map_smul' c a := ext fun s => ((has_Df _ a s).const_mul c).deriv
lemma D_f (j T) : (D j T).f = Df (ax j) T.f := rfl
def vac : Many := mk (fun s => if s.card = 0 then 1 else 0) (fun n => by
  --> ⊢ Sch fun y => if (ms y).card = 0 then 1 else 0
  cases n with
  | zero => exact .of_compact (f := fun _ => 1) contDiff_const (.of_compactSpace _)
  | succ n => simpa [-Multiset.card_eq_zero] using Sch.zero) ⟨1, fun s hs => if_neg (by omega)⟩
lemma vac_f (s) : vac.f s = if s.card = 0 then 1 else 0 := rfl
lemma inner_vac (T : Many) : ⟪vac, T⟫ = T.f 0 := by
  rw [inner_fin (g := vac) (M := 1) fun s hs => if_neg (by omega)]; /-> ⊢ ∑ n ∈ range 1, vac.ip T n = T.f 0 -/ simp [ip, ms_zero, vac_f, Measure.real, volume_pi]
lemma adj (g T U) : ⟪cr g T, U⟫ = ⟪T, an g U⟫ := by
  rw [inner_def, (ip_sum _ _).tsum_eq_zero_add, show ip (cr g T) U 0 = 0 by simp [ip, ms_zero, cr_f, crf_zero], zero_add]
  --> ⊢ ∑' (b : ℕ), ((cr g) T).ip U (b + 1) = ⟪T, (an g) U⟫
  refine tsum_congr fun n => ?_
  --> n : ℕ  ⊢ ((cr g) T).ip U (n + 1) = T.ip ((an g) U) n
  have h : ∀ i : Fin (n + 1), ∫ y : Cloud (n + 1), T.f (ms (i.removeNth y)) * g.f (y i) * U.f (ms y) = ∫ y : Cloud n, T.f (ms y) * (an g U).f (ms y) := by
    intro i
    --> i : Fin (n + 1)
    have h1 := (volume_preserving_piFinSuccAbove (fun _ => Space) i).integral_comp' fun z => T.f (ms z.2) * (g.f z.1 * U.f (z.1 ::ₘ ms z.2))
    --> h1 : ∫ (x : Fin (n + 1) → Space), T.f (ms ((MeasurableEquiv.piFinSuccAbove (fun x => Space) i) x).2) * (g.f ((MeasurableEquiv.piFinSuccAbove (fun x => Space) i) x).1 * U.f (((MeasurableEquiv.piFinSuccAbove (fun x => Space) i) x).1 ::ₘ ms ((MeasurableEquiv.piFinSuccAbove (fun x => Space) i) x).2)) ∂volume = ∫ (y : Space × (Fin n → Space)), T.f (ms y.2) * (g.f y.1 * U.f (y.1 ::ₘ ms y.2)) ∂volume
    have h2 : Sch fun z : Cloud n × Space => T.f (ms z.1) * (g.f z.2 * U.f (z.2 ::ₘ ms z.1)) := (T.s n).comp_mul (.fst ℝ _ _) (an_sch g U n)
    refine Eq.trans ?_ (h1.trans ((integral_prod_symm _ (Integrable.swap h2.int)).trans ?_))
    --> ⊢ … = ∫ (x : Fin (n + 1) → Space), T.f (ms ((MeasurableEquiv.piFinSuccAbove (fun x => Space) i) x).2) * (g.f ((MeasurableEquiv.piFinSuccAbove (fun x => Space) i) x).1 * U.f (((MeasurableEquiv.piFinSuccAbove (fun x => Space) i) x).1 ::ₘ ms ((MeasurableEquiv.piFinSuccAbove (fun x => Space) i) x).2)) ∂volume
    · congr with y; rw [ms_remove y i, mul_assoc]; /-> y : Cloud (n + 1)  ⊢ T.f (ms (i.removeNth y)) * (g.f (y i) * U.f (y i ::ₘ ms (i.removeNth y))) = T.f (ms (… y).2) * (g.f (… y).1 * U.f ((… y).1 ::ₘ ms (… y).2)) -/ rfl
    --> ⊢ ∫ (y : Cloud n) (x : Space), ((fun z => T.f (ms z.1) * (g.f z.2 * U.f (z.2 ::ₘ ms z.1))) ∘ Prod.swap) (x, y) = …
    · simp [an_f, integral_const_mul]
  simp only [ip, cr_f, crf_ms, sum_mul, mul_comm (g.f _) (T.f _)]
  --> ⊢ (↑(n + 1)!)⁻¹ * ∫ (y : Cloud (n + 1)), ∑ i, T.f (ms (i.removeNth y)) * g.f (y i) * U.f (ms y) = (↑n !)⁻¹ * ∫ (y : Cloud n), T.f (ms y) * ((an g) U).f (ms y)
  rw [integral_finset_sum]
  --> ⊢ (↑(n + 1)!)⁻¹ * ∑ i, ∫ (a : Cloud (n + 1)), T.f (ms (i.removeNth a)) * g.f (a i) * U.f (ms a) = …
  · simp only [h, sum_const, card_univ, Fintype.card_fin, Nat.factorial_succ, nsmul_eq_mul]; push_cast; /-> ⊢ ((↑n + 1) * ↑n !)⁻¹ * ((↑n + 1) * …) = (↑n !)⁻¹ * ∫ (y : Cloud n), T.f (ms y) * ((an g) U).f (ms y) -/ field_simp
  --> ⊢ ∀ i ∈ univ, Integrable (fun y => T.f (ms (i.removeNth y)) * g.f (y i) * U.f (ms y)) volume
  · exact fun i _ => ((((T.s n).tensor g.s).comp (ins i).toLinearMap (LinearEquiv.injective _)).mul (U.s _)).int
lemma crf_add (g T U s) : crf g (fun t => T t + U t) s = crf g T s + crf g U s := by simp [crf, mul_add]
lemma crf_smul (g T s) (c : ℝ) : crf g (fun t => c * T t) s = c * crf g T s := by simp [crf, mul_left_comm _ c, Multiset.sum_map_mul_left]
lemma crf_integral (g s) (T : Space → Multiset Space → ℝ) (h : ∀ s, Integrable fun a => T a s) :
    (Integrable fun a => crf g (T a) s) ∧ ∫ a, crf g (T a) s = crf g (fun s => ∫ a, T a s) s := by
  induction s using Multiset.induction generalizing T with
  --> ⊢ Integrable (fun a => crf g (T a) 0) volume ∧ ∫ (a : Space), crf g (T a) 0 = crf g (fun s => ∫ (a : Space), T a s) 0
  | empty => simp [crf_zero]
  | cons b s ih =>
    --> b : Space
    --> ih : ∀ (T : Space → Multiset Space → ℝ), (∀ (s : Multiset Space), Integrable (fun a => T a s) volume) → Integrable (fun a => crf g (T a) s) volume ∧ ∫ (a : Space), crf g (T a) s = crf g (fun s => ∫ (a : Space), T a s) s
    --> ⊢ Integrable (fun a => crf g (T a) (b ::ₘ s)) volume ∧ ∫ (a : Space), crf g (T a) (b ::ₘ s) = crf g (fun s => ∫ (a : Space), T a s) (b ::ₘ s)
    obtain ⟨h1, h2⟩ := ih (fun a t => T a (b ::ₘ t)) fun s => h _
    --> h1 : Integrable (fun a => crf g (fun t => T a (b ::ₘ t)) s) volume
    --> h2 : ∫ (a : Space), crf g (fun t => T a (b ::ₘ t)) s = crf g (fun s => ∫ (a : Space), T a (b ::ₘ s)) s
    simp only [crf_cons]
    --> ⊢ Integrable (fun a => g b * T a s + crf g (fun t => T a (b ::ₘ t)) s) volume ∧ ∫ (a : Space), g b * T a s + crf g (fun t => T a (b ::ₘ t)) s = (g b * ∫ (a : Space), T a s) + crf g (fun t => ∫ (a : Space), T a (b ::ₘ t)) s
    exact ⟨((h s).const_mul _).add h1, by rw [integral_add ((h s).const_mul _) h1, h2, integral_const_mul]⟩
def fock : Fock Wave Many where
  fn := fn
  fn_fn v w x := ext fun s => by simp [mul_assoc]
  fn_one x := ext fun s => by simp
  fn_adj w x y := by simp only [inner_def, ip, fn_f]; congr with n; congr with y; /-> n : ℕ;  y : Cloud n  ⊢ w (ms y).card * x.f (ms y) * y✝.f (ms y) = x.f (ms y) * (w (ms y).card * y✝.f (ms y)) -/ ring
  fin x := x.fin.imp fun M h => ext fun s => by simpa using fun hs => (h s hs).symm
  cr := cr
  an := an
  d := Wave.d
  D := D
  vac := vac
  adj := adj
  ccr g h T := ext fun s => by
    --> ⊢ ((an g) ((cr h) T)).f s = ((cr h) ((an g) T) + ⟪g, h⟫ • T).f s
    obtain ⟨h1, h2⟩ := crf_integral h.f s _ (an_int g T)
    --> h1 : Integrable (fun a => crf h.f (fun s => g.f a * T.f (a ::ₘ s)) s) volume
    --> h2 : ∫ (a : Space), crf h.f (fun s => g.f a * T.f (a ::ₘ s)) s = crf h.f (fun s => ∫ (a : Space), g.f a * T.f (a ::ₘ s)) s
    simp only [add_f, smul_f, an_f, cr_f, crf_cons, mul_add, ← crf_smul, ← h2, Wave.inner_def, ← mul_assoc]
    --> ⊢ ∫ (a : Space), g.f a * h.f a * T.f s + crf h.f (fun t => g.f a * T.f (a ::ₘ t)) s = (∫ (a : Space), crf h.f (fun s => g.f a * T.f (a ::ₘ s)) s) + (∫ (x : Space), g.f x * h.f x) * T.f s
    rw [integral_add ((g.s.mul h.s).int.mul_const _) h1, integral_mul_const, add_comm]
  cr_comm g h T := ext fun s => by
    --> ⊢ ((cr g) ((cr h) T)).f s = ((cr h) ((cr g) T)).f s
    simp only [cr_f]; generalize T.f = U
    --> U : Multiset Space → ℝ  ⊢ crf g.f (crf h.f U) s = crf h.f (crf g.f U) s
    induction s using Multiset.induction generalizing U with
    --> ⊢ crf g.f (crf h.f U) 0 = crf h.f (crf g.f U) 0
    | empty => rfl
    --> a : Space;  ih : ∀ (U : Multiset Space → ℝ), crf g.f (crf h.f U) s = crf h.f (crf g.f U) s
    --> ⊢ crf g.f (crf h.f U) (a ::ₘ s) = crf h.f (crf g.f U) (a ::ₘ s)
    | cons a s ih => simp only [crf_cons, crf_add, crf_smul]; rw [ih]; /-> ⊢ g.f a * crf h.f U s + (h.f a * crf g.f U s + crf h.f (crf g.f fun t => U (a ::ₘ t)) s) = h.f a * crf g.f U s + (g.f a * crf h.f U s + crf h.f (crf g.f fun t => U (a ::ₘ t)) s) -/ ring
  an_fn g w T := ext fun s => by simp [an_f, mul_left_comm _ (w _), integral_const_mul]
  d_anti j g h := g.s.parts h.s _
  D_anti j T U := by simp only [inner_def, ip, D_f, Df_ms, fun n => (T.s n).parts (U.s n), mul_neg, tsum_neg]
  D_cr j g T := ext fun s => by
    --> ⊢ ((D j) ((cr g) T)).f s = ((cr g) ((D j) T) + (cr ((Wave.d j) g)) T).f s
    obtain ⟨_ | n, y, rfl⟩ := ms_surj s
    --> y : Cloud 0  ⊢ ((D j) ((cr g) T)).f (ms y) = ((cr g) ((D j) T) + (cr ((Wave.d j) g)) T).f (ms y)
    · simp [D_f, Df, cr_f, ms_zero, crf_zero]
    --> n : ℕ;  y : Cloud (n + 1)
    --> ⊢ ((D j) ((cr g) T)).f (ms y) = ((cr g) ((D j) T) + (cr ((Wave.d j) g)) T).f (ms y)
    · simp only [add_f, cr_f, D_f, crf_ms, ← sum_add_distrib, Wave.d_f]
      --> ⊢ Df (ax j) (crf g.f T.f) (ms y) = ∑ x, (g.f (y x) * Df (ax j) T.f (ms (x.removeNth y)) + dd (ax j) g.f (y x) * T.f (ms (x.removeNth y)))
      refine HasDerivAt.deriv ?_
      --> ⊢ HasDerivAt (fun t => crf g.f T.f (Multiset.map (fun x => x + t • ax j) (ms y))) (∑ x, …) 0
      simp only [ms_map, crf_ms]; refine HasDerivAt.fun_sum fun i _ => ?_
      --> i : Fin (n + 1);  x✝ : i ∈ univ
      --> ⊢ HasDerivAt (fun t => g.f (y i + t • ax j) * T.f (ms (i.removeNth fun i => y i + t • ax j))) (g.f (y i) * Df (ax j) T.f (ms (i.removeNth y)) + dd (ax j) g.f (y i) * T.f (ms (i.removeNth y))) 0
      have := (line_deriv g.s.diff (ax j) (y i)).fun_mul (has_Df (ax j) T (ms (Fin.removeNth i y)))
      --> this : HasDerivAt (fun i_1 => g.f (y i + i_1 • ax j) * T.f (Multiset.map (fun x => x + i_1 • ax j) (ms (i.removeNth y)))) (dd (ax j) g.f (y i) * T.f (Multiset.map (fun x => x + 0 • ax j) (ms (i.removeNth y))) + g.f (y i + 0 • ax j) * Df (ax j) T.f (ms (i.removeNth y))) 0
      simp only [ms_map, zero_smul, add_zero] at this
      --> this : HasDerivAt (fun i_1 => g.f (y i + i_1 • ax j) * T.f (ms fun i_2 => i.removeNth y i_2 + i_1 • ax j)) (dd (ax j) g.f (y i) * T.f (ms fun i_1 => i.removeNth y i_1) + g.f (y i) * Df (ax j) T.f (ms (i.removeNth y))) 0
      exact this.congr_deriv (add_comm _ _)
  D_fn j w T := ext fun s => by simp [D_f, Df]
  D_vac j := ext fun s => by simp [D_f, Df, vac_f]
  norm_vac := by rw [norm_eq_sqrt_real_inner, inner_vac]; /-> ⊢ √(vac.f 0) = 1 -/ simp [vac_f]
  pr_zero T := ext fun s => by by_cases h : s = 0 <;> simp [inner_vac, vac_f, h]

lemma field_sch (T : Many) (n : ℕ) : Sch fun a : Space => ∫ y : Cloud n, T.f (ms y) * T.f (ms (Fin.cons a y : Cloud (n + 1))) :=
  ((T.s n).pair (T.s (n + 1))).swap.integral
def field (M : ℕ) (T : Many) : Wave := ∑ n ∈ range M, (n ! : ℝ)⁻¹ • Wave.mk _ (field_sch T n)
lemma field_spec {T : Many} {M} (hM : ∀ s, M ≤ s.card → T.f s = 0) (g : Wave) : ⟪g, field M T⟫ = ⟪T, an g T⟫ := by
  rw [inner_fin hM, field, inner_sum]; refine sum_congr rfl fun n _ => ?_
  --> n : ℕ;  x✝ : n ∈ range M
  --> ⊢ ⟪g, (↑n !)⁻¹ • Wave.mk (fun a => ∫ (y : Cloud n), T.f (ms y) * T.f (ms (Fin.cons a y))) ⋯⟫ = T.ip ((an g) T) n
  rw [inner_smul_right, ip, Wave.inner_def]; congr 1
  --> ⊢ ∫ (x : Space), g.f x * (Wave.mk … ⋯).f x = ∫ (y : Cloud n), T.f (ms y) * ((an g) T).f (ms y)
  simp only [Wave.mk_f, an_f, ← integral_const_mul, ms_cons, mul_left_comm (g.f _)]
  --> ⊢ ∫ (x : Space) (a : Cloud n), T.f (ms a) * (g.f x * T.f (x ::ₘ ms a)) = ∫ (y : Cloud n) (a : Space), T.f (ms y) * (g.f a * T.f (a ::ₘ ms y))
  exact (integral_integral_swap ((T.s n).comp_mul (.fst ℝ _ _) (an_sch g T n)).int).symm
def mean (T : Many) : Wave := field T.fin.choose T
lemma mean_spec (T : Many) (g : Wave) : ⟪g, mean T⟫ = ⟪T, fock.an g T⟫ := field_spec T.fin.choose_spec g
def fiber (T : Many) : Fiber := fun n y => (√(n ! : ℝ))⁻¹ * T.f (ms y)
def en (T : Many) : ℝ := (∑ j, ‖fock.D j T‖ ^ 2) / 2 + fock.N T - 2 * Wave.V (mean T)
lemma fiber_eq {T : Many} {M} (hM : ∀ s, M ≤ s.card → T.f s = 0) : fnorm M T.fiber = ‖T‖ ^ 2 ∧ fenergy M T.fiber = en T := by
  have h1 : ∀ (T : Many) n, ∫ y, T.fiber n y ^ 2 = ip T T n := fun T n => by
    --> hM : ∀ (s : Multiset Space), M ≤ s.card → T✝.f s = 0;  n : ℕ
    --> ⊢ ∫ (y : Cloud n), T.fiber n y ^ 2 = T.ip T n
    simp [fiber, ip, mul_pow, integral_const_mul, ← pow_two]
  have h2 : mean T = field M T := ext_inner_left ℝ fun g => (mean_spec T g).trans (field_spec hM g).symm
  refine ⟨by simp only [fnorm, h1, ← real_inner_self_eq_norm_sq, inner_fin hM], ?_⟩
  --> ⊢ fenergy M T.fiber = T.en
  have h3 : ∀ j, ‖fock.D j T‖ ^ 2 = ∑ n ∈ range M, ∫ y, dd (fun _ => ax j) (T.fiber n) y ^ 2 := fun j => by
    --> j : Fin 3
    --> ⊢ ‖(fock.D j) T‖ ^ 2 = ∑ n ∈ range M, ∫ (y : Fin n → Space), dd (fun x => ax j) (T.fiber n) y ^ 2
    rw [← real_inner_self_eq_norm_sq]; refine (inner_fin (g := D j T) (Df_zero hM _) (D j T)).trans (sum_congr rfl fun n _ => ?_)
    --> n : ℕ;  x✝ : n ∈ range M
    --> ⊢ ((D j) T).ip ((D j) T) n = ∫ (y : Fin n → Space), dd (fun x => ax j) (T.fiber n) y ^ 2
    rw [← h1]; unfold fiber; /-> ⊢ ∫ (y : Cloud n), ((√↑n !)⁻¹ * ((D j) T).f (ms y)) ^ 2 = ∫ (y : Fin n → Space), dd (fun x => ax j) (fun y => (√↑n !)⁻¹ * T.f (ms y)) y ^ 2 -/ simp only [dd_smul (T.s n).diff, D_f, Df_ms]
  --> h3 : ∀ (j : Fin 3), ‖(fock.D j) T‖ ^ 2 = ∑ n ∈ range M, ∫ (y : Fin n → Space), dd (fun x => ax j) (T.fiber n) y ^ 2
  have h4 : fock.N T = ∑ n ∈ range M, n * ip T T n := (inner_fin hM (fn _ T)).trans (sum_congr rfl fun n _ => by
    --> n : ℕ;  x✝ : n ∈ range M  ⊢ T.ip ((fn fun n => ↑n) T) n = ↑n * T.ip T n
    simp only [ip, fn_f, ms_card, mul_left_comm _ (n : ℝ), integral_const_mul])
  simp only [en, h2, h3, h4, field, map_sum]
  --> ⊢ fenergy M T.fiber = (∑ x, ∑ n ∈ range M, ∫ (y : Fin n → Space), dd (fun x_1 => ax x) (T.fiber n) y ^ 2) / 2 + ∑ n ∈ range M, ↑n * T.ip T n - 2 * ∑ x ∈ range M, Wave.V ((↑x !)⁻¹ • Wave.mk (fun a => ∫ (y : Cloud x), T.f (ms y) * T.f (ms (Fin.cons a y))) ⋯)
  rw [sum_comm, sum_div, mul_sum, ← sum_add_distrib, ← sum_sub_distrib]; refine sum_congr rfl fun n _ => ?_
  --> n : ℕ;  x✝ : n ∈ range M
  --> ⊢ ((1 / 2 * ∑ k, ∫ (x : Fin n → Space), dd (fun x => ax k) (T.fiber n) x ^ 2) + ↑n * ∫ (x : Cloud n), T.fiber n x ^ 2) - 2 * (strength * √(↑n + 1) * fab T.fiber n) = (∑ x, …) / 2 + ↑n * T.ip T n - 2 * Wave.V ((↑n !)⁻¹ • Wave.mk (fun a => ∫ (y : Cloud n), …) ⋯)
  rw [h1, map_smul]; congr 2; /-> ⊢ 1 / 2 * ∑ k, ∫ (x : Fin n → Space), dd (fun x => ax k) (T.fiber n) x ^ 2 = (∑ x, ∫ (y : Fin n → Space), dd (fun x_1 => ax x) (T.fiber n) y ^ 2) / 2 -/ ring
  --> ⊢ strength * √(↑n + 1) * fab T.fiber n = (↑n !)⁻¹ • Wave.V (Wave.mk … ⋯)
  simp only [fab, fiber, mul_mul_mul_comm _ (T.f _), integral_const_mul, mul_div_assoc, Wave.V, LinearMap.coe_mk, AddHom.coe_mk, Wave.mk_f, smul_eq_mul, ← mul_assoc strength, ← mul_assoc _ strength]
  --> ⊢ strength * √(↑n + 1) * ((√↑n !)⁻¹ * (√↑(n + 1)!)⁻¹ * ∫ (a : Space), (∫ (a_1 : Cloud n), T.f (ms a_1) * T.f (ms (Fin.cons a a_1))) / ‖a‖ ^ 2) = (↑n !)⁻¹ * strength * ∫ (y : Space), (∫ (y_1 : Cloud n), T.f (ms y_1) * T.f (ms (Fin.cons y y_1))) / ‖y‖ ^ 2
  rw [← mul_assoc]; congr 1
  --> ⊢ strength * √(↑n + 1) * ((√↑n !)⁻¹ * (√↑(n + 1)!)⁻¹) = (↑n !)⁻¹ * strength
  rw [Nat.factorial_succ]; push_cast; rw [Real.sqrt_mul (by positivity)]; field_simp; /-> ⊢ strength * ↑n ! = strength * √↑n ! ^ 2 -/ simp
lemma ms_perm {n : ℕ} (y z : Cloud n) (h : ms y = ms z) : ∃ σ : Equiv.Perm (Fin n), z ∘ σ = y := by
  have hc : ∀ (y : Cloud n) a, Fintype.card {i // y i = a} = (ms y).count a := fun y a => by
    --> h : ms y✝ = ms z;  a : Space  ⊢ Fintype.card { i // y i = a } = Multiset.count a (ms y)
    simp [ms, Multiset.count_sum', Multiset.count_singleton, Fintype.card_subtype, eq_comm]
  exact ⟨Equiv.ofFiberEquiv (f := y) (g := z) fun a => Fintype.equivOfCardEq (by rw [hc, hc, h]), funext (Equiv.ofFiberEquiv_map _)⟩
theorem claim {E : ℝ} (H : ∀ T, E * ‖T‖ ^ 2 ≤ en T) : Claim E := by
  refine claim_of_fiber fun M χ ⟨h1, h2, h3⟩ => ?_
  --> M : ℕ;  χ : Fiber;  x✝ : IsFiber M χ;  h1 : ∀ (n : ℕ), Sch (χ n);  h2 : ∀ (n : ℕ), M ≤ n → χ n = 0
  --> h3 : ∀ (n : ℕ) (i j : Fin n) (y : Fin n → Space), χ n (y ∘ ⇑(Equiv.swap i j)) = χ n y
  --> ⊢ E * fnorm M χ ≤ fenergy M χ
  have h4 : ∀ n (σ : Equiv.Perm (Fin n)) y, χ n (y ∘ σ) = χ n y := by
    intro n σ; induction σ using Equiv.Perm.swap_induction_on with
    --> n : ℕ  ⊢ ∀ (y : Fin n → Space), χ n (y ∘ ⇑1) = χ n y
    | one => intro y; /-> y : Fin n → Space -/ rfl
    --> n : ℕ;  σ : Equiv.Perm (Fin n);  i j : Fin n;  a✝ : i ≠ j
    --> ih : ∀ (y : Fin n → Space), χ n (y ∘ ⇑σ) = χ n y
    --> ⊢ ∀ (y : Fin n → Space), χ n (y ∘ ⇑(Equiv.swap i j * σ)) = χ n y
    | swap_mul σ i j _ ih => intro y; exact (ih (y ∘ Equiv.swap i j)).trans (h3 n i j y)
  choose k z hz using ms_surj
  --> k : Multiset Space → ℕ;  z : (s : Multiset Space) → Cloud (k s)
  --> hz : ∀ (s : Multiset Space), ms (z s) = s
  have hk : ∀ s, k s = s.card := fun s => by rw [← ms_card (z s), hz]
  have h5 : ∀ m n (z : Cloud m) (y : Cloud n), ms z = ms y → √(m ! : ℝ) * χ m z = √(n ! : ℝ) * χ n y := by
    intro m n z y h
    --> hz : ∀ (s : Multiset Space), ms (z✝ s) = s;  m n : ℕ;  z : Cloud m;  y : Cloud n;  h : ms z = ms y
    obtain rfl : m = n := by simpa using congrArg Multiset.card h
    --> ⊢ √↑m ! * χ m z = √↑m ! * χ m y
    obtain ⟨σ, rfl⟩ := ms_perm z y h; /-> z : (s : Multiset Space) → Cloud (k s);  hz : ∀ (s : Multiset Space), ms (z s) = s;  σ : Equiv.Perm (Fin m);  h : ms (y ∘ ⇑σ) = ms y  ⊢ √↑m ! * χ m (y ∘ ⇑σ) = √↑m ! * χ m y -/ rw [h4]
  have hM : ∀ s : Multiset Space, M ≤ s.card → √((k s)! : ℝ) * χ _ (z s) = 0 := fun s hs => by rw [h2 _ (by rwa [hk])]; /-> s : Multiset Space;  hs : M ≤ s.card  ⊢ √↑(k s)! * 0 (z s) = 0 -/ simp
  --> hM : ∀ (s : Multiset Space), M ≤ s.card → √↑(k s)! * χ (k s) (z s) = 0
  let T := mk (fun s => √((k s)! : ℝ) * χ _ (z s)) (fun n => ((h1 n).smul _).congr fun y => (h5 _ _ _ _ (hz (ms y))).symm) ⟨M, hM⟩
  have : T.fiber = χ := by ext n y; simp only [fiber, T, mk_f]; rw [h5 _ _ _ _ (hz (ms y))]; /-> n : ℕ;  y : Cloud n  ⊢ (√↑n !)⁻¹ * (√↑n ! * χ n y) = χ n y -/ field_simp
  rw [← this, (fiber_eq (T := T) hM).1, (fiber_eq (T := T) hM).2]; /-> ⊢ E * ‖T‖ ^ 2 ≤ T.en -/ exact H T
theorem not_claim {E : ℝ} {T : Many} (H : en T < E * ‖T‖ ^ 2) : ¬Claim E := by
  obtain ⟨M, hM⟩ := T.fin
  --> M : ℕ;  hM : ∀ (s : Multiset Space), M ≤ s.card → T.f s = 0
  obtain ⟨h1, h2⟩ := fiber_eq hM
  --> h1 : fnorm M T.fiber = ‖T‖ ^ 2;  h2 : fenergy M T.fiber = T.en
  have h0 : T ≠ 0 := by rintro rfl; rw [← (fiber_eq (T := 0) (M := 0) fun _ _ => rfl).2] at H; /-> H : fenergy 0 (fiber 0) < E * ‖0‖ ^ 2;  hM : ∀ (s : Multiset Space), M ≤ s.card → f 0 s = 0;  h1 : fnorm M (fiber 0) = ‖0‖ ^ 2;  h2 : fenergy M (fiber 0) = en 0  ⊢ False -/ simp [fenergy] at H
  refine not_claim_of_fiber (M := M) (χ' := T.fiber) ⟨fun n => (T.s n).smul _, fun n hn => ?_, fun n i j y => ?_⟩ (by rw [h1]; positivity) (by rwa [h1, h2])
  --> n : ℕ;  hn : M ≤ n  ⊢ T.fiber n = 0
  · ext y; /-> y : Cloud n  ⊢ T.fiber n y = 0 y -/ simp [fiber, hM (ms y) (by simpa)]
  --> n : ℕ;  i j : Fin n;  y : Fin n → Space  ⊢ T.fiber n (y ∘ ⇑(Equiv.swap i j)) = T.fiber n y
  · unfold fiber; congr 2; /-> ⊢ ms (y ∘ ⇑(Equiv.swap i j)) = ms y -/ exact Equiv.sum_comp (Equiv.swap i j) fun i => ({y i} : Multiset Space)
end Many
end Pol
end

/-! Gaussians, and the sharp bound on the coupling function. -/
noncomputable section
namespace Pol
open scoped RealInnerProductSpace SchwartzMap FourierTransform
open Finset Filter MeasureTheory Real

lemma dd_gauss (a : ℝ) (v x : Space) : dd v (fun x => exp (-a * ‖x‖ ^ 2)) x = -2 * a * ⟪v, x⟫ * exp (-a * ‖x‖ ^ 2) := by
  rw [dd, (((hasStrictFDerivAt_norm_sq x).hasFDerivAt.const_mul (-a)).exp).fderiv]; simp [real_inner_comm v]; /-> ⊢ rexp (-(a * ‖x‖ ^ 2)) * (a * (2 * ⟪v, x⟫)) = 2 * a * ⟪v, x⟫ * rexp (-(a * ‖x‖ ^ 2)) -/ ring
lemma sch_gauss {a : ℝ} (ha : 0 < a) : Sch fun x : Space => exp (-a * ‖x‖ ^ 2) := …  -- left out, as it's proved elsewhere
lemma radial_int (f : ℝ → ℝ) : ∫ y : Space, f ‖y‖ / ‖y‖ ^ 2 = 4 * π * ∫ r in Set.Ioi 0, f r := by
  rw [integral_fun_norm_addHaar volume (fun r => f r / r ^ 2), setIntegral_congr_fun (g := f) measurableSet_Ioi fun r (hr : 0 < r) => by simp; /-> r : ℝ;  hr : 0 < r  ⊢ r ^ 2 * (f r / r ^ 2) = f r -/ field_simp]
  --> ⊢ Module.finrank ℝ Space • volume.real (Metric.ball 0 1) • ∫ (x : ℝ) in Set.Ioi 0, f x ∂volume = 4 * π * ∫ (r : ℝ) in Set.Ioi 0, f r
  simp [Measure.real, ENNReal.toReal_ofReal (by positivity : 0 ≤ π * 4 / 3)]; /-> ⊢ 3 * (π * 4 / 3 * ∫ (x : ℝ) in Set.Ioi 0, f x ∂volume) = 4 * π * ∫ (x : ℝ) in Set.Ioi 0, f x -/ ring
lemma rpow32 {x : ℝ} (h : 0 < x) : x ^ (3 / 2 : ℝ) = x * √x := by
  rw [sqrt_eq_rpow, ← rpow_one_add' h.le (by norm_num)]; norm_num
lemma mixture {u W : Space → ℝ} (K : Space → ℝ → ℝ) (hu : Continuous u) (hm : Measurable fun z : Space × ℝ => K z.1 z.2) (h0 : ∀ y t, 0 < t → 0 ≤ K y t)
    (hW : ∀ y, y ≠ 0 → W y ≠ 0 ∧ ∫ t in Set.Ioi 0, K y t = W y) (hi : Integrable fun y => u y * W y) :
    ∫ y, u y * W y = ∫ t in Set.Ioi 0, ∫ y, u y * K y t := by
  have ae : ∀ᵐ y : Space, y ≠ 0 := Measure.ae_ne _ _
  rw [← integral_integral_swap]
  --> ⊢ ∫ (y : Space), u y * W y = ∫ (x : Space), ∫ (y : ℝ) in Set.Ioi 0, u x * K x y
  · exact integral_congr_ae (ae.mono fun y hy => by simp only [integral_const_mul, (hW y hy).2])
  --> ⊢ Integrable (Function.uncurry fun y t => u y * K y t) (volume.prod (volume.restrict (Set.Ioi 0)))
  refine (integrable_prod_iff ((hu.measurable.comp measurable_fst).mul hm).aestronglyMeasurable).2 ⟨ae.mono fun y hy =>
    (Integrable.of_integral_ne_zero ((hW y hy).2 ▸ (hW y hy).1)).const_mul (u y), hi.norm.congr (ae.mono fun y hy => ?_)⟩
  --> y : Space;  hy : y ≠ 0
  --> ⊢ (fun a => ‖u a * W a‖) y = (fun x => ∫ (y : ℝ) in Set.Ioi 0, ‖(u ∘ Prod.fst * fun z => K z.1 z.2) (x, y)‖ ∂volume) y
  show ‖u y * W y‖ = ∫ t in Set.Ioi 0, ‖u y * K y t‖
  simp only [norm_mul, integral_const_mul]; congr 1
  --> ⊢ ‖W y‖ = ∫ (a : ℝ) in Set.Ioi 0, ‖K y a‖
  rw [← (hW y hy).2, norm_of_nonneg (setIntegral_nonneg measurableSet_Ioi (h0 y))]
  --> ⊢ ∫ (x : ℝ) in Set.Ioi 0, K y x ∂volume = ∫ (a : ℝ) in Set.Ioi 0, ‖K y a‖
  exact setIntegral_congr_fun measurableSet_Ioi fun t ht => (norm_of_nonneg (h0 y t ht)).symm
lemma Sch.complex {u : Space → ℝ} (h : Sch u) : ∃ U : 𝓢(Space, ℂ), ∀ x, U x = u x := by
  obtain ⟨u, rfl⟩ := h; /-> u : 𝓢(Space, ℝ) -/ exact ⟨SchwartzMap.postcompCLM (𝕜 := ℝ) Complex.ofRealCLM u, fun _ => rfl⟩
lemma sharp (hc : 0 ≤ coupling) (u : Wave) : 2 * Wave.V u - Many.fock.Qs u ≤ coupling := by
  obtain ⟨U, hU⟩ := u.s.complex
  --> U : 𝓢(Space, ℂ);  hU : ∀ (x : Space), U x = ↑(u.f x)
  have hw : Sch fun ξ => (𝓕 U ξ).re := ⟨SchwartzMap.postcompCLM (𝕜 := ℝ) Complex.reCLM (𝓕 U), rfl⟩
  have i1 : Integrable fun ξ : Space => (𝓕 U ξ).re * (π / ‖ξ‖) := by
    refine ((hw.int.norm.add hw.singular1.norm).const_mul π).mono' (hw.cont.measurable.mul (by fun_prop)).aestronglyMeasurable (ae_of_all _ fun ξ => ?_)
    --> ξ : Space
    --> ⊢ ‖((𝓕 U) ξ).re * (π / ‖ξ‖)‖ ≤ π * ((fun a => ‖((𝓕 U) a).re‖) + fun a => ‖((𝓕 U) a).re / ‖a‖ ^ 2‖) ξ
    simp only [Pi.add_apply, norm_mul, norm_norm, norm_of_nonneg pi_pos.le, div_eq_mul_inv, norm_inv, norm_pow, ← inv_pow]
    --> ⊢ ‖((𝓕 U) ξ).re‖ * (π * ‖ξ‖⁻¹) ≤ π * (‖((𝓕 U) ξ).re‖ + ‖((𝓕 U) ξ).re‖ * ‖ξ‖⁻¹ ^ 2)
    have : 0 ≤ π * ‖(𝓕 U ξ).re‖ * ((‖ξ‖⁻¹ - 1) ^ 2 + ‖ξ‖⁻¹) := by positivity
    linarith
  have e1 : ∫ y, u.f y / ‖y‖ ^ 2 = ∫ ξ : Space, (𝓕 U ξ).re * (π / ‖ξ‖) := by
    refine (mixture (W := fun y => (‖y‖ ^ 2)⁻¹) (fun y t => 2 / t ^ 3 * exp (-‖y‖ ^ 2 / t ^ 2)) u.s.cont (by fun_prop) (fun y t ht => by positivity)
      (fun y hy => ⟨by positivity, ?_⟩) u.s.singular1).trans (Eq.trans ?_ (mixture (fun ξ t => 2 * (π * √π) * exp (-(π * ‖ξ‖) ^ 2 * t ^ 2)) hw.cont (by fun_prop)
      (fun y t ht => by positivity) (fun y hy => ⟨by positivity, ?_⟩) i1).symm)
    --> y : Space;  hy : y ≠ 0  ⊢ ∫ (t : ℝ) in Set.Ioi 0, 2 / t ^ 3 * rexp (-‖y‖ ^ 2 / t ^ 2) = (‖y‖ ^ 2)⁻¹
    · refine Eq.trans (setIntegral_congr_fun measurableSet_Ioi fun t (ht : 0 < t) => ?_) ((integral_comp_rpow_Ioi (fun s => exp (-‖y‖ ^ 2 * s)) (p := -2) (by norm_num)).trans ?_)
      --> t : ℝ;  ht : 0 < t
      --> ⊢ 2 / t ^ 3 * rexp (-‖y‖ ^ 2 / t ^ 2) = (|(-2)| * t ^ (-2 - 1)) • rexp (-‖y‖ ^ 2 * t ^ (-2))
      · norm_num [rpow_neg ht.le, div_eq_mul_inv]
      --> ⊢ ∫ (y_1 : ℝ) in Set.Ioi 0, rexp (-‖y‖ ^ 2 * y_1) = (‖y‖ ^ 2)⁻¹
      · rw [integral_exp_mul_Ioi (neg_neg_of_pos (by positivity))]; /-> ⊢ -rexp (-‖y‖ ^ 2 * 0) / -‖y‖ ^ 2 = (‖y‖ ^ 2)⁻¹ -/ simp
    --> ⊢ ∫ (t : ℝ) in Set.Ioi 0, ∫ (y : Space), u.f y * (2 / t ^ 3 * rexp (-‖y‖ ^ 2 / t ^ 2)) = ∫ (t : ℝ) in Set.Ioi 0, ∫ (y : Space), ((𝓕 U) y).re * (2 * (π * √π) * rexp (-(π * ‖y‖) ^ 2 * t ^ 2))
    · refine setIntegral_congr_fun measurableSet_Ioi fun t (ht : 0 < t) => ?_
      --> t : ℝ;  ht : 0 < t
      --> ⊢ ∫ (y : Space), u.f y * (2 / t ^ 3 * rexp (-‖y‖ ^ 2 / t ^ 2)) = ∫ (y : Space), ((𝓕 U) y).re * (2 * (π * √π) * rexp (-(π * ‖y‖) ^ 2 * t ^ 2))
      have hb : 0 < (π * t) ^ 2 := by positivity
      obtain ⟨G, hG⟩ := (sch_gauss hb).complex
      --> G : 𝓢(Space, ℂ);  hG : ∀ (x : Space), G x = ↑(rexp (-(π * t) ^ 2 * ‖x‖ ^ 2))
      have h2 : ∀ y, 𝓕 G y = (((π * √π * t ^ 3)⁻¹ * exp (-‖y‖ ^ 2 / t ^ 2) : ℝ) : ℂ) := by
        intro y
        --> y : Space
        rw [SchwartzMap.fourier_coe, show ⇑G = fun v : Space => Complex.exp (-((π * t) ^ 2 : ℝ) * ‖v‖ ^ 2) from funext fun v => by simp [hG],
          fourier_gaussian_innerProductSpace (by rwa [Complex.ofReal_re]), Complex.ofReal_mul]; congr 1
        --> ⊢ (↑π / ↑((π * t) ^ 2)) ^ (↑(Module.finrank ℝ Space) / 2) = ↑(π * √π * t ^ 3)⁻¹
        · rw [← Complex.ofReal_div, show ((Module.finrank ℝ Space : ℂ) / 2) = (3 / 2 : ℝ) by simp, ← Complex.ofReal_cpow (by positivity), rpow32 (by positivity),
            sqrt_div pi_pos.le, sqrt_sq (by positivity)]; congr 1; field_simp; /-> ⊢ √π ^ 2 = π -/ exact sq_sqrt pi_pos.le
        --> ⊢ Complex.exp (-↑π ^ 2 * ↑‖y‖ ^ 2 / ↑((π * t) ^ 2)) = ↑(rexp (-‖y‖ ^ 2 / t ^ 2))
        · push_cast; congr 1; /-> ⊢ -↑π ^ 2 * ↑‖y‖ ^ 2 / (↑π * ↑t) ^ 2 = -↑‖y‖ ^ 2 / ↑t ^ 2 -/ field_simp
      have h3 := congrArg Complex.re (SchwartzMap.integral_fourier_mul_eq U G)
      --> h3 : (∫ (ξ : Space), (𝓕 U) ξ * G ξ).re = (∫ (x : Space), U x * (𝓕 G) x).re
      simp only [h2, hU, ← Complex.ofReal_mul, integral_complex_ofReal, Complex.ofReal_re] at h3
      --> h3 : (∫ (ξ : Space), (𝓕 U) ξ * G ξ).re = ∫ (x : Space), u.f x * ((π * √π * t ^ 3)⁻¹ * rexp (-‖x‖ ^ 2 / t ^ 2))
      rw [← RCLike.re_to_complex, ← integral_re ((𝓕 U).integrable.mul_bdd G.continuous.aestronglyMeasurable (ae_of_all _ (G.norm_le_seminorm ℝ)))] at h3
      --> h3 : ∫ (x : Space), RCLike.re ((𝓕 U) x * G x) = …
      simp only [hG, RCLike.re_to_complex, Complex.re_mul_ofReal, mul_left_comm (u.f _), integral_const_mul] at h3
      --> h3 : ∫ (x : Space), ((𝓕 U) x).re * rexp (-(π * t) ^ 2 * ‖x‖ ^ 2) = (π * √π * t ^ 3)⁻¹ * ∫ (a : Space), u.f a * rexp (-‖a‖ ^ 2 / t ^ 2)
      simp only [mul_left_comm (u.f _), mul_left_comm (Complex.re _), integral_const_mul, show ∀ ξ : Space, -(π * ‖ξ‖) ^ 2 * t ^ 2 = -(π * t) ^ 2 * ‖ξ‖ ^ 2 from fun _ => by ring, h3]
      --> ⊢ 2 / t ^ 3 * ∫ (a : Space), u.f a * rexp (-‖a‖ ^ 2 / t ^ 2) = 2 * (π * √π) * ((π * √π * t ^ 3)⁻¹ * ∫ (a : Space), u.f a * rexp (-‖a‖ ^ 2 / t ^ 2))
      rw [← mul_assoc (2 * _)]; congr 1; /-> ⊢ 2 / t ^ 3 = 2 * (π * √π) * (π * √π * t ^ 3)⁻¹ -/ field_simp
    --> y : Space;  hy : y ≠ 0
    --> ⊢ ∫ (t : ℝ) in Set.Ioi 0, 2 * (π * √π) * rexp (-(π * ‖y‖) ^ 2 * t ^ 2) = π / ‖y‖
    · rw [integral_const_mul, integral_gaussian_Ioi, sqrt_div pi_pos.le, sqrt_sq (by positivity)]; field_simp; exact sq_sqrt pi_pos.le
  have n0 : ∫ ξ, (𝓕 U ξ).re ^ 2 ≤ ‖u‖ ^ 2 := by
    refine (integral_mono hw.sq.int (((𝓕 U).memLp (2 : ℕ) volume).integrable_norm_pow two_ne_zero) fun ξ => sq_le_sq.2 (by simpa using Complex.abs_re_le_norm _)).trans_eq ?_
    --> ⊢ ∫ (x : Space), ‖(𝓕 U) x‖ ^ 2 = ‖u‖ ^ 2
    rw [U.integral_norm_sq_fourier, ← real_inner_self_eq_norm_sq, Wave.inner_def]; /-> ⊢ ∫ (x : Space), ‖U x‖ ^ 2 = ∫ (x : Space), u.f x * u.f x -/ simp [hU, pow_two]
  have sj : ∀ j, Sch fun ξ : Space => 2 * π * ξ j * (𝓕 U ξ).re := fun j =>
    hw.tmul ((Function.HasTemperateGrowth.const _).mul (EuclideanSpace.proj (𝕜 := ℝ) j).hasTemperateGrowth)
  have n1 : ∀ j, ∫ ξ : Space, (2 * π * ξ j * (𝓕 U ξ).re) ^ 2 ≤ ‖Many.fock.d j u‖ ^ 2 := by
    intro j
    --> j : Fin 3
    refine (integral_mono (sj j).sq.int (((𝓕 (LineDeriv.lineDerivOp (ax j) U)).memLp (2 : ℕ) volume).integrable_norm_pow two_ne_zero) fun ξ => sq_le_sq.2 ?_).trans_eq ?_
    --> ξ : Space  ⊢ |2 * π * ξ.ofLp j * ((𝓕 U) ξ).re| ≤ |‖(𝓕 (LineDeriv.lineDerivOp (ax j) U)) ξ‖|
    · have : (inner ℝ · (ax j)).HasTemperateGrowth := ((innerSL ℝ).flip (ax j)).hasTemperateGrowth
      rw [SchwartzMap.fourier_lineDerivOp_eq]; simp [this]; simp [ax, EuclideanSpace.inner_single_right, mul_assoc]
      --> ⊢ |ξ.ofLp j| * |((𝓕 U) ξ).re| ≤ |ξ.ofLp j| * ‖(𝓕 U) ξ‖
      gcongr; /-> ⊢ |((𝓕 U) ξ).re| ≤ ‖(𝓕 U) ξ‖ -/ exact Complex.abs_re_le_norm _
    --> ⊢ ∫ (x : Space), ‖(𝓕 (LineDeriv.lineDerivOp (ax j) U)) x‖ ^ 2 = ‖(Many.fock.d j) u‖ ^ 2
    rw [SchwartzMap.integral_norm_sq_fourier, ← real_inner_self_eq_norm_sq, Wave.inner_def]; congr with x
    --> x : Space
    --> ⊢ ‖(LineDeriv.lineDerivOp (ax j) U) x‖ ^ 2 = ((Many.fock.d j) u).f x * ((Many.fock.d j) u).f x
    have : LineDeriv.lineDerivOp (ax j) U x = (Many.fock.d j u).f x := HasDerivAt.unique ((U.differentiable x).hasFDerivAt.hasLineDerivAt (ax j))
      (by simp only [hU]; /-> ⊢ HasDerivAt (fun t => ↑(u.f (x + t • ax j))) (↑(((Many.fock.d j) u).f x)) 0 -/ exact (line_deriv u.s.diff (ax j) x).ofReal_comp)
    simp [this, pow_two]
  have e2 : ∫ ξ : Space, (1 + (√2 * π * ‖ξ‖) ^ 2)⁻¹ / ‖ξ‖ ^ 2 = √2 * π := by
    rw [radial_int fun r => (1 + (√2 * π * r) ^ 2)⁻¹, integral_comp_mul_left_Ioi (fun r => (1 + r ^ 2)⁻¹) 0 (by positivity)]
    --> ⊢ 4 * π * (√2 * π)⁻¹ • ∫ (x : ℝ) in Set.Ioi (√2 * π * 0), (1 + x ^ 2)⁻¹ = √2 * π
    simp; field_simp; /-> ⊢ 4 = √2 ^ 2 * 2 -/ norm_num
  have i2 := (Integrable.of_integral_ne_zero (e2.trans_ne (by positivity))).const_mul ((strength * π) ^ 2)
  --> i2 : Integrable (fun x => (strength * π) ^ 2 * ((1 + (√2 * π * ‖x‖) ^ 2)⁻¹ / ‖x‖ ^ 2)) volume
  have i3 := hw.sq.add ((Sch.sum univ fun j => (sj j).sq).smul (1 / 2))
  --> i3 : Sch fun x => ((𝓕 U) x).re ^ 2 + 1 / 2 * ∑ i, (2 * π * x.ofLp i * ((𝓕 U) x).re) ^ 2
  have key := integral_mono (i1.const_mul (2 * strength)) (i2.add i3.int) fun ξ => by
    --> ξ : Space
    --> ⊢ 2 * strength * (((𝓕 U) ξ).re * (π / ‖ξ‖)) ≤ ((fun x => (strength * π) ^ 2 * ((1 + (√2 * π * ‖x‖) ^ 2)⁻¹ / ‖x‖ ^ 2)) + fun x => ((𝓕 U) x).re ^ 2 + 1 / 2 * ∑ i, (2 * π * x.ofLp i * ((𝓕 U) x).re) ^ 2) ξ
    have h1 : ∑ j, (2 * π * ξ j * (𝓕 U ξ).re) ^ 2 = 2 * (√2 * π * ‖ξ‖) ^ 2 * (𝓕 U ξ).re ^ 2 := by
      simp [mul_pow, EuclideanSpace.norm_sq_eq, Fin.sum_univ_three]; /-> ⊢ 2 ^ 2 * π ^ 2 * ξ.ofLp 0 ^ 2 * ((𝓕 U) ξ).re ^ 2 + 2 ^ 2 * π ^ 2 * ξ.ofLp 1 ^ 2 * ((𝓕 U) ξ).re ^ 2 + 2 ^ 2 * π ^ 2 * ξ.ofLp 2 ^ 2 * ((𝓕 U) ξ).re ^ 2 = 2 * (2 * π ^ 2 * (ξ.ofLp 0 ^ 2 + ξ.ofLp 1 ^ 2 + ξ.ofLp 2 ^ 2)) * ((𝓕 U) ξ).re ^ 2 -/ ring
    have h2 : ∀ a b t : ℝ, 0 < t → 2 * a * b ≤ a ^ 2 * t⁻¹ + t * b ^ 2 := fun a b t ht => by
      --> a b t : ℝ;  ht : 0 < t  ⊢ 2 * a * b ≤ a ^ 2 * t⁻¹ + t * b ^ 2
      have : a ^ 2 * t⁻¹ + t * b ^ 2 - 2 * a * b = (a - t * b) ^ 2 / t := by field_simp; /-> ⊢ a ^ 2 + t ^ 2 * b ^ 2 - a * t * b * 2 = (a - t * b) ^ 2 -/ ring
      rw [← sub_nonneg, this]; /-> ⊢ 0 ≤ (a - t * b) ^ 2 / t -/ positivity
    simp only [Pi.add_apply, h1]
    --> ⊢ … ≤ (strength * π) ^ 2 * ((1 + (√2 * π * ‖ξ‖) ^ 2)⁻¹ / ‖ξ‖ ^ 2) + (((𝓕 U) ξ).re ^ 2 + 1 / 2 * (2 * (√2 * π * ‖ξ‖) ^ 2 * ((𝓕 U) ξ).re ^ 2))
    linear_combination h2 (strength * π / ‖ξ‖) (𝓕 U ξ).re (1 + (√2 * π * ‖ξ‖) ^ 2) (by positivity)
  --> key : ∫ (x : Space), 2 * strength * (((𝓕 U) x).re * (π / ‖x‖)) ≤ ∫ (x : Space), ((fun x => (strength * π) ^ 2 * ((1 + (√2 * π * ‖x‖) ^ 2)⁻¹ / ‖x‖ ^ 2)) + fun x => ((𝓕 U) x).re ^ 2 + 1 / 2 * ∑ i, (2 * π * x.ofLp i * ((𝓕 U) x).re) ^ 2) x
  rw [integral_add' i2 i3.int, integral_add hw.sq.int ((Sch.sum univ fun j => (sj j).sq).smul _).int] at key
  --> key : … ≤ (∫ (a : Space), (strength * π) ^ 2 * ((1 + (√2 * π * ‖a‖) ^ 2)⁻¹ / ‖a‖ ^ 2)) + ((∫ (a : Space), ((𝓕 U) a).re ^ 2) + ∫ (a : Space), 1 / 2 * ∑ i, (2 * π * a.ofLp i * ((𝓕 U) a).re) ^ 2)
  simp only [integral_const_mul, e2, ← e1, integral_finset_sum _ fun j _ => (sj j).sq.int] at key
  --> key : 2 * strength * ∫ (y : Space), u.f y / ‖y‖ ^ 2 ≤ (strength * π) ^ 2 * (√2 * π) + ((∫ (a : Space), ((𝓕 U) a).re ^ 2) + 1 / 2 * ∑ x, ∫ (a : Space), (2 * π * a.ofLp x * ((𝓕 U) a).re) ^ 2)
  rw [show (strength * π) ^ 2 * (√2 * π) = coupling by rw [mul_pow, strength, sq_sqrt (by positivity)]; field_simp] at key
  --> key : … ≤ coupling + …
  have := sum_le_sum fun j (_ : j ∈ univ) => n1 j
  --> this : ∑ i, ∫ (ξ : Space), (2 * π * ξ.ofLp i * ((𝓕 U) ξ).re) ^ 2 ≤ ∑ i, ‖(Many.fock.d i) u‖ ^ 2
  simp only [Wave.V, Fock.Qs, LinearMap.coe_mk, AddHom.coe_mk]; /-> ⊢ 2 * (strength * ∫ (y : Space), u.f y / ‖y‖ ^ 2) - (‖u‖ ^ 2 + (∑ j, ‖(Many.fock.d j) u‖ ^ 2) / 2) ≤ coupling -/ linarith

namespace Wave
def X (j : Fin 3) : Wave →ₗ[ℝ] Wave where
  toFun g := .mk (fun x => x j * g.f x) (g.s.tmul (EuclideanSpace.proj (𝕜 := ℝ) j).hasTemperateGrowth)
  map_add' g h := ext fun x => mul_add _ _ _
  map_smul' c g := ext fun x => mul_left_comm _ _ _
lemma X_f (j g) : (X j g).f = fun x : Space => x j * g.f x := rfl
lemma X_adj (j g h) : ⟪X j g, h⟫ = ⟪g, X j h⟫ := by simp only [inner_def, X_f]; congr with x; /-> x : Space  ⊢ x.ofLp j * g.f x * h.f x = g.f x * (x.ofLp j * h.f x) -/ ring
lemma d_anti (j g h) : ⟪d j g, h⟫ = -⟪g, d j h⟫ := Many.fock.d_anti j g h
lemma d_X (i j g) : d i (X j g) = X j (d i g) + (if j = i then 1 else 0 : ℝ) • g := ext fun x => by
  --> ⊢ ((d i) ((X j) g)).f x = ((X j) ((d i) g) + (if j = i then 1 else 0) • g).f x
  refine dd_eq (X j g).s.diff ?_
  --> ⊢ HasDerivAt (fun t => ((X j) g).f (x + t • ax i)) (((X j) ((d i) g) + (if j = i then 1 else 0) • g).f x) 0
  have := ((((hasDerivAt_id (0 : ℝ)).mul_const (ax i j)).const_add (x j))).fun_mul (line_deriv g.s.diff (ax i) x)
  --> this : HasDerivAt (fun i_1 => (x.ofLp j + id i_1 * (ax i).ofLp j) * g.f (x + i_1 • ax i)) (1 * (ax i).ofLp j * g.f (x + 0 • ax i) + (x.ofLp j + id 0 * (ax i).ofLp j) * dd (ax i) g.f x) 0
  refine this.congr_deriv ?_
  --> ⊢ 1 * (ax i).ofLp j * g.f (x + 0 • ax i) + (x.ofLp j + id 0 * (ax i).ofLp j) * dd (ax i) g.f x = … x
  rw [add_f, smul_f]; /-> ⊢ … = ((X j) ((d i) g)).f x + (if j = i then 1 else 0) * g.f x -/ simp [X_f, d_f, ax, add_comm]
lemma d_comm (i j g) : d i (d j g) = d j (d i g) := ext fun x => by
  --> ⊢ ((d i) ((d j) g)).f x = ((d j) ((d i) g)).f x
  have h : ∀ v w, dd v (dd w g.f) x = fderiv ℝ (fderiv ℝ g.f) x v w := fun v w => by
    --> v w : Space  ⊢ dd v (dd w g.f) x = ((fderiv ℝ (fderiv ℝ g.f) x) v) w
    unfold dd; rw [fderiv_clm_apply ((contDiff_infty_iff_fderiv.1 g.s.smooth).2.differentiable (by simp) x) (differentiableAt_const _)]; /-> ⊢ (fderiv ℝ g.f x ∘SL fderiv ℝ (fun x => w) x + (fderiv ℝ (fderiv ℝ g.f) x).flip w) v = ((fderiv ℝ (fderiv ℝ g.f) x) v) w -/ simp
  simp only [d_f, h]
  --> ⊢ ((fderiv ℝ (fderiv ℝ g.f) x) (ax i)) (ax j) = ((fderiv ℝ (fderiv ℝ g.f) x) (ax j)) (ax i)
  exact g.s.smooth.contDiffAt.isSymmSndFDerivAt (by simp [minSmoothness]; exact WithTop.coe_le_coe.2 le_top) _ _
def lap : Module.End ℝ Wave := -∑ j, d j ∘ₗ d j
lemma lap_apply (g) : lap g = -(d 0 (d 0 g) + d 1 (d 1 g) + d 2 (d 2 g)) := by simp [lap, Fin.sum_univ_three]
lemma lap_adj (g h) : ⟪lap g, h⟫ = ⟪g, lap h⟫ := by simp [lap_apply, inner_add_left, inner_add_right, d_anti]
lemma lap_pow_adj (n : ℕ) (g h) : ⟪(lap ^ n) g, h⟫ = ⟪g, (lap ^ n) h⟫ := LinearMap.IsSymmetric.pow (T := lap) lap_adj n g h
def gauss (b : ℝ) : Wave := if h : 0 < b then (b * √b)⁻¹ • mk _ (sch_gauss (a := (4 * b)⁻¹) (by positivity)) else 0
lemma X_gauss (j b) : X j (gauss b) = (-2 * b) • d j (gauss b) := by
  unfold gauss; split_ifs with h
  swap; /-> h : ¬0 < b  ⊢ (X j) 0 = (-2 * b) • (d j) 0 -/ simp
  --> h : 0 < b
  --> ⊢ (X j) ((b * √b)⁻¹ • mk (fun x => rexp (-(4 * b)⁻¹ * ‖x‖ ^ 2)) ⋯) = (-2 * b) • (d j) ((b * √b)⁻¹ • mk (fun x => rexp (-(4 * b)⁻¹ * ‖x‖ ^ 2)) ⋯)
  simp only [map_smul]; refine ext fun x => ?_
  --> x : Space  ⊢ ((b * √b)⁻¹ • (X j) (mk … ⋯)).f x = ((-2 * b) • (b * √b)⁻¹ • (d j) (mk … ⋯)).f x
  simp only [smul_f, d_f, X_f, mk_f, dd_gauss]; simp [ax, EuclideanSpace.inner_single_left]; field_simp; /-> ⊢ x.ofLp j * 4 = x.ofLp j * 2 ^ 2 -/ ring
lemma V_gauss {b : ℝ} (h : 0 < b) : V (gauss b) = strength * (4 * π * √π) / b := by
  rw [gauss, dif_pos h, map_smul]; simp only [V, LinearMap.coe_mk, AddHom.coe_mk, mk_f]
  --> ⊢ (b * √b)⁻¹ • (strength * ∫ (y : Space), rexp (-(4 * b)⁻¹ * ‖y‖ ^ 2) / ‖y‖ ^ 2) = strength * (4 * π * √π) / b
  rw [radial_int fun r => exp (-(4 * b)⁻¹ * r ^ 2), integral_gaussian_Ioi, div_inv_eq_mul, sqrt_mul pi_pos.le, sqrt_mul (by norm_num), show √4 = 2 by norm_num [sqrt_eq_iff_eq_sq], smul_eq_mul]
  --> ⊢ (b * √b)⁻¹ * (strength * (4 * π * (√π * (2 * √b) / 2))) = strength * (4 * π * √π) / b
  field_simp
lemma gauss_moment {b c : ℝ} (hb : 0 < b) (hc : 0 < c) (n : ℕ) :
    ⟪gauss b, (lap ^ n) (gauss c)⟫ = (8 * π * √π * ∏ k ∈ range n, (k + 3 / 2 : ℝ)) / ((b + c) ^ (n + 1) * √(b + c)) := by
  induction n with
  | zero =>
    --> ⊢ ⟪gauss b, (lap ^ 0) (gauss c)⟫ = (8 * π * √π * ∏ k ∈ range 0, (↑k + 3 / 2)) / ((b + c) ^ (0 + 1) * √(b + c))
    simp only [gauss, dif_pos hb, dif_pos hc, pow_zero, Module.End.one_apply, real_inner_smul_left, real_inner_smul_right]
    --> ⊢ (c * √c)⁻¹ * ((b * √b)⁻¹ * ⟪mk (fun x => rexp (-(4 * b)⁻¹ * ‖x‖ ^ 2)) ⋯, mk (fun x => rexp (-(4 * c)⁻¹ * ‖x‖ ^ 2)) ⋯⟫) = …
    simp only [inner_def, mk_f, ← exp_add, ← add_mul, ← neg_add]
    --> ⊢ (c * √c)⁻¹ * ((b * √b)⁻¹ * ∫ (x : Space), rexp (-((4 * b)⁻¹ + (4 * c)⁻¹) * ‖x‖ ^ 2)) = …
    rw [GaussianFourier.integral_rexp_neg_mul_sq_norm (by positivity), show π / ((4 * b)⁻¹ + (4 * c)⁻¹) = 2 ^ 2 * π * b * c / (b + c) by field_simp; /-> ⊢ 4 * (b + c) = (c + b) * 2 ^ 2 -/ ring]
    --> ⊢ (c * √c)⁻¹ * ((b * √b)⁻¹ * (2 ^ 2 * π * b * c / (b + c)) ^ (↑(Module.finrank ℝ Space) / 2)) = …
    simp (disch := positivity) only [finrank_euclideanSpace_fin, Nat.cast_ofNat, rpow32, sqrt_div, sqrt_mul, sqrt_sq, prod_range_zero]
    --> ⊢ (c * √c)⁻¹ * ((b * √b)⁻¹ * (2 ^ 2 * π * b * c / (b + c) * (2 * √π * √b * √c / √(b + c)))) = 8 * π * √π * 1 / ((b + c) ^ (0 + 1) * √(b + c))
    field_simp; /-> ⊢ 2 ^ 3 * (b + c) ^ (0 + 1) = (b + c) * 8 -/ ring
  | succ n ih =>
    --> ih : ⟪gauss b, (lap ^ n) (gauss c)⟫ = (8 * π * √π * ∏ k ∈ range n, (↑k + 3 / 2)) / ((b + c) ^ (n + 1) * √(b + c))
    --> ⊢ ⟪gauss b, (lap ^ (n + 1)) (gauss c)⟫ = (8 * π * √π * ∏ k ∈ range (n + 1), (↑k + 3 / 2)) / ((b + c) ^ (n + 1 + 1) * √(b + c))
    let E : Module.End ℝ Wave := ∑ j, X j ∘ₗ d j
    have h1 : ∀ g, E (lap g) = lap (E g) - (2 : ℝ) • lap g := fun g => by
      --> g : Wave  ⊢ E (lap g) = lap (E g) - 2 • lap g
      simp [E, Fin.sum_univ_three, lap_apply, d_X, d_comm 1 0, d_comm 2 0, d_comm 2 1]; module
    have h2 : ∀ n : ℕ, E ((lap ^ n) (gauss c)) = (2 * c) • (lap ^ (n + 1)) (gauss c) - (2 * n + 3 : ℝ) • (lap ^ n) (gauss c) := by
      intro n; induction n with
      | zero =>
        --> ⊢ E ((lap ^ 0) (gauss c)) = (2 * c) • (lap ^ (0 + 1)) (gauss c) - (2 * ↑0 + 3) • (lap ^ 0) (gauss c)
        have : ∀ j, X j (d j (gauss c)) = (-2 * c) • d j (d j (gauss c)) - gauss c := fun j => by rw [← map_smul, ← X_gauss, d_X]; /-> j : Fin 3  ⊢ (X j) ((d j) (gauss c)) = (X j) ((d j) (gauss c)) + (if j = j then 1 else 0) • gauss c - gauss c -/ simp
        simp [E, Fin.sum_univ_three, lap_apply, this]; /-> ⊢ -((2 * c) • (d 0) ((d 0) (gauss c))) - gauss c + (-((2 * c) • (d 1) ((d 1) (gauss c))) - gauss c) + (-((2 * c) • (d 2) ((d 2) (gauss c))) - gauss c) = -((2 * c) • (d 2) ((d 2) (gauss c))) + (-((2 * c) • (d 1) ((d 1) (gauss c))) + -((2 * c) • (d 0) ((d 0) (gauss c)))) - 3 • gauss c -/ module
      --> ih✝ : ⟪gauss b, (lap ^ n✝) (gauss c)⟫ = (8 * π * √π * ∏ k ∈ range n✝, (↑k + 3 / 2)) / ((b + c) ^ (n✝ + 1) * √(b + c))
      --> ih : E ((lap ^ n) (gauss c)) = (2 * c) • (lap ^ (n + 1)) (gauss c) - (2 * ↑n + 3) • (lap ^ n) (gauss c)
      --> ⊢ E ((lap ^ (n + 1)) (gauss c)) = (2 * c) • (lap ^ (n + 1 + 1)) (gauss c) - (2 * ↑(n + 1) + 3) • (lap ^ (n + 1)) (gauss c)
      | succ n ih => simp only [pow_succ', Module.End.mul_apply, h1, ih, map_sub, map_smul]; push_cast; /-> ⊢ (2 * c) • lap (lap ((lap ^ n) (gauss c))) - (2 * ↑n + 3) • lap ((lap ^ n) (gauss c)) - 2 • lap ((lap ^ n) (gauss c)) = (2 * c) • lap (lap ((lap ^ n) (gauss c))) - (2 * (↑n + 1) + 3) • lap ((lap ^ n) (gauss c)) -/ module
    have h3 : ∀ g, ⟪gauss b, E g⟫ = -2 * b * ⟪gauss b, lap g⟫ := fun g => by
      --> g : Wave  ⊢ ⟪gauss b, E g⟫ = -2 * b * ⟪gauss b, lap g⟫
      simp [E, Fin.sum_univ_three, lap_apply, inner_add_right, ← X_adj, X_gauss, real_inner_smul_left, d_anti]; /-> ⊢ 2 * b * ⟪gauss b, (d 0) ((d 0) g)⟫ + 2 * b * ⟪gauss b, (d 1) ((d 1) g)⟫ + 2 * b * ⟪gauss b, (d 2) ((d 2) g)⟫ = -(2 * b * (-⟪gauss b, (d 2) ((d 2) g)⟫ + (-⟪gauss b, (d 1) ((d 1) g)⟫ + -⟪gauss b, (d 0) ((d 0) g)⟫))) -/ ring
    have h4 := h3 ((lap ^ n) (gauss c))
    --> h4 : ⟪gauss b, E ((lap ^ n) (gauss c))⟫ = -2 * b * ⟪gauss b, lap ((lap ^ n) (gauss c))⟫
    rw [h2, ← Module.End.mul_apply lap, ← pow_succ', inner_sub_right, inner_smul_right, inner_smul_right] at h4
    --> h4 : 2 * c * ⟪gauss b, (lap ^ (n + 1)) (gauss c)⟫ - (2 * ↑n + 3) * ⟪gauss b, (lap ^ n) (gauss c)⟫ = -2 * b * ⟪gauss b, (lap ^ (n + 1)) (gauss c)⟫
    rw [show ⟪gauss b, (lap ^ (n + 1)) (gauss c)⟫ = ⟪gauss b, (lap ^ n) (gauss c)⟫ * (n + 3 / 2) / (b + c) by rw [eq_div_iff (by positivity)]; linarith, ih, prod_range_succ]
    --> ⊢ (8 * π * √π * ∏ k ∈ range n, (↑k + 3 / 2)) / ((b + c) ^ (n + 1) * √(b + c)) * (↑n + 3 / 2) / (b + c) = 8 * π * √π * ((∏ x ∈ range n, (↑x + 3 / 2)) * (↑n + 3 / 2)) / ((b + c) ^ (n + 1 + 1) * √(b + c))
    field_simp; /-> ⊢ (∏ x ∈ range n, (↑x * 2 + 3) / 2) * (b + c) ^ (n + 1 + 1) = (b + c) * (b + c) ^ (n + 1) * ∏ x ∈ range n, (2 * ↑x + 3) / 2 -/ ring
end Wave
end Pol
end

/-! Clebsch-Gordan coefficients and multiplets. -/
noncomputable section
namespace Pol
open scoped RealInnerProductSpace Nat
open Finset

def lam (j : ℕ) (m : ℤ) : ℝ := √((j - m) * (j + m + 1))
def wts (j : ℕ) : Finset ℤ := Icc (-j : ℤ) j
lemma mem_wts {j : ℕ} {m : ℤ} : m ∈ wts j ↔ -j ≤ m ∧ m ≤ j := mem_Icc
lemma card_wts (j : ℕ) : (wts j).card = 2 * j + 1 := by simp [wts]; omega
lemma lam_zero {j : ℕ} {m : ℤ} (h : j ≤ m ∨ m < -j) : lam j m = 0 := by
  refine Real.sqrt_eq_zero_of_nonpos ?_
  --> ⊢ (↑j - ↑m) * (↑j + ↑m + 1) ≤ 0
  have : (j - m) * (j + m + 1) ≤ 0 := by
    rcases h with h | h
    --> h : ↑j ≤ m
    exacts [mul_nonpos_of_nonpos_of_nonneg (by omega) (by omega), mul_nonpos_of_nonneg_of_nonpos (by omega) (by omega)]
  exact_mod_cast this
lemma lam_pos {j : ℕ} {m : ℤ} (h : -j ≤ m ∧ m < j) : 0 < lam j m :=
  Real.sqrt_pos.2 (by exact_mod_cast (mul_pos (by omega) (by omega) : 0 < (j - m) * (j + m + 1)))
lemma lam_sq {j : ℕ} {m : ℤ} (h : -j - 1 ≤ m ∧ m ≤ j) : lam j m * lam j m = (j - m) * (j + m + 1) :=
  Real.mul_self_sqrt (by exact_mod_cast (mul_nonneg (by omega) (by omega) : 0 ≤ (j - m) * (j + m + 1)))
lemma lam_neg (j : ℕ) {m n : ℤ} (h : m + n + 1 = 0) : lam j m = lam j n := by
  obtain rfl : m = -n - 1 := by omega
  --> ⊢ lam j (-n - 1) = lam j n
  unfold lam; push_cast; congr 1; /-> ⊢ (↑j - (-↑n - 1)) * (↑j + (-↑n - 1) + 1) = (↑j - ↑n) * (↑j + ↑n + 1) -/ ring
def Tri (a b J : ℕ) : Prop := J ≤ a + b ∧ a ≤ b + J ∧ b ≤ a + J
instance (a b J : ℕ) : Decidable (Tri a b J) := by unfold Tri; infer_instance

/-- An array that couples spins `a` and `b` to spin `J`. -/
structure Coup (a b J : ℕ) (C : ℤ → ℤ → ℝ) : Prop where
  supp : ∀ x y : ℤ, ¬(-a ≤ x ∧ x ≤ a ∧ -b ≤ y ∧ y ≤ b ∧ -J ≤ x + y ∧ x + y ≤ J) → C x y = 0
  up : ∀ x y, lam J (x + y - 1) * C x y = lam a (x - 1) * C (x - 1) y + lam b (y - 1) * C x (y - 1)
  dn : ∀ x y, lam J (x + y) * C x y = lam a x * C (x + 1) y + lam b y * C x (y + 1)
def sg (m : ℤ) : ℝ := (-1) ^ m
lemma sg_succ (m : ℤ) : sg (m + 1) = -sg m := by simp [sg, zpow_add_one₀]
lemma sg_pred (m : ℤ) : sg (m - 1) = -sg m := by have := sg_succ (m - 1); rw [sub_add_cancel] at this; linarith
lemma sg_add (m n : ℤ) : sg (m + n) = sg m * sg n := zpow_add₀ (by norm_num) _ _
lemma sg_sq (m : ℤ) : sg m * sg m = 1 := by simp [sg, ← mul_zpow]
lemma sg_neg (m : ℤ) : sg (-m) = sg m := by simp [sg, ← inv_zpow]
namespace Coup
variable {a b J : ℕ} {C D : ℤ → ℤ → ℝ}
lemma comb (h : Coup a b J C) (h' : Coup a b J D) (s t : ℝ) : Coup a b J fun x y => s * C x y + t * D x y :=
  ⟨fun x y H => by simp [h.supp x y H, h'.supp x y H], fun x y => by linear_combination s * h.up x y + t * h'.up x y,
    fun x y => by linear_combination s * h.dn x y + t * h'.dn x y⟩
lemma swap (h : Coup a b J C) : Coup b a J fun x y => C y x :=
  ⟨fun x y H => h.supp y x (by omega), fun x y => by rw [add_comm x, h.up, add_comm], fun x y => by rw [add_comm x y, h.dn, add_comm]⟩
lemma cross (h : Coup a b J C) : Coup a J b fun x y => sg x * C (-x) (x + y) := by
  refine ⟨fun x y H => by rw [h.supp _ _ (by omega), mul_zero], fun x y => ?_, fun x y => ?_⟩
  --> x y : ℤ
  --> ⊢ lam b (x + y - 1) * (sg x * C (-x) (x + y)) = lam a (x - 1) * (sg (x - 1) * C (-(x - 1)) (x - 1 + y)) + lam J (y - 1) * (sg x * C (-x) (x + (y - 1)))
  · have := h.dn (-x) (x + y - 1)
    --> this : lam J (-x + (x + y - 1)) * C (-x) (x + y - 1) = lam a (-x) * C (-x + 1) (x + y - 1) + lam b (x + y - 1) * C (-x) (x + y - 1 + 1)
    rw [lam_neg a (m := -x) (n := x - 1) (by ring), show -x + (x + y - 1) = y - 1 by ring, sub_add_cancel] at this
    --> this : lam J (y - 1) * C (-x) (x + y - 1) = lam a (x - 1) * C (-x + 1) (x + y - 1) + lam b (x + y - 1) * C (-x) (x + y)
    rw [sg_pred, show -(x - 1) = -x + 1 by ring, show x - 1 + y = x + y - 1 by ring, ← add_sub_assoc]; /-> ⊢ … = lam a (x - 1) * (-sg x * C (-x + 1) (x + y - 1)) + lam J (y - 1) * (sg x * C (-x) (x + y - 1)) -/ linear_combination -sg x * this
  --> x y : ℤ
  --> ⊢ lam b (x + y) * (sg x * C (-x) (x + y)) = lam a x * (sg (x + 1) * C (-(x + 1)) (x + 1 + y)) + lam J y * (sg x * C (-x) (x + (y + 1)))
  · have := h.up (-x) (x + y + 1)
    --> this : lam J (-x + (x + y + 1) - 1) * C (-x) (x + y + 1) = lam a (-x - 1) * C (-x - 1) (x + y + 1) + lam b (x + y + 1 - 1) * C (-x) (x + y + 1 - 1)
    rw [lam_neg a (m := -x - 1) (n := x) (by ring), show -x + (x + y + 1) - 1 = y by ring, add_sub_cancel_right] at this
    --> this : lam J y * C (-x) (x + y + 1) = lam a x * C (-x - 1) (x + y + 1) + lam b (x + y) * C (-x) (x + y)
    rw [sg_succ, show -(x + 1) = -x - 1 by ring, show x + 1 + y = x + y + 1 by ring, ← add_assoc]; /-> ⊢ … = lam a x * (-sg x * C (-x - 1) (x + y + 1)) + lam J y * (sg x * C (-x) (x + y + 1)) -/ linear_combination -sg x * this
lemma eq_zero (h : Coup a b J C) (h0 : C a (J - a) = 0) (x y : ℤ) : C x y = 0 := by
  have top : ∀ (n : ℕ) (x y : ℤ), x + n = a → x + y = J → C x y = 0 := by
    intro n; induction n with
    --> ⊢ ∀ (x y : ℤ), x + ↑0 = ↑a → x + y = ↑J → C x y = 0
    | zero => intro x y h1 h2; rw [← h0]; /-> h1 : x + ↑0 = ↑a;  h2 : x + y = ↑J  ⊢ C x y = C (↑a) (↑J - ↑a) -/ congr 1 <;> omega
    | succ n ih =>
      --> n : ℕ;  ih : ∀ (x y : ℤ), x + ↑n = ↑a → x + y = ↑J → C x y = 0
      --> ⊢ ∀ (x y : ℤ), x + ↑(n + 1) = ↑a → x + y = ↑J → C x y = 0
      intro x y h1 h2
      --> h1 : x + ↑(n + 1) = ↑a;  h2 : x + y = ↑J
      by_cases hx : x < -a
      --> hx : x < -↑a
      · exact h.supp _ _ (by omega)
      --> hx : ¬x < -↑a
      have := h.up (x + 1) y
      --> this : lam J (x + 1 + y - 1) * C (x + 1) y = lam a (x + 1 - 1) * C (x + 1 - 1) y + lam b (y - 1) * C (x + 1) (y - 1)
      rw [h.supp (x + 1) y (by omega), ih (x + 1) (y - 1) (by omega) (by omega)] at this
      --> this : lam J (x + 1 + y - 1) * 0 = lam a (x + 1 - 1) * C (x + 1 - 1) y + lam b (y - 1) * 0
      simpa [(lam_pos (j := a) (m := x) (by omega)).ne'] using this
  have all : ∀ (n : ℕ) (x y : ℤ), x + y + n = J → C x y = 0 := by
    intro n; induction n with
    --> ⊢ ∀ (x y : ℤ), x + y + ↑0 = ↑J → C x y = 0
    | zero => intro x y h1; by_cases hx : x ≤ a; /-> h1 : x + y + ↑0 = ↑J;  hx : x ≤ ↑a -/ exacts [top (a - x).toNat x y (by omega) (by omega), h.supp _ _ (by omega)]
    | succ n ih =>
      --> n : ℕ;  ih : ∀ (x y : ℤ), x + y + ↑n = ↑J → C x y = 0
      --> ⊢ ∀ (x y : ℤ), x + y + ↑(n + 1) = ↑J → C x y = 0
      intro x y h1
      --> h1 : x + y + ↑(n + 1) = ↑J
      by_cases hx : x + y < -J
      --> hx : x + y < -↑J
      · exact h.supp _ _ (by omega)
      --> hx : ¬x + y < -↑J
      simpa [ih (x + 1) y (by omega), ih x (y + 1) (by omega), (lam_pos (j := J) (m := x + y) (by omega)).ne'] using h.dn x y
  by_cases hx : x + y ≤ J; /-> hx : x + y ≤ ↑J -/ exacts [all (J - x - y).toNat x y (by omega), h.supp _ _ (by omega)]
lemma not_tri (h : Coup a b J C) (ht : ¬Tri a b J) (x y : ℤ) : C x y = 0 := by
  unfold Tri at ht
  --> ht : ¬(J ≤ a + b ∧ a ≤ b + J ∧ b ≤ a + J)
  by_cases hb : b ≤ a + J
  --> hb : b ≤ a + J
  exacts [h.eq_zero (h.supp _ _ (by omega)) x y, h.swap.eq_zero (h.supp _ _ (by omega)) y x]
end Coup

def binz (n : ℕ) (i : ℤ) : ℝ := if 0 ≤ i then n.choose i.toNat else 0
lemma binz_zero {n : ℕ} {i : ℤ} (h : i < 0 ∨ n < i) : binz n i = 0 := by
  unfold binz; split_ifs; /-> h✝ : 0 ≤ i  ⊢ ↑(n.choose i.toNat) = 0 -/ exacts [by rw [Nat.choose_eq_zero_of_lt (by omega), Nat.cast_zero], rfl]
lemma binz_succ (n : ℕ) (i : ℤ) : (i + 1) * binz n (i + 1) = (n - i) * binz n i := by
  rcases lt_trichotomy i (-1) with h | rfl | h
  --> h : i < -1
  · rw [binz_zero (by omega), binz_zero (by omega)]; /-> ⊢ (↑i + 1) * 0 = (↑n - ↑i) * 0 -/ simp
  --> ⊢ (↑(-1) + 1) * binz n (-1 + 1) = (↑n - ↑(-1)) * binz n (-1)
  · simp [binz]
  --> h : -1 < i
  by_cases hn : n < i
  --> hn : ↑n < i
  · rw [binz_zero (by omega), binz_zero (by omega)]; simp
  --> hn : ¬↑n < i
  lift i to ℕ using by omega
  --> i : ℕ;  h : -1 < ↑i;  hn : ¬↑n < ↑i  ⊢ (↑↑i + 1) * binz n (↑i + 1) = (↑n - ↑↑i) * binz n ↑i
  have := congrArg (Nat.cast (R := ℝ)) (Nat.choose_succ_right_eq n i)
  --> this : ↑(n.choose (i + 1) * (i + 1)) = ↑(n.choose i * (n - i))
  push_cast [Nat.cast_sub (by omega : i ≤ n)] at this
  --> this : ↑(n.choose (i + 1)) * (↑i + 1) = ↑(n.choose i) * (↑n - ↑i)
  simp [binz, show (0 : ℤ) ≤ i + 1 by omega]; /-> ⊢ (↑i + 1) * ↑(n.choose (i + 1)) = (↑n - ↑i) * ↑(n.choose i) -/ linarith
def racah (p q : ℕ) : ℕ → ℤ → ℤ → ℝ
  | 0, i, j => binz p i * binz q j
  | c + 1, i, j => racah p q c i (j - 1) - racah p q c (i - 1) j
lemma racah_sum (p q c : ℕ) (i j : ℤ) : racah p q c i j = ∑ k ∈ range (c + 1), (c.choose k : ℝ) * ((-1) ^ k * binz p (i - k) * binz q (j - (c - k : ℕ))) := by
  induction c generalizing i j with
  --> ⊢ racah p q 0 i j = ∑ k ∈ range (0 + 1), ↑(Nat.choose 0 k) * ((-1) ^ k * binz p (i - ↑k) * binz q (j - ↑(0 - k)))
  | zero => simp [racah]
  | succ c ih =>
    --> ih : ∀ (i j : ℤ), racah p q c i j = ∑ k ∈ range (c + 1), ↑(c.choose k) * ((-1) ^ k * binz p (i - ↑k) * binz q (j - ↑(c - k)))
    --> ⊢ racah p q (c + 1) i j = ∑ k ∈ range (c + 1 + 1), ↑((c + 1).choose k) * ((-1) ^ k * binz p (i - ↑k) * binz q (j - ↑(c + 1 - k)))
    rw [sum_choose_succ_mul (fun k l => (-1 : ℝ) ^ k * binz p (i - k) * binz q (j - l)), racah, ih, ih, ← sum_sub_distrib, ← sum_add_distrib]
    --> ⊢ ∑ x ∈ range (c + 1), (↑(c.choose x) * ((-1) ^ x * binz p (i - ↑x) * binz q (j - 1 - ↑(c - x))) - ↑(c.choose x) * ((-1) ^ x * binz p (i - 1 - ↑x) * binz q (j - ↑(c - x)))) = ∑ x ∈ range (c + 1), (↑(c.choose x) * ((-1) ^ x * binz p (i - ↑x) * binz q (j - ↑(c + 1 - x))) + ↑(c.choose x) * ((-1) ^ (x + 1) * binz p (i - ↑(x + 1)) * binz q (j - ↑(c - x))))
    refine sum_congr rfl fun k hk => ?_
    --> k : ℕ;  hk : k ∈ range (c + 1)
    --> ⊢ ↑(c.choose k) * ((-1) ^ k * binz p (i - ↑k) * binz q (j - 1 - ↑(c - k))) - ↑(c.choose k) * ((-1) ^ k * binz p (i - 1 - ↑k) * binz q (j - ↑(c - k))) = ↑(c.choose k) * ((-1) ^ k * binz p (i - ↑k) * binz q (j - ↑(c + 1 - k))) + ↑(c.choose k) * ((-1) ^ (k + 1) * binz p (i - ↑(k + 1)) * binz q (j - ↑(c - k)))
    rw [mem_range] at hk
    --> hk : k < c + 1
    rw [show j - 1 - (c - k : ℕ) = j - (c + 1 - k : ℕ) by omega, show i - 1 - k = i - (k + 1 : ℕ) by omega]; /-> ⊢ … - ↑(c.choose k) * ((-1) ^ k * binz p (i - ↑(k + 1)) * binz q (j - ↑(c - k))) = ↑(c.choose k) * ((-1) ^ k * binz p (i - ↑k) * binz q (j - ↑(c + 1 - k))) + … -/ ring
lemma racah_supp (p q c : ℕ) (i j : ℤ) (h : ¬(0 ≤ i ∧ i ≤ p + c ∧ 0 ≤ j ∧ j ≤ q + c ∧ c ≤ i + j ∧ i + j ≤ p + q + c)) : racah p q c i j = 0 := by
  induction c generalizing i j with
  --> h : ¬(0 ≤ i ∧ i ≤ ↑p + ↑0 ∧ 0 ≤ j ∧ j ≤ ↑q + ↑0 ∧ ↑0 ≤ i + j ∧ i + j ≤ ↑p + ↑q + ↑0)
  --> ⊢ racah p q 0 i j = 0
  | zero => by_cases hi : i < 0 ∨ p < i; simp [racah, binz_zero hi]; /-> hi : ¬(i < 0 ∨ ↑p < i) -/ simp [racah, binz_zero (n := q) (i := j) (by omega)]
  --> ih : ∀ (i j : ℤ), ¬(0 ≤ i ∧ i ≤ ↑p + ↑c ∧ 0 ≤ j ∧ j ≤ ↑q + ↑c ∧ ↑c ≤ i + j ∧ i + j ≤ ↑p + ↑q + ↑c) → racah p q c i j = 0
  --> h : ¬(0 ≤ i ∧ i ≤ ↑p + ↑(c + 1) ∧ 0 ≤ j ∧ j ≤ ↑q + ↑(c + 1) ∧ ↑(c + 1) ≤ i + j ∧ i + j ≤ ↑p + ↑q + ↑(c + 1))
  --> ⊢ racah p q (c + 1) i j = 0
  | succ c ih => rw [racah, ih _ _ (by omega), ih _ _ (by omega), sub_self]
lemma racah_top (p q c : ℕ) : racah p q c 0 c = 1 := by
  induction c with
  --> ⊢ racah p q 0 0 ↑0 = 1
  | zero => simp [racah, binz]
  --> ih : racah p q c 0 ↑c = 1  ⊢ racah p q (c + 1) 0 ↑(c + 1) = 1
  | succ c ih => rw [racah, racah_supp p q c (0 - 1) _ (by omega)]; /-> ⊢ racah p q c 0 (↑(c + 1) - 1) - 0 = 1 -/ simpa using ih
lemma racah_up (p q c : ℕ) (i j : ℤ) : (p + q + c - i - j) * racah p q c i j = (i + 1) * racah p q c (i + 1) j + (j + 1) * racah p q c i (j + 1) := by
  induction c generalizing i j with
  --> ⊢ (↑p + ↑q + ↑0 - ↑i - ↑j) * racah p q 0 i j = (↑i + 1) * racah p q 0 (i + 1) j + (↑j + 1) * racah p q 0 i (j + 1)
  | zero => simp only [racah]; push_cast; /-> ⊢ (↑p + ↑q + 0 - ↑i - ↑j) * (binz p i * binz q j) = (↑i + 1) * (binz p (i + 1) * binz q j) + (↑j + 1) * (binz p i * binz q (j + 1)) -/ linear_combination -binz q j * binz_succ p i - binz p i * binz_succ q j
  | succ c ih =>
    --> ih : ∀ (i j : ℤ), (↑p + ↑q + ↑c - ↑i - ↑j) * racah p q c i j = (↑i + 1) * racah p q c (i + 1) j + (↑j + 1) * racah p q c i (j + 1)
    --> ⊢ (↑p + ↑q + ↑(c + 1) - ↑i - ↑j) * racah p q (c + 1) i j = (↑i + 1) * racah p q (c + 1) (i + 1) j + (↑j + 1) * racah p q (c + 1) i (j + 1)
    have h1 := ih i (j - 1); have h2 := ih (i - 1) j
    --> h1 : (↑p + ↑q + ↑c - ↑i - ↑(j - 1)) * racah p q c i (j - 1) = (↑i + 1) * racah p q c (i + 1) (j - 1) + (↑(j - 1) + 1) * racah p q c i (j - 1 + 1)
    --> h2 : (↑p + ↑q + ↑c - ↑(i - 1) - ↑j) * racah p q c (i - 1) j = (↑(i - 1) + 1) * racah p q c (i - 1 + 1) j + (↑j + 1) * racah p q c (i - 1) (j + 1)
    simp only [racah, sub_add_cancel, add_sub_cancel_right] at h1 h2 ⊢; push_cast at h1 h2 ⊢; /-> h1 : (↑p + ↑q + ↑c - ↑i - (↑j - 1)) * racah p q c i (j - 1) = … + (↑j - 1 + 1) * racah p q c i j;  h2 : (↑p + ↑q + ↑c - (↑i - 1) - ↑j) * racah p q c (i - 1) j = (↑i - 1 + 1) * racah p q c i j + …  ⊢ (↑p + ↑q + (↑c + 1) - ↑i - ↑j) * (racah p q c i (j - 1) - racah p q c (i - 1) j) = (↑i + 1) * (racah p q c (i + 1) (j - 1) - racah p q c i j) + (↑j + 1) * (racah p q c i j - racah p q c (i - 1) (j + 1)) -/ linear_combination h1 - h2
lemma racah_dn (p q c : ℕ) (i j : ℤ) : (i + j - c) * racah p q c i j = (p + c - i + 1) * racah p q c (i - 1) j + (q + c - j + 1) * racah p q c i (j - 1) := by
  induction c generalizing i j with
  | zero =>
    --> ⊢ (↑i + ↑j - ↑0) * racah p q 0 i j = (↑p + ↑0 - ↑i + 1) * racah p q 0 (i - 1) j + (↑q + ↑0 - ↑j + 1) * racah p q 0 i (j - 1)
    have h1 := binz_succ p (i - 1); have h2 := binz_succ q (j - 1)
    --> h1 : (↑(i - 1) + 1) * binz p (i - 1 + 1) = (↑p - ↑(i - 1)) * binz p (i - 1)
    --> h2 : (↑(j - 1) + 1) * binz q (j - 1 + 1) = (↑q - ↑(j - 1)) * binz q (j - 1)
    simp only [racah, sub_add_cancel] at h1 h2 ⊢; push_cast at h1 h2 ⊢; /-> h1 : (↑i - 1 + 1) * binz p i = (↑p - (↑i - 1)) * binz p (i - 1);  h2 : (↑j - 1 + 1) * binz q j = (↑q - (↑j - 1)) * binz q (j - 1)  ⊢ (↑i + ↑j - 0) * (binz p i * binz q j) = (↑p + 0 - ↑i + 1) * (binz p (i - 1) * binz q j) + (↑q + 0 - ↑j + 1) * (binz p i * binz q (j - 1)) -/ linear_combination binz q j * h1 + binz p i * h2
  | succ c ih =>
    --> ih : ∀ (i j : ℤ), (↑i + ↑j - ↑c) * racah p q c i j = (↑p + ↑c - ↑i + 1) * racah p q c (i - 1) j + (↑q + ↑c - ↑j + 1) * racah p q c i (j - 1)
    --> ⊢ (↑i + ↑j - ↑(c + 1)) * racah p q (c + 1) i j = (↑p + ↑(c + 1) - ↑i + 1) * racah p q (c + 1) (i - 1) j + (↑q + ↑(c + 1) - ↑j + 1) * racah p q (c + 1) i (j - 1)
    have h1 := ih i (j - 1); have h2 := ih (i - 1) j
    --> h1 : (↑i + ↑(j - 1) - ↑c) * racah p q c i (j - 1) = (↑p + ↑c - ↑i + 1) * racah p q c (i - 1) (j - 1) + (↑q + ↑c - ↑(j - 1) + 1) * racah p q c i (j - 1 - 1)
    --> h2 : (↑(i - 1) + ↑j - ↑c) * racah p q c (i - 1) j = (↑p + ↑c - ↑(i - 1) + 1) * racah p q c (i - 1 - 1) j + (↑q + ↑c - ↑j + 1) * racah p q c (i - 1) (j - 1)
    simp only [racah]; push_cast at h1 h2 ⊢; linear_combination h1 - h2
def rho (j : ℕ) (m : ℤ) : ℝ := if -j ≤ m ∧ m ≤ j then √((j - m).toNat ! * (j + m).toNat !) else 0
lemma rho_pos {j : ℕ} {m : ℤ} (h : -j ≤ m ∧ m ≤ j) : 0 < rho j m := by rw [rho, if_pos h]; /-> ⊢ 0 < √(↑(↑j - m).toNat ! * ↑(↑j + m).toNat !) -/ positivity
lemma rho_step {j : ℕ} {m : ℤ} (h : -j ≤ m ∧ m < j) : lam j m * rho j (m + 1) = (j + m + 1) * rho j m ∧ lam j m * rho j m = (j - m) * rho j (m + 1) := by
  obtain ⟨s, hs⟩ : ∃ s : ℕ, j - m = s + 1 := ⟨(j - m - 1).toNat, by omega⟩
  obtain ⟨t, ht⟩ : ∃ t : ℕ, j + m = t := ⟨(j + m).toNat, by omega⟩
  have hs' : (j : ℝ) - m = s + 1 := by exact_mod_cast hs
  have ht' : (j : ℝ) + m = t := by exact_mod_cast ht
  rw [rho, rho, if_pos (by omega), if_pos (by omega), lam, hs', ht', show (j - m).toNat = s + 1 by omega, show (j + m).toNat = t by omega,
    show (j - (m + 1)).toNat = s by omega, show (j + (m + 1)).toNat = t + 1 by omega]
  --> ⊢ √((↑s + 1) * (↑t + 1)) * √(↑s ! * ↑(t + 1)!) = (↑t + 1) * √(↑(s + 1)! * ↑t !) ∧ √((↑s + 1) * (↑t + 1)) * √(↑(s + 1)! * ↑t !) = (↑s + 1) * √(↑s ! * ↑(t + 1)!)
  constructor <;> rw [← sq_eq_sq₀ (by positivity) (by positivity)] <;> simp (disch := positivity) only [mul_pow, Real.sq_sqrt, Nat.factorial_succ] <;> push_cast <;> ring
lemma rho_up (j : ℕ) (m : ℤ) (u : ℝ) (h : ¬(-j ≤ m ∧ m ≤ j) → u = 0) :
    lam j (m - 1) * rho j m * u = (j + m) * rho j (m - 1) * u ∧ lam j m * rho j m * u = (j - m) * rho j (m + 1) * u := by
  by_cases hm : -j ≤ m ∧ m ≤ j
  swap; /-> hm : ¬(-↑j ≤ m ∧ m ≤ ↑j) -/ simp [h hm]
  --> hm : -↑j ≤ m ∧ m ≤ ↑j
  constructor
  --> ⊢ lam j (m - 1) * rho j m * u = (↑j + ↑m) * rho j (m - 1) * u
  · by_cases e : m = -j
    --> e : m = -↑j
    · rw [lam_zero (by omega)]; /-> ⊢ 0 * rho j m * u = (↑j + ↑m) * rho j (m - 1) * u -/ simp [e]
    --> e : ¬m = -↑j
    · have := (rho_step (j := j) (m := m - 1) (by omega)).1
      --> this : lam j (m - 1) * rho j (m - 1 + 1) = (↑j + ↑(m - 1) + 1) * rho j (m - 1)
      rw [sub_add_cancel] at this; rw [this]; push_cast; /-> this : lam j (m - 1) * rho j m = (↑j + ↑(m - 1) + 1) * rho j (m - 1)  ⊢ (↑j + (↑m - 1) + 1) * rho j (m - 1) * u = (↑j + ↑m) * rho j (m - 1) * u -/ ring
  --> ⊢ lam j m * rho j m * u = (↑j - ↑m) * rho j (m + 1) * u
  · by_cases e : m = j
    --> e : m = ↑j
    · rw [lam_zero (by omega)]; /-> ⊢ 0 * rho j m * u = (↑j - ↑m) * rho j (m + 1) * u -/ simp [e]
    --> e : ¬m = ↑j
    · rw [(rho_step (by omega)).2]
def cg0 (a b J : ℕ) (x y : ℤ) : ℝ := rho a x * rho b y * rho J (x + y) * racah (a + J - b) (b + J - a) (a + b - J) (a - x) (b - y)
lemma cg0_coup {a b J : ℕ} (ht : Tri a b J) : Coup a b J (cg0 a b J) := by
  obtain ⟨t1, t2, t3⟩ := ht
  --> t1 : J ≤ a + b;  t2 : a ≤ b + J;  t3 : b ≤ a + J
  let u : ℤ → ℤ → ℝ := fun x y => racah (a + J - b) (b + J - a) (a + b - J) (a - x) (b - y)
  have su : ∀ x y : ℤ, ¬(-a ≤ x ∧ x ≤ a ∧ -b ≤ y ∧ y ≤ b ∧ -J ≤ x + y ∧ x + y ≤ J) → u x y = 0 := fun x y h => racah_supp _ _ _ _ _ (by omega)
  refine ⟨fun x y h => mul_eq_zero_of_right _ (su x y h), fun x y => ?_, fun x y => ?_⟩
  --> x y : ℤ
  --> ⊢ lam J (x + y - 1) * cg0 a b J x y = lam a (x - 1) * cg0 a b J (x - 1) y + lam b (y - 1) * cg0 a b J x (y - 1)
  · have h1 := (rho_up J (x + y) (u x y) fun h => su _ _ (by omega)).1
    --> h1 : lam J (x + y - 1) * rho J (x + y) * u x y = (↑J + ↑(x + y)) * rho J (x + y - 1) * u x y
    have h2 := (rho_up a (x - 1) (u (x - 1) y) fun h => su _ _ (by omega)).2
    --> h2 : lam a (x - 1) * rho a (x - 1) * u (x - 1) y = (↑a - ↑(x - 1)) * rho a (x - 1 + 1) * u (x - 1) y
    have h3 := (rho_up b (y - 1) (u x (y - 1)) fun h => su _ _ (by omega)).2
    --> h3 : lam b (y - 1) * rho b (y - 1) * u x (y - 1) = (↑b - ↑(y - 1)) * rho b (y - 1 + 1) * u x (y - 1)
    have h4 := racah_up (a + J - b) (b + J - a) (a + b - J) (a - x) (b - y)
    --> h4 : (↑(a + J - b) + ↑(b + J - a) + ↑(a + b - J) - ↑(↑a - x) - ↑(↑b - y)) * racah (a + J - b) (b + J - a) (a + b - J) (↑a - x) (↑b - y) = (↑(↑a - x) + 1) * racah (a + J - b) (b + J - a) (a + b - J) (↑a - x + 1) (↑b - y) + (↑(↑b - y) + 1) * racah (a + J - b) (b + J - a) (a + b - J) (↑a - x) (↑b - y + 1)
    simp only [cg0, u, sub_add_cancel, ← sub_add, show x - 1 + y = x + y - 1 by ring, ← add_sub_assoc] at h1 h2 h3 ⊢
    --> h1 : lam J (x + y - 1) * rho J (x + y) * racah (a + J - b) (b + J - a) (a + b - J) (↑a - x) (↑b - y) = (↑J + ↑(x + y)) * rho J (x + y - 1) * racah (a + J - b) (b + J - a) (a + b - J) (↑a - x) (↑b - y)
    --> h2 : lam a (x - 1) * rho a (x - 1) * racah (a + J - b) (b + J - a) (a + b - J) (↑a - x + 1) (↑b - y) = (↑a - ↑(x - 1)) * rho a x * racah (a + J - b) (b + J - a) (a + b - J) (↑a - x + 1) (↑b - y)
    --> h3 : lam b (y - 1) * rho b (y - 1) * racah (a + J - b) (b + J - a) (a + b - J) (↑a - x) (↑b - y + 1) = (↑b - ↑(y - 1)) * rho b y * racah (a + J - b) (b + J - a) (a + b - J) (↑a - x) (↑b - y + 1)
    --> ⊢ lam J (x + y - 1) * (rho a x * rho b y * rho J (x + y) * racah (a + J - b) (b + J - a) (a + b - J) (↑a - x) (↑b - y)) = lam a (x - 1) * (rho a (x - 1) * rho b y * rho J (x + y - 1) * racah (a + J - b) (b + J - a) (a + b - J) (↑a - x + 1) (↑b - y)) + lam b (y - 1) * (rho a x * rho b (y - 1) * rho J (x + y - 1) * racah (a + J - b) (b + J - a) (a + b - J) (↑a - x) (↑b - y + 1))
    push_cast [t1, t2, t3] at h1 h2 h3 h4
    --> h1 : … = (↑J + (↑x + ↑y)) * rho J (x + y - 1) * …;  h2 : … = (↑a - (↑x - 1)) * rho a x * …
    --> h3 : … = (↑b - (↑y - 1)) * rho b y * …
    --> h4 : (↑a + ↑J - ↑b + (↑b + ↑J - ↑a) + (↑a + ↑b - ↑J) - (↑a - ↑x) - (↑b - ↑y)) * … = (↑a - ↑x + 1) * … + (↑b - ↑y + 1) * …
    linear_combination rho a x * rho b y * h1 - rho b y * rho J (x + y - 1) * h2 - rho a x * rho J (x + y - 1) * h3 + rho a x * rho b y * rho J (x + y - 1) * h4
  --> x y : ℤ
  --> ⊢ lam J (x + y) * cg0 a b J x y = lam a x * cg0 a b J (x + 1) y + lam b y * cg0 a b J x (y + 1)
  · have h1 := (rho_up J (x + y) (u x y) fun h => su _ _ (by omega)).2
    --> h1 : lam J (x + y) * rho J (x + y) * u x y = (↑J - ↑(x + y)) * rho J (x + y + 1) * u x y
    have h2 := (rho_up a (x + 1) (u (x + 1) y) fun h => su _ _ (by omega)).1
    --> h2 : lam a (x + 1 - 1) * rho a (x + 1) * u (x + 1) y = (↑a + ↑(x + 1)) * rho a (x + 1 - 1) * u (x + 1) y
    have h3 := (rho_up b (y + 1) (u x (y + 1)) fun h => su _ _ (by omega)).1
    --> h3 : lam b (y + 1 - 1) * rho b (y + 1) * u x (y + 1) = (↑b + ↑(y + 1)) * rho b (y + 1 - 1) * u x (y + 1)
    have h4 := racah_dn (a + J - b) (b + J - a) (a + b - J) (a - x) (b - y)
    --> h4 : (↑(↑a - x) + ↑(↑b - y) - ↑(a + b - J)) * racah (a + J - b) (b + J - a) (a + b - J) (↑a - x) (↑b - y) = (↑(a + J - b) + ↑(a + b - J) - ↑(↑a - x) + 1) * racah (a + J - b) (b + J - a) (a + b - J) (↑a - x - 1) (↑b - y) + (↑(b + J - a) + ↑(a + b - J) - ↑(↑b - y) + 1) * racah (a + J - b) (b + J - a) (a + b - J) (↑a - x) (↑b - y - 1)
    simp only [cg0, u, add_sub_cancel_right, ← sub_sub, show x + 1 + y = x + y + 1 by ring, ← add_assoc] at h1 h2 h3 ⊢
    --> h1 : lam J (x + y) * rho J (x + y) * racah (a + J - b) (b + J - a) (a + b - J) (↑a - x) (↑b - y) = (↑J - ↑(x + y)) * rho J (x + y + 1) * racah (a + J - b) (b + J - a) (a + b - J) (↑a - x) (↑b - y)
    --> h2 : lam a x * rho a (x + 1) * racah (a + J - b) (b + J - a) (a + b - J) (↑a - x - 1) (↑b - y) = (↑a + ↑(x + 1)) * rho a x * racah (a + J - b) (b + J - a) (a + b - J) (↑a - x - 1) (↑b - y)
    --> h3 : lam b y * rho b (y + 1) * racah (a + J - b) (b + J - a) (a + b - J) (↑a - x) (↑b - y - 1) = (↑b + ↑(y + 1)) * rho b y * racah (a + J - b) (b + J - a) (a + b - J) (↑a - x) (↑b - y - 1)
    --> ⊢ lam J (x + y) * (rho a x * rho b y * rho J (x + y) * racah (a + J - b) (b + J - a) (a + b - J) (↑a - x) (↑b - y)) = lam a x * (rho a (x + 1) * rho b y * rho J (x + y + 1) * racah (a + J - b) (b + J - a) (a + b - J) (↑a - x - 1) (↑b - y)) + lam b y * (rho a x * rho b (y + 1) * rho J (x + y + 1) * racah (a + J - b) (b + J - a) (a + b - J) (↑a - x) (↑b - y - 1))
    push_cast [t1, t2, t3] at h1 h2 h3 h4
    --> h1 : … = (↑J - (↑x + ↑y)) * rho J (x + y + 1) * …;  h2 : … = (↑a + (↑x + 1)) * rho a x * …
    --> h3 : … = (↑b + (↑y + 1)) * rho b y * …
    --> h4 : (↑a - ↑x + (↑b - ↑y) - (↑a + ↑b - ↑J)) * … = (↑a + ↑J - ↑b + (↑a + ↑b - ↑J) - (↑a - ↑x) + 1) * … + (↑b + ↑J - ↑a + (↑a + ↑b - ↑J) - (↑b - ↑y) + 1) * …
    linear_combination rho a x * rho b y * h1 - rho b y * rho J (x + y + 1) * h2 - rho a x * rho J (x + y + 1) * h3 + rho a x * rho b y * rho J (x + y + 1) * h4
lemma cg0_top {a b J : ℕ} (ht : Tri a b J) : 0 < cg0 a b J a (J - a) := by
  obtain ⟨t1, t2, t3⟩ := ht
  --> t1 : J ≤ a + b;  t2 : a ≤ b + J;  t3 : b ≤ a + J
  rw [cg0, sub_self, show (b : ℤ) - (J - a) = (a + b - J : ℕ) by omega, racah_top, mul_one]
  --> ⊢ 0 < rho a ↑a * rho b (↑J - ↑a) * rho J (↑a + (↑J - ↑a))
  exact mul_pos (mul_pos (rho_pos (by omega)) (rho_pos (by omega))) (rho_pos (by omega))
def cgNorm (a b J : ℕ) : ℝ := ∑ y ∈ wts b, cg0 a b J (J - y) y ^ 2
lemma cgNorm_pos {a b J : ℕ} (ht : Tri a b J) : 0 < cgNorm a b J :=
  sum_pos' (fun _ _ => sq_nonneg _) ⟨J - a, mem_wts.2 (by unfold Tri at ht; omega), by rw [sub_sub_cancel]; /-> ⊢ 0 < cg0 a b J (↑a) (↑J - ↑a) ^ 2 -/ exact pow_pos (cg0_top ht) 2⟩
def cg (a b J : ℕ) (x y : ℤ) : ℝ := if Tri a b J then (√(cgNorm a b J))⁻¹ * cg0 a b J x y else 0
lemma cg_coup (a b J : ℕ) : Coup a b J (cg a b J) := by
  unfold cg; split_ifs with h
  --> h : Tri a b J  ⊢ Coup a b J fun x y => (√(cgNorm a b J))⁻¹ * cg0 a b J x y
  · simpa using (cg0_coup h).comb (cg0_coup h) (√(cgNorm a b J))⁻¹ 0
  --> h : ¬Tri a b J  ⊢ Coup a b J fun x y => 0
  · constructor <;> simp
lemma cg_zero {a b J : ℕ} {x y : ℤ} (h : ¬(-a ≤ x ∧ x ≤ a ∧ -b ≤ y ∧ y ≤ b ∧ -J ≤ x + y ∧ x + y ≤ J)) : cg a b J x y = 0 := (cg_coup a b J).supp x y h
lemma cg_tri {a b J : ℕ} (h : ¬Tri a b J) (x y : ℤ) : cg a b J x y = 0 := if_neg h
lemma cg_top {a b J : ℕ} (ht : Tri a b J) : 0 < cg a b J a (J - a) := by
  rw [cg, if_pos ht]; have := cg0_top ht; have := cgNorm_pos ht; /-> this✝ : 0 < cg0 a b J (↑a) (↑J - ↑a);  this : 0 < cgNorm a b J  ⊢ 0 < (√(cgNorm a b J))⁻¹ * cg0 a b J (↑a) (↑J - ↑a) -/ positivity
lemma cg_norm {a b J : ℕ} (ht : Tri a b J) : ∑ y ∈ wts b, cg a b J (J - y) y * cg a b J (J - y) y = 1 := by
  simp only [← pow_two, cg, if_pos ht, mul_pow, ← mul_sum, inv_pow, Real.sq_sqrt (cgNorm_pos ht).le]
  --> ⊢ (cgNorm a b J)⁻¹ * ∑ i ∈ wts b, cg0 a b J (↑J - i) i ^ 2 = 1
  exact inv_mul_cancel₀ (cgNorm_pos ht).ne'
/-- The Wigner-Eckart theorem. -/
lemma Coup.eq_cg {a b J : ℕ} {C : ℤ → ℤ → ℝ} (h : Coup a b J C) (x y : ℤ) : C x y = C a (J - a) / cg a b J a (J - a) * cg a b J x y := by
  by_cases ht : Tri a b J
  --> ht : Tri a b J
  · have := (h.comb (cg_coup a b J) (-1) (C a (J - a) / cg a b J a (J - a))).eq_zero (by simp [(cg_top ht).ne']) x y
    --> this : -1 * C x y + C (↑a) (↑J - ↑a) / cg a b J (↑a) (↑J - ↑a) * cg a b J x y = 0
    linarith
  --> ht : ¬Tri a b J
  · simp [h.not_tri ht, cg_tri ht]
lemma cg_unit (l : ℕ) {m : ℤ} (hm : -l ≤ m ∧ m ≤ l) : cg 0 l l 0 m = 1 := by
  have ht : Tri 0 l l := by unfold Tri; /-> ⊢ l ≤ 0 + l ∧ 0 ≤ l + l ∧ l ≤ 0 + l -/ omega
  obtain ⟨n, hn⟩ : ∃ n : ℕ, m + n = l := ⟨(l - m).toNat, by omega⟩
  induction n generalizing m with
  | zero =>
    --> hn : m + ↑0 = ↑l
    obtain rfl : m = l := by omega
    --> ⊢ cg 0 l l 0 ↑l = 1
    have h1 := cg_norm ht; have h2 := cg_top ht
    --> h1 : ∑ y ∈ wts l, cg 0 l l (↑l - y) y * cg 0 l l (↑l - y) y = 1;  h2 : 0 < cg 0 l l (↑0) (↑l - ↑0)
    rw [sum_eq_single_of_mem (l : ℤ) (mem_wts.2 hm) fun y _ hy => by rw [cg_zero (by omega), zero_mul]] at h1
    --> h1 : cg 0 l l (↑l - ↑l) ↑l * cg 0 l l (↑l - ↑l) ↑l = 1
    simp at h1 h2; /-> h1 : cg 0 l l 0 ↑l * cg 0 l l 0 ↑l = 1;  h2 : 0 < cg 0 l l 0 ↑l -/ nlinarith
  | succ n ih =>
    --> ih : ∀ {m : ℤ}, -↑l ≤ m ∧ m ≤ ↑l → m + ↑n = ↑l → cg 0 l l 0 m = 1;  hn : m + ↑(n + 1) = ↑l
    simpa [ih (m := m + 1) (by omega) (by omega), lam_zero (j := 0) (m := 0) (by omega), (lam_pos (j := l) (m := m) (by omega)).ne'] using (cg_coup 0 l l).dn 0 m

lemma sum_shift {V : Type} [AddCommMonoid V] (s t : Finset ℤ) (f g : ℤ → V) (e : ℤ ≃ ℤ) (hf : ∀ m ∉ s, f m = 0) (hg : ∀ m ∉ t, g m = 0) (h : ∀ m, f m = g (e m)) :
    ∑ m ∈ s, f m = ∑ m ∈ t, g m := by
  rw [← finsum_eq_sum_of_support_subset f (Function.support_subset_iff'.2 hf), ← finsum_eq_sum_of_support_subset g (Function.support_subset_iff'.2 hg)]
  --> ⊢ ∑ᶠ (i : ℤ), f i = ∑ᶠ (i : ℤ), g i
  simp only [h]; /-> ⊢ ∑ᶠ (i : ℤ), g (e i) = ∑ᶠ (i : ℤ), g i -/ exact finsum_comp_equiv e

section
variable {U V W : Type} [AddCommGroup U] [Module ℝ U] [AddCommGroup V] [Module ℝ V] [AddCommGroup W] [Module ℝ W]
structure Mult (Lp Lm : V →ₗ[ℝ] V) (j : ℕ) (X : ℤ → V) : Prop where
  supp : ∀ m : ℤ, ¬(-j ≤ m ∧ m ≤ j) → X m = 0
  up : ∀ m, Lp (X m) = lam j m • X (m + 1)
  dn : ∀ m, Lm (X m) = lam j (m - 1) • X (m - 1)
lemma Mult.couple {Up Um : U →ₗ[ℝ] U} {Vp Vm : V →ₗ[ℝ] V} {Wp Wm : W →ₗ[ℝ] W} (B : U →ₗ[ℝ] V →ₗ[ℝ] W)
    (hp : ∀ u v, Wp (B u v) = B (Up u) v + B u (Vp v)) (hm : ∀ u v, Wm (B u v) = B (Um u) v + B u (Vm v))
    {a b : ℕ} {X : ℤ → U} {Y : ℤ → V} (hX : Mult Up Um a X) (hY : Mult Vp Vm b Y) (J : ℕ) :
    Mult Wp Wm J fun M => ∑ y ∈ wts b, cg a b J (M - y) y • B (X (M - y)) (Y y) := by
  refine ⟨fun M h => sum_eq_zero fun y _ => by rw [cg_zero (by omega), zero_smul], fun M => ?_, fun M => ?_⟩
  --> M : ℤ
  --> ⊢ Wp (∑ y ∈ wts b, …) = lam J M • ∑ y ∈ wts b, cg a b J (M + 1 - y) y • (B (X (M + 1 - y))) (Y y)
  · simp only [map_sum, map_smul, hp, hX.up, hY.up, smul_add, sum_add_distrib, LinearMap.smul_apply]
    --> ⊢ ∑ x ∈ wts b, cg a b J (M - x) x • lam a (M - x) • (B (X (M - x + 1))) (Y x) + ∑ x ∈ wts b, cg a b J (M - x) x • lam b x • (B (X (M - x))) (Y (x + 1)) = …
    rw [add_comm, sum_shift (wts b) (wts b) _ (fun y => cg a b J (M + 1 - y) (y - 1) • lam b (y - 1) • B (X (M + 1 - y)) (Y y)) (Equiv.addRight 1)
      (fun y h => by rw [mem_wts] at h; rw [cg_zero (by omega), zero_smul]) (fun y h => by simp [hY.supp y (mem_wts.not.1 h)]) (by simp),
      ← sum_add_distrib, smul_sum]
    --> ⊢ ∑ x ∈ wts b, (cg a b J (M + 1 - x) (x - 1) • lam b (x - 1) • (B (X (M + 1 - x))) (Y x) + …) = ∑ x ∈ wts b, lam J M • cg a b J (M + 1 - x) x • (B (X (M + 1 - x))) (Y x)
    refine sum_congr rfl fun y _ => ?_
    --> y : ℤ;  x✝ : y ∈ wts b
    --> ⊢ cg a b J (M + 1 - y) (y - 1) • lam b (y - 1) • (B (X (M + 1 - y))) (Y y) + cg a b J (M - y) y • lam a (M - y) • (B (X (M - y + 1))) (Y y) = lam J M • cg a b J (M + 1 - y) y • (B (X (M + 1 - y))) (Y y)
    have := (cg_coup a b J).up (M + 1 - y) y
    --> this : lam J (M + 1 - y + y - 1) * cg a b J (M + 1 - y) y = lam a (M + 1 - y - 1) * cg a b J (M + 1 - y - 1) y + lam b (y - 1) * cg a b J (M + 1 - y) (y - 1)
    rw [show M + 1 - y + y - 1 = M by ring, show M + 1 - y - 1 = M - y by ring] at this
    --> this : lam J M * cg a b J (M + 1 - y) y = lam a (M - y) * cg a b J (M - y) y + …
    rw [show M - y + 1 = M + 1 - y by ring]; match_scalars; /-> ⊢ cg a b J (M + 1 - y) (y - 1) * (lam b (y - 1) * 1) + cg a b J (M - y) y * (lam a (M - y) * 1) = lam J M * (cg a b J (M + 1 - y) y * 1) -/ linarith
  --> M : ℤ
  --> ⊢ Wm (∑ y ∈ wts b, …) = lam J (M - 1) • ∑ y ∈ wts b, cg a b J (M - 1 - y) y • (B (X (M - 1 - y))) (Y y)
  · simp only [map_sum, map_smul, hm, hX.dn, hY.dn, smul_add, sum_add_distrib, LinearMap.smul_apply]
    --> ⊢ ∑ x ∈ wts b, cg a b J (M - x) x • lam a (M - x - 1) • (B (X (M - x - 1))) (Y x) + ∑ x ∈ wts b, cg a b J (M - x) x • lam b (x - 1) • (B (X (M - x))) (Y (x - 1)) = …
    rw [add_comm, ← sum_shift (wts b) (wts b) (fun y => cg a b J (M - 1 - y) (y + 1) • lam b y • B (X (M - 1 - y)) (Y y)) _ (Equiv.addRight 1)
      (fun y h => by simp [hY.supp y (mem_wts.not.1 h)]) (fun y h => by rw [mem_wts] at h; /-> y : ℤ;  h : ¬(-↑b ≤ y ∧ y ≤ ↑b)  ⊢ cg a b J (M - y) y • lam b (y - 1) • (B (X (M - y))) (Y (y - 1)) = 0 -/ rw [cg_zero (by omega), zero_smul])
      (fun y => by simp [show M - (y + 1) = M - 1 - y by ring]), ← sum_add_distrib, smul_sum]
    --> ⊢ ∑ x ∈ wts b, (cg a b J (M - 1 - x) (x + 1) • lam b x • (B (X (M - 1 - x))) (Y x) + …) = ∑ x ∈ wts b, lam J (M - 1) • cg a b J (M - 1 - x) x • (B (X (M - 1 - x))) (Y x)
    refine sum_congr rfl fun y _ => ?_
    --> y : ℤ;  x✝ : y ∈ wts b
    --> ⊢ cg a b J (M - 1 - y) (y + 1) • lam b y • (B (X (M - 1 - y))) (Y y) + cg a b J (M - y) y • lam a (M - y - 1) • (B (X (M - y - 1))) (Y y) = lam J (M - 1) • cg a b J (M - 1 - y) y • (B (X (M - 1 - y))) (Y y)
    have := (cg_coup a b J).dn (M - 1 - y) y
    --> this : lam J (M - 1 - y + y) * cg a b J (M - 1 - y) y = lam a (M - 1 - y) * cg a b J (M - 1 - y + 1) y + lam b y * cg a b J (M - 1 - y) (y + 1)
    rw [show M - 1 - y + y = M - 1 by ring, show M - 1 - y + 1 = M - y by ring] at this
    --> this : lam J (M - 1) * cg a b J (M - 1 - y) y = lam a (M - 1 - y) * cg a b J (M - y) y + …
    rw [show M - y - 1 = M - 1 - y by ring]; match_scalars; /-> ⊢ cg a b J (M - 1 - y) (y + 1) * (lam b y * 1) + cg a b J (M - y) y * (lam a (M - 1 - y) * 1) = lam J (M - 1) * (cg a b J (M - 1 - y) y * 1) -/ linarith

variable {Lp Lm : V →ₗ[ℝ] V} (B : V →ₗ[ℝ] V →ₗ[ℝ] ℝ) (hp : ∀ u v, B (Lp u) v = B u (Lm v)) (hm : ∀ u v, B (Lm u) v = B u (Lp v))
include hp hm
/-- Schur's lemma. -/
lemma Mult.schur {j k : ℕ} {X Y : ℤ → V} (hX : Mult Lp Lm j X) (hY : Mult Lp Lm k Y) (m n : ℤ) :
    B (X m) (Y n) = if j = k ∧ m = n ∧ -j ≤ m ∧ m ≤ j then B (X j) (Y j) else 0 := by
  split_ifs with h
  --> h : j = k ∧ m = n ∧ -↑j ≤ m ∧ m ≤ ↑j  ⊢ (B (X m)) (Y n) = (B (X ↑j)) (Y ↑j)
  · obtain ⟨rfl, rfl, h⟩ := h
    --> hY : Mult Lp Lm j Y;  h : -↑j ≤ m ∧ m ≤ ↑j  ⊢ (B (X m)) (Y m) = (B (X ↑j)) (Y ↑j)
    obtain ⟨n, hn⟩ : ∃ n : ℕ, m + n = j := ⟨(j - m).toNat, by omega⟩
    induction n generalizing m with
    --> hn : m + ↑0 = ↑j
    | zero => rw [show m = j by omega]
    | succ n ih =>
      --> ih : ∀ (m : ℤ), -↑j ≤ m ∧ m ≤ ↑j → m + ↑n = ↑j → (B (X m)) (Y m) = (B (X ↑j)) (Y ↑j)
      --> hn : m + ↑(n + 1) = ↑j
      rw [← ih (m + 1) (by omega) (by omega)]
      --> ⊢ (B (X m)) (Y m) = (B (X (m + 1))) (Y (m + 1))
      simpa [hX.up, hY.dn, (lam_pos (j := j) (m := m) (by omega)).ne'] using (hp (X m) (Y (m + 1))).symm
  --> h : ¬(j = k ∧ m = n ∧ -↑j ≤ m ∧ m ≤ ↑j)  ⊢ (B (X m)) (Y n) = 0
  by_cases h1 : -j ≤ m ∧ m ≤ j
  swap; /-> h1 : ¬(-↑j ≤ m ∧ m ≤ ↑j) -/ simp [hX.supp m h1]
  --> h1 : -↑j ≤ m ∧ m ≤ ↑j
  by_cases h2 : -k ≤ n ∧ n ≤ k
  swap; /-> h2 : ¬(-↑k ≤ n ∧ n ≤ ↑k) -/ simp [hY.supp n h2]
  --> h2 : -↑k ≤ n ∧ n ≤ ↑k
  by_contra h0
  --> h0 : ¬(B (X m)) (Y n) = 0  ⊢ False
  have e1 : B (Lm (Lp (X m))) (Y n) = B (X m) (Lm (Lp (Y n))) := by rw [hm, hp]
  have e2 : B (Lp (Lm (X m))) (Y n) = B (X m) (Lp (Lm (Y n))) := by rw [hp, hm]
  simp only [hX.up, hX.dn, hY.up, hY.dn, map_smul, add_sub_cancel_right, sub_add_cancel, LinearMap.smul_apply, smul_eq_mul, ← mul_assoc, mul_left_inj' h0] at e1 e2
  --> e1 : lam j m * lam j m = lam k n * lam k n
  --> e2 : lam j (m - 1) * lam j (m - 1) = lam k (n - 1) * lam k (n - 1)
  rw [lam_sq (by omega), lam_sq (by omega)] at e1 e2
  --> e1 : (↑j - ↑m) * (↑j + ↑m + 1) = (↑k - ↑n) * (↑k + ↑n + 1)
  --> e2 : (↑j - ↑(m - 1)) * (↑j + ↑(m - 1) + 1) = (↑k - ↑(n - 1)) * (↑k + ↑(n - 1) + 1)
  push_cast at e2
  --> e2 : (↑j - (↑m - 1)) * (↑j + (↑m - 1) + 1) = (↑k - (↑n - 1)) * (↑k + (↑n - 1) + 1)
  obtain rfl : m = n := by exact_mod_cast (by linarith : (m : ℝ) = n)
  refine h ⟨?_, rfl, h1⟩
  --> ⊢ j = k
  have : ((j : ℝ) - k) * (j + k + 1) = 0 := by linarith
  exact_mod_cast sub_eq_zero.1 ((mul_eq_zero.1 this).resolve_right (by positivity))
lemma Mult.eckart {Up Um : U →ₗ[ℝ] U} (T : V →ₗ[ℝ] U →ₗ[ℝ] V) (tp : ∀ u v, Lp (T u v) = T (Lp u) v + T u (Up v)) (tm : ∀ u v, Lm (T u v) = T (Lm u) v + T u (Um v))
    {J a b : ℕ} {Z X : ℤ → V} {Y : ℤ → U} (hZ : Mult Lp Lm J Z) (hX : Mult Lp Lm a X) (hY : Mult Up Um b Y) :
    Coup a b J fun x y => B (Z (x + y)) (T (X x) (Y y)) := by
  refine ⟨fun x y h => ?_, fun x y => ?_, fun x y => ?_⟩
  --> x y : ℤ;  h : ¬(-↑a ≤ x ∧ x ≤ ↑a ∧ -↑b ≤ y ∧ y ≤ ↑b ∧ -↑J ≤ x + y ∧ x + y ≤ ↑J)
  --> ⊢ (B (Z (x + y))) ((T (X x)) (Y y)) = 0
  · by_cases h1 : -a ≤ x ∧ x ≤ a
    swap; /-> h1 : ¬(-↑a ≤ x ∧ x ≤ ↑a) -/ simp [hX.supp x h1]
    --> h1 : -↑a ≤ x ∧ x ≤ ↑a
    by_cases h2 : -b ≤ y ∧ y ≤ b
    swap; /-> h2 : ¬(-↑b ≤ y ∧ y ≤ ↑b) -/ simp [hY.supp y h2]
    --> h2 : -↑b ≤ y ∧ y ≤ ↑b
    simp [hZ.supp (x + y) (by omega)]
  --> x y : ℤ
  --> ⊢ lam J (x + y - 1) * (B (Z (x + y))) ((T (X x)) (Y y)) = lam a (x - 1) * (B (Z (x - 1 + y))) ((T (X (x - 1))) (Y y)) + lam b (y - 1) * (B (Z (x + (y - 1)))) ((T (X x)) (Y (y - 1)))
  · simpa [hZ.up, tm, hX.dn, hY.dn, sub_add_eq_add_sub, ← add_sub_assoc] using hp (Z (x + y - 1)) (T (X x) (Y y))
  --> x y : ℤ
  --> ⊢ lam J (x + y) * (B (Z (x + y))) ((T (X x)) (Y y)) = lam a x * (B (Z (x + 1 + y))) ((T (X (x + 1))) (Y y)) + lam b y * (B (Z (x + (y + 1)))) ((T (X x)) (Y (y + 1)))
  · simpa [hZ.dn, tp, hX.up, hY.up, add_right_comm x 1 y, ← add_assoc] using hm (Z (x + y + 1)) (T (X x) (Y y))
end
end Pol
end

/-! Polynomials in the creation operators, and their bases of multiplets. -/
noncomputable section
namespace Pol
open scoped Nat
open Finset MvPolynomial

abbrev Shell := ℕ × ℕ
abbrev Ply := MvPolynomial (Shell × ℤ) ℝ
def mfac (a : Shell × ℤ →₀ ℕ) : ℝ := a.prod fun _ n => (n ! : ℝ)
def fi : Ply →ₗ[ℝ] Ply →ₗ[ℝ] ℝ := (basisMonomials _ ℝ).constr ℝ fun a => mfac a • lcoeff ℝ a
lemma fi_monomial (a c q) : fi (monomial a c) q = c * (mfac a * coeff a q) := by
  rw [show monomial a c = c • basisMonomials (Shell × ℤ) ℝ a by simp [smul_monomial], map_smul, fi, Module.Basis.constr_basis]; /-> ⊢ (c • mfac a • lcoeff ℝ a) q = c * (mfac a * coeff a q) -/ rfl
lemma fi_comm (p q : Ply) : fi p q = fi q p := by
  induction p using MvPolynomial.induction_on' with
  --> a b : MvPolynomial (Shell × ℤ) ℝ;  ha : (fi a) q = (fi q) a;  hb : (fi b) q = (fi q) b
  --> ⊢ (fi (a + b)) q = (fi q) (a + b)
  | add a b ha hb => simp [ha, hb]
  --> a : Shell × ℤ →₀ ℕ;  c : ℝ  ⊢ (fi ((monomial a) c)) q = (fi q) ((monomial a) c)
  | monomial a c => induction q using MvPolynomial.induction_on' with
    --> a b : MvPolynomial (Shell × ℤ) ℝ;  ha : (fi ((monomial a✝) c)) a = (fi a) ((monomial a✝) c)
    --> hb : (fi ((monomial a✝) c)) b = (fi b) ((monomial a✝) c)
    --> ⊢ (fi ((monomial a✝) c)) (a + b) = (fi (a + b)) ((monomial a✝) c)
    | add a b ha hb => simp [ha, hb]
    --> b : Shell × ℤ →₀ ℕ;  d : ℝ
    --> ⊢ (fi ((monomial a) c)) ((monomial b) d) = (fi ((monomial b) d)) ((monomial a) c)
    | monomial b d => simp only [fi_monomial, coeff_monomial]; by_cases h : a = b; subst h; simp; ring; /-> h : ¬a = b  ⊢ c * (mfac a * if b = a then d else 0) = d * (mfac b * if a = b then c else 0) -/ simp [h, Ne.symm h]
lemma fi_one (q : Ply) : fi 1 q = constantCoeff q := by simpa [mfac, constantCoeff_eq] using fi_monomial 0 1 q
lemma fi_X (i) (p q : Ply) : fi (p * X i) q = fi p (pderiv i q) := by
  induction p using MvPolynomial.induction_on' with
  --> a b : MvPolynomial (Shell × ℤ) ℝ;  ha : (fi (a * X i)) q = (fi a) ((pderiv i) q)
  --> hb : (fi (b * X i)) q = (fi b) ((pderiv i) q)  ⊢ (fi ((a + b) * X i)) q = (fi (a + b)) ((pderiv i) q)
  | add a b ha hb => simp [add_mul, ha, hb]
  | monomial a c =>
    --> a : Shell × ℤ →₀ ℕ;  c : ℝ  ⊢ (fi ((monomial a) c * X i)) q = (fi ((monomial a) c)) ((pderiv i) q)
    rw [X, monomial_mul, fi_monomial, fi_monomial, coeff_pderiv, mfac, mfac, ← Finsupp.mul_prod_erase' _ i _ (by simp), ← Finsupp.mul_prod_erase' a i _ (by simp)]
    --> ⊢ c * 1 * ((↑((a + fun₀ | i => 1) i)! * (Finsupp.erase i (a + fun₀ | i => 1)).prod fun x n => ↑n !) * coeff (a + fun₀ | i => 1) q) = c * ((↑(a i)! * (Finsupp.erase i a).prod fun x n => ↑n !) * (coeff (a + fun₀ | i => 1) q * (↑(a i) + 1)))
    simp [Nat.factorial_succ]; left; /-> ⊢ ((↑(a i) + 1) * ↑(a i)! * …) * coeff (a + fun₀ | i => 1) q = (↑(a i)! * (Finsupp.erase i a).prod fun x n => ↑n !) * … -/ ring
def lad (c : Shell → ℤ → ℝ) (e : ℤ) : Derivation ℝ Ply Ply := mkDerivation ℝ fun i => c i.1 i.2 • X (i.1, i.2 + e)
lemma lad_X (c e s m) : lad c e (X (s, m)) = c s m • X (s, m + e) := mkDerivation_X _ _ _
lemma lad_adj (c c' : Shell → ℤ → ℝ) (e : ℤ) (h : ∀ s m, c' s (m + e) = c s m) (p q : Ply) : fi (lad c e p) q = fi p (lad c' (-e) q) := by
  induction p using MvPolynomial.induction_on generalizing q with
  --> a b : MvPolynomial (Shell × ℤ) ℝ;  ha : ∀ (q : Ply), (fi ((lad c e) a)) q = (fi a) ((lad c' (-e)) q)
  --> hb : ∀ (q : Ply), (fi ((lad c e) b)) q = (fi b) ((lad c' (-e)) q)
  --> ⊢ (fi ((lad c e) (a + b))) q = (fi (a + b)) ((lad c' (-e)) q)
  | add a b ha hb => simp [ha, hb]
  | C a =>
    --> a : ℝ  ⊢ (fi ((lad c e) (C a))) q = (fi (C a)) ((lad c' (-e)) q)
    have : constantCoeff (lad c' (-e) q) = 0 := by
      induction q using MvPolynomial.induction_on with
      --> a b : MvPolynomial (Shell × ℤ) ℝ;  ha : constantCoeff ((lad c' (-e)) a) = 0
      --> hb : constantCoeff ((lad c' (-e)) b) = 0  ⊢ constantCoeff ((lad c' (-e)) (a + b)) = 0
      | add a b ha hb => simp [ha, hb]
      --> ⊢ constantCoeff ((lad c' (-e)) (C a)) = 0
      | C a => simp
      --> p : MvPolynomial (Shell × ℤ) ℝ;  i : Shell × ℤ;  ih : constantCoeff ((lad c' (-e)) p) = 0
      --> ⊢ constantCoeff ((lad c' (-e)) (p * X i)) = 0
      | mul_X p i ih => simp [lad_X _ _ i.1 i.2]
    rw [derivation_C, C_eq_smul_one]; /-> ⊢ (fi 0) q = (fi (a • 1)) ((lad c' (-e)) q) -/ simp [fi_one, this]
  | mul_X p i ih =>
    --> p : MvPolynomial (Shell × ℤ) ℝ;  i : Shell × ℤ
    --> ih : ∀ (q : Ply), (fi ((lad c e) p)) q = (fi p) ((lad c' (-e)) q)
    --> ⊢ (fi ((lad c e) (p * X i))) q = (fi (p * X i)) ((lad c' (-e)) q)
    obtain ⟨s, m⟩ := i
    --> s : Shell;  m : ℤ  ⊢ (fi ((lad c e) (p * X (s, m)))) q = (fi (p * X (s, m))) ((lad c' (-e)) q)
    have : ⁅(pderiv (s, m) : Derivation ℝ Ply Ply), lad c' (-e)⁆ = c s m • pderiv (s, m + e) := derivation_ext fun ⟨t, n⟩ => by
      --> t : Shell;  n : ℤ  ⊢ ⁅pderiv (s, m), lad c' (-e)⁆ (X (t, n)) = (c s m • pderiv (s, m + e)) (X (t, n))
      simp only [Derivation.commutator_apply, lad_X, Derivation.map_smul, Derivation.smul_apply, pderiv_X, Pi.single_apply, apply_ite (lad c' (-e)), Prod.mk.injEq,
        show n + -e = m ↔ n = m + e by omega]
      --> ⊢ ((c' t n • if t = s ∧ n = m + e then 1 else 0) - if t = s ∧ n = m then (lad c' (-e)) 1 else (lad c' (-e)) 0) = c s m • if t = s ∧ n = m + e then 1 else 0
      by_cases H : t = s ∧ n = m + e; simp [H.1, H.2, h]; /-> H : ¬(t = s ∧ n = m + e) -/ simp [H]
    have := congrArg (fun D => fi p (D q)) this
    --> this : (fi p) (⁅pderiv (s, m), lad c' (-e)⁆ q) = (fi p) ((c s m • pderiv (s, m + e)) q)
    simp [Derivation.commutator_apply] at this
    --> this : (fi p) ((pderiv (s, m)) ((lad c' (-e)) q)) - (fi p) ((lad c' (-e)) ((pderiv (s, m)) q)) = c s m * (fi p) ((pderiv (s, m + e)) q)
    simp [lad_X, mul_comm (X _), fi_X, ih]; /-> ⊢ c s m * (fi p) ((pderiv (s, m + e)) q) + (fi p) ((lad c' (-e)) ((pderiv (s, m)) q)) = (fi p) ((pderiv (s, m)) ((lad c' (-e)) q)) -/ linarith
def Lp : Ply →ₗ[ℝ] Ply := lad (fun s m => lam s.1 m) 1
def Lm : Ply →ₗ[ℝ] Ply := lad (fun s m => lam s.1 (m - 1)) (-1)
lemma Lp_adj (p q) : fi (Lp p) q = fi p (Lm q) := lad_adj _ _ 1 (by simp) p q
lemma Lm_adj (p q) : fi (Lm p) q = fi p (Lp q) := by rw [fi_comm, ← Lp_adj, fi_comm]
lemma Lp_mul (p q) : Lp (p * q) = Lp p * q + p * Lp q := by simp [Lp]; /-> ⊢ p * (lad (fun s m => lam s.1 m) 1) q + q * (lad (fun s m => lam s.1 m) 1) p = (lad (fun s m => lam s.1 m) 1) p * q + p * (lad (fun s m => lam s.1 m) 1) q -/ ring
lemma Lm_mul (p q) : Lm (p * q) = Lm p * q + p * Lm q := by simp [Lm]; /-> ⊢ p * (lad (fun s m => lam s.1 (m - 1)) (-1)) q + q * (lad (fun s m => lam s.1 (m - 1)) (-1)) p = (lad (fun s m => lam s.1 (m - 1)) (-1)) p * q + p * (lad (fun s m => lam s.1 (m - 1)) (-1)) q -/ ring
def xx (s : Shell) (m : ℤ) : Ply := if -s.1 ≤ m ∧ m ≤ s.1 then X (s, m) else 0
def dx (s : Shell) (m : ℤ) : Ply →ₗ[ℝ] Ply := if -s.1 ≤ m ∧ m ≤ s.1 then (pderiv (s, m)).toLinearMap else 0
lemma fi_xx (s m p q) : fi (p * xx s m) q = fi p (dx s m q) := by unfold xx dx; /-> ⊢ (fi (p * if -↑s.1 ≤ m ∧ m ≤ ↑s.1 then X (s, m) else 0)) q = (fi p) ((if -↑s.1 ≤ m ∧ m ≤ ↑s.1 then ↑(pderiv (s, m)) else 0) q) -/ split_ifs <;> simp [fi_X]
lemma dx_mul (s m p q) : dx s m (p * q) = dx s m p * q + p * dx s m q := by unfold dx; split_ifs <;> simp; /-> h✝ : -↑s.1 ≤ m ∧ m ≤ ↑s.1  ⊢ p * (pderiv (s, m)) q + q * (pderiv (s, m)) p = (pderiv (s, m)) p * q + p * (pderiv (s, m)) q -/ ring
lemma dx_one (s m) : dx s m 1 = 0 := by simpa using dx_mul s m 1 1
lemma dx_xx (s m t n) : dx s m (xx t n) = if s = t ∧ m = n ∧ -s.1 ≤ m ∧ m ≤ s.1 then 1 else 0 := by
  unfold xx dx; /-> ⊢ (if -↑s.1 ≤ m ∧ m ≤ ↑s.1 then ↑(pderiv (s, m)) else 0) (if -↑t.1 ≤ n ∧ n ≤ ↑t.1 then X (t, n) else 0) = … -/ split_ifs <;> simp [Pi.single_apply] <;> grind
abbrev Mu := Mult Lp Lm
lemma mu_xx (s : Shell) : Mu s.1 (xx s) := by
  refine ⟨fun m h => if_neg h, fun m => ?_, fun m => ?_⟩ <;> unfold xx <;> split_ifs <;> simp [Lp, Lm, lad_X, ← sub_eq_add_neg] <;> rw [lam_zero (by omega)] <;> simp
def unitM (m : ℤ) : Ply := if m = 0 then 1 else 0
lemma mu_unit : Mu 0 unitM := by
  have : ∀ m, lam 0 m = 0 := fun m => lam_zero (by omega)
  refine ⟨fun m h => if_neg (by omega), fun m => ?_, fun m => ?_⟩ <;> rw [this, zero_smul, unitM] <;> split_ifs <;> simp [Lp, Lm]
def cpl (a b J : ℕ) (X Y : ℤ → Ply) (M : ℤ) : Ply := ∑ y ∈ wts b, cg a b J (M - y) y • (X (M - y) * Y y)
lemma mu_cpl {a b X Y} (hX : Mu a X) (hY : Mu b Y) (J) : Mu J (cpl a b J X Y) := Mult.couple (LinearMap.mul ℝ Ply) Lp_mul Lm_mul hX hY J
def red (s : Shell) (J K : ℕ) (Z X : ℤ → Ply) : ℝ := fi (Z J) (X K * xx s (J - K)) / cg K s.1 J K (J - K)
lemma fi_red {J K Z X} (hZ : Mu J Z) (hX : Mu K X) (s : Shell) (N M m : ℤ) :
    fi (Z N) (X M * xx s m) = if N = M + m then red s J K Z X * cg K s.1 J M m else 0 := by
  split_ifs with h
  --> h : N = M + m  ⊢ (fi (Z N)) (X M * xx s m) = red s J K Z X * cg K s.1 J M m
  · simpa [h, red] using (Mult.eckart fi Lp_adj Lm_adj (LinearMap.mul ℝ Ply) Lp_mul Lm_mul hZ hX (mu_xx s)).eq_cg M m
  --> h : ¬N = M + m  ⊢ (fi (Z N)) (X M * xx s m) = 0
  have z : ∀ {j X}, Mu j X → ∀ m, Lp (Lm (X m)) = Lm (Lp (X m)) + (2 * m : ℝ) • X m := by
    intro j X h m
    --> hX : Mu K X✝;  h✝ : ¬N = M + m✝;  j : ℕ;  h : Mu j X
    by_cases hm : -j ≤ m ∧ m ≤ j
    swap; simp [h.supp m hm]
    --> hm : -↑j ≤ m ∧ m ≤ ↑j
    simp only [h.up, h.dn, map_smul, add_sub_cancel_right, sub_add_cancel, smul_smul]
    --> ⊢ (lam j (m - 1) * lam j (m - 1)) • X m = (lam j m * lam j m) • X m + (2 * ↑m) • X m
    rw [lam_sq (by omega), lam_sq (by omega)]; push_cast; /-> ⊢ ((↑j - (↑m - 1)) * (↑j + (↑m - 1) + 1)) • X m = ((↑j - ↑m) * (↑j + ↑m + 1)) • X m + (2 * ↑m) • X m -/ module
  have e1 : fi (Lp (Lm (Z N))) (X M * xx s m) = fi (Z N) (Lp (Lm (X M * xx s m))) := by rw [Lp_adj, Lm_adj]
  have e2 : fi (Lm (Lp (Z N))) (X M * xx s m) = fi (Z N) (Lm (Lp (X M * xx s m))) := by rw [Lm_adj, Lp_adj]
  simp only [Lm_mul, Lp_mul, map_add, z hZ, z hX, z (mu_xx s), add_mul, mul_add, smul_mul_assoc, mul_smul_comm, map_smul, LinearMap.add_apply, LinearMap.smul_apply, smul_eq_mul] at e1 e2
  --> e1 : (fi (Lm (Lp (Z N)))) (X M * xx s m) + 2 * ↑N * (fi (Z N)) (X M * xx s m) = (fi (Z N)) (Lm (Lp (X M)) * xx s m) + 2 * ↑M * (fi (Z N)) (X M * xx s m) + (fi (Z N)) (Lm (X M) * Lp (xx s m)) + ((fi (Z N)) (Lp (X M) * Lm (xx s m)) + ((fi (Z N)) (X M * Lm (Lp (xx s m))) + 2 * ↑m * (fi (Z N)) (X M * xx s m)))
  --> e2 : (fi (Lm (Lp (Z N)))) (X M * xx s m) = (fi (Z N)) (Lm (Lp (X M)) * xx s m) + (fi (Z N)) (Lp (X M) * Lm (xx s m)) + ((fi (Z N)) (Lm (X M) * Lp (xx s m)) + (fi (Z N)) (X M * Lm (Lp (xx s m))))
  have : ((N : ℝ) - (M + m)) * fi (Z N) (X M * xx s m) = 0 := by linarith
  exact (mul_eq_zero.1 this).resolve_left (sub_ne_zero.2 (by exact_mod_cast h))
lemma red_tri {s : Shell} {J K} (h : ¬Tri K s.1 J) (Z X) : red s J K Z X = 0 := by rw [red, cg_tri h, div_zero]

/-- The polynomials with a given number of phonons in each shell. -/
def Occ (c : Multiset Shell) : Submodule ℝ Ply := (c.map fun s => Submodule.span ℝ (Set.range (xx s))).prod
lemma occ_one : 1 ∈ Occ 0 := Submodule.one_le.1 le_rfl
lemma occ_zero {p} (h : p ∈ Occ 0) : ∃ c : ℝ, p = c • 1 := by
  obtain ⟨c, rfl⟩ := Submodule.mem_one.1 h; /-> c : ℝ;  h : (algebraMap ℝ Ply) c ∈ Occ 0  ⊢ ∃ c_1, (algebraMap ℝ Ply) c = c_1 • 1 -/ exact ⟨c, Algebra.algebraMap_eq_smul_one c⟩
lemma occ_add (c d) : Occ (c + d) = Occ c * Occ d := by simp [Occ]
lemma occ_mul {c d p q} (hp : p ∈ Occ c) (hq : q ∈ Occ d) : p * q ∈ Occ (c + d) := occ_add c d ▸ Submodule.mul_mem_mul hp hq
lemma occ_xx (s m) : xx s m ∈ Occ {s} := by simpa [Occ] using Submodule.subset_span (R := ℝ) (Set.mem_range_self (f := xx s) m)
lemma occ_cons {c p} (hp : p ∈ Occ c) (s m) : p * xx s m ∈ Occ (s ::ₘ c) := mul_comm p _ ▸ occ_mul (occ_xx s m) hp
lemma occ_ind {s c} (U : Submodule ℝ Ply) (h : ∀ p ∈ Occ c, ∀ m, p * xx s m ∈ U) : Occ (s ::ₘ c) ≤ U := by
  rw [Occ, Multiset.map_cons, Multiset.prod_cons, mul_comm, Submodule.mul_le]
  --> ⊢ ∀ m ∈ (Multiset.map (fun s => Submodule.span ℝ (Set.range (xx s))) c).prod, ∀ n ∈ Submodule.span ℝ (Set.range (xx s)), m * n ∈ U
  intro p hp; /-> p : Ply;  hp : p ∈ (Multiset.map (fun s => Submodule.span ℝ (Set.range (xx s))) c).prod  ⊢ ∀ n ∈ Submodule.span ℝ (Set.range (xx s)), p * n ∈ U -/ exact (Submodule.span_le (p := U.comap (LinearMap.mulLeft ℝ p))).2 (Set.range_subset_iff.2 (h p hp))
lemma occ_eq {V : Type} [AddCommGroup V] [Module ℝ V] {s c} (f g : Ply →ₗ[ℝ] V) (h : ∀ p ∈ Occ c, ∀ m, f (p * xx s m) = g (p * xx s m)) {p} (hp : p ∈ Occ (s ::ₘ c)) : f p = g p :=
  occ_ind (LinearMap.eqLocus f g) h hp
lemma dx_absent {s c p} (hs : s ∉ c) (hp : p ∈ Occ c) (m) : dx s m p = 0 := by
  induction c using Multiset.induction generalizing p with
  --> hs : s ∉ 0;  hp : p ∈ Occ 0
  | empty => obtain ⟨c, rfl⟩ := occ_zero hp; /-> c : ℝ;  hp : c • 1 ∈ Occ 0  ⊢ (dx s m) (c • 1) = 0 -/ simp [dx_one]
  | cons t c ih =>
    --> t : Shell;  ih : ∀ {p : Ply}, s ∉ c → p ∈ Occ c → (dx s m) p = 0;  hs : s ∉ t ::ₘ c
    --> hp : p ∈ Occ (t ::ₘ c)
    rw [Multiset.mem_cons, not_or] at hs
    --> hs : ¬s = t ∧ s ∉ c
    exact occ_eq (dx s m) 0 (fun p hp n => by simp [dx_mul, ih hs.2 hp, dx_xx, hs.1]) hp
lemma dx_occ {c p} (hp : p ∈ Occ c) (s m) : dx s m p ∈ Occ (c.erase s) := by
  induction c using Multiset.induction generalizing p with
  --> hp : p ∈ Occ 0  ⊢ (dx s m) p ∈ Occ (Multiset.erase 0 s)
  | empty => obtain ⟨c, rfl⟩ := occ_zero hp; /-> c : ℝ;  hp : c • 1 ∈ Occ 0  ⊢ (dx s m) (c • 1) ∈ Occ (Multiset.erase 0 s) -/ simp [dx_one]
  | cons t c ih =>
    --> t : Shell;  ih : ∀ {p : Ply}, p ∈ Occ c → (dx s m) p ∈ Occ (c.erase s);  hp : p ∈ Occ (t ::ₘ c)
    --> ⊢ (dx s m) p ∈ Occ ((t ::ₘ c).erase s)
    refine occ_ind ((Occ _).comap (dx s m)) (fun p hp n => ?_) hp
    --> hp✝ : p✝ ∈ Occ (t ::ₘ c);  hp : p ∈ Occ c;  n : ℤ
    --> ⊢ p * xx t n ∈ Submodule.comap (dx s m) (Occ ((t ::ₘ c).erase s))
    rw [Submodule.mem_comap, dx_mul, dx_xx]; refine add_mem ?_ ?_
    --> ⊢ (dx s m) p * xx t n ∈ Occ ((t ::ₘ c).erase s)
    · by_cases h : s ∈ c
      --> h : s ∈ c
      · rw [Multiset.erase_cons_tail_of_mem h]; /-> ⊢ (dx s m) p * xx t n ∈ Occ (t ::ₘ c.erase s) -/ exact occ_cons (ih hp) _ _
      --> h : s ∉ c
      · simp [dx_absent h hp]
    --> ⊢ (p * if s = t ∧ m = n ∧ -↑s.1 ≤ m ∧ m ≤ ↑s.1 then 1 else 0) ∈ Occ ((t ::ₘ c).erase s)
    · split_ifs with h; simpa [h.1]; /-> h : ¬(s = t ∧ m = n ∧ -↑s.1 ≤ m ∧ m ≤ ↑s.1)  ⊢ p * 0 ∈ Occ ((t ::ₘ c).erase s) -/ simp
lemma occ_orth {c d p q} (hp : p ∈ Occ c) (hq : q ∈ Occ d) (h : c ≠ d) : fi p q = 0 := by
  induction c using Multiset.induction generalizing p q d with
  | empty =>
    --> hp : p ∈ Occ 0;  h : 0 ≠ d
    obtain ⟨s, hs⟩ := Multiset.exists_mem_of_ne_zero h.symm
    --> s : Shell;  hs : s ∈ d
    rw [← Multiset.cons_erase hs] at hq
    --> hq : q ∈ Occ (s ::ₘ d.erase s)
    exact occ_eq (fi p) 0 (fun q _ m => by rw [fi_comm, fi_xx, dx_absent (by simp) hp]; simp) hq
  | cons s c ih =>
    --> s : Shell;  ih : ∀ {d : Multiset Shell} {p q : Ply}, p ∈ Occ c → q ∈ Occ d → c ≠ d → (fi p) q = 0
    --> hp : p ∈ Occ (s ::ₘ c);  h : s ::ₘ c ≠ d
    refine occ_eq (fi.flip q) 0 (fun p hp m => ?_) hp
    --> hp✝ : p✝ ∈ Occ (s ::ₘ c);  hp : p ∈ Occ c;  m : ℤ  ⊢ (fi.flip q) (p * xx s m) = 0 (p * xx s m)
    rw [LinearMap.flip_apply, fi_xx]
    --> ⊢ (fi p) ((dx s m) q) = 0 (p * xx s m)
    by_cases hs : s ∈ d
    --> hs : s ∈ d
    · exact ih hp (dx_occ hq s m) fun e => h (e ▸ Multiset.cons_erase hs)
    --> hs : s ∉ d
    · simp [dx_absent hs hq]
lemma fi_prod {s c c' X X' n T T'} (hs : s ∉ c) (hs' : s ∉ c') (hX : X ∈ Occ c) (hX' : X' ∈ Occ c')
    (hT : T ∈ Occ (.replicate n s)) (hT' : T' ∈ Occ (.replicate n s)) : fi (X * T) (X' * T') = fi X X' * fi T T' := by
  induction n generalizing T T' with
  --> hT : T ∈ Occ (Multiset.replicate 0 s);  hT' : T' ∈ Occ (Multiset.replicate 0 s)
  | zero => obtain ⟨a, rfl⟩ := occ_zero hT; obtain ⟨b, rfl⟩ := occ_zero hT'; simp [fi_one]; /-> a : ℝ;  hT : a • 1 ∈ Occ (Multiset.replicate 0 s);  b : ℝ;  hT' : b • 1 ∈ Occ (Multiset.replicate 0 s)  ⊢ b * (a * (fi X) X') = (fi X) X' * (b * a) -/ ring
  | succ n ih =>
    --> ih : ∀ {T T' : Ply}, T ∈ Occ (Multiset.replicate n s) → T' ∈ Occ (Multiset.replicate n s) → (fi (X * T)) (X' * T') = (fi X) X' * (fi T) T'
    --> hT : T ∈ Occ (Multiset.replicate (n + 1) s);  hT' : T' ∈ Occ (Multiset.replicate (n + 1) s)
    refine occ_eq (fi.flip (X' * T') ∘ₗ LinearMap.mulLeft ℝ X) (fi X X' • fi.flip T') (fun p hp m => ?_) (Multiset.replicate_succ s n ▸ hT)
    --> p : Ply;  hp : p ∈ Occ (Multiset.replicate n s);  m : ℤ
    --> ⊢ (fi.flip (X' * T') ∘ₗ LinearMap.mulLeft ℝ X) (p * xx s m) = ((fi X) X' • fi.flip T') (p * xx s m)
    simpa [← mul_assoc, fi_xx, dx_mul, dx_absent hs' hX'] using ih hp (by simpa using dx_occ hT' s m)
lemma occ_cpl {c d X Y} (hX : ∀ M, X M ∈ Occ c) (hY : ∀ M, Y M ∈ Occ d) (a b J M) : cpl a b J X Y M ∈ Occ (c + d) :=
  sum_mem fun y _ => Submodule.smul_mem _ _ (occ_mul (hX _) (hY _))
lemma fi_cpl {s c c' n} {X X' T T' : ℤ → Ply} (hs : s ∉ c) (hs' : s ∉ c') (hX : ∀ M, X M ∈ Occ c) (hX' : ∀ M, X' M ∈ Occ c')
    (hT : ∀ M, T M ∈ Occ (.replicate n s)) (hT' : ∀ M, T' M ∈ Occ (.replicate n s)) (a b J a' b' J' M M') :
    fi (cpl a b J X T M) (cpl a' b' J' X' T' M') = ∑ y ∈ wts b, ∑ z ∈ wts b',
      cg a b J (M - y) y * cg a' b' J' (M' - z) z * (fi (X (M - y)) (X' (M' - z)) * fi (T y) (T' z)) := by
  rw [cpl, map_sum, LinearMap.sum_apply]; refine sum_congr rfl fun y _ => ?_
  --> y : ℤ;  x✝ : y ∈ wts b  ⊢ (fi (cg a b J (M - y) y • (X (M - y) * T y))) (cpl a' b' J' X' T' M') = …
  rw [cpl, map_sum]; refine sum_congr rfl fun z _ => ?_
  --> z : ℤ;  x✝ : z ∈ wts b'  ⊢ … (cg a' b' J' (M' - z) z • (X' (M' - z) * T' z)) = …
  simp [fi_prod hs hs' (hX _) (hX' _) (hT _) (hT' _)]; /-> ⊢ cg a' b' J' (M' - z) z * (cg a b J (M - y) y * …) = cg a b J (M - y) y * cg a' b' J' (M' - z) z * ((fi (X (M - y))) (X' (M' - z)) * (fi (T y)) (T' z)) -/ ring
lemma fi_xx_xx (s : Shell) (m n) : fi (xx s m) (xx s n) = if m = n ∧ -s.1 ≤ m ∧ m ≤ s.1 then 1 else 0 := by
  rw [← one_mul (xx s m), fi_xx, dx_xx, fi_one]; /-> ⊢ constantCoeff (if s = s ∧ m = n ∧ -↑s.1 ≤ m ∧ m ≤ ↑s.1 then 1 else 0) = … -/ simp [apply_ite constantCoeff]
lemma cpl_sum (a b J J' : ℕ) (M : ℤ) : ∑ y ∈ wts b, ∑ z ∈ wts b, cg a b J (M - y) y * cg a b J' (M - z) z *
    ((if M - y = M - z ∧ -a ≤ M - y ∧ M - y ≤ a then 1 else 0) * (if y = z ∧ -b ≤ y ∧ y ≤ b then 1 else 0)) =
    ∑ y ∈ wts b, cg a b J (M - y) y * cg a b J' (M - y) y := by
  refine sum_congr rfl fun y hy => ?_
  --> y : ℤ;  hy : y ∈ wts b
  --> ⊢ ∑ z ∈ wts b, cg a b J (M - y) y * cg a b J' (M - z) z * ((if M - y = M - z ∧ -↑a ≤ M - y ∧ M - y ≤ ↑a then 1 else 0) * if y = z ∧ -↑b ≤ y ∧ y ≤ ↑b then 1 else 0) = cg a b J (M - y) y * cg a b J' (M - y) y
  rw [sum_eq_single_of_mem y hy fun z _ h => by simp [h.symm]]
  --> ⊢ … * ((if M - y = M - y ∧ -↑a ≤ M - y ∧ M - y ≤ ↑a then 1 else 0) * if y = y ∧ -↑b ≤ y ∧ y ≤ ↑b then 1 else 0) = cg a b J (M - y) y * cg a b J' (M - y) y
  split_ifs; simp; /-> h✝¹ : M - y = M - y ∧ -↑a ≤ M - y ∧ M - y ≤ ↑a;  h✝ : ¬(y = y ∧ -↑b ≤ y ∧ y ≤ ↑b)  ⊢ cg a b J (M - y) y * cg a b J' (M - y) y * (1 * 0) = cg a b J (M - y) y * cg a b J' (M - y) y -/ all_goals rw [cg_zero (by omega)]; simp
lemma fi_two (a b J J' : ℕ) (M) : fi (cpl a b J (xx (a, 0)) (xx (b, 1)) M) (cpl a b J' (xx (a, 0)) (xx (b, 1)) M) = ∑ y ∈ wts b, cg a b J (M - y) y * cg a b J' (M - y) y := by
  rw [fi_cpl (s := (b, 1)) (n := 1) (by simp) (by simp) (occ_xx (a, 0)) (occ_xx (a, 0)) (occ_xx _) (occ_xx _)]
  --> ⊢ ∑ y ∈ wts b, ∑ z ∈ wts b, cg a b J (M - y) y * cg a b J' (M - z) z * ((fi (xx (a, 0) (M - y))) (xx (a, 0) (M - z)) * (fi (xx (b, 1) y)) (xx (b, 1) z)) = …
  simp only [fi_xx_xx, cpl_sum]
lemma cg_orth (a b J J' : ℕ) (M : ℤ) : ∑ y ∈ wts b, cg a b J (M - y) y * cg a b J' (M - y) y = if J = J' ∧ Tri a b J ∧ -J ≤ M ∧ M ≤ J then 1 else 0 := by
  by_cases ht : Tri a b J
  swap; /-> ht : ¬Tri a b J -/ simp [ht, cg_tri ht]
  --> ht : Tri a b J
  have := (mu_cpl (mu_xx (a, 0)) (mu_xx (b, 1)) J).schur fi Lp_adj Lm_adj (mu_cpl (mu_xx (a, 0)) (mu_xx (b, 1)) J') M M
  --> this : (fi (cpl (a, 0).1 (b, 1).1 J (xx (a, 0)) (xx (b, 1)) M)) (cpl (a, 0).1 (b, 1).1 J' (xx (a, 0)) (xx (b, 1)) M) = if J = J' ∧ M = M ∧ -↑J ≤ M ∧ M ≤ ↑J then (fi (cpl (a, 0).1 (b, 1).1 J (xx (a, 0)) (xx (b, 1)) ↑J)) (cpl (a, 0).1 (b, 1).1 J' (xx (a, 0)) (xx (b, 1)) ↑J) else 0
  simp only [fi_two] at this; rw [this]
  --> this : ∑ y ∈ wts b, cg a b J (M - y) y * cg a b J' (M - y) y = if J = J' ∧ True ∧ -↑J ≤ M ∧ M ≤ ↑J then ∑ y ∈ wts b, cg a b J (↑J - y) y * cg a b J' (↑J - y) y else 0
  --> ⊢ (if J = J' ∧ True ∧ -↑J ≤ M ∧ M ≤ ↑J then ∑ y ∈ wts b, cg a b J (↑J - y) y * cg a b J' (↑J - y) y else 0) = …
  by_cases h : J = J'
  --> h : J = J'
  · subst h; /-> this : ∑ y ∈ wts b, cg a b J (M - y) y * cg a b J (M - y) y = if J = J ∧ True ∧ -↑J ≤ M ∧ M ≤ ↑J then ∑ y ∈ wts b, cg a b J (↑J - y) y * cg a b J (↑J - y) y else 0  ⊢ (if J = J ∧ True ∧ -↑J ≤ M ∧ M ≤ ↑J then ∑ y ∈ wts b, cg a b J (↑J - y) y * cg a b J (↑J - y) y else 0) = if J = J ∧ Tri a b J ∧ -↑J ≤ M ∧ M ≤ ↑J then 1 else 0 -/ simp [ht, cg_norm ht]
  --> h : ¬J = J'
  · simp [h]

structure Orth {ι : Type} [DecidableEq ι] (c : Multiset Shell) (I : Finset ι) (sp : ι → ℕ) (e : ι → ℤ → Ply) : Prop where
  mu : ∀ ν ∈ I, Mu (sp ν) (e ν)
  occ : ∀ ν ∈ I, ∀ M, e ν M ∈ Occ c
  orth : ∀ ν ∈ I, ∀ μ ∈ I, sp ν = sp μ → fi (e ν (sp ν)) (e μ (sp ν)) = if ν = μ then 1 else 0
structure IsBasis {ι : Type} [DecidableEq ι] (c : Multiset Shell) (I : Finset ι) (sp : ι → ℕ) (e : ι → ℤ → Ply) : Prop extends Orth c I sp e where
  span : ∀ U : Submodule ℝ Ply, (∀ ν ∈ I, ∀ M, e ν M ∈ U) → Occ c ≤ U
section
variable {ι κ : Type} [DecidableEq ι] [DecidableEq κ] {c : Multiset Shell} {I : Finset ι} {sp : ι → ℕ} {e : ι → ℤ → Ply}
lemma Orth.inner (h : Orth c I sp e) {ν μ} (hν : ν ∈ I) (hμ : μ ∈ I) (M N : ℤ) :
    fi (e ν M) (e μ N) = if ν = μ then if M = N ∧ -(sp ν) ≤ M ∧ M ≤ sp ν then 1 else 0 else 0 := by
  rw [(h.mu ν hν).schur fi Lp_adj Lm_adj (h.mu μ hμ)]
  --> ⊢ (if sp ν = sp μ ∧ M = N ∧ -↑(sp ν) ≤ M ∧ M ≤ ↑(sp ν) then (fi (e ν ↑(sp ν))) (e μ ↑(sp ν)) else 0) = …
  have := h.orth ν hν μ hμ; /-> this : sp ν = sp μ → (fi (e ν ↑(sp ν))) (e μ ↑(sp ν)) = if ν = μ then 1 else 0 -/ grind
lemma Orth.coeff (h : Orth c I sp e) {ν} (hν : ν ∈ I) (x : ι → ℝ) (M N : ℤ) (hx : ¬(-(sp ν) ≤ N ∧ N ≤ sp ν) → x ν = 0) :
    fi (e ν M) (∑ μ ∈ I, x μ • e μ N) = if M = N then x ν else 0 := by
  rw [map_sum, sum_eq_single_of_mem ν hν fun μ hμ hne => by simp [h.inner hν hμ, hne.symm], map_smul, h.inner hν hν, smul_eq_mul]; /-> ⊢ (x ν * if ν = ν then if M = N ∧ -↑(sp ν) ≤ M ∧ M ≤ ↑(sp ν) then 1 else 0 else 0) = if M = N then x ν else 0 -/ grind
lemma Orth.complete (h : Orth c I sp e) {α : Type} [Fintype α] (g : α → Ply) (hg : Occ c ≤ .span ℝ (Set.range g))
    (hc : Fintype.card α ≤ ∑ ν ∈ I, (2 * sp ν + 1)) : IsBasis c I sp e := by
  refine ⟨h, fun U hU => hg.trans ?_⟩
  --> U : Submodule ℝ Ply;  hU : ∀ ν ∈ I, ∀ (M : ℤ), e ν M ∈ U  ⊢ Submodule.span ℝ (Set.range g) ≤ U
  let v : I.sigma (fun ν => wts (sp ν)) → Ply := fun x => e x.1.1 x.1.2
  have hv : ∀ x y, fi (v x) (v y) = if x = y then 1 else 0 := by
    rintro ⟨⟨ν, M⟩, hx⟩ ⟨⟨μ, N⟩, hy⟩
    --> ν : ι;  M : ℤ;  hx : ⟨ν, M⟩ ∈ I.sigma fun ν => wts (sp ν);  μ : ι;  N : ℤ
    --> hy : ⟨μ, N⟩ ∈ I.sigma fun ν => wts (sp ν)
    --> ⊢ (fi (v ⟨⟨ν, M⟩, hx⟩)) (v ⟨⟨μ, N⟩, hy⟩) = if ⟨⟨ν, M⟩, hx⟩ = ⟨⟨μ, N⟩, hy⟩ then 1 else 0
    have hx := mem_sigma.1 hx; have hy := mem_sigma.1 hy
    --> hx : ⟨ν, M⟩.fst ∈ I ∧ ⟨ν, M⟩.snd ∈ wts (sp ⟨ν, M⟩.fst)
    --> hy : ⟨μ, N⟩.fst ∈ I ∧ ⟨μ, N⟩.snd ∈ wts (sp ⟨μ, N⟩.fst)
    --> ⊢ (fi (v ⟨⟨ν, M⟩, hx✝⟩)) (v ⟨⟨μ, N⟩, hy✝⟩) = if ⟨⟨ν, M⟩, hx✝⟩ = ⟨⟨μ, N⟩, hy✝⟩ then 1 else 0
    simp [v, h.inner hx.1 hy.1, mem_wts.1 hx.2, ite_and]
  have li : LinearIndependent ℝ v := Fintype.linearIndependent_iff.2 fun a ha x => by
    --> a : ↥(I.sigma fun ν => wts (sp ν)) → ℝ;  ha : ∑ i, a i • v i = 0;  x : ↥(I.sigma fun ν => wts (sp ν))
    --> ⊢ a x = 0
    have := congrArg (fi (v x)) ha; rw [map_sum] at this; /-> this : ∑ x_1, (fi (v x)) (a x_1 • v x_1) = (fi (v x)) 0 -/ simpa [hv] using this
  have := FiniteDimensional.span_of_finite ℝ (Set.finite_range g)
  --> this : FiniteDimensional ℝ ↥(Submodule.span ℝ (Set.range g))
  rw [← Submodule.eq_of_le_of_finrank_le (S₁ := .span ℝ (Set.range v)) (S₂ := .span ℝ (Set.range g))
    (Submodule.span_le.2 (Set.range_subset_iff.2 fun x => hg (h.occ _ (mem_sigma.1 x.2).1 _)))
    ((finrank_range_le_card g).trans (by rw [finrank_span_eq_card li, Fintype.card_coe, card_sigma]; /-> ⊢ Fintype.card α ≤ ∑ a ∈ I, #(wts (sp a)) -/ simpa only [card_wts]))]
  --> ⊢ Submodule.span ℝ (Set.range v) ≤ U
  exact Submodule.span_le.2 (Set.range_subset_iff.2 fun x => hU _ (mem_sigma.1 x.2).1 _)
lemma IsBasis.ext (h : IsBasis c I sp e) {v w} (hv : v ∈ Occ c) (hw : w ∈ Occ c) (H : ∀ ν ∈ I, ∀ M, fi (e ν M) v = fi (e ν M) w) : v = w := by
  have key : ∀ v ∈ Occ c, ∑ ν ∈ I, ∑ M ∈ wts (sp ν), fi (e ν M) v • e ν M = v := fun v hv => by
    --> hv✝ : v✝ ∈ Occ c;  H : ∀ ν ∈ I, ∀ (M : ℤ), (fi (e ν M)) v✝ = (fi (e ν M)) w
    --> ⊢ ∑ ν ∈ I, ∑ M ∈ wts (sp ν), (fi (e ν M)) v • e ν M = v
    refine Eq.trans (by simp) (h.span (LinearMap.eqLocus (∑ ν ∈ I, ∑ M ∈ wts (sp ν), (fi (e ν M)).smulRight (e ν M)) LinearMap.id) (fun μ hμ N => ?_) hv)
    --> μ : ι;  hμ : μ ∈ I;  N : ℤ
    --> ⊢ e μ N ∈ (∑ ν ∈ I, ∑ M ∈ wts (sp ν), (fi (e ν M)).smulRight (e ν M)).eqLocus LinearMap.id
    by_cases hN : -(sp μ) ≤ N ∧ N ≤ sp μ
    swap; rw [(h.mu μ hμ).supp N hN]; /-> hN : ¬(-↑(sp μ) ≤ N ∧ N ≤ ↑(sp μ))  ⊢ 0 ∈ (∑ ν ∈ I, ∑ M ∈ wts (sp ν), (fi (e ν M)).smulRight (e ν M)).eqLocus LinearMap.id -/ exact zero_mem _
    --> hN : -↑(sp μ) ≤ N ∧ N ≤ ↑(sp μ)
    simp only [LinearMap.mem_eqLocus, LinearMap.sum_apply, LinearMap.smulRight_apply]
    --> ⊢ ∑ d ∈ I, ∑ d_1 ∈ wts (sp d), (fi (e d d_1)) (e μ N) • e d d_1 = LinearMap.id (e μ N)
    rw [sum_eq_single_of_mem μ hμ fun ν hν hne => by simp [h.inner hν hμ, hne],
      sum_eq_single_of_mem N (mem_wts.2 hN) fun M _ hne => by simp [h.inner hμ hμ, hne]]
    --> ⊢ (fi (e μ N)) (e μ N) • e μ N = LinearMap.id (e μ N)
    simp [h.inner hμ hμ, hN]
  rw [← key v hv, ← key w hw]; /-> ⊢ ∑ ν ∈ I, ∑ M ∈ wts (sp ν), (fi (e ν M)) v • e ν M = ∑ ν ∈ I, ∑ M ∈ wts (sp ν), (fi (e ν M)) w • e ν M -/ exact sum_congr rfl fun ν hν => by simp only [H ν hν]
lemma IsBasis.mul_eq {s : Shell} (h : IsBasis (s ::ₘ c) I sp e) {K X} (hX : Mu K X) (hc : ∀ M, X M ∈ Occ c) (M m) :
    X M * xx s m = ∑ ν ∈ I, (red s (sp ν) K (e ν) X * cg K s.1 (sp ν) M m) • e ν (M + m) :=
  h.ext (occ_cons (hc M) s m) (sum_mem fun ν hν => Submodule.smul_mem _ _ (h.occ ν hν _)) fun ν hν N => by
    --> ⊢ (fi (e ν N)) (X M * xx s m) = (fi (e ν N)) (∑ ν ∈ I, (red s (sp ν) K (e ν) X * cg K s.1 (sp ν) M m) • e ν (M + m))
    rw [h.coeff hν _ _ _ fun H => by rw [cg_zero (by omega), mul_zero], fi_red (h.mu ν hν) hX]
lemma IsBasis.dx_eq {s : Shell} (h : IsBasis c I sp e) {J Z} (hZ : Mu J Z) (hc : ∀ M, Z M ∈ Occ (s ::ₘ c)) (M m) :
    dx s m (Z M) = ∑ ν ∈ I, (red s J (sp ν) Z (e ν) * cg (sp ν) s.1 J (M - m) m) • e ν (M - m) :=
  h.ext (by simpa using dx_occ (hc M) s m) (sum_mem fun ν hν => Submodule.smul_mem _ _ (h.occ ν hν _)) fun ν hν N => by
    --> ⊢ (fi (e ν N)) ((dx s m) (Z M)) = (fi (e ν N)) (∑ ν ∈ I, (red s J (sp ν) Z (e ν) * cg (sp ν) s.1 J (M - m) m) • e ν (M - m))
    rw [h.coeff hν _ _ _ fun H => by rw [cg_zero (by omega), mul_zero], ← fi_xx, fi_comm, fi_red hZ (h.mu ν hν)]; /-> ⊢ (if M = N + m then red s J (sp ν) Z (e ν) * cg (sp ν) s.1 J N m else 0) = if N = M - m then red s J (sp ν) Z (e ν) * cg (sp ν) s.1 J (M - m) m else 0 -/ grind
lemma basis_unit : IsBasis 0 (range 1) (fun _ => 0) fun _ => unitM :=
  ⟨⟨fun _ _ => mu_unit, fun _ _ M => by unfold unitM; split_ifs; exacts [occ_one, zero_mem _], by simp [unitM, fi_one]⟩,
    fun U hU p hp => by obtain ⟨c, rfl⟩ := occ_zero hp; /-> c : ℝ;  hp : c • 1 ∈ Occ 0  ⊢ c • 1 ∈ U -/ exact U.smul_mem _ (hU 0 (by simp) 0)⟩
lemma basis_xx (s : Shell) : IsBasis {s} (range 1) (fun _ => s.1) fun _ => xx s :=
  ⟨⟨fun _ _ => mu_xx s, fun _ _ => occ_xx s, by simp [fi_xx_xx]⟩,
    fun U hU => occ_ind (c := 0) U fun p hp m => by obtain ⟨c, rfl⟩ := occ_zero hp; /-> c : ℝ;  hp : c • 1 ∈ Occ 0  ⊢ c • 1 * xx s m ∈ U -/ simpa using U.smul_mem c (hU 0 (by simp) m)⟩
lemma IsBasis.reindex (h : IsBasis c I sp e) {I' : Finset κ} {sp' : κ → ℕ} {e' : κ → ℤ → Ply} (f : κ → ι)
    (h1 : ∀ a ∈ I', f a ∈ I ∧ sp' a = sp (f a) ∧ e' a = e (f a)) (h2 : ∀ a ∈ I', ∀ b ∈ I', f a = f b → a = b) (h3 : ∀ ν ∈ I, ∃ a ∈ I', f a = ν) : IsBasis c I' sp' e' := by
  refine ⟨⟨fun a ha => ?_, fun a ha => ?_, fun a ha b hb => ?_⟩, fun U hU => h.span U fun ν hν => ?_⟩
  --> a : κ;  ha : a ∈ I'  ⊢ Mu (sp' a) (e' a)
  · rw [(h1 a ha).2.1, (h1 a ha).2.2]; /-> ⊢ Mu (sp (f a)) (e (f a)) -/ exact h.mu _ (h1 a ha).1
  --> a : κ;  ha : a ∈ I'  ⊢ ∀ (M : ℤ), e' a M ∈ Occ c
  · rw [(h1 a ha).2.2]; /-> ⊢ ∀ (M : ℤ), e (f a) M ∈ Occ c -/ exact h.occ _ (h1 a ha).1
  --> a : κ;  ha : a ∈ I';  b : κ;  hb : b ∈ I'
  --> ⊢ sp' a = sp' b → (fi (e' a ↑(sp' a))) (e' b ↑(sp' a)) = if a = b then 1 else 0
  · rw [(h1 a ha).2.1, (h1 a ha).2.2, (h1 b hb).2.1, (h1 b hb).2.2]
    --> ⊢ sp (f a) = sp (f b) → (fi (e (f a) ↑(sp (f a)))) (e (f b) ↑(sp (f a))) = if a = b then 1 else 0
    exact fun H => (h.orth _ (h1 a ha).1 _ (h1 b hb).1 H).trans (if_congr ⟨h2 a ha b hb, congrArg f⟩ rfl rfl)
  --> U : Submodule ℝ Ply;  hU : ∀ ν ∈ I', ∀ (M : ℤ), e' ν M ∈ U;  ν : ι;  hν : ν ∈ I
  --> ⊢ ∀ (M : ℤ), e ν M ∈ U
  · obtain ⟨a, ha, rfl⟩ := h3 ν hν; rw [← (h1 a ha).2.2]; /-> a : κ;  ha : a ∈ I';  hν : f a ∈ I  ⊢ ∀ (M : ℤ), e' a M ∈ U -/ exact hU a ha
def tris (a b : ℕ) : Finset ℕ := Ico (a - b + (b - a)) (a + b + 1)
lemma mem_tris {a b J} : J ∈ tris a b ↔ Tri a b J := by simp only [tris, mem_Ico, Tri]; /-> ⊢ a - b + (b - a) ≤ J ∧ J < a + b + 1 ↔ J ≤ a + b ∧ a ≤ b + J ∧ b ≤ a + J -/ omega
lemma mul_mem_of_cpl {a b X Y} (hX : Mu a X) (hY : Mu b Y) (U : Submodule ℝ Ply) (h : ∀ J, Tri a b J → ∀ M, cpl a b J X Y M ∈ U) (x y) : X x * Y y ∈ U := by
  have o : Orth ({(a, 0)} + {(b, 1)}) (tris a b) id fun J => cpl a b J (xx (a, 0)) (xx (b, 1)) :=
    ⟨fun J _ => mu_cpl (mu_xx (a, 0)) (mu_xx (b, 1)) J, fun J _ => occ_cpl (occ_xx _) (occ_xx _) _ _ _,
      fun J hJ J' _ (e : J = J') => by subst e; /-> J : ℕ;  hJ x✝ : J ∈ tris a b  ⊢ (fi (cpl a b J (xx (a, 0)) (xx (b, 1)) ↑(id J))) (cpl a b J (xx (a, 0)) (xx (b, 1)) ↑(id J)) = if J = J then 1 else 0 -/ simp [fi_two, cg_norm (mem_tris.1 hJ)]⟩
  have B := o.complete (fun z : wts a × wts b => xx (b, 1) z.2 * xx (a, 0) z.1)
    (occ_ind (s := (a, 0)) (c := {(b, 1)}) _ fun p hp m => (basis_xx (b, 1)).span (.comap (LinearMap.mulRight ℝ (xx (a, 0) m)) (.span ℝ (Set.range fun z : wts a × wts b => xx (b, 1) z.2 * xx (a, 0) z.1))) (fun _ _ n => by
      --> p : Ply;  hp : p ∈ Occ {(b, 1)};  m : ℤ;  x✝ : x✝¹ ∈ range 1;  n : ℤ
      --> ⊢ xx (b, 1) n ∈ Submodule.comap (LinearMap.mulRight ℝ (xx (a, 0) m)) (Submodule.span ℝ (Set.range fun z => xx (b, 1) ↑z.2 * xx (a, 0) ↑z.1))
      by_cases hm : -a ≤ m ∧ m ≤ a
      swap; /-> hm : ¬(-↑a ≤ m ∧ m ≤ ↑a) -/ simp [(mu_xx (a, 0)).supp m hm]
      --> hm : -↑a ≤ m ∧ m ≤ ↑a
      by_cases hn : -b ≤ n ∧ n ≤ b
      swap; /-> hn : ¬(-↑b ≤ n ∧ n ≤ ↑b) -/ simp [(mu_xx (b, 1)).supp n hn]
      --> hn : -↑b ≤ n ∧ n ≤ ↑b
      exact Submodule.subset_span ⟨(⟨m, mem_wts.2 hm⟩, ⟨n, mem_wts.2 hn⟩), rfl⟩) hp) (by
      --> ⊢ Fintype.card (↥(wts a) × ↥(wts b)) ≤ ∑ ν ∈ tris a b, (2 * id ν + 1)
      have sq : ∀ n, ∑ J ∈ range n, (2 * J + 1) = n * n := fun n => by induction n with | zero => rfl | succ n ih => rw [sum_range_succ, ih]; /-> n : ℕ;  ih : ∑ J ∈ range n, (2 * J + 1) = n * n  ⊢ n * n + (2 * n + 1) = (n + 1) * (n + 1) -/ ring
      have := sum_range_add_sum_Ico (fun J => 2 * J + 1) (by omega : a - b + (b - a) ≤ a + b + 1)
      --> this : ∑ k ∈ range (a - b + (b - a)), (2 * k + 1) + ∑ k ∈ Ico (a - b + (b - a)) (a + b + 1), (2 * k + 1) = ∑ k ∈ range (a + b + 1), (2 * k + 1)
      simp only [Fintype.card_prod, Fintype.card_coe, card_wts, tris, id]; rw [sq, sq] at this
      --> this : (a - b + (b - a)) * (a - b + (b - a)) + … = (a + b + 1) * (a + b + 1)
      --> ⊢ (2 * a + 1) * (2 * b + 1) ≤ ∑ ν ∈ Ico (a - b + (b - a)) (a + b + 1), (2 * ν + 1)
      generalize ∑ J ∈ Ico _ _, (2 * J + 1) = S at this ⊢
      --> S : ℕ;  this : (a - b + (b - a)) * (a - b + (b - a)) + S = (a + b + 1) * (a + b + 1)
      --> ⊢ (2 * a + 1) * (2 * b + 1) ≤ S
      rcases le_total a b with h | h <;> obtain ⟨k, rfl⟩ := Nat.exists_eq_add_of_le h <;> simp at this <;> nlinarith)
  --> B : IsBasis ({(a, 0)} + {(b, 1)}) (tris a b) id fun J => cpl a b J (xx (a, 0)) (xx (b, 1))
  let f : Ply →ₐ[ℝ] Ply := aeval fun i => if i.1.2 = 0 then X i.2 else Y i.2
  have f1 : ∀ m, f (xx (a, 0) m) = X m := fun m => by unfold xx; split_ifs with h; simp [f]; /-> m : ℤ;  h : ¬(-↑(a, 0).1 ≤ m ∧ m ≤ ↑(a, 0).1)  ⊢ f 0 = X m -/ simp [hX.supp m h]
  have f2 : ∀ m, f (xx (b, 1) m) = Y m := fun m => by unfold xx; split_ifs with h; simp [f]; /-> m : ℤ;  h : ¬(-↑(b, 1).1 ≤ m ∧ m ≤ ↑(b, 1).1)  ⊢ f 0 = Y m -/ simp [hY.supp m h]
  simpa [f1, f2] using B.span (U.comap f.toLinearMap) (fun J hJ M => by simpa [cpl, f1, f2] using h J (mem_tris.1 hJ) M) (occ_mul (occ_xx (a, 0) x) (occ_xx (b, 1) y))
variable {s : Shell} {n : ℕ} {I' : Finset κ} {L : κ → ℕ} {T : κ → ℤ → Ply}
lemma IsBasis.prod (h : IsBasis c I sp e) (hT : IsBasis (.replicate n s) I' L T) (hs : s ∉ c) :
    IsBasis (c + .replicate n s) ((I ×ˢ I').sigma fun p => tris (sp p.1) (L p.2)) (·.2) fun p => cpl (sp p.1.1) (L p.1.2) p.2 (e p.1.1) (T p.1.2) := by
  refine ⟨⟨?_, ?_, ?_⟩, fun U hU => ?_⟩
  --> ⊢ ∀ ν ∈ (I ×ˢ I').sigma fun p => tris (sp p.1) (L p.2), Mu ν.snd (cpl (sp ν.fst.1) (L ν.fst.2) ν.snd (e ν.fst.1) (T ν.fst.2))
  · rintro ⟨⟨ν, μ⟩, J⟩ H; simp only [mem_sigma, mem_product] at H; /-> J : ℕ;  ν : ι;  μ : κ;  H : (ν ∈ I ∧ μ ∈ I') ∧ J ∈ tris (sp ν) (L μ)  ⊢ Mu ⟨(ν, μ), J⟩.snd (cpl (sp ⟨(ν, μ), J⟩.fst.1) (L ⟨(ν, μ), J⟩.fst.2) ⟨(ν, μ), J⟩.snd (e ⟨(ν, μ), J⟩.fst.1) (T ⟨(ν, μ), J⟩.fst.2)) -/ exact mu_cpl (h.mu _ H.1.1) (hT.mu _ H.1.2) J
  --> ⊢ ∀ ν ∈ (I ×ˢ I').sigma fun p => tris (sp p.1) (L p.2), ∀ (M : ℤ), cpl (sp ν.fst.1) (L ν.fst.2) ν.snd (e ν.fst.1) (T ν.fst.2) M ∈ Occ (c + Multiset.replicate n s)
  · rintro ⟨⟨ν, μ⟩, J⟩ H; simp only [mem_sigma, mem_product] at H; /-> J : ℕ;  ν : ι;  μ : κ;  H : (ν ∈ I ∧ μ ∈ I') ∧ J ∈ tris (sp ν) (L μ)  ⊢ ∀ (M : ℤ), cpl (sp ⟨(ν, μ), J⟩.fst.1) (L ⟨(ν, μ), J⟩.fst.2) ⟨(ν, μ), J⟩.snd (e ⟨(ν, μ), J⟩.fst.1) (T ⟨(ν, μ), J⟩.fst.2) M ∈ Occ (c + Multiset.replicate n s) -/ exact occ_cpl (h.occ _ H.1.1) (hT.occ _ H.1.2) _ _ _
  --> ⊢ ∀ ν ∈ (I ×ˢ I').sigma fun p => tris (sp p.1) (L p.2), ∀ μ ∈ (I ×ˢ I').sigma fun p => tris (sp p.1) (L p.2), ν.snd = μ.snd → (fi (cpl (sp ν.fst.1) (L ν.fst.2) ν.snd (e ν.fst.1) (T ν.fst.2) ↑ν.snd)) (cpl (sp μ.fst.1) (L μ.fst.2) μ.snd (e μ.fst.1) (T μ.fst.2) ↑ν.snd) = if ν = μ then 1 else 0
  · rintro ⟨⟨ν, μ⟩, J⟩ H ⟨⟨ν', μ'⟩, J'⟩ H' (rfl : J = J'); simp only [mem_sigma, mem_product] at H H'
    --> J : ℕ;  ν : ι;  μ : κ;  ν' : ι;  μ' : κ;  H : (ν ∈ I ∧ μ ∈ I') ∧ J ∈ tris (sp ν) (L μ)
    --> H' : (ν' ∈ I ∧ μ' ∈ I') ∧ J ∈ tris (sp ν') (L μ')
    --> ⊢ (fi (cpl (sp ⟨(ν, μ), J⟩.fst.1) (L ⟨(ν, μ), J⟩.fst.2) ⟨(ν, μ), J⟩.snd (e ⟨(ν, μ), J⟩.fst.1) (T ⟨(ν, μ), J⟩.fst.2) ↑⟨(ν, μ), J⟩.snd)) (cpl (sp ⟨(ν', μ'), J⟩.fst.1) (L ⟨(ν', μ'), J⟩.fst.2) ⟨(ν', μ'), J⟩.snd (e ⟨(ν', μ'), J⟩.fst.1) (T ⟨(ν', μ'), J⟩.fst.2) ↑⟨(ν, μ), J⟩.snd) = if ⟨(ν, μ), J⟩ = ⟨(ν', μ'), J⟩ then 1 else 0
    rw [fi_cpl hs hs (h.occ _ H.1.1) (h.occ _ H'.1.1) (hT.occ _ H.1.2) (hT.occ _ H'.1.2)]
    --> ⊢ ∑ y ∈ wts (L ⟨(ν, μ), J⟩.fst.2), ∑ z ∈ wts (L ⟨(ν', μ'), J⟩.fst.2), cg (sp ⟨(ν, μ), J⟩.fst.1) (L ⟨(ν, μ), J⟩.fst.2) ⟨(ν, μ), J⟩.snd (↑⟨(ν, μ), J⟩.snd - y) y * cg (sp ⟨(ν', μ'), J⟩.fst.1) (L ⟨(ν', μ'), J⟩.fst.2) ⟨(ν', μ'), J⟩.snd (↑⟨(ν, μ), J⟩.snd - z) z * ((fi (e ν (↑⟨(ν, μ), J⟩.snd - y))) (e ν' (↑⟨(ν, μ), J⟩.snd - z)) * (fi (T μ y)) (T μ' z)) = …
    simp only [h.inner H.1.1 H'.1.1, hT.inner H.1.2 H'.1.2]
    --> ⊢ ∑ x ∈ wts (L μ), ∑ x_1 ∈ wts (L μ'), cg (sp ν) (L μ) J (↑J - x) x * cg (sp ν') (L μ') J (↑J - x_1) x_1 * ((if ν = ν' then if ↑J - x = ↑J - x_1 ∧ -↑(sp ν) ≤ ↑J - x ∧ ↑J - x ≤ ↑(sp ν) then 1 else 0 else 0) * if μ = μ' then if x = x_1 ∧ -↑(L μ) ≤ x ∧ x ≤ ↑(L μ) then 1 else 0 else 0) = …
    by_cases h1 : ν = ν'
    swap; /-> h1 : ¬ν = ν' -/ simp [h1]
    --> h1 : ν = ν'
    by_cases h2 : μ = μ'
    swap; /-> h2 : ¬μ = μ' -/ simp [h2]
    --> h2 : μ = μ'
    subst h1 h2; /-> H' : (ν ∈ I ∧ μ ∈ I') ∧ J ∈ tris (sp ν) (L μ)  ⊢ ∑ x ∈ wts (L μ), ∑ x_1 ∈ wts (L μ), cg (sp ν) (L μ) J (↑J - x) x * cg (sp ν) (L μ) J (↑J - x_1) x_1 * ((if ν = ν then … else 0) * if μ = μ then … else 0) = if ⟨(ν, μ), J⟩ = ⟨(ν, μ), J⟩ then 1 else 0 -/ simp only [if_true, cpl_sum, cg_norm (mem_tris.1 H.2)]
  --> U : Submodule ℝ Ply
  --> hU : ∀ ν ∈ (I ×ˢ I').sigma fun p => tris (sp p.1) (L p.2), ∀ (M : ℤ), cpl (sp ν.fst.1) (L ν.fst.2) ν.snd (e ν.fst.1) (T ν.fst.2) M ∈ U
  --> ⊢ Occ (c + Multiset.replicate n s) ≤ U
  · rw [occ_add, Submodule.mul_le]; intro p hp q hq
    --> p : Ply;  hp : p ∈ Occ c;  q : Ply;  hq : q ∈ Occ (Multiset.replicate n s)  ⊢ p * q ∈ U
    refine h.span (U.comap (LinearMap.mulRight ℝ q)) (fun ν hν M => hT.span (U.comap (LinearMap.mulLeft ℝ (e ν M))) (fun μ hμ N => ?_) hq) hp
    --> ν : ι;  hν : ν ∈ I;  M : ℤ;  μ : κ;  hμ : μ ∈ I';  N : ℤ
    --> ⊢ T μ N ∈ Submodule.comap (LinearMap.mulLeft ℝ (e ν M)) U
    exact mul_mem_of_cpl (h.mu ν hν) (hT.mu μ hμ) U (fun J hJ => hU ⟨(ν, μ), J⟩ (by simp [hν, hμ, mem_tris, hJ])) _ _

def sw (j l L J a K : ℕ) : ℝ := (∑ y ∈ wts L, cg a L J (J - y) y * cg j L K (K - y) y * cg j l a (K - y) (J - K)) / cg K l J K (J - K)
def own (a L' l L J K : ℕ) : ℝ := (∑ y ∈ wts L, cg a L J (J - y) y * cg a L' K (J - y) (K - J + y) * cg L' l L (K - J + y) (J - K)) / cg K l J K (J - K)
lemma red_pass (hT : Orth (.replicate n s) I' L T) {t : Shell} (hs : s ∉ t ::ₘ c) {a j Z X} (hZ : Mu a Z) (hX : Mu j X)
    (oZ : ∀ M, Z M ∈ Occ (t ::ₘ c)) (oX : ∀ M, X M ∈ Occ c) {ν μ} (hν : ν ∈ I') (hμ : μ ∈ I') (J K) :
    red t J K (cpl a (L ν) J Z (T ν)) (cpl j (L μ) K X (T μ)) = if ν = μ then red t a j Z X * sw j t.1 (L ν) J a K else 0 := by
  rw [red, show cpl j (L μ) K X (T μ) K * xx t (J - K) = cpl j (L μ) K (fun M => X M * xx t (J - K)) (T μ) K by
    simp only [cpl, sum_mul, smul_mul_assoc, mul_right_comm _ (xx _ _)], fi_cpl hs hs oZ (fun M => occ_cons (oX M) _ _) (hT.occ ν hν) (hT.occ μ hμ)]
  --> ⊢ (∑ y ∈ wts (L ν), ∑ z ∈ wts (L μ), cg a (L ν) J (↑J - y) y * cg j (L μ) K (↑K - z) z * ((fi (Z (↑J - y))) (X (↑K - z) * xx t (↑J - ↑K)) * (fi (T ν y)) (T μ z))) / cg K t.1 J (↑K) (↑J - ↑K) = …
  simp only [hT.inner hν hμ, fi_red hZ hX]
  --> ⊢ (∑ x ∈ wts (L ν), ∑ x_1 ∈ wts (L μ), cg a (L ν) J (↑J - x) x * cg j (L μ) K (↑K - x_1) x_1 * ((if ↑J - x = ↑K - x_1 + (↑J - ↑K) then red t a j Z X * cg j t.1 a (↑K - x_1) (↑J - ↑K) else 0) * if ν = μ then if x = x_1 ∧ -↑(L ν) ≤ x ∧ x ≤ ↑(L ν) then 1 else 0 else 0)) / cg K t.1 J (↑K) (↑J - ↑K) = …
  split_ifs with h
  swap; /-> h : ¬ν = μ  ⊢ (∑ x ∈ wts (L ν), ∑ x_1 ∈ wts (L μ), … * (… * 0)) / cg K t.1 J (↑K) (↑J - ↑K) = 0 -/ simp
  --> h : ν = μ  ⊢ (∑ x ∈ wts (L ν), ∑ x_1 ∈ wts (L μ), … * (… * …)) / cg K t.1 J (↑K) (↑J - ↑K) = …
  subst h; rw [sw, ← mul_div_assoc, mul_sum]; congr 1; refine sum_congr rfl fun y hy => ?_
  --> hμ : ν ∈ I';  y : ℤ;  hy : y ∈ wts (L ν)
  --> ⊢ ∑ x ∈ wts (L ν), cg a (L ν) J (↑J - y) y * cg j (L ν) K (↑K - x) x * ((if ↑J - y = ↑K - x + (↑J - ↑K) then red t a j Z X * cg j t.1 a (↑K - x) (↑J - ↑K) else 0) * if y = x ∧ -↑(L ν) ≤ y ∧ y ≤ ↑(L ν) then 1 else 0) = red t a j Z X * (cg a (L ν) J (↑J - y) y * cg j (L ν) K (↑K - y) y * cg j t.1 a (↑K - y) (↑J - ↑K))
  rw [sum_eq_single_of_mem y hy fun z _ h => by simp [h.symm], if_pos (by omega), if_pos ⟨rfl, mem_wts.1 hy⟩]; /-> ⊢ … * (red t a j Z X * cg j t.1 a (↑K - y) (↑J - ↑K) * 1) = red t a j Z X * (cg a (L ν) J (↑J - y) y * cg j (L ν) K (↑K - y) y * cg j t.1 a (↑K - y) (↑J - ↑K)) -/ ring
lemma red_own (h : Orth c I sp e) (hs : s ∉ c) {L L' Z X} (hZ : Mu L Z) (hX : Mu L' X)
    (oZ : ∀ M, Z M ∈ Occ (.replicate (n + 1) s)) (oX : ∀ M, X M ∈ Occ (.replicate n s)) {ν μ} (hν : ν ∈ I) (hμ : μ ∈ I) (J K) :
    red s J K (cpl (sp ν) L J (e ν) Z) (cpl (sp μ) L' K (e μ) X) = if ν = μ then red s L L' Z X * own (sp ν) L' s.1 L J K else 0 := by
  rw [red, show cpl (sp μ) L' K (e μ) X K * xx s (J - K) = cpl (sp μ) L' K (e μ) (fun M => X M * xx s (J - K)) K by
    simp only [cpl, sum_mul, smul_mul_assoc, mul_assoc], fi_cpl hs hs (h.occ ν hν) (h.occ μ hμ) oZ (fun M => occ_cons (oX M) _ _)]
  --> ⊢ (∑ y ∈ wts L, ∑ z ∈ wts L', cg (sp ν) L J (↑J - y) y * cg (sp μ) L' K (↑K - z) z * ((fi (e ν (↑J - y))) (e μ (↑K - z)) * (fi (Z y)) (X z * xx s (↑J - ↑K)))) / cg K s.1 J (↑K) (↑J - ↑K) = …
  simp only [h.inner hν hμ, fi_red hZ hX]
  --> ⊢ (∑ x ∈ wts L, ∑ x_1 ∈ wts L', cg (sp ν) L J (↑J - x) x * cg (sp μ) L' K (↑K - x_1) x_1 * ((if ν = μ then if ↑J - x = ↑K - x_1 ∧ -↑(sp ν) ≤ ↑J - x ∧ ↑J - x ≤ ↑(sp ν) then 1 else 0 else 0) * if x = x_1 + (↑J - ↑K) then red s L L' Z X * cg L' s.1 L x_1 (↑J - ↑K) else 0)) / cg K s.1 J (↑K) (↑J - ↑K) = …
  split_ifs with h
  swap; /-> h : ¬ν = μ  ⊢ (∑ x ∈ wts L, ∑ x_1 ∈ wts L', … * (0 * …)) / cg K s.1 J (↑K) (↑J - ↑K) = 0 -/ simp
  --> h : ν = μ
  --> ⊢ (∑ x ∈ wts L, ∑ x_1 ∈ wts L', … * ((if … then 1 else 0) * …)) / cg K s.1 J (↑K) (↑J - ↑K) = …
  subst h; rw [own, ← mul_div_assoc, mul_sum]; congr 1; refine sum_congr rfl fun y hy => ?_
  --> h : Orth c I sp e;  hμ : ν ∈ I;  y : ℤ;  hy : y ∈ wts L
  --> ⊢ ∑ x ∈ wts L', cg (sp ν) L J (↑J - y) y * cg (sp ν) L' K (↑K - x) x * ((if ↑J - y = ↑K - x ∧ -↑(sp ν) ≤ ↑J - y ∧ ↑J - y ≤ ↑(sp ν) then 1 else 0) * if y = x + (↑J - ↑K) then red s L L' Z X * cg L' s.1 L x (↑J - ↑K) else 0) = red s L L' Z X * (cg (sp ν) L J (↑J - y) y * cg (sp ν) L' K (↑J - y) (↑K - ↑J + y) * cg L' s.1 L (↑K - ↑J + y) (↑J - ↑K))
  rw [sum_eq_single (K - J + y : ℤ) (fun z _ h => by rw [if_neg (by omega)]; simp) fun H => by
    --> H : ↑K - ↑J + y ∉ wts L'
    --> ⊢ cg (sp ν) L J (↑J - y) y * cg (sp ν) L' K (↑K - (↑K - ↑J + y)) (↑K - ↑J + y) * ((if ↑J - y = ↑K - (↑K - ↑J + y) ∧ … then 1 else 0) * if y = ↑K - ↑J + y + (↑J - ↑K) then red s L L' Z X * cg L' s.1 L (↑K - ↑J + y) (↑J - ↑K) else 0) = 0
    rw [mem_wts] at H; rw [cg_zero (b := L') (J := K) (by omega)]; simp, show K - (K - J + y) = J - y by ring]
  --> ⊢ … * ((if ↑J - y = ↑J - y ∧ -↑(sp ν) ≤ ↑J - y ∧ ↑J - y ≤ ↑(sp ν) then 1 else 0) * if y = ↑K - ↑J + y + (↑J - ↑K) then red s L L' Z X * cg L' s.1 L (↑K - ↑J + y) (↑J - ↑K) else 0) = red s L L' Z X * (cg (sp ν) L J (↑J - y) y * cg (sp ν) L' K (↑J - y) (↑K - ↑J + y) * cg L' s.1 L (↑K - ↑J + y) (↑J - ↑K))
  split_ifs; ring; omega; rw [cg_zero (by omega)]; simp; /-> h✝¹ : ¬(↑J - y = ↑J - y ∧ -↑(sp ν) ≤ ↑J - y ∧ ↑J - y ≤ ↑(sp ν));  h✝ : ¬y = ↑K - ↑J + y + (↑J - ↑K)  ⊢ cg (sp ν) L J (↑J - y) y * cg (sp ν) L' K (↑J - y) (↑K - ↑J + y) * (0 * 0) = red s L L' Z X * (cg (sp ν) L J (↑J - y) y * cg (sp ν) L' K (↑J - y) (↑K - ↑J + y) * cg L' s.1 L (↑K - ↑J + y) (↑J - ↑K)) -/ omega
lemma red_first (h : Orth c I sp e) (hs : s ∉ c) {ν μ} (hν : ν ∈ I) (hμ : μ ∈ I) {J} (ht : Tri (sp ν) s.1 J) :
    red s J (sp μ) (cpl (sp ν) s.1 J (e ν) (xx s)) (e μ) = if ν = μ then 1 else 0 := by
  simp only [red, cpl, map_sum, LinearMap.sum_apply, map_smul, LinearMap.smul_apply, fi_prod (n := 1) hs hs (h.occ ν hν _) (h.occ μ hμ _) (occ_xx _ _) (occ_xx _ _),
    h.inner hν hμ, fi_xx_xx]
  --> ⊢ (∑ x ∈ wts s.1, cg (sp ν) s.1 J (↑J - x) x • ((if ν = μ then if ↑J - x = ↑(sp μ) ∧ -↑(sp ν) ≤ ↑J - x ∧ ↑J - x ≤ ↑(sp ν) then 1 else 0 else 0) * if x = ↑J - ↑(sp μ) ∧ -↑s.1 ≤ x ∧ x ≤ ↑s.1 then 1 else 0)) / cg (sp μ) s.1 J (↑(sp μ)) (↑J - ↑(sp μ)) = if ν = μ then 1 else 0
  split_ifs with H
  swap; /-> H : ¬ν = μ  ⊢ (∑ x ∈ wts s.1, cg (sp ν) s.1 J (↑J - x) x • (0 * …)) / … = 0 -/ simp
  --> H : ν = μ  ⊢ (∑ x ∈ wts s.1, cg (sp ν) s.1 J (↑J - x) x • ((if … then 1 else 0) * …)) / … = 1
  subst H; have := cg_top ht; unfold Tri at ht
  --> ht : J ≤ sp ν + s.1 ∧ sp ν ≤ s.1 + J ∧ s.1 ≤ sp ν + J;  hμ : ν ∈ I
  --> this : 0 < cg (sp ν) s.1 J (↑(sp ν)) (↑J - ↑(sp ν))
  --> ⊢ (∑ x ∈ wts s.1, cg (sp ν) s.1 J (↑J - x) x • ((if ↑J - x = ↑(sp ν) ∧ … then 1 else 0) * if x = ↑J - ↑(sp ν) ∧ -↑s.1 ≤ x ∧ x ≤ ↑s.1 then 1 else 0)) / cg (sp ν) s.1 J (↑(sp ν)) (↑J - ↑(sp ν)) = 1
  rw [sum_eq_single_of_mem (J - sp ν : ℤ) (mem_wts.2 (by omega)) fun y _ hy => by simp [hy], if_pos (by omega), if_pos (by omega)]; /-> ⊢ cg (sp ν) s.1 J (↑J - (↑J - ↑(sp ν))) (↑J - ↑(sp ν)) • (1 * 1) / cg (sp ν) s.1 J (↑(sp ν)) (↑J - ↑(sp ν)) = 1 -/ simp [this.ne']
lemma red_gram (h : IsBasis c I sp e) (hT : Orth (s ::ₘ c) I' L T) {p q} (hp : p ∈ I') (hq : q ∈ I') {J} (ht : Tri (L p) s.1 J) :
    red s J (L q) (cpl (L p) s.1 J (T p) (xx s)) (T q) = (if p = q then 1 else 0) +
      ∑ ν ∈ I, red s (L p) (sp ν) (T p) (e ν) * red s (L q) (sp ν) (T q) (e ν) * sw (sp ν) s.1 s.1 J (L p) (L q) := by
  have e1 : ∀ y : ℤ, fi (T p (J - y)) (dx s y (T q (L q)) * xx s (J - L q)) = ∑ ν ∈ I, red s (L p) (sp ν) (T p) (e ν) * red s (L q) (sp ν) (T q) (e ν) *
      (cg (sp ν) s.1 (L q) (L q - y) y * cg (sp ν) s.1 (L p) (L q - y) (J - L q)) := by
    intro y; rw [h.dx_eq (hT.mu q hq) (hT.occ q hq), sum_mul, map_sum]; refine sum_congr rfl fun ν hν => ?_
    --> y : ℤ;  ν : ι;  hν : ν ∈ I
    --> ⊢ (fi (T p (↑J - y))) ((red s (L q) (sp ν) (T q) (e ν) * cg (sp ν) s.1 (L q) (↑(L q) - y) y) • e ν (↑(L q) - y) * xx s (↑J - ↑(L q))) = …
    rw [smul_mul_assoc, map_smul, fi_red (hT.mu p hp) (h.mu ν hν), if_pos (by ring), smul_eq_mul]; /-> ⊢ red s (L q) (sp ν) (T q) (e ν) * cg (sp ν) s.1 (L q) (↑(L q) - y) y * (red s (L p) (sp ν) (T p) (e ν) * …) = red s (L p) (sp ν) (T p) (e ν) * red s (L q) (sp ν) (T q) (e ν) * (cg (sp ν) s.1 (L q) (↑(L q) - y) y * cg (sp ν) s.1 (L p) (↑(L q) - y) (↑J - ↑(L q))) -/ ring
  rw [red]
  --> ⊢ (fi (cpl (L p) s.1 J (T p) (xx s) ↑J)) (T q ↑(L q) * xx s (↑J - ↑(L q))) / cg (L q) s.1 J (↑(L q)) (↑J - ↑(L q)) = …
  simp only [cpl, map_sum, LinearMap.sum_apply, map_smul, LinearMap.smul_apply, fi_xx, dx_mul, map_add, e1, smul_eq_mul, mul_add, sum_add_distrib, add_div]
  rw [add_comm]; congr 1
  --> ⊢ (∑ x ∈ wts s.1, cg (L p) s.1 J (↑J - x) x * (fi (T p (↑J - x))) (T q ↑(L q) * (dx s x) (xx s (↑J - ↑(L q))))) / … = if p = q then 1 else 0
  · simp only [dx_xx, mul_ite, mul_one, mul_zero, apply_ite (fi _), map_zero, hT.inner hp hq]
    --> ⊢ (∑ x ∈ wts s.1, if True ∧ x = ↑J - ↑(L q) ∧ -↑s.1 ≤ x ∧ x ≤ ↑s.1 then if p = q then if ↑J - x = ↑(L q) ∧ -↑(L p) ≤ ↑J - x ∧ ↑J - x ≤ ↑(L p) then cg (L p) s.1 J (↑J - x) x else 0 else 0 else 0) / … = if p = q then 1 else 0
    split_ifs with H
    swap; /-> H : ¬p = q  ⊢ (∑ x ∈ wts s.1, if … then 0 else 0) / … = 0 -/ simp
    --> H : p = q  ⊢ (∑ x ∈ wts s.1, if … then … else 0) / … = 1
    subst H; have := cg_top ht; unfold Tri at ht
    --> ht : J ≤ L p + s.1 ∧ L p ≤ s.1 + J ∧ s.1 ≤ L p + J;  hq : p ∈ I'
    --> e1 : ∀ (y : ℤ), (fi (T p (↑J - y))) ((dx s y) (T p ↑(L p)) * xx s (↑J - ↑(L p))) = ∑ ν ∈ I, red s (L p) (sp ν) (T p) (e ν) * red s (L p) (sp ν) (T p) (e ν) * (cg (sp ν) s.1 (L p) (↑(L p) - y) y * cg (sp ν) s.1 (L p) (↑(L p) - y) (↑J - ↑(L p)))
    --> this : 0 < cg (L p) s.1 J (↑(L p)) (↑J - ↑(L p))
    --> ⊢ (∑ x ∈ wts s.1, if True ∧ x = ↑J - ↑(L p) ∧ -↑s.1 ≤ x ∧ x ≤ ↑s.1 then if ↑J - x = ↑(L p) ∧ -↑(L p) ≤ ↑J - x ∧ ↑J - x ≤ ↑(L p) then cg (L p) s.1 J (↑J - x) x else 0 else 0) / cg (L p) s.1 J (↑(L p)) (↑J - ↑(L p)) = 1
    rw [sum_eq_single_of_mem (J - L p : ℤ) (mem_wts.2 (by omega)) fun y _ hy => by simp [hy], if_pos ⟨trivial, by omega⟩, if_pos (by omega)]; /-> ⊢ cg (L p) s.1 J (↑J - (↑J - ↑(L p))) (↑J - ↑(L p)) / cg (L p) s.1 J (↑(L p)) (↑J - ↑(L p)) = 1 -/ simp [this.ne']
  --> ⊢ (∑ x ∈ wts s.1, cg (L p) s.1 J (↑J - x) x * ∑ ν ∈ I, … * (cg (sp ν) s.1 (L q) (↑(L q) - x) x * cg (sp ν) s.1 (L p) (↑(L q) - x) (↑J - ↑(L q)))) / cg (L q) s.1 J (↑(L q)) (↑J - ↑(L q)) = ∑ ν ∈ I, red s (L p) (sp ν) (T p) (e ν) * red s (L q) (sp ν) (T q) (e ν) * sw (sp ν) s.1 s.1 J (L p) (L q)
  · simp only [sw, ← mul_div_assoc, ← sum_div, mul_sum]; rw [sum_comm]; congr 1
    exact sum_congr rfl fun _ _ => sum_congr rfl fun _ _ => by ring
end

lemma occ_sym (s : Shell) (n : ℕ) : Occ (.replicate n s) ≤ .span ℝ (Set.range fun z : Sym (wts s.1) n => (z.1.map fun m => xx s m.1).prod) := by
  induction n with
  --> ⊢ Occ (Multiset.replicate 0 s) ≤ Submodule.span ℝ (Set.range fun z => (Multiset.map (fun m => xx s ↑m) ↑z).prod)
  | zero => intro p hp; obtain ⟨c, rfl⟩ := occ_zero hp; /-> c : ℝ;  hp : c • 1 ∈ Occ (Multiset.replicate 0 s)  ⊢ c • 1 ∈ Submodule.span ℝ (Set.range fun z => (Multiset.map (fun m => xx s ↑m) ↑z).prod) -/ exact Submodule.smul_mem _ _ (Submodule.subset_span ⟨Sym.nil, rfl⟩)
  | succ n ih =>
    --> ih : Occ (Multiset.replicate n s) ≤ Submodule.span ℝ (Set.range fun z => (Multiset.map (fun m => xx s ↑m) ↑z).prod)
    --> ⊢ Occ (Multiset.replicate (n + 1) s) ≤ …
    refine occ_ind (s := s) (c := .replicate n s) _ fun p hp m => ?_
    --> p : Ply;  hp : p ∈ Occ (Multiset.replicate n s);  m : ℤ
    --> ⊢ p * xx s m ∈ Submodule.span ℝ (Set.range fun z => (Multiset.map (fun m => xx s ↑m) ↑z).prod)
    by_cases hm : -s.1 ≤ m ∧ m ≤ s.1
    swap; /-> hm : ¬(-↑s.1 ≤ m ∧ m ≤ ↑s.1) -/ simp [(mu_xx s).supp m hm]
    --> hm : -↑s.1 ≤ m ∧ m ≤ ↑s.1
    refine Submodule.span_mono ?_ (Submodule.apply_mem_span_image_of_mem_span (LinearMap.mulRight ℝ (xx s m)) (ih hp))
    --> ⊢ (⇑(LinearMap.mulRight ℝ (xx s m)) '' Set.range …) ⊆ Set.range fun z => (Multiset.map (fun m => xx s ↑m) ↑z).prod
    rintro _ ⟨_, ⟨z, rfl⟩, rfl⟩; /-> z : Sym (↥(wts s.1)) n  ⊢ (LinearMap.mulRight ℝ (xx s m)) ((fun z => …) z) ∈ … -/ exact ⟨Sym.cons ⟨m, mem_wts.2 hm⟩ z, by simp only [Sym.cons, Multiset.map_cons, Multiset.prod_cons, LinearMap.mulRight_apply, mul_comm]⟩

/-- One more phonon in a shell: Gram-Schmidt on the coupled multiplets. -/
lemma next_level {s : Shell} {m n n' : ℕ} {L L' piv : ℕ → ℕ} {T' : ℕ → ℤ → Ply} (B : IsBasis (.replicate m s) (range n') L' T')
    (num cfp : ℕ → ℕ → ℝ) (hp : ∀ ν < n, piv ν < n' ∧ 0 < cfp ν (piv ν))
    (hnum : ∀ ν < n, ∀ q < n', num ν q = red s (L ν) (L' q) (cpl (L' (piv ν)) s.1 (L ν) (T' (piv ν)) (xx s)) (T' q) -
      ∑ μ ∈ range ν, if L μ = L ν then cfp μ (piv ν) * cfp μ q else 0)
    (hcfp : ∀ ν < n, ∀ q < n', cfp ν q = if Tri (L' q) s.1 (L ν) then num ν q / √(num ν (piv ν)) else 0)
    (hc : (2 * s.1 + m + 1).choose (m + 1) ≤ ∑ ν ∈ range n, (2 * L ν + 1)) :
    ∃ T, IsBasis (.replicate (m + 1) s) (range n) L T ∧ ∀ ν < n, ∀ q < n', red s (L ν) (L' q) (T ν) (T' q) = cfp ν q := by
  have fc : ∀ {J Z}, Mu J Z → ∀ q < n', fi (Z J) (cpl (L' q) s.1 J (T' q) (xx s) J) = red s J (L' q) Z (T' q) := by
    intro J Z hZ q hq
    --> J : ℕ;  Z : ℤ → Ply;  hZ : Mu J Z;  q : ℕ;  hq : q < n'
    simp only [cpl, map_sum, map_smul, fi_red hZ (B.mu q (mem_range.2 hq)), sub_add_cancel, if_true, smul_eq_mul, mul_left_comm _ (red _ _ _ _ _), ← mul_sum]
    --> ⊢ red s J (L' q) Z (T' q) * ∑ i ∈ wts s.1, cg (L' q) s.1 J (↑J - i) i * cg (L' q) s.1 J (↑J - i) i = red s J (L' q) Z (T' q)
    by_cases ht : Tri (L' q) s.1 J; rw [cg_norm ht, mul_one]; /-> ht : ¬Tri (L' q) s.1 J -/ rw [red_tri ht, zero_mul]
  suffices H : ∀ k ≤ n, ∃ T, Orth (.replicate (m + 1) s) (range k) L T ∧ ∀ ν < k, ∀ q < n', red s (L ν) (L' q) (T ν) (T' q) = cfp ν q by
    --> H : ∀ k ≤ n, ∃ T, Orth (Multiset.replicate (m + 1) s) (range k) L T ∧ ∀ ν < k, ∀ q < n', red s (L ν) (L' q) (T ν) (T' q) = cfp ν q
    obtain ⟨T, h1, h2⟩ := H n le_rfl
    --> T : ℕ → ℤ → Ply;  h1 : Orth (Multiset.replicate (m + 1) s) (range n) L T
    --> h2 : ∀ ν < n, ∀ q < n', red s (L ν) (L' q) (T ν) (T' q) = cfp ν q
    refine ⟨T, h1.complete _ (occ_sym s (m + 1)) (le_of_eq_of_le ?_ hc), h2⟩
    --> ⊢ Fintype.card (Sym (↥(wts s.1)) (m + 1)) = (2 * s.1 + m + 1).choose (m + 1)
    rw [Sym.card_sym_eq_choose, Fintype.card_coe, card_wts]; congr 1; /-> ⊢ 2 * s.1 + 1 + (m + 1) - 1 = 2 * s.1 + m + 1 -/ omega
  intro k; induction k with
  --> ⊢ 0 ≤ n → ∃ T, Orth (Multiset.replicate (m + 1) s) (range 0) L T ∧ ∀ ν < 0, …
  | zero => exact fun _ => ⟨0, by constructor <;> simp, by simp⟩
  | succ k ih =>
    --> k : ℕ
    --> ih : k ≤ n → ∃ T, Orth (Multiset.replicate (m + 1) s) (range k) L T ∧ ∀ ν < k, ∀ q < n', red s (L ν) (L' q) (T ν) (T' q) = cfp ν q
    --> ⊢ k + 1 ≤ n → ∃ T, Orth (Multiset.replicate (m + 1) s) (range (k + 1)) L T ∧ ∀ ν < k + 1, …
    intro hk; obtain ⟨T, O, hr⟩ := ih (by omega); obtain ⟨p1, p2⟩ := hp k hk
    --> hk : k + 1 ≤ n;  T : ℕ → ℤ → Ply;  O : Orth (Multiset.replicate (m + 1) s) (range k) L T
    --> hr : ∀ ν < k, ∀ q < n', red s (L ν) (L' q) (T ν) (T' q) = cfp ν q;  p1 : piv k < n'
    --> p2 : 0 < cfp k (piv k)
    have pos : 0 < num k (piv k) := by
      rw [hcfp k hk _ p1] at p2; by_contra! h; /-> p2 : 0 < if Tri (L' (piv k)) s.1 (L k) then num k (piv k) / √(num k (piv k)) else 0;  h : num k (piv k) ≤ 0  ⊢ False -/ simp [Real.sqrt_eq_zero_of_nonpos h] at p2
    set v := cpl (L' (piv k)) s.1 (L k) (T' (piv k)) (xx s) with hv
    have mv : Mu (L k) v := mu_cpl (B.mu _ (mem_range.2 p1)) (mu_xx s) _
    let S := (range k).filter (L · = L k)
    have mS : ∀ μ ∈ S, Mu (L k) (T μ) := fun μ h => (mem_filter.1 h).2 ▸ O.mu μ (mem_filter.1 h).1
    obtain ⟨Z, hZ⟩ : ∃ Z : ℤ → Ply, ∀ M, Z M = (√(num k (piv k)))⁻¹ • (v M - ∑ μ ∈ S, cfp μ (piv k) • T μ M) := ⟨_, fun _ => rfl⟩
    have mZ : Mu (L k) Z := by
      refine ⟨fun M h => ?_, fun M => ?_, fun M => ?_⟩
      --> M : ℤ;  h : ¬(-↑(L k) ≤ M ∧ M ≤ ↑(L k))  ⊢ Z M = 0
      · rw [hZ, mv.supp M h, sum_eq_zero fun μ hμ => by rw [(mS μ hμ).supp M h, smul_zero]]; /-> ⊢ (√(num k (piv k)))⁻¹ • (0 - 0) = 0 -/ simp
      --> M : ℤ  ⊢ Lp (Z M) = lam (L k) M • Z (M + 1)
      · rw [hZ, hZ, map_smul, smul_comm, map_sub, mv.up, map_sum, smul_sub (lam _ _), smul_sum]; congr 2
        --> ⊢ ∑ x ∈ S, Lp (cfp x (piv k) • T x M) = ∑ x ∈ S, lam (L k) M • cfp x (piv k) • T x (M + 1)
        exact sum_congr rfl fun μ hμ => by rw [map_smul, (mS μ hμ).up, smul_comm]
      --> M : ℤ  ⊢ Lm (Z M) = lam (L k) (M - 1) • Z (M - 1)
      · rw [hZ, hZ, map_smul, smul_comm, map_sub, mv.dn, map_sum, smul_sub (lam _ _), smul_sum]; congr 2
        --> ⊢ ∑ x ∈ S, Lm (cfp x (piv k) • T x M) = ∑ x ∈ S, lam (L k) (M - 1) • cfp x (piv k) • T x (M - 1)
        exact sum_congr rfl fun μ hμ => by rw [map_smul, (mS μ hμ).dn, smul_comm]
    have oZ : ∀ M, Z M ∈ Occ (.replicate (m + 1) s) := fun M => hZ M ▸ Submodule.smul_mem _ _ (sub_mem
      (Multiset.replicate_add m 1 s ▸ occ_cpl (B.occ _ (mem_range.2 p1)) (occ_xx s) _ _ _ _) (sum_mem fun μ h => Submodule.smul_mem _ _ (O.occ μ (mem_filter.1 h).1 M)))
    have fZ : ∀ w, fi (Z (L k)) w = (fi (v (L k)) w - ∑ μ ∈ S, cfp μ (piv k) * fi (T μ (L k)) w) / √(num k (piv k)) := fun w => by simp [hZ, div_eq_inv_mul]
    have rZ : ∀ q < n', red s (L k) (L' q) Z (T' q) = num k q / √(num k (piv k)) := by
      intro q hq; rw [red, fZ, div_right_comm, hnum k hk q hq, sub_div, sum_div, ← sum_filter]; congr 2
      --> q : ℕ;  hq : q < n'
      --> ⊢ ∑ i ∈ S, cfp i (piv k) * (fi (T i ↑(L k))) (T' q ↑(L' q) * xx s (↑(L k) - ↑(L' q))) / cg (L' q) s.1 (L k) (↑(L' q)) (↑(L k) - ↑(L' q)) = ∑ a ∈ range k with L a = L k, cfp a (piv k) * cfp a q
      refine sum_congr rfl fun μ h => ?_
      --> μ : ℕ;  h : μ ∈ {a ∈ range k | L a = L k}
      --> ⊢ cfp μ (piv k) * (fi (T μ ↑(L k))) … / … = cfp μ (piv k) * cfp μ q
      rw [← hr μ (mem_range.1 (mem_filter.1 h).1) q hq, (mem_filter.1 h).2, red, mul_div_assoc]
    have o1 : ∀ μ ∈ S, fi (Z (L k)) (T μ (L k)) = 0 := by
      intro μ h; obtain ⟨h1, h2⟩ := mem_filter.1 h
      --> μ : ℕ;  h : μ ∈ S;  h1 : μ ∈ range k;  h2 : L μ = L k
      rw [fZ, fi_comm, hv, fc (mS μ h) _ p1, sum_eq_single_of_mem μ h fun ν hν hne => by simp [O.inner (mem_filter.1 hν).1 h1, hne], ← h2,
        hr μ (mem_range.1 h1) _ p1, O.inner h1 h1]; /-> ⊢ (cfp μ (piv k) - cfp μ (piv k) * if μ = μ then if ↑(L μ) = ↑(L μ) ∧ -↑(L μ) ≤ ↑(L μ) ∧ ↑(L μ) ≤ ↑(L μ) then 1 else 0 else 0) / √(num k (piv k)) = 0 -/ simp
    have o2 : fi (Z (L k)) (Z (L k)) = 1 := by
      rw [fZ, sum_eq_zero fun μ h => by rw [fi_comm, o1 μ h, mul_zero], fi_comm, hv, fc mZ _ p1, rZ _ p1, sub_zero, div_div, Real.mul_self_sqrt pos.le, div_self pos.ne']
    have cs : ∀ ν ∈ range (k + 1), ν ≠ k → ν ∈ range k := by simp; /-> ⊢ ∀ ν ≤ k, ¬ν = k → ν < k -/ omega
    refine ⟨fun ν => if ν = k then Z else T ν, ⟨fun ν h => ?_, fun ν h => ?_, fun ν h μ h' e => ?_⟩, fun ν h q hq => ?_⟩
    --> ν : ℕ;  h : ν ∈ range (k + 1)  ⊢ Mu (L ν) (if ν = k then Z else T ν)
    · split_ifs with e; /-> e : ν = k  ⊢ Mu (L ν) Z -/ exacts [e ▸ mZ, O.mu ν (cs ν h e)]
    --> ν : ℕ;  h : ν ∈ range (k + 1)
    --> ⊢ ∀ (M : ℤ), (if ν = k then Z else T ν) M ∈ Occ (Multiset.replicate (m + 1) s)
    · split_ifs with e; /-> e : ν = k  ⊢ ∀ (M : ℤ), Z M ∈ Occ (Multiset.replicate (m + 1) s) -/ exacts [oZ, O.occ ν (cs ν h e)]
    --> ν : ℕ;  h : ν ∈ range (k + 1);  μ : ℕ;  h' : μ ∈ range (k + 1);  e : L ν = L μ
    --> ⊢ (fi ((if ν = k then Z else T ν) ↑(L ν))) ((if μ = k then Z else T μ) ↑(L ν)) = if ν = μ then 1 else 0
    · by_cases a : ν = k <;> by_cases b : μ = k
      --> a : ν = k;  b : μ = k
      · simpa [a, b]
      --> a : ν = k;  b : ¬μ = k
      · simpa [a, b, Ne.symm b] using o1 μ (mem_filter.2 ⟨cs μ h' b, by rw [← e, a]⟩)
      --> a : ¬ν = k;  b : μ = k
      · rw [fi_comm, e]; /-> ⊢ (fi ((if μ = k then Z else T μ) ↑(L μ))) ((if ν = k then Z else T ν) ↑(L μ)) = if ν = μ then 1 else 0 -/ simpa [a, b] using o1 ν (mem_filter.2 ⟨cs ν h a, by rw [e, b]⟩)
      --> a : ¬ν = k;  b : ¬μ = k
      · simpa [a, b] using O.orth ν (cs ν h a) μ (cs μ h' b) e
    --> ν : ℕ;  h : ν < k + 1;  q : ℕ;  hq : q < n'
    --> ⊢ red s (L ν) (L' q) ((fun ν => if ν = k then Z else T ν) ν) (T' q) = cfp ν q
    · beta_reduce; split_ifs with e
      --> e : ν = k  ⊢ red s (L ν) (L' q) Z (T' q) = cfp ν q
      · rw [e, hcfp k hk q hq]; split_ifs with ht; /-> ht : Tri (L' q) s.1 (L k)  ⊢ red s (L k) (L' q) Z (T' q) = num k q / √(num k (piv k)) -/ exacts [rZ q hq, red_tri ht _ _]
      --> e : ¬ν = k  ⊢ red s (L ν) (L' q) (T ν) (T' q) = cfp ν q
      · exact hr ν (by omega) q hq
end Pol
end

/-! The operators of the displaced Hamiltonian in spherical components, and finite sets of phonon modes. -/
noncomputable section
namespace Pol
open scoped RealInnerProductSpace
open Finset

structure Base (H : Type) [NormedAddCommGroup H] [InnerProductSpace ℝ H] extends Grading H where
  P : ℤ → H →ₗ[ℝ] H
  A : ℤ → H →ₗ[ℝ] H
  G : ℤ → H →ₗ[ℝ] H
  vac : H
  P_adj : ∀ q x y, ⟪P q x, y⟫ = sg q * ⟪x, P (-q) y⟫
  A_adj : ∀ q x y, ⟪A q x, y⟫ = sg q * ⟪x, G (-q) y⟫
  P_fn : ∀ q w x, P q (fn w x) = fn w (P q x)
  P_vac : ∀ q, P q vac = 0
  norm_vac : ‖vac‖ = 1
  fn_vac : ∀ w, fn w vac = w 0 • vac
variable {H : Type} [NormedAddCommGroup H] [InnerProductSpace ℝ H]
namespace Base
variable (B : Base H)
def K (q : ℤ) : H →ₗ[ℝ] H := B.P q + (2 : ℝ) • B.A q
def llp (x : H) : ℝ := B.Q (fun n => n) x + ∑ q ∈ wts 1, (‖B.K q x‖ ^ 2 / 2 - ‖B.A q x‖ ^ 2 + ⟪B.G q x, B.A q x⟫)
def size (x : H) : ℝ := ∑ q ∈ wts 1, ‖B.P q x‖ ^ 2 + B.Q (fun n => n) x + ‖x‖ ^ 2
lemma size_nonneg (x : H) : 0 ≤ B.size x := by
  have := B.Q_nonneg (w := fun n => n) (fun n => n.cast_nonneg) x; unfold size; /-> this : 0 ≤ B.Q (fun n => ↑n) x  ⊢ 0 ≤ ∑ q ∈ wts 1, ‖(B.P q) x‖ ^ 2 + B.Q (fun n => ↑n) x + ‖x‖ ^ 2 -/ positivity
end Base
lemma sum_wts_one {V : Type} [AddCommMonoid V] (f : ℤ → V) : ∑ q ∈ wts 1, f q = f (-1) + f 0 + f 1 := by
  rw [show wts 1 = {-1, 0, 1} by decide]; /-> ⊢ ∑ q ∈ {-1, 0, 1}, f q = f (-1) + f 0 + f 1 -/ simp [add_assoc]
lemma sum_wts {V : Type} [AddCommMonoid V] (l : ℕ) (f : ℤ → V) : ∑ q ∈ wts l, f q = ∑ u ∈ range (2 * l + 1), f (u - l) :=
  sum_nbij' (fun q => (q + l).toNat) (fun u => u - l) (by simp [mem_wts]; omega) (by simp [mem_wts]; omega) (by simp [mem_wts]; omega) (by simp)
    fun q hq => by rw [mem_wts] at hq; congr 1; /-> hq : -↑l ≤ q ∧ q ≤ ↑l  ⊢ q = ↑(q + ↑l).toNat - ↑l -/ omega
lemma sum_wts_neg {V : Type} [AddCommMonoid V] (l : ℕ) (f : ℤ → V) : ∑ q ∈ wts l, f q = ∑ q ∈ wts l, f (-q) :=
  sum_equiv (Equiv.neg ℤ) (by simp [mem_wts]; omega) (by simp)
def shells (L : ℕ) (n : ℕ → ℕ) : Finset Shell := ((range L).sigma fun l => range (n l)).map (Equiv.sigmaEquivProd ℕ ℕ).toEmbedding
lemma mem_shells {L n} {s : Shell} : s ∈ shells L n ↔ s.1 < L ∧ s.2 < n s.1 := by simp [shells, mem_map_equiv]
lemma sum_shells {V : Type} [AddCommMonoid V] (L n) (f : Shell → V) : ∑ s ∈ shells L n, f s = ∑ l ∈ range L, ∑ i ∈ range (n l), f (l, i) := by
  rw [shells, sum_map, sum_sigma]; /-> ⊢ ∑ a ∈ range L, ∑ s ∈ range (n a), f ((Equiv.sigmaEquivProd ℕ ℕ).toEmbedding ⟨a, s⟩) = … -/ rfl

structure Modes (B : Base H) (Sh : Finset Shell) (inn : Shell → Prop) (d : Shell → Shell → ℝ) (Av : Shell → ℝ) where
  cr : Shell → ℤ → H →ₗ[ℝ] H
  an : Shell → ℤ → H →ₗ[ℝ] H
  adj : ∀ s m x y, ⟪cr s m x, y⟫ = ⟪x, an s m y⟫
  ccr : ∀ s ∈ Sh, ∀ m t n x, an s m (cr t n x) = cr t n (an s m x) + if s = t ∧ m = n ∧ -s.1 ≤ m ∧ m ≤ s.1 then x else 0
  cr_comm : ∀ s m t n x, cr s m (cr t n x) = cr t n (cr s m x)
  cr_zero : ∀ (s : Shell) (m : ℤ), ¬(-s.1 ≤ m ∧ m ≤ s.1) → cr s m = 0
  an_fn : ∀ s m w x, an s m (B.fn w x) = B.fn (fun n => w (n + 1)) (an s m x)
  P_cr : ∀ t ∈ Sh, inn t → ∀ m q x, B.P q (cr t m x) = cr t m (B.P q x) + ∑ s ∈ Sh, (d s t * cg t.1 1 s.1 m q) • cr s (m + q) x
  Av_zero : ∀ s, s.1 ≠ 1 → Av s = 0
  G_eq : ∀ q x, B.G q x = ∑ s ∈ Sh, Av s • cr s q x
namespace Modes
variable {B : Base H} {Sh : Finset Shell} {inn : Shell → Prop} {d : Shell → Shell → ℝ} {Av : Shell → ℝ} (O : Modes B Sh inn d Av)
lemma adj' (s m x y) : ⟪x, O.cr s m y⟫ = ⟪O.an s m x, y⟫ := by rw [real_inner_comm, O.adj, real_inner_comm]
lemma an_comm (s m t n x) : O.an s m (O.an t n x) = O.an t n (O.an s m x) := ext_inner_left ℝ fun y => by simp only [← O.adj, O.cr_comm s m t n]
lemma fn_cr (s m w x) : B.fn w (O.cr s m x) = O.cr s m (B.fn (fun n => w (n + 1)) x) :=
  ext_inner_right ℝ fun y => by simp only [O.adj, B.fn_adj, O.an_fn]
lemma an_vac (s m) : O.an s m B.vac = 0 := by simpa [B.fn_vac, B.fn_const] using O.an_fn s m (fun n => if n = 0 then 1 else 0) B.vac
lemma A_eq (q x) : B.A q x = ∑ s ∈ Sh, (sg q * Av s) • O.an s (-q) x := ext_inner_right ℝ fun y => by
  --> ⊢ ⟪(B.A q) x, y⟫ = ⟪∑ s ∈ Sh, (sg q * Av s) • (O.an s (-q)) x, y⟫
  simp only [B.A_adj, O.G_eq, inner_sum, sum_inner, real_inner_smul_left, real_inner_smul_right, O.adj', mul_sum, mul_assoc]
lemma bessel {ι} [DecidableEq ι] (I : Finset ι) (s : ι → Shell) (m : ι → ℤ) (hs : ∀ i ∈ I, s i ∈ Sh) (hi : ∀ i ∈ I, ∀ j ∈ I, s i = s j → m i = m j → i = j)
    (w : ℕ → ℝ) (hw : ∀ n, 0 ≤ w (n + 1)) (x : H) : ∑ i ∈ I, B.Q (fun n => w (n + 1)) (O.an (s i) (m i) x) ≤ B.Q (fun n => n * w n) x := by
  rw [← sum_attach, ← one_mul (B.Q _ x)]
  --> ⊢ ∑ x_1 ∈ I.attach, B.Q (fun n => w (n + 1)) ((O.an (s ↑x_1) (m ↑x_1)) x) ≤ 1 * B.Q (fun n => ↑n * w n) x
  refine B.bessel I.attach (fun i => O.cr (s i) (m i)) (fun i => O.an (s i) (m i)) (fun i => if -(s i).1 ≤ m i ∧ m i ≤ (s i).1 then 1 else 0) 1 zero_le_one
    (fun i => by split_ifs <;> simp) (fun i => O.adj _ _) (fun i j x => ?_) (fun i j => O.an_comm _ _ _ _) (fun i => O.an_fn _ _) w hw x
  --> i j : ↥I
  --> ⊢ (O.an (s ↑i) (m ↑i)) ((O.cr (s ↑j) (m ↑j)) x) = (O.cr (s ↑j) (m ↑j)) ((O.an (s ↑i) (m ↑i)) x) + if i = j then (if -↑(s ↑i).1 ≤ m ↑i ∧ m ↑i ≤ ↑(s ↑i).1 then 1 else 0) • x else 0
  rw [O.ccr _ (hs i i.2)]; congr 1
  --> ⊢ (if s ↑i = s ↑j ∧ m ↑i = m ↑j ∧ … then x else 0) = if i = j then (if -↑(s ↑i).1 ≤ m ↑i ∧ m ↑i ≤ ↑(s ↑i).1 then 1 else 0) • x else 0
  by_cases h : i = j; simp [h]; /-> h : ¬i = j -/ rw [if_neg h, if_neg fun e => h (Subtype.ext (hi i i.2 j j.2 e.1 e.2.1))]
lemma create_le (w : ℕ → ℝ) (hw : ∀ n, 0 ≤ w n) (Z : Shell → ℤ → H) :
    B.Q w (∑ s ∈ Sh, ∑ m ∈ wts s.1, O.cr s m (Z s m)) ≤ ∑ s ∈ Sh, ∑ m ∈ wts s.1, B.Q (fun n => (n + 1) * w (n + 1)) (Z s m) := by
  generalize hz : ∑ s ∈ Sh, ∑ m ∈ wts s.1, O.cr s m (Z s m) = z
  --> z : H;  hz : ∑ s ∈ Sh, ∑ m ∈ wts s.1, (O.cr s m) (Z s m) = z
  --> ⊢ B.Q w z ≤ ∑ s ∈ Sh, ∑ m ∈ wts s.1, B.Q (fun n => (↑n + 1) * w (n + 1)) (Z s m)
  have h1 := O.bessel (Sh.sigma fun s => wts s.1) (·.1) (·.2) (fun i h => (mem_sigma.1 h).1) (fun i _ j _ a b => Sigma.ext a (heq_of_eq b))
    (fun n => w n / n) (fun n => div_nonneg (hw _) (by positivity)) z
  --> h1 : ∑ i ∈ Sh.sigma fun s => wts s.1, B.Q (fun n => w (n + 1) / ↑(n + 1)) ((O.an i.fst i.snd) z) ≤ B.Q (fun n => ↑n * (w n / ↑n)) z
  have h2 := B.Q_mono (v := fun n => n * (w n / n)) (w := w) (fun n => by by_cases h : n = 0; simp [h, hw]; exact (mul_div_cancel₀ _ (by simpa)).le) z
  --> h2 : B.Q (fun n => ↑n * (w n / ↑n)) z ≤ B.Q w z
  have h3 : B.Q w z = ∑ s ∈ Sh, ∑ m ∈ wts s.1, ⟪Z s m, B.fn (fun n => w (n + 1)) (O.an s m z)⟫ := by
    simp only [← O.an_fn, ← O.adj, ← sum_inner, hz, Grading.Q]
  have h4 : ∀ x y, 2 * ⟪x, B.fn (fun n => w (n + 1)) y⟫ ≤ B.Q (fun n => (n + 1) * w (n + 1)) x + B.Q (fun n => w (n + 1) / (n + 1 : ℕ)) y := by
    intro x y
    --> x y : H
    have := B.Q_nonneg (w := fun n => w (n + 1) / (n + 1 : ℕ)) (fun n => div_nonneg (hw _) (by positivity)) (B.fn (fun n => n + 1) x - y)
    --> this : 0 ≤ B.Q (fun n => w (n + 1) / ↑(n + 1)) ((B.fn fun n => ↑n + 1) x - y)
    simp only [Grading.Q, map_sub, inner_sub_left, inner_sub_right, B.fn_adj, B.fn_fn, Nat.cast_succ, fun (n : ℕ) a => div_mul_cancel₀ a (Nat.cast_add_one_ne_zero (R := ℝ) n),
      fun (n : ℕ) a => mul_div_cancel₀ a (Nat.cast_add_one_ne_zero (R := ℝ) n)] at this ⊢
    --> this : 0 ≤ ⟪x, (B.fn fun n => (↑n + 1) * w (n + 1)) x⟫ - ⟪y, (B.fn fun n => w (n + 1)) x⟫ - (⟪x, (B.fn fun n => w (n + 1)) y⟫ - ⟪y, (B.fn fun n => w (n + 1) / (↑n + 1)) y⟫)
    --> ⊢ … ≤ ⟪x, (B.fn fun n => (↑n + 1) * w (n + 1)) x⟫ + ⟪y, (B.fn fun n => w (n + 1) / (↑n + 1)) y⟫
    rw [← B.fn_adj _ y x, real_inner_comm x (B.fn _ y)] at this; /-> this : 0 ≤ … - ⟪x, (B.fn fun n => w (n + 1)) y⟫ - … -/ linarith
  have h5 := sum_le_sum fun s (_ : s ∈ Sh) => sum_le_sum fun m (_ : m ∈ wts s.1) => h4 (Z s m) (O.an s m z)
  --> h5 : ∑ i ∈ Sh, ∑ i_1 ∈ wts i.1, 2 * ⟪Z i i_1, (B.fn fun n => w (n + 1)) ((O.an i i_1) z)⟫ ≤ ∑ i ∈ Sh, ∑ i_1 ∈ wts i.1, (B.Q (fun n => (↑n + 1) * w (n + 1)) (Z i i_1) + B.Q (fun n => w (n + 1) / ↑(n + 1)) ((O.an i i_1) z))
  simp only [← mul_sum, sum_add_distrib] at h5; rw [sum_sigma] at h1; /-> h1 : ∑ a ∈ Sh, ∑ s ∈ wts a.1, B.Q (fun n => w (n + 1) / ↑(n + 1)) ((O.an ⟨a, s⟩.fst ⟨a, s⟩.snd) z) ≤ B.Q (fun n => ↑n * (w n / ↑n)) z;  h5 : 2 * ∑ i ∈ Sh, ∑ i_1 ∈ wts i.1, … ≤ ∑ x ∈ Sh, ∑ x_1 ∈ wts x.1, B.Q (fun n => (↑n + 1) * w (n + 1)) (Z x x_1) + ∑ x ∈ Sh, ∑ x_1 ∈ wts x.1, B.Q (fun n => w (n + 1) / ↑(n + 1)) ((O.an x x_1) z) -/ linarith

/-- Polynomials in the creation operators, applied to the vacuum. -/
lemma exists_emb : ∃ ι : Ply →ₗ[ℝ] H, ι 1 = B.vac ∧ ∀ p s m, ι (p * xx s m) = O.cr s m (ι p) := by
  let S := Algebra.adjoin ℝ (Set.range fun i : Shell × ℤ => (O.cr i.1 i.2 : Module.End ℝ H))
  have hS : ∀ a b : S, a * b = b * a := fun a b => Subtype.ext <| Algebra.commute_of_mem_adjoin_of_forall_mem_commute b.2 (by
    --> a b : ↥S  ⊢ ∀ b ∈ Set.range fun i => O.cr i.1 i.2, Commute (↑a) b
    rintro _ ⟨i, rfl⟩; refine (Algebra.commute_of_mem_adjoin_of_forall_mem_commute a.2 ?_).symm
    --> i : Shell × ℤ  ⊢ ∀ b ∈ Set.range fun i => O.cr i.1 i.2, Commute ((fun i => O.cr i.1 i.2) i) b
    rintro _ ⟨j, rfl⟩; /-> j : Shell × ℤ  ⊢ Commute ((fun i => O.cr i.1 i.2) i) ((fun i => O.cr i.1 i.2) j) -/ exact LinearMap.ext (O.cr_comm _ _ _ _))
  let _ : CommSemiring S := { (inferInstance : Semiring S) with mul_comm := hS }
  let f : Ply →ₐ[ℝ] Module.End ℝ H := S.val.comp (MvPolynomial.aeval fun i => (⟨_, Algebra.subset_adjoin ⟨i, rfl⟩⟩ : S))
  refine ⟨LinearMap.applyₗ B.vac ∘ₗ f.toLinearMap, by simp, fun p s m => ?_⟩
  --> p : Ply;  s : Shell;  m : ℤ
  --> ⊢ (LinearMap.applyₗ B.vac ∘ₗ f.toLinearMap) (p * xx s m) = (O.cr s m) ((LinearMap.applyₗ B.vac ∘ₗ f.toLinearMap) p)
  rw [mul_comm]; unfold xx; split_ifs with h
  --> h : -↑s.1 ≤ m ∧ m ≤ ↑s.1  ⊢ … (MvPolynomial.X (s, m) * p) = …
  · simp [f]
  --> h : ¬(-↑s.1 ≤ m ∧ m ≤ ↑s.1)
  --> ⊢ (LinearMap.applyₗ B.vac ∘ₗ f.toLinearMap) (0 * p) = (O.cr s m) ((LinearMap.applyₗ B.vac ∘ₗ f.toLinearMap) p)
  · simp [O.cr_zero s m h]
def emb : Ply →ₗ[ℝ] H := O.exists_emb.choose
lemma emb_one : O.emb 1 = B.vac := O.exists_emb.choose_spec.1
lemma emb_xx (p s m) : O.emb (p * xx s m) = O.cr s m (O.emb p) := O.exists_emb.choose_spec.2 p s m
lemma an_emb {c p} (hp : p ∈ Occ c) {s} (hs : s ∈ Sh) (m) : O.an s m (O.emb p) = O.emb (dx s m p) := by
  induction c using Multiset.induction generalizing p with
  --> hp : p ∈ Occ 0
  | empty => obtain ⟨c, rfl⟩ := occ_zero hp; /-> c : ℝ;  hp : c • 1 ∈ Occ 0  ⊢ (O.an s m) (O.emb (c • 1)) = O.emb ((dx s m) (c • 1)) -/ simp [dx_one, emb_one, an_vac]
  | cons t c ih =>
    --> t : Shell;  ih : ∀ {p : Ply}, p ∈ Occ c → (O.an s m) (O.emb p) = O.emb ((dx s m) p)
    --> hp : p ∈ Occ (t ::ₘ c)
    exact occ_eq (O.an s m ∘ₗ O.emb) (O.emb ∘ₗ dx s m) (fun p hp n => by simp [emb_xx, O.ccr s hs, dx_mul, dx_xx, ih hp, apply_ite O.emb]) hp
lemma fn_emb {c p} (hp : p ∈ Occ c) (w) : B.fn w (O.emb p) = w c.card • O.emb p := by
  induction c using Multiset.induction generalizing p w with
  --> hp : p ∈ Occ 0  ⊢ (B.fn w) (O.emb p) = w (Multiset.card 0) • O.emb p
  | empty => obtain ⟨c, rfl⟩ := occ_zero hp; /-> c : ℝ;  hp : c • 1 ∈ Occ 0  ⊢ (B.fn w) (O.emb (c • 1)) = w (Multiset.card 0) • O.emb (c • 1) -/ simp [emb_one, B.fn_vac, smul_comm c]
  --> t : Shell;  ih : ∀ {p : Ply}, p ∈ Occ c → ∀ (w : ℕ → ℝ), (B.fn w) (O.emb p) = w c.card • O.emb p
  --> hp : p ∈ Occ (t ::ₘ c)  ⊢ (B.fn w) (O.emb p) = w (t ::ₘ c).card • O.emb p
  | cons t c ih => exact occ_eq (B.fn w ∘ₗ O.emb) (w (t ::ₘ c).card • O.emb) (fun p hp n => by simp [emb_xx, fn_cr, ih hp]) hp
lemma inner_emb {c c' p q} (hp : p ∈ Occ c) (hq : q ∈ Occ c') (hc : ∀ s ∈ c, s ∈ Sh) : ⟪O.emb p, O.emb q⟫ = fi p q := by
  induction c using Multiset.induction generalizing p q c' with
  | empty =>
    --> hp : p ∈ Occ 0;  hc : ∀ s ∈ 0, s ∈ Sh
    obtain ⟨a, rfl⟩ := occ_zero hp
    --> a : ℝ;  hp : a • 1 ∈ Occ 0  ⊢ ⟪O.emb (a • 1), O.emb q⟫ = (fi (a • 1)) q
    induction c' using Multiset.induction with
    --> hq : q ∈ Occ 0
    | empty => obtain ⟨b, rfl⟩ := occ_zero hq; /-> b : ℝ;  hq : b • 1 ∈ Occ 0  ⊢ ⟪O.emb (a • 1), O.emb (b • 1)⟫ = (fi (a • 1)) (b • 1) -/ simp [emb_one, real_inner_smul_left, real_inner_smul_right, B.norm_vac, fi_one]
    | cons t c' _ =>
      --> t : Shell;  a✝ : q ∈ Occ c' → ⟪O.emb (a • 1), O.emb q⟫ = (fi (a • 1)) q;  hq : q ∈ Occ (t ::ₘ c')
      exact occ_eq (innerₛₗ ℝ (O.emb (a • 1)) ∘ₗ O.emb) (fi (a • 1)) (fun q _ m => by
        --> a✝ : q✝ ∈ Occ c' → ⟪O.emb (a • 1), O.emb q✝⟫ = (fi (a • 1)) q✝;  hq : q✝ ∈ Occ (t ::ₘ c');  m : ℤ
        --> ⊢ ((innerₛₗ ℝ) (O.emb (a • 1)) ∘ₗ O.emb) (q * xx t m) = (fi (a • 1)) (q * xx t m)
        rw [fi_comm]; simp [emb_xx, emb_one, adj', an_vac, fi_xx, dx_one]) hq
  | cons t c ih =>
    --> t : Shell
    --> ih : ∀ {c' : Multiset Shell} {p q : Ply}, p ∈ Occ c → q ∈ Occ c' → (∀ s ∈ c, s ∈ Sh) → ⟪O.emb p, O.emb q⟫ = (fi p) q
    --> hp : p ∈ Occ (t ::ₘ c);  hc : ∀ s ∈ t ::ₘ c, s ∈ Sh
    rw [real_inner_comm]
    --> ⊢ ⟪O.emb q, O.emb p⟫ = (fi p) q
    exact occ_eq (innerₛₗ ℝ (O.emb q) ∘ₗ O.emb) (fi.flip q) (fun p hp m => by
      --> hp✝ : p✝ ∈ Occ (t ::ₘ c);  hp : p ∈ Occ c;  m : ℤ
      --> ⊢ ((innerₛₗ ℝ) (O.emb q) ∘ₗ O.emb) (p * xx t m) = (fi.flip q) (p * xx t m)
      simp [emb_xx, adj', O.an_emb hq (hc t (by simp)), fi_xx, ← ih hp (dx_occ hq t m) fun s h => hc s (by simp [h]), real_inner_comm]) hp
lemma P_emb {c p} (hp : p ∈ Occ c) (hc : ∀ s ∈ c, s ∈ Sh ∧ inn s) (q) :
    B.P q (O.emb p) = ∑ t ∈ Sh, ∑ m ∈ wts t.1, ∑ s ∈ Sh, (d s t * cg t.1 1 s.1 m q) • O.cr s (m + q) (O.an t m (O.emb p)) := by
  induction c using Multiset.induction generalizing p with
  --> hp : p ∈ Occ 0;  hc : ∀ s ∈ 0, s ∈ Sh ∧ inn s
  | empty => obtain ⟨c, rfl⟩ := occ_zero hp; /-> c : ℝ;  hp : c • 1 ∈ Occ 0  ⊢ (B.P q) (O.emb (c • 1)) = ∑ t ∈ Sh, ∑ m ∈ wts t.1, ∑ s ∈ Sh, (d s t * cg t.1 1 s.1 m q) • (O.cr s (m + q)) ((O.an t m) (O.emb (c • 1))) -/ simp [emb_one, an_vac, B.P_vac]
  | cons u c ih =>
    --> u : Shell
    --> ih : ∀ {p : Ply}, p ∈ Occ c → (∀ s ∈ c, s ∈ Sh ∧ inn s) → (B.P q) (O.emb p) = ∑ t ∈ Sh, ∑ m ∈ wts t.1, ∑ s ∈ Sh, (d s t * cg t.1 1 s.1 m q) • (O.cr s (m + q)) ((O.an t m) (O.emb p))
    --> hp : p ∈ Occ (u ::ₘ c);  hc : ∀ s ∈ u ::ₘ c, s ∈ Sh ∧ inn s
    refine (occ_eq (B.P q ∘ₗ O.emb) (∑ t ∈ Sh, ∑ m ∈ wts t.1, ∑ s ∈ Sh, (d s t * cg t.1 1 s.1 m q) • O.cr s (m + q) ∘ₗ O.an t m ∘ₗ O.emb) (fun p hp n => ?_) hp).trans (by simp)
    --> hp✝ : p✝ ∈ Occ (u ::ₘ c);  hp : p ∈ Occ c;  n : ℤ
    --> ⊢ (B.P q ∘ₗ O.emb) (p * xx u n) = (∑ t ∈ Sh, ∑ m ∈ wts t.1, ∑ s ∈ Sh, (d s t * cg t.1 1 s.1 m q) • O.cr s (m + q) ∘ₗ O.an t m ∘ₗ O.emb) (p * xx u n)
    by_cases hn : -u.1 ≤ n ∧ n ≤ u.1
    swap; /-> hn : ¬(-↑u.1 ≤ n ∧ n ≤ ↑u.1) -/ simp [(mu_xx u).supp n hn]
    --> hn : -↑u.1 ≤ n ∧ n ≤ ↑u.1
    obtain ⟨u1, u2⟩ := hc u (by simp)
    --> u1 : u ∈ Sh;  u2 : inn u
    simp +contextual only [LinearMap.comp_apply, LinearMap.sum_apply, LinearMap.smul_apply, emb_xx, O.P_cr u u1 u2, O.ccr, map_add, smul_add, sum_add_distrib]
    --> ⊢ (O.cr u n) ((B.P q) (O.emb p)) + ∑ s ∈ Sh, (d s u * cg u.1 1 s.1 n q) • (O.cr s (n + q)) (O.emb p) = ∑ x ∈ Sh, ∑ x_1 ∈ wts x.1, ∑ x_2 ∈ Sh, (d x_2 x * cg x.1 1 x_2.1 x_1 q) • (O.cr x_2 (x_1 + q)) ((O.cr u n) ((O.an x x_1) (O.emb p))) + ∑ x ∈ Sh, ∑ x_1 ∈ wts x.1, ∑ x_2 ∈ Sh, (d x_2 x * cg x.1 1 x_2.1 x_1 q) • (O.cr x_2 (x_1 + q)) (if x = u ∧ x_1 = n ∧ -↑x.1 ≤ x_1 ∧ x_1 ≤ ↑x.1 then O.emb p else 0)
    congr 1
    --> ⊢ (O.cr u n) ((B.P q) (O.emb p)) = …
    · simp only [ih hp fun s h => hc s (by simp [h]), map_sum, map_smul, O.cr_comm u n]
    --> ⊢ ∑ s ∈ Sh, (d s u * cg u.1 1 s.1 n q) • (O.cr s (n + q)) (O.emb p) = ∑ x ∈ Sh, ∑ x_1 ∈ wts x.1, ∑ x_2 ∈ Sh, (d x_2 x * cg x.1 1 x_2.1 x_1 q) • (O.cr x_2 (x_1 + q)) (if x = u ∧ x_1 = n ∧ -↑x.1 ≤ x_1 ∧ x_1 ≤ ↑x.1 then O.emb p else 0)
    · symm; rw [sum_eq_single_of_mem u u1 fun t _ h => by simp [h], sum_eq_single_of_mem n (mem_wts.2 hn) fun t _ h => by simp [h]]; /-> ⊢ ∑ x ∈ Sh, (d x u * cg u.1 1 x.1 n q) • (O.cr x (n + q)) (if u = u ∧ n = n ∧ -↑u.1 ≤ n ∧ n ≤ ↑u.1 then O.emb p else 0) = … -/ simp [hn]
end Modes

namespace Base
variable (B : Base H)
/-- The residual of `φ`, less the divergence of `(K φ - σ) / 2`. -/
def residual (c : ℝ) (φ : H) (σ : ℤ → H) : H := B.fn (fun n => n + c) φ + ∑ q ∈ wts 1, sg q • ((1 / 2 : ℝ) • B.P (-q) (σ q) + B.G (-q) (σ q - B.A q φ) +
      (1 / 2 : ℝ) • B.G (-q) (B.G q φ) + (1 / 2 : ℝ) • B.A (-q) (B.A q φ))
lemma expand (c : ℝ) (φ : H) (σ : ℤ → H) (t : ℝ) (x : H) : B.llp (t • φ + x) + c * ‖t • φ + x‖ ^ 2 = t ^ 2 * (B.llp φ + c * ‖φ‖ ^ 2) + (B.llp x + c * ‖x‖ ^ 2) +
    2 * t * ⟪B.residual c φ σ, x⟫ + t * ∑ q ∈ wts 1, ⟪B.K q φ - σ q, B.K q x⟫ := by
  have h2 : ⟪B.residual c φ σ, x⟫ = ⟪φ, B.fn (fun n => n) x⟫ + c * ⟪φ, x⟫ + ∑ q ∈ wts 1, (⟪σ q, B.K q x⟫ / 2 - ⟪B.A q φ, B.A q x⟫ + ⟪B.G q φ, B.A q x⟫ / 2 + ⟪B.G q x, B.A q φ⟫ / 2) := by
    rw [residual, inner_add_left, B.fn_add, B.fn_const, inner_add_left, B.fn_adj, real_inner_smul_left, sum_inner]; congr 1; refine sum_congr rfl fun q _ => ?_
    --> q : ℤ;  x✝ : q ∈ wts 1
    --> ⊢ ⟪sg q • ((1 / 2) • (B.P (-q)) (σ q) + (B.G (-q)) (σ q - (B.A q) φ) + (1 / 2) • (B.G (-q)) ((B.G q) φ) + (1 / 2) • (B.A (-q)) ((B.A q) φ)), x⟫ = … + ⟪(B.G q) x, (B.A q) φ⟫ / 2
    have a : ∀ y, ⟪y, B.A q x⟫ = sg q * ⟪B.G (-q) y, x⟫ := fun y => by rw [real_inner_comm, B.A_adj, real_inner_comm]
    simp only [K, LinearMap.add_apply, LinearMap.smul_apply, map_sub, inner_sub_left, inner_add_left, inner_add_right, real_inner_smul_left, real_inner_smul_right, a, B.P_adj, B.A_adj (-q),
      neg_neg, sg_neg, real_inner_comm (B.G q x)]
    --> ⊢ sg q * (1 / 2 * (sg q * ⟪σ q, (B.P q) x⟫) + (⟪(B.G (-q)) (σ q), x⟫ - ⟪(B.G (-q)) ((B.A q) φ), x⟫) + 1 / 2 * ⟪(B.G (-q)) ((B.G q) φ), x⟫ + 1 / 2 * (sg q * ⟪(B.G q) x, (B.A q) φ⟫)) = (⟪σ q, (B.P q) x⟫ + 2 * (sg q * ⟪(B.G (-q)) (σ q), x⟫)) / 2 - sg q * ⟪(B.G (-q)) ((B.A q) φ), x⟫ + sg q * ⟪(B.G (-q)) ((B.G q) φ), x⟫ / 2 + ⟪(B.G q) x, (B.A q) φ⟫ / 2
    linear_combination (⟪σ q, B.P q x⟫ + ⟪B.G q x, B.A q φ⟫) / 2 * sg_sq q
  have h5 : ⟪x, B.fn (fun n => n) φ⟫ = ⟪φ, B.fn (fun n => n) x⟫ := by rw [← B.fn_adj, real_inner_comm]
  rw [h2]
  --> ⊢ … = … + 2 * t * (⟪φ, (B.fn fun n => ↑n) x⟫ + c * ⟪φ, x⟫ + ∑ q ∈ wts 1, (⟪σ q, (B.K q) x⟫ / 2 - ⟪(B.A q) φ, (B.A q) x⟫ + ⟪(B.G q) φ, (B.A q) x⟫ / 2 + ⟪(B.G q) x, (B.A q) φ⟫ / 2)) + …
  have h6 : B.Q (fun n => n) (t • φ + x) = t ^ 2 * B.Q (fun n => n) φ + 2 * t * ⟪φ, B.fn (fun n => n) x⟫ + B.Q (fun n => n) x := by
    simp only [Grading.Q, map_add, map_smul, inner_add_left, inner_add_right, real_inner_smul_left, real_inner_smul_right, h5]; /-> ⊢ t * (t * ⟪φ, (B.fn fun n => ↑n) φ⟫) + t * ⟪φ, (B.fn fun n => ↑n) x⟫ + (t * ⟪φ, (B.fn fun n => ↑n) x⟫ + ⟪x, (B.fn fun n => ↑n) x⟫) = t ^ 2 * ⟪φ, (B.fn fun n => ↑n) φ⟫ + 2 * t * ⟪φ, (B.fn fun n => ↑n) x⟫ + ⟪x, (B.fn fun n => ↑n) x⟫ -/ ring
  simp only [llp, h6, sum_wts_one, map_add, map_smul, norm_add_sq_real, norm_smul, mul_pow, Real.norm_eq_abs, sq_abs, inner_sub_left, inner_add_left, inner_add_right, real_inner_smul_left, real_inner_smul_right]
  ring
end Base
end Pol
end

/-! Complexification, and modes of definite angular momentum. -/
noncomputable section
namespace Pol
open scoped RealInnerProductSpace
open Finset

abbrev Cx (V : Type) := WithLp 2 (V × V)
section
variable {V : Type} [NormedAddCommGroup V] [InnerProductSpace ℝ V]
def re (x : V) : Cx V := WithLp.toLp 2 (x, 0)
@[simp] lemma re_fst (x : V) : (re x).fst = x := rfl
@[simp] lemma re_snd (x : V) : (re x).snd = 0 := rfl
lemma cx_ext {x y : Cx V} (h1 : x.fst = y.fst) (h2 : x.snd = y.snd) : x = y := WithLp.ofLp_injective 2 (Prod.ext h1 h2)
lemma cx_inner (x y : Cx V) : ⟪x, y⟫ = ⟪x.fst, y.fst⟫ + ⟪x.snd, y.snd⟫ := rfl
def cx (A B : V →ₗ[ℝ] V) : Module.End ℝ (Cx V) where
  toFun x := WithLp.toLp 2 (A x.fst - B x.snd, B x.fst + A x.snd)
  map_add' x y := by apply cx_ext <;> simp <;> abel
  map_smul' c x := by apply cx_ext <;> simp [smul_sub]
@[simp] lemma cx_fst (A B : V →ₗ[ℝ] V) (x) : (cx A B x).fst = A x.fst - B x.snd := rfl
@[simp] lemma cx_snd (A B : V →ₗ[ℝ] V) (x) : (cx A B x).snd = B x.fst + A x.snd := rfl
def hf : ℝ := √2 / 2
lemma hf_sq : hf ^ 2 = 1 / 2 := by simp [hf, div_pow]; norm_num
/-- The spherical components of `-i D`. -/
def vec (D : Fin 3 → V →ₗ[ℝ] V) (q : ℤ) : Module.End ℝ (Cx V) :=
  if q = 0 then cx 0 (-D 2) else if q = 1 then hf • cx (-D 1) (D 0) else if q = -1 then hf • cx (-D 1) (-D 0) else 0
lemma q_cases (q : ℤ) : q = 0 ∨ q = 1 ∨ q = -1 ∨ (q ≠ 0 ∧ q ≠ 1 ∧ q ≠ -1 ∧ -q ≠ 1) := by omega
lemma vec_adj (D D' : Fin 3 → V →ₗ[ℝ] V) (h : ∀ j x y, ⟪D j x, y⟫ = -⟪x, D' j y⟫) (q x y) : ⟪vec D q x, y⟫ = sg q * ⟪x, vec D' (-q) y⟫ := by
  rw [cx_inner, cx_inner]
  --> ⊢ ⟪WithLp.fst ((vec D q) x), WithLp.fst y⟫ + ⟪WithLp.snd ((vec D q) x), WithLp.snd y⟫ = sg q * (⟪WithLp.fst x, WithLp.fst ((vec D' (-q)) y)⟫ + ⟪WithLp.snd x, WithLp.snd ((vec D' (-q)) y)⟫)
  rcases q_cases q with rfl | rfl | rfl | H <;>
    simp [vec, sg, inner_add_left, inner_add_right, inner_sub_left, inner_sub_right, real_inner_smul_left, real_inner_smul_right, *] <;> ring
lemma vec_inner (D D' : Fin 3 → V →ₗ[ℝ] V) (x : Cx V) : ∑ q ∈ wts 1, ⟪vec D q x, vec D' q x⟫ = ∑ j, ⟪D j x.fst, D' j x.fst⟫ + ∑ j, ⟪D j x.snd, D' j x.snd⟫ := by
  simp only [sum_wts_one, cx_inner, Fin.sum_univ_three]
  simp [vec, inner_add_left, inner_add_right, inner_sub_left, inner_sub_right, real_inner_smul_left, real_inner_smul_right]
  ring_nf; rw [hf_sq]; ring
end

namespace Fock
variable {F S : Type} [NormedAddCommGroup F] [InnerProductSpace ℝ F] [NormedAddCommGroup S] [InnerProductSpace ℝ S] (A : Fock S F)
lemma fn_vac (w) : A.fn w A.vac = w 0 • A.vac := by
  have h : A.fn (fun n => if n = 0 then 1 else 0) A.vac = A.vac := by simp [A.pr_zero, A.norm_vac]
  rw [← h, A.fn_fn, ← A.fn_smul]; /-> ⊢ (A.fn fun n => w n * if n = 0 then 1 else 0) A.vac = (A.fn fun n => w 0 * if n = 0 then 1 else 0) A.vac -/ exact A.fn_congr (fun n => by split_ifs with h <;> simp [h]) _
def base (f : S) : Base (Cx F) where
  fn := { toFun := fun w => cx (A.fn w) 0
          map_add' := fun v w => LinearMap.ext fun x => by apply cx_ext <;> simp
          map_smul' := fun c w => LinearMap.ext fun x => by apply cx_ext <;> simp }
  fn_fn v w x := by apply cx_ext <;> simp [A.fn_fn]
  fn_one x := by apply cx_ext <;> simp [A.fn_one]
  fn_adj w x y := by rw [cx_inner, cx_inner]; /-> ⊢ ⟪WithLp.fst (({ toFun := fun w => cx (A.fn w) 0, map_add' := ⋯, map_smul' := ⋯ } w) x), WithLp.fst y⟫ + ⟪WithLp.snd (({ toFun := fun w => cx (A.fn w) 0, map_add' := ⋯, map_smul' := ⋯ } w) x), WithLp.snd y⟫ = ⟪WithLp.fst x, WithLp.fst (({ toFun := fun w => cx (A.fn w) 0, map_add' := ⋯, map_smul' := ⋯ } w) y)⟫ + ⟪WithLp.snd x, WithLp.snd (({ toFun := fun w => cx (A.fn w) 0, map_add' := ⋯, map_smul' := ⋯ } w) y)⟫ -/ simp [A.fn_adj]
  fin x := by
    --> ⊢ ∃ M, ({ toFun := fun w => cx (A.fn w) 0, map_add' := ⋯, map_smul' := ⋯ } fun n => if n < M then 1 else 0) x = x
    obtain ⟨M, h⟩ := A.fin x.fst; obtain ⟨N, k⟩ := A.fin x.snd
    --> M : ℕ;  h : (A.fn fun n => if n < M then 1 else 0) (WithLp.fst x) = WithLp.fst x;  N : ℕ
    --> k : (A.fn fun n => if n < N then 1 else 0) (WithLp.snd x) = WithLp.snd x
    refine ⟨M + N, cx_ext ?_ ?_⟩ <;> simp
    --> ⊢ (A.fn fun n => if n < M + N then 1 else 0) (WithLp.fst x) = WithLp.fst x
    · rw [← h, A.fn_fn]; /-> ⊢ (A.fn fun n => (if n < M + N then 1 else 0) * if n < M then 1 else 0) (WithLp.fst x) = (A.fn fun n => if n < M then 1 else 0) (WithLp.fst x) -/ exact A.fn_congr (by grind) _
    --> ⊢ (A.fn fun n => if n < M + N then 1 else 0) (WithLp.snd x) = WithLp.snd x
    · rw [← k, A.fn_fn]; /-> ⊢ (A.fn fun n => (if n < M + N then 1 else 0) * if n < N then 1 else 0) (WithLp.snd x) = (A.fn fun n => if n < N then 1 else 0) (WithLp.snd x) -/ exact A.fn_congr (by grind) _
  P := vec A.D
  A := vec fun j => -A.an (A.d j f)
  G := vec fun j => A.cr (A.d j f)
  vac := re A.vac
  P_adj := vec_adj _ _ A.D_anti
  A_adj := vec_adj _ _ (by simp [A.adj'])
  P_fn q w x := by unfold vec; /-> ⊢ (if q = 0 then cx 0 (-A.D 2) else if q = 1 then hf • cx (-A.D 1) (A.D 0) else if q = -1 then hf • cx (-A.D 1) (-A.D 0) else 0) (({ toFun := fun w => cx (A.fn w) 0, map_add' := ⋯, map_smul' := ⋯ } w) x) = ({ toFun := fun w => cx (A.fn w) 0, map_add' := ⋯, map_smul' := ⋯ } w) ((if q = 0 then cx 0 (-A.D 2) else if q = 1 then hf • cx (-A.D 1) (A.D 0) else if q = -1 then hf • cx (-A.D 1) (-A.D 0) else 0) x) -/ split_ifs <;> apply cx_ext <;> simp [A.D_fn]
  P_vac q := by unfold vec; /-> ⊢ (if q = 0 then cx 0 (-A.D 2) else if q = 1 then hf • cx (-A.D 1) (A.D 0) else if q = -1 then hf • cx (-A.D 1) (-A.D 0) else 0) (re A.vac) = 0 -/ split_ifs <;> apply cx_ext <;> simp [A.D_vac]
  norm_vac := by rw [norm_eq_sqrt_real_inner, cx_inner]; /-> ⊢ √(⟪WithLp.fst (re A.vac), WithLp.fst (re A.vac)⟫ + ⟪WithLp.snd (re A.vac), WithLp.snd (re A.vac)⟫) = 1 -/ simp [A.norm_vac]
  fn_vac w := by apply cx_ext <;> simp [A.fn_vac]
lemma base_fn (f w) : (A.base f).fn w = cx (A.fn w) 0 := rfl
lemma cx_norm (x : Cx F) : ‖x‖ ^ 2 = ‖x.fst‖ ^ 2 + ‖x.snd‖ ^ 2 := by simp only [← real_inner_self_eq_norm_sq, cx_inner]
lemma base_N (f x) : (A.base f).Q (fun n => n) x = A.N x.fst + A.N x.snd := by rw [Grading.Q, cx_inner]; /-> ⊢ ⟪WithLp.fst x, WithLp.fst (((A.base f).fn fun n => ↑n) x)⟫ + ⟪WithLp.snd x, WithLp.snd (((A.base f).fn fun n => ↑n) x)⟫ = … -/ simp [base_fn, N, Grading.Q]
lemma base_size (f x) : (A.base f).size x = A.size x.fst + A.size x.snd := by
  have := vec_inner A.D A.D x; simp only [real_inner_self_eq_norm_sq] at this
  --> this : ∑ x_1 ∈ wts 1, ‖(vec A.D x_1) x‖ ^ 2 = ∑ x_1, ‖(A.D x_1) (WithLp.fst x)‖ ^ 2 + ∑ x_1, ‖(A.D x_1) (WithLp.snd x)‖ ^ 2
  rw [Base.size, base_N, cx_norm x, size, size]; change ∑ q ∈ wts 1, ‖vec A.D q x‖ ^ 2 + _ + _ = _; /-> ⊢ ∑ q ∈ wts 1, ‖(vec A.D q) x‖ ^ 2 + (A.N (WithLp.fst x) + A.N (WithLp.snd x)) + (‖WithLp.fst x‖ ^ 2 + ‖WithLp.snd x‖ ^ 2) = ∑ j, ‖(A.D j) (WithLp.fst x)‖ ^ 2 + A.N (WithLp.fst x) + ‖WithLp.fst x‖ ^ 2 + (∑ j, ‖(A.D j) (WithLp.snd x)‖ ^ 2 + A.N (WithLp.snd x) + ‖WithLp.snd x‖ ^ 2) -/ linarith
lemma base_llp (f x) : (A.base f).llp x = A.llp f x.fst + A.llp f x.snd := by
  rw [Base.llp, base_N]
  --> ⊢ A.N (WithLp.fst x) + A.N (WithLp.snd x) + ∑ q ∈ wts 1, (‖((A.base f).K q) x‖ ^ 2 / 2 - ‖((A.base f).A q) x‖ ^ 2 + ⟪((A.base f).G q) x, ((A.base f).A q) x⟫) = …
  simp only [← real_inner_self_eq_norm_sq, Base.K, base, LinearMap.add_apply, LinearMap.smul_apply, inner_add_left, inner_add_right, real_inner_smul_left, real_inner_smul_right,
    sum_add_distrib, sum_sub_distrib, ← sum_div, ← mul_sum, vec_inner, llp, inner_sub_left, inner_sub_right, LinearMap.neg_apply, inner_neg_left, inner_neg_right, sum_neg_distrib]
  ring
def crc : Cx S →ₗ[ℝ] Module.End ℝ (Cx F) where
  toFun g := cx (A.cr g.fst) (A.cr g.snd)
  map_add' g h := LinearMap.ext fun x => by apply cx_ext <;> simp <;> abel
  map_smul' c g := LinearMap.ext fun x => by apply cx_ext <;> simp [smul_sub]
def anc (g : Cx S) : Module.End ℝ (Cx F) := cx (A.an g.fst) (-A.an g.snd)
def modes (f : S) (Sh : Finset Shell) (inn : Shell → Prop) (d : Shell → Shell → ℝ) (Av : Shell → ℝ) (e : Shell → ℤ → Cx S)
    (h0 : ∀ (s : Shell) (m : ℤ), ¬(-s.1 ≤ m ∧ m ≤ s.1) → e s m = 0)
    (h1 : ∀ s ∈ Sh, ∀ m t n, ⟪e s m, e t n⟫ = if s = t ∧ m = n ∧ -s.1 ≤ m ∧ m ≤ s.1 then 1 else 0)
    (h2 : ∀ s m t n, ⟪cx 0 LinearMap.id (e s m), e t n⟫ = 0)
    (h3 : ∀ t ∈ Sh, inn t → ∀ m q, vec A.d q (e t m) = ∑ s ∈ Sh, (d s t * cg t.1 1 s.1 m q) • e s (m + q))
    (h4 : ∀ s, s.1 ≠ 1 → Av s = 0) (h5 : ∀ q, vec A.d q (re f) = ∑ s ∈ Sh, Av s • e s q) : Modes (A.base f) Sh inn d Av where
  cr s m := A.crc (e s m)
  an s m := A.anc (e s m)
  adj s m x y := by rw [cx_inner, cx_inner]; simp [crc, anc, inner_add_left, inner_add_right, inner_sub_left, A.adj]; ring
  ccr s hs m t n x := by
    --> ⊢ (A.anc (e s m)) ((A.crc (e t n)) x) = (A.crc (e t n)) ((A.anc (e s m)) x) + if s = t ∧ m = n ∧ -↑s.1 ≤ m ∧ m ≤ ↑s.1 then x else 0
    have : ∀ g h, A.anc g (A.crc h x) = A.crc h (A.anc g x) + ⟪g, h⟫ • x + ⟪cx 0 LinearMap.id g, h⟫ • cx 0 LinearMap.id x := fun g h => by
      --> g h : Cx S
      --> ⊢ (A.anc g) ((A.crc h) x) = (A.crc h) ((A.anc g) x) + ⟪g, h⟫ • x + ⟪(cx 0 LinearMap.id) g, h⟫ • (cx 0 LinearMap.id) x
      rw [cx_inner, cx_inner]; /-> ⊢ (A.anc g) ((A.crc h) x) = (A.crc h) ((A.anc g) x) + (⟪WithLp.fst g, WithLp.fst h⟫ + ⟪WithLp.snd g, WithLp.snd h⟫) • x + (⟪WithLp.fst ((cx 0 LinearMap.id) g), WithLp.fst h⟫ + ⟪WithLp.snd ((cx 0 LinearMap.id) g), WithLp.snd h⟫) • (cx 0 LinearMap.id) x -/ apply cx_ext <;> simp [crc, anc, A.ccr] <;> module
    rw [this, h1 s hs, h2]; /-> ⊢ (A.crc (e t n)) ((A.anc (e s m)) x) + (if … then 1 else 0) • x + 0 • (cx 0 LinearMap.id) x = (A.crc (e t n)) ((A.anc (e s m)) x) + if s = t ∧ m = n ∧ -↑s.1 ≤ m ∧ m ≤ ↑s.1 then x else 0 -/ simp
  cr_comm s m t n x := by apply cx_ext <;> simp [crc, A.cr_comm (e s m).fst, A.cr_comm (e s m).snd] <;> abel
  cr_zero s m h := by rw [h0 s m h, map_zero]
  an_fn s m w x := by apply cx_ext <;> simp [anc, base_fn, A.an_fn]
  P_cr t ht hi m q x := by
    --> ⊢ ((A.base f).P q) ((A.crc (e t m)) x) = (A.crc (e t m)) (((A.base f).P q) x) + ∑ s ∈ Sh, (d s t * cg t.1 1 s.1 m q) • (A.crc (e s (m + q))) x
    have : ∀ g, vec A.D q (A.crc g x) = A.crc g (vec A.D q x) + A.crc (vec A.d q g) x := fun g => by
      --> g : Cx S  ⊢ (vec A.D q) ((A.crc g) x) = (A.crc g) ((vec A.D q) x) + (A.crc ((vec A.d q) g)) x
      unfold vec; split_ifs <;> apply cx_ext <;> simp [crc, A.D_cr] <;> module
    refine (this _).trans ?_; rw [h3 t ht hi]; /-> ⊢ (A.crc (e t m)) ((vec A.D q) x) + (A.crc (∑ s ∈ Sh, (d s t * cg t.1 1 s.1 m q) • e s (m + q))) x = … -/ simp [base]
  Av_zero := h4
  G_eq q x := by
    --> ⊢ ((A.base f).G q) x = ∑ s ∈ Sh, Av s • (A.crc (e s q)) x
    have : vec (fun j => A.cr (A.d j f)) q x = A.crc (vec A.d q (re f)) x := by unfold vec; /-> ⊢ (if q = 0 then cx 0 (-(fun j => A.cr ((A.d j) f)) 2) else if q = 1 then hf • cx (-(fun j => A.cr ((A.d j) f)) 1) ((fun j => A.cr ((A.d j) f)) 0) else if q = -1 then hf • cx (-(fun j => A.cr ((A.d j) f)) 1) (-(fun j => A.cr ((A.d j) f)) 0) else 0) x = (A.crc ((if q = 0 then cx 0 (-A.d 2) else if q = 1 then hf • cx (-A.d 1) (A.d 0) else if q = -1 then hf • cx (-A.d 1) (-A.d 0) else 0) (re f))) x -/ split_ifs <;> apply cx_ext <;> simp [crc] <;> module
    refine this.trans ?_; rw [h5]; /-> ⊢ (A.crc (∑ s ∈ Sh, Av s • e s q)) x = ∑ s ∈ Sh, Av s • (A.crc (e s q)) x -/ simp
end Fock

namespace Wave
def rot (i j : Fin 3) : Wave →ₗ[ℝ] Wave := X i ∘ₗ d j - X j ∘ₗ d i
lemma rot_d (i j k g) : rot i j (d k g) = d k (rot i j g) - (if i = k then 1 else 0 : ℝ) • d j g + (if j = k then 1 else 0 : ℝ) • d i g := by
  simp only [rot, LinearMap.sub_apply, LinearMap.comp_apply, map_sub, d_X, d_comm k]; /-> ⊢ (X i) ((d j) ((d k) g)) - (X j) ((d i) ((d k) g)) = (X i) ((d j) ((d k) g)) + (if i = k then 1 else 0) • (d j) g - ((X j) ((d i) ((d k) g)) + (if j = k then 1 else 0) • (d i) g) - (if i = k then 1 else 0) • (d j) g + (if j = k then 1 else 0) • (d i) g -/ abel
lemma rot_anti {i j} (h : i ≠ j) (f g) : ⟪rot i j f, g⟫ = -⟪f, rot i j g⟫ := by
  simp [rot, inner_sub_left, inner_sub_right, X_adj, d_anti, d_X, h, h.symm]; /-> ⊢ -⟪f, (X i) ((d j) g)⟫ + ⟪f, (X j) ((d i) g)⟫ = ⟪f, (X j) ((d i) g)⟫ - ⟪f, (X i) ((d j) g)⟫ -/ ring
def Rad : Submodule ℝ Wave := LinearMap.ker (rot 1 2) ⊓ LinearMap.ker (rot 2 0)
lemma mem_rad {g} : g ∈ Rad ↔ rot 1 2 g = 0 ∧ rot 2 0 g = 0 := Iff.rfl
lemma gauss_rad (b) : gauss b ∈ Rad := by
  have : ∀ i j, i ≠ j → X i (d j (gauss b)) = (-2 * b) • d j (d i (gauss b)) := fun i j h => by rw [← map_smul, ← X_gauss, d_X]; /-> i j : Fin 3;  h : i ≠ j  ⊢ (X i) ((d j) (gauss b)) = (X i) ((d j) (gauss b)) + (if i = j then 1 else 0) • gauss b -/ simp [h]
  simp [mem_rad, rot, this, d_comm 2 1, d_comm 2 0]
lemma lap_rad {g} (h : g ∈ Rad) : lap g ∈ Rad := by
  rw [mem_rad] at *; /-> h : (rot 1 2) g = 0 ∧ (rot 2 0) g = 0  ⊢ (rot 1 2) (lap g) = 0 ∧ (rot 2 0) (lap g) = 0 -/ constructor <;> simp [lap_apply, rot_d, h, d_comm 2 1, d_comm 2 0] <;> abel
lemma lap_pow_rad {g} (h : g ∈ Rad) (n : ℕ) : (lap ^ n) g ∈ Rad := Module.End.pow_apply_mem_of_forall_mem n (fun _ => lap_rad) g h
def Jp : Module.End ℝ (Cx Wave) := cx (rot 2 0) (-rot 1 2)
def Jm : Module.End ℝ (Cx Wave) := cx (-rot 2 0) (-rot 1 2)
lemma Jp_adj (x y) : ⟪Jp x, y⟫ = ⟪x, Jm y⟫ := by
  rw [cx_inner, cx_inner]; simp [Jp, Jm, inner_add_left, inner_add_right, rot_anti]; /-> ⊢ -⟪WithLp.fst x, (rot 2 0) (WithLp.fst y)⟫ + -⟪WithLp.snd x, (rot 1 2) (WithLp.fst y)⟫ + (⟪WithLp.fst x, (rot 1 2) (WithLp.snd y)⟫ + -⟪WithLp.snd x, (rot 2 0) (WithLp.snd y)⟫) = -⟪WithLp.fst x, (rot 2 0) (WithLp.fst y)⟫ + ⟪WithLp.fst x, (rot 1 2) (WithLp.snd y)⟫ + (-⟪WithLp.snd x, (rot 1 2) (WithLp.fst y)⟫ + -⟪WithLp.snd x, (rot 2 0) (WithLp.snd y)⟫) -/ ring
lemma Jm_adj (x y) : ⟪Jm x, y⟫ = ⟪x, Jp y⟫ := by rw [real_inner_comm, ← Jp_adj, real_inner_comm]
def pp (q : ℤ) : Module.End ℝ (Cx Wave) := vec d q
lemma pp_comm (q r x) : pp q (pp r x) = pp r (pp q x) := by
  unfold pp vec; split_ifs <;> first | rfl | (apply cx_ext <;> simp [d_comm 1 0, d_comm 2 0, d_comm 2 1] <;> module)
lemma pp_zero {q : ℤ} (h : ¬(-1 ≤ q ∧ q ≤ 1)) : pp q = 0 := by unfold pp vec; /-> ⊢ (if q = 0 then cx 0 (-d 2) else if q = 1 then hf • cx (-d 1) (d 0) else if q = -1 then hf • cx (-d 1) (-d 0) else 0) = 0 -/ split_ifs <;> first | rfl | omega
lemma lam_one (q : ℤ) : lam 1 q = if q = 0 ∨ q = -1 then 2 * hf else 0 := by
  split_ifs with h; (rcases h with rfl | rfl <;> norm_num [lam, hf] <;> ring); /-> h : ¬(q = 0 ∨ q = -1)  ⊢ lam 1 q = 0 -/ exact lam_zero (by omega)
lemma Jp_pp (q x) : Jp (pp q x) = pp q (Jp x) + lam 1 q • pp (q + 1) x := by
  rcases q_cases q with rfl | rfl | rfl | H <;> apply cx_ext <;> simp [pp, vec, Jp, rot_d, lam_one, *] <;> match_scalars <;> linarith [hf_sq]
lemma Jm_pp (q x) : Jm (pp q x) = pp q (Jm x) + lam 1 (q - 1) • pp (q - 1) x := by
  rcases q_cases q with rfl | rfl | rfl | H <;> apply cx_ext <;> simp [pp, vec, Jm, rot_d, lam_one, sub_eq_zero, *] <;> match_scalars <;> linarith [hf_sq]
def reL : Wave →ₗ[ℝ] Cx Wave := (WithLp.linearEquiv 2 ℝ (Wave × Wave)).symm.toLinearMap ∘ₗ LinearMap.inl ℝ _ _
lemma reL_eq (g) : reL g = re g := rfl
/-- A solid harmonic of the momentum, applied to a radial function. -/
def harm : ℕ → ℤ → Wave →ₗ[ℝ] Cx Wave
  | 0, m => if m = 0 then reL else 0
  | l + 1, m => ∑ q ∈ wts 1, cg l 1 (l + 1) (m - q) q • pp q ∘ₗ harm l (m - q)
def step (l J : ℕ) (g : Wave) (M : ℤ) : Cx Wave := ∑ q ∈ wts 1, cg l 1 J (M - q) q • pp q (harm l (M - q) g)
lemma harm_succ (l m g) : harm (l + 1) m g = step l (l + 1) g m := by simp [harm, step]
lemma mult_step {l g} (h : Mult Jp Jm l (harm l · g)) (J) : Mult Jp Jm J (step l J g) :=
  Mult.couple (V := Module.End ℝ (Cx Wave)) (Vp := LinearMap.mulLeft ℝ Jp - LinearMap.mulRight ℝ Jp) (Vm := LinearMap.mulLeft ℝ Jm - LinearMap.mulRight ℝ Jm) (Y := pp)
    LinearMap.applyₗ (by simp) (by simp) h ⟨fun q => pp_zero, fun q => LinearMap.ext fun x => by simp [Jp_pp], fun q => LinearMap.ext fun x => by simp [Jm_pp]⟩ J
lemma mult_harm {g} (h : g ∈ Rad) (l) : Mult Jp Jm l (harm l · g) := by
  induction l with
  | zero =>
    --> ⊢ Mult Jp Jm 0 fun x => (harm 0 x) g
    have : ∀ m, lam 0 m = 0 := fun m => lam_zero (by omega)
    rw [mem_rad] at h
    --> h : (rot 1 2) g = 0 ∧ (rot 2 0) g = 0
    refine ⟨fun m h => by simp [harm, show m ≠ 0 by omega], fun m => ?_, fun m => ?_⟩ <;> rw [this, zero_smul, harm] <;> split_ifs <;> apply cx_ext <;> simp [reL_eq, Jp, Jm, h]
  --> ih : Mult Jp Jm l fun x => (harm l x) g  ⊢ Mult Jp Jm (l + 1) fun x => (harm (l + 1) x) g
  | succ l ih => simpa only [harm_succ] using mult_step ih (l + 1)
lemma cg_stretch (l : ℕ) : cg l 1 (l + 1) l 1 = 1 := by
  have ht : Tri l 1 (l + 1) := by unfold Tri; /-> ⊢ l + 1 ≤ l + 1 ∧ l ≤ 1 + (l + 1) ∧ 1 ≤ l + (l + 1) -/ omega
  have h1 := cg_norm ht; have h2 := cg_top ht
  --> h1 : ∑ y ∈ wts 1, cg l 1 (l + 1) (↑(l + 1) - y) y * cg l 1 (l + 1) (↑(l + 1) - y) y = 1
  --> h2 : 0 < cg l 1 (l + 1) (↑l) (↑(l + 1) - ↑l)
  rw [sum_wts_one, cg_zero (y := -1) (by omega), cg_zero (y := 0) (by omega)] at h1
  --> h1 : 0 * 0 + 0 * 0 + cg l 1 (l + 1) (↑(l + 1) - 1) 1 * cg l 1 (l + 1) (↑(l + 1) - 1) 1 = 1
  simp at h1 h2; /-> h1 : cg l 1 (l + 1) (↑l) 1 * cg l 1 (l + 1) (↑l) 1 = 1;  h2 : 0 < cg l 1 (l + 1) (↑l) 1 -/ nlinarith
lemma harm_top (l : ℕ) (g) : harm (l + 1) (l + 1) g = pp 1 (harm l l g) := by
  rw [harm_succ, step, sum_wts_one, cg_zero (y := -1) (by omega), cg_zero (y := 0) (by omega)]; /-> ⊢ 0 • (pp (-1)) ((harm l (↑l + 1 - -1)) g) + 0 • (pp 0) ((harm l (↑l + 1 - 0)) g) + cg l 1 (l + 1) (↑l + 1 - 1) 1 • (pp 1) ((harm l (↑l + 1 - 1)) g) = (pp 1) ((harm l ↑l) g) -/ simp [cg_stretch]
lemma cg_complete (a b : ℕ) (x y z : ℤ) (hx : -a ≤ x ∧ x ≤ a) (hy : -b ≤ y ∧ y ≤ b) : ∑ J ∈ tris a b, cg a b J x y * cg a b J (x + y - z) z = if z = y then 1 else 0 := by
  have B := (basis_xx (a, 0)).prod (n := 1) (basis_xx (b, 1)) (by simp)
  --> B : IsBasis ({(a, 0)} + Multiset.replicate 1 (b, 1)) ((range 1 ×ˢ range 1).sigma fun p => tris (a, 0).1 (b, 1).1) (fun x => x.snd) fun p => cpl (a, 0).1 (b, 1).1 p.snd (xx (a, 0)) (xx (b, 1))
  have f1 : ∀ x y x' y', fi (xx (a, 0) x * xx (b, 1) y) (xx (a, 0) x' * xx (b, 1) y') = _ := fun x y x' y' =>
    fi_prod (s := (b, 1)) (n := 1) (by simp) (by simp) (occ_xx (a, 0) x) (occ_xx (a, 0) x') (occ_xx _ y) (occ_xx _ y')
  --> f1 : ∀ (x y x' y' : ℤ), (fi (xx (a, 0) x * xx (b, 1) y)) (xx (a, 0) x' * xx (b, 1) y') = (fi (xx (a, 0) x)) (xx (a, 0) x') * (fi (xx (b, 1) y)) (xx (b, 1) y')
  rw [add_comm] at B
  --> B : IsBasis (Multiset.replicate 1 (b, 1) + {(a, 0)}) … (fun x => x.snd) …
  have := congrArg (fi (xx (a, 0) (x + y - z) * xx (b, 1) z)) (IsBasis.mul_eq (s := (b, 1)) (c := {(a, 0)}) B (mu_xx (a, 0)) (occ_xx _) x y)
  --> this : (fi (xx (a, 0) (x + y - z) * xx (b, 1) z)) (xx (a, 0) x * xx (b, 1) y) = (fi (xx (a, 0) (x + y - z) * xx (b, 1) z)) (∑ ν ∈ (range 1 ×ˢ range 1).sigma fun p => tris (a, 0).1 (b, 1).1, (red (b, 1) ν.snd (a, 0).1 (cpl (a, 0).1 (b, 1).1 ν.snd (xx (a, 0)) (xx (b, 1))) (xx (a, 0)) * cg (a, 0).1 (b, 1).1 ν.snd x y) • cpl (a, 0).1 (b, 1).1 ν.snd (xx (a, 0)) (xx (b, 1)) (x + y))
  simp only [f1, fi_xx_xx, sum_sigma, sum_product, sum_range_one, map_sum, map_smul, smul_eq_mul] at this
  --> this : ((if x + y - z = x ∧ -↑a ≤ x + y - z ∧ x + y - z ≤ ↑a then 1 else 0) * if z = y ∧ -↑b ≤ z ∧ z ≤ ↑b then 1 else 0) = ∑ x_1 ∈ tris a b, red (b, 1) x_1 a (cpl a b x_1 (xx (a, 0)) (xx (b, 1))) (xx (a, 0)) * cg a b x_1 x y * … (cpl a b x_1 (xx (a, 0)) (xx (b, 1)) (x + y))
  refine Eq.trans (sum_congr rfl fun J hJ => ?_) (this.symm.trans (by by_cases h : z = y <;> simp [h, hx, hy]))
  --> J : ℕ;  hJ : J ∈ tris a b
  --> ⊢ … = red (b, 1) J a (cpl a b J (xx (a, 0)) (xx (b, 1))) (xx (a, 0)) * cg a b J x y * (fi (xx (a, 0) (x + y - z) * xx (b, 1) z)) (cpl a b J (xx (a, 0)) (xx (b, 1)) (x + y))
  rw [red_first (s := (b, 1)) (basis_xx (a, 0)).toOrth (by simp) (ν := 0) (μ := 0) (by simp) (by simp) (mem_tris.1 hJ), if_pos rfl, one_mul]; congr 1
  --> ⊢ cg a b J (x + y - z) z = …
  simp only [cpl, map_sum, map_smul, f1, fi_xx_xx]
  --> ⊢ cg a b J (x + y - z) z = ∑ x_1 ∈ wts b, cg a b J (x + y - x_1) x_1 • ((if x + y - z = x + y - x_1 ∧ -↑a ≤ x + y - z ∧ x + y - z ≤ ↑a then 1 else 0) * if z = x_1 ∧ -↑b ≤ z ∧ z ≤ ↑b then 1 else 0)
  rw [sum_eq_single z (fun _ _ h => by simp [h.symm]) fun h => by simp [mem_wts.not.1 h]]
  --> ⊢ cg a b J (x + y - z) z = cg a b J (x + y - z) z • ((if x + y - z = x + y - z ∧ -↑a ≤ x + y - z ∧ x + y - z ≤ ↑a then 1 else 0) * if z = z ∧ -↑b ≤ z ∧ z ≤ ↑b then 1 else 0)
  split_ifs; simp; /-> h✝¹ : x + y - z = x + y - z ∧ -↑a ≤ x + y - z ∧ x + y - z ≤ ↑a;  h✝ : ¬(z = z ∧ -↑b ≤ z ∧ z ≤ ↑b)  ⊢ cg a b J (x + y - z) z = cg a b J (x + y - z) z • (1 * 0) -/ all_goals rw [cg_zero (by omega)]; simp
def lower (l : ℕ) : ℝ := -(l + 1) / ((2 * l + 3) * cg (l + 1) 1 l (l + 1) (-1))
def nu (l : ℕ) : ℝ := ∏ k ∈ range l, ((k + 1) / (2 * k + 3) : ℝ)
lemma orth {j k X Y} (hX : Mult Jp Jm j X) (hY : Mult Jp Jm k Y) (m n : ℤ) : ⟪X m, Y n⟫ = if j = k ∧ m = n ∧ -j ≤ m ∧ m ≤ j then ⟪X j, Y j⟫ else 0 :=
  Mult.schur (innerₗ (Cx Wave)) Jp_adj Jm_adj hX hY m n
lemma eq_of_top {j X Y Z} (hX : Mult Jp Jm j X) (hY : Mult Jp Jm j Y) {k} (hZ : Mult Jp Jm k Z) (hk : j ≠ k) (a b c : ℝ) (h : a • X j + b • Y j = c • Z j) (m) : a • X m + b • Y m = 0 := by
  have M : Mult Jp Jm j fun m => a • X m + b • Y m :=
    ⟨fun m h => by simp [hX.supp m h, hY.supp m h], fun m => by simp only [map_add, map_smul, hX.up, hY.up]; module, fun m => by simp only [map_add, map_smul, hX.dn, hY.dn]; /-> ⊢ a • lam j (m - 1) • X (m - 1) + b • lam j (m - 1) • Y (m - 1) = lam j (m - 1) • (a • X (m - 1) + b • Y (m - 1)) -/ module⟩
  rw [← inner_self_eq_zero (𝕜 := ℝ), orth M M]; nth_rw 2 [h]; rw [inner_smul_right, orth M hZ]; /-> ⊢ (if j = j ∧ m = m ∧ -↑j ≤ m ∧ m ≤ ↑j then c * if j = k ∧ ↑j = ↑j ∧ -↑j ≤ ↑j ∧ ↑j ≤ ↑j then ⟪a • X ↑j + b • Y ↑j, Z ↑j⟫ else 0 else 0) = 0 -/ simp [hk]
lemma Jm_top {g} (h : g ∈ Rad) (l : ℕ) : pp 1 (Jm (harm l l g)) = (2 * hf * l) • pp 0 (harm l l g) := by
  induction l with
  --> ⊢ (pp 1) (Jm ((harm 0 ↑0) g)) = (2 * hf * ↑0) • (pp 0) ((harm 0 ↑0) g)
  | zero => rw [(mult_harm h 0).dn, lam_zero (by omega)]; /-> ⊢ (pp 1) (0 • (harm 0 (↑0 - 1)) g) = (2 * hf * ↑0) • (pp 0) ((harm 0 ↑0) g) -/ simp
  --> ih : (pp 1) (Jm ((harm l ↑l) g)) = (2 * hf * ↑l) • (pp 0) ((harm l ↑l) g)
  --> ⊢ (pp 1) (Jm ((harm (l + 1) ↑(l + 1)) g)) = (2 * hf * ↑(l + 1)) • (pp 0) ((harm (l + 1) ↑(l + 1)) g)
  | succ l ih => push_cast; simp [harm_top, Jm_pp, ih, lam_one, pp_comm 1 0]; /-> ⊢ (2 * hf * ↑l) • (pp 0) ((pp 1) ((harm l ↑l) g)) + (2 * hf) • (pp 0) ((pp 1) ((harm l ↑l) g)) = (2 * hf * (↑l + 1)) • (pp 0) ((pp 1) ((harm l ↑l) g)) -/ module
lemma lower_top {g} (h : g ∈ Rad) (l : ℕ) : ∃ c : ℝ, pp (-1) (harm (l + 1) (l + 1) g) = c • harm (l + 2) l g - ((l + 1) / (2 * l + 3) : ℝ) • harm l l (lap g) := by
  have h1 : harm l l (lap g) = pp 0 (pp 0 (harm l l g)) - (2 : ℝ) • pp (-1) (pp 1 (harm l l g)) := by
    induction l with
    --> ⊢ (harm 0 ↑0) (lap g) = (pp 0) ((pp 0) ((harm 0 ↑0) g)) - 2 • (pp (-1)) ((pp 1) ((harm 0 ↑0) g))
    | zero => apply cx_ext <;> simp [harm, reL_eq, pp, vec, lap_apply, d_comm 1 0] <;> match_scalars <;> linarith [hf_sq]
    --> ih : (harm l ↑l) (lap g) = (pp 0) ((pp 0) ((harm l ↑l) g)) - 2 • (pp (-1)) ((pp 1) ((harm l ↑l) g))
    --> ⊢ (harm (l + 1) ↑(l + 1)) (lap g) = (pp 0) ((pp 0) ((harm (l + 1) ↑(l + 1)) g)) - 2 • (pp (-1)) ((pp 1) ((harm (l + 1) ↑(l + 1)) g))
    | succ l ih => push_cast; /-> ⊢ (harm (l + 1) (↑l + 1)) (lap g) = (pp 0) ((pp 0) ((harm (l + 1) (↑l + 1)) g)) - 2 • (pp (-1)) ((pp 1) ((harm (l + 1) (↑l + 1)) g)) -/ simp [harm_top, ih, pp_comm 1 0, pp_comm 1 (-1)]
  have h2 : ∀ l : ℕ, Jm (harm (l + 1) (l + 1 : ℕ) g) = (2 * hf * (l + 1)) • pp 0 (harm l l g) := fun l => by
    --> h1 : (harm l✝ ↑l✝) (lap g) = (pp 0) ((pp 0) ((harm l✝ ↑l✝) g)) - 2 • (pp (-1)) ((pp 1) ((harm l✝ ↑l✝) g))
    --> ⊢ Jm ((harm (l + 1) ↑(l + 1)) g) = (2 * hf * (↑l + 1)) • (pp 0) ((harm l ↑l) g)
    simp [harm_top, Jm_pp, Jm_top h, lam_one]; /-> ⊢ (2 * hf * ↑l) • (pp 0) ((harm l ↑l) g) + (2 * hf) • (pp 0) ((harm l ↑l) g) = … -/ module
  have h3 := congrArg Jm (h2 (l + 1))
  --> h3 : Jm (Jm ((harm (l + 1 + 1) ↑(l + 1 + 1)) g)) = Jm ((2 * hf * (↑(l + 1) + 1)) • (pp 0) ((harm (l + 1) ↑(l + 1)) g))
  rw [(mult_harm h _).dn, map_smul, (mult_harm h _).dn, map_smul, Jm_pp, h2, smul_smul, show ((l + 1 + 1 : ℕ) : ℤ) - 1 - 1 = l by omega] at h3
  --> h3 : (lam (l + 1 + 1) (↑(l + 1 + 1) - 1) * lam (l + 1 + 1) ↑l) • (harm (l + 1 + 1) ↑l) g = (2 * hf * (↑(l + 1) + 1)) • ((pp 0) ((2 * hf * (↑l + 1)) • (pp 0) ((harm l ↑l) g)) + lam 1 (0 - 1) • (pp (0 - 1)) ((harm (l + 1) ↑(l + 1)) g))
  generalize lam (l + 1 + 1) _ * lam (l + 1 + 1) _ = c at h3
  --> c : ℝ;  h3 : c • (harm (l + 1 + 1) ↑l) g = …
  refine ⟨(2 * (l + 2) * (2 * l + 3) : ℝ)⁻¹ * c, ?_⟩
  --> ⊢ … = ((2 * (↑l + 2) * (2 * ↑l + 3))⁻¹ * c) • (harm (l + 2) ↑l) g - …
  rw [mul_smul, h3, h1]; simp [harm_top, lam_one]; /-> ⊢ (pp (-1)) ((pp 1) ((harm l ↑l) g)) = ((2 * ↑l + 3)⁻¹ * ((↑l + 2)⁻¹ * 2⁻¹)) • (2 * hf * (↑l + 1 + 1)) • (2 * hf * (↑l + 1)) • (pp 0) ((pp 0) ((harm l ↑l) g)) + ((2 * ↑l + 3)⁻¹ * ((↑l + 2)⁻¹ * 2⁻¹)) • (2 * hf * (↑l + 1 + 1)) • (2 * hf) • (pp (-1)) ((pp 1) ((harm l ↑l) g)) - ((↑l + 1) / (2 * ↑l + 3)) • ((pp 0) ((pp 0) ((harm l ↑l) g)) - 2 • (pp (-1)) ((pp 1) ((harm l ↑l) g))) -/ match_scalars <;> field_simp <;> rw [hf_sq] <;> ring
lemma pp_step {g} (h : g ∈ Rad) (l m q) : pp q (harm l m g) = ∑ J ∈ tris l 1, cg l 1 J m q • step l J g (m + q) := by
  by_cases H : (-l ≤ m ∧ m ≤ l) ∧ -1 ≤ q ∧ q ≤ 1
  --> H : (-↑l ≤ m ∧ m ≤ ↑l) ∧ -1 ≤ q ∧ q ≤ 1
  · simp only [step, smul_sum, smul_smul]; rw [sum_comm]; /-> ⊢ (pp q) ((harm l m) g) = ∑ y ∈ wts 1, ∑ x ∈ tris l 1, (cg l 1 x m q * cg l 1 x (m + q - y) y) • (pp y) ((harm l (m + q - y)) g) -/ simp [← sum_smul, cg_complete l 1 m q _ H.1 H.2, mem_wts, H.2]
  --> H : ¬((-↑l ≤ m ∧ m ≤ ↑l) ∧ -1 ≤ q ∧ q ≤ 1)
  · rw [sum_eq_zero fun J _ => by rw [cg_zero (by omega), zero_smul]]
    --> ⊢ (pp q) ((harm l m) g) = 0
    rcases not_and_or.1 H with H | H
    --> H : ¬(-↑l ≤ m ∧ m ≤ ↑l)
    · rw [(mult_harm h l).supp m H, map_zero]
    --> H : ¬(-1 ≤ q ∧ q ≤ 1)
    · simp [pp_zero H]
lemma pp_harm {g} (h : g ∈ Rad) (l m q) : pp q (harm (l + 1) m g) = cg (l + 1) 1 (l + 2) m q • harm (l + 2) (m + q) g + (cg (l + 1) 1 l m q * lower l) • harm l (m + q) (lap g) := by
  have ms := mult_step (mult_harm h (l + 1))
  --> ms : ∀ (J : ℕ), Mult Jp Jm J (step (l + 1) J g)
  have e : ∀ m q, pp q (harm (l + 1) m g) = cg (l + 1) 1 l m q • step (l + 1) l g (m + q) + cg (l + 1) 1 (l + 1) m q • step (l + 1) (l + 1) g (m + q) + cg (l + 1) 1 (l + 2) m q • harm (l + 2) (m + q) g := by
    intro m q; rw [pp_step h, show tris (l + 1) 1 = {l, l + 1, l + 2} by ext; simp [mem_tris, Tri]; omega, harm_succ (l + 1)]; /-> ⊢ ∑ J ∈ {l, l + 1, l + 2}, cg (l + 1) 1 J m q • step (l + 1) J g (m + q) = … + cg (l + 1) 1 (l + 2) m q • step (l + 1) (l + 1 + 1) g (m + q) -/ simp [add_assoc]
  have z : ∀ M, step (l + 1) (l + 1) g M = 0 := by
    have a := Jm_top h (l + 1); have b := (mult_harm h (l + 2)).dn ((l + 1 : ℕ) + 1)
    --> a : (pp 1) (Jm ((harm (l + 1) ↑(l + 1)) g)) = (2 * hf * ↑(l + 1)) • (pp 0) ((harm (l + 1) ↑(l + 1)) g)
    --> b : Jm ((harm (l + 2) (↑(l + 1) + 1)) g) = lam (l + 2) (↑(l + 1) + 1 - 1) • (harm (l + 2) (↑(l + 1) + 1 - 1)) g
    rw [harm_top (l + 1), Jm_pp, a, sub_self, ← add_smul, add_sub_cancel_right, ← eq_inv_smul_iff₀ (by simp [lam_one, hf]; positivity)] at b
    --> b : (pp 0) ((harm (l + 1) ↑(l + 1)) g) = (2 * hf * ↑(l + 1) + lam 1 0)⁻¹ • lam (l + 2) ↑(l + 1) • (harm (l + 2) ↑(l + 1)) g
    rw [(mult_harm h _).dn, map_smul, ← eq_inv_smul_iff₀ (lam_pos (by omega)).ne'] at a
    --> a : (pp 1) ((harm (l + 1) (↑(l + 1) - 1)) g) = (lam (l + 1) (↑(l + 1) - 1))⁻¹ • …
    obtain ⟨c, hc⟩ : ∃ c : ℝ, step (l + 1) (l + 1) g (l + 1 : ℕ) = c • harm (l + 2) (l + 1 : ℕ) g := by
      rw [step, sum_wts_one, cg_zero (y := -1) (by omega), a, sub_zero, b, zero_smul, zero_add]; simp only [smul_smul, ← add_smul]; /-> ⊢ ∃ c, (cg (l + 1) 1 (l + 1) (↑(l + 1)) 0 * ((2 * hf * ↑(l + 1) + lam 1 0)⁻¹ * lam (l + 2) ↑(l + 1)) + cg (l + 1) 1 (l + 1) (↑(l + 1) - 1) 1 * ((lam (l + 1) (↑(l + 1) - 1))⁻¹ * (2 * hf * ↑(l + 1) * ((2 * hf * ↑(l + 1) + lam 1 0)⁻¹ * lam (l + 2) ↑(l + 1))))) • (harm (l + 2) ↑(l + 1)) g = c • (harm (l + 2) ↑(l + 1)) g -/ exact ⟨_, rfl⟩
    simpa using eq_of_top (ms (l + 1)) (ms (l + 1)) (mult_harm h (l + 2)) (by omega) 1 0 c (by simpa using hc)
  simp only [z, smul_zero, add_zero] at e
  --> e : ∀ (m q : ℤ), (pp q) ((harm (l + 1) m) g) = … + …
  obtain ⟨c, hc⟩ := lower_top h l
  --> c : ℝ
  --> hc : (pp (-1)) ((harm (l + 1) (↑l + 1)) g) = c • (harm (l + 2) ↑l) g - ((↑l + 1) / (2 * ↑l + 3)) • (harm l ↑l) (lap g)
  rw [e, add_neg_cancel_right] at hc
  --> hc : cg (l + 1) 1 l (↑l + 1) (-1) • step (l + 1) l g ↑l + cg (l + 1) 1 (l + 2) (↑l + 1) (-1) • (harm (l + 2) ↑l) g = …
  have p : 0 < cg (l + 1) 1 l (l + 1) (-1) := by simpa using cg_top (a := l + 1) (b := 1) (J := l) (by unfold Tri; /-> ⊢ l ≤ l + 1 + 1 ∧ l + 1 ≤ 1 + l ∧ 1 ≤ l + 1 + l -/ omega)
  have := eq_of_top (ms l) (mult_harm (lap_rad h) l) (mult_harm h (l + 2)) (by omega) (cg (l + 1) 1 l (l + 1) (-1)) ((l + 1) / (2 * l + 3)) (c - cg (l + 1) 1 (l + 2) (l + 1) (-1))
    (by linear_combination (norm := module) hc) (m + q)
  --> this : cg (l + 1) 1 l (↑l + 1) (-1) • step (l + 1) l g (m + q) + ((↑l + 1) / (2 * ↑l + 3)) • (harm l (m + q)) (lap g) = 0
  rw [add_eq_zero_iff_eq_neg, ← eq_inv_smul_iff₀ p.ne'] at this
  --> this : step (l + 1) l g (m + q) = (cg (l + 1) 1 l (↑l + 1) (-1))⁻¹ • -(((↑l + 1) / (2 * ↑l + 3)) • (harm l (m + q)) (lap g))
  rw [e, this, lower]; /-> ⊢ cg (l + 1) 1 l m q • (cg (l + 1) 1 l (↑l + 1) (-1))⁻¹ • -(((↑l + 1) / (2 * ↑l + 3)) • (harm l (m + q)) (lap g)) + … = cg (l + 1) 1 (l + 2) m q • (harm (l + 2) (m + q)) g + (cg (l + 1) 1 l m q * (-(↑l + 1) / ((2 * ↑l + 3) * cg (l + 1) 1 l (↑l + 1) (-1)))) • (harm l (m + q)) (lap g) -/ match_scalars <;> field_simp
def ip (l : ℕ) : Wave →ₗ[ℝ] Wave →ₗ[ℝ] ℝ := nu l • (innerₗ Wave).compl₂ (lap ^ l)
lemma ip_apply (l g h) : ip l g h = nu l * ⟪g, (lap ^ l) h⟫ := rfl
lemma ip_comm (l g h) : ip l g h = ip l h g := by rw [ip_apply, ip_apply, ← lap_pow_adj, real_inner_comm]
lemma harm_inner' (a b : ℝ) {g f} (hg : g ∈ Rad) (h : f ∈ Rad) (l m k n) :
    ⟪cx (a • LinearMap.id) (b • LinearMap.id) (harm l m g), harm k n f⟫ = if l = k ∧ m = n ∧ -l ≤ m ∧ m ≤ l then a * ip l g f else 0 := by
  have c1 : ∀ x, Jp (cx (a • LinearMap.id) (b • LinearMap.id) x) = cx (a • LinearMap.id) (b • LinearMap.id) (Jp x) := fun x => by apply cx_ext <;> simp [Jp] <;> module
  have c2 : ∀ x, Jm (cx (a • LinearMap.id) (b • LinearMap.id) x) = cx (a • LinearMap.id) (b • LinearMap.id) (Jm x) := fun x => by apply cx_ext <;> simp [Jm] <;> module
  have c3 : ∀ x, cx (a • LinearMap.id) (b • LinearMap.id) (pp 1 x) = pp 1 (cx (a • LinearMap.id) (b • LinearMap.id) x) := fun x => by apply cx_ext <;> simp [pp, vec] <;> module
  have M : ∀ l, Mult Jp Jm l fun m => cx (a • LinearMap.id) (b • LinearMap.id) (harm l m g) := fun l =>
    ⟨fun m h => by rw [(mult_harm hg l).supp m h, map_zero], fun m => by rw [c1, (mult_harm hg l).up, map_smul], fun m => by rw [c2, (mult_harm hg l).dn, map_smul]⟩
  rw [orth (M l) (mult_harm h k)]; refine ite_congr rfl (fun H => ?_) fun _ => rfl
  --> H : l = k ∧ m = n ∧ -↑l ≤ m ∧ m ≤ ↑l
  --> ⊢ ⟪(cx (a • LinearMap.id) (b • LinearMap.id)) ((harm l ↑l) g), (harm k ↑l) f⟫ = a * ((ip l) g) f
  rw [← H.1]; clear H
  --> ⊢ ⟪(cx (a • LinearMap.id) (b • LinearMap.id)) ((harm l ↑l) g), (harm l ↑l) f⟫ = a * ((ip l) g) f
  induction l generalizing f with
  --> ⊢ ⟪(cx (a • LinearMap.id) (b • LinearMap.id)) ((harm 0 ↑0) g), (harm 0 ↑0) f⟫ = a * ((ip 0) g) f
  | zero => rw [cx_inner]; /-> ⊢ ⟪WithLp.fst (… ((harm 0 ↑0) g)), WithLp.fst ((harm 0 ↑0) f)⟫ + ⟪WithLp.snd ((cx (a • LinearMap.id) (b • LinearMap.id)) ((harm 0 ↑0) g)), WithLp.snd ((harm 0 ↑0) f)⟫ = a * ((ip 0) g) f -/ simp [harm, reL_eq, ip_apply, nu, real_inner_smul_left]
  | succ l ih =>
    --> ih : ∀ {f : Wave}, f ∈ Rad → ⟪(cx (a • LinearMap.id) (b • LinearMap.id)) ((harm l ↑l) g), (harm l ↑l) f⟫ = a * ((ip l) g) f
    --> ⊢ ⟪… ((harm (l + 1) ↑(l + 1)) g), (harm (l + 1) ↑(l + 1)) f⟫ = a * ((ip (l + 1)) g) f
    obtain ⟨c, hc⟩ := lower_top h l
    --> c : ℝ
    --> hc : (pp (-1)) ((harm (l + 1) (↑l + 1)) f) = c • (harm (l + 2) ↑l) f - ((↑l + 1) / (2 * ↑l + 3)) • (harm l ↑l) (lap f)
    push_cast; rw [harm_top l g, c3, pp, vec_adj d d d_anti, ← pp, hc, inner_sub_right, inner_smul_right, inner_smul_right, ih (lap_rad h), orth (M l) (mult_harm h _)]
    --> ⊢ sg 1 * ((c * if l = l + 2 ∧ ↑l = ↑l ∧ -↑l ≤ ↑l ∧ ↑l ≤ ↑l then ⟪… ((harm l ↑l) g), (harm (l + 2) ↑l) f⟫ else 0) - (↑l + 1) / (2 * ↑l + 3) * (a * ((ip l) g) (lap f))) = a * ((ip (l + 1)) g) f
    simp [sg, ip_apply, nu, prod_range_succ, pow_succ, -prod_div_distrib]; /-> ⊢ (↑l + 1) / (2 * ↑l + 3) * (a * ((∏ k ∈ range l, (↑k + 1) / (2 * ↑k + 3)) * ⟪g, (lap ^ l) (lap f)⟫)) = a * ((∏ k ∈ range l, (↑k + 1) / (2 * ↑k + 3)) * ((↑l + 1) / (2 * ↑l + 3)) * ⟪g, (lap ^ l) (lap f)⟫) -/ ring
lemma harm_inner {g f} (hg : g ∈ Rad) (h : f ∈ Rad) (l m k n) : ⟪harm l m g, harm k n f⟫ = if l = k ∧ m = n ∧ -l ≤ m ∧ m ≤ l then ip l g f else 0 := by
  rw [← one_mul (ip l g f), ← harm_inner' 1 0 hg h]; congr 1; /-> ⊢ (harm l m) g = (cx (1 • LinearMap.id) (0 • LinearMap.id)) ((harm l m) g) -/ apply cx_ext <;> simp
/-- The radial part of the momentum, from channel `l` to channel `k`. -/
def kop (k l : ℕ) : Wave →ₗ[ℝ] Wave := if k = l + 1 then LinearMap.id else if l = k + 1 then lower k • lap else 0
lemma kop_rad {g} (h : g ∈ Rad) (k l) : kop k l g ∈ Rad := by unfold kop; split_ifs; /-> h✝ : k = l + 1  ⊢ LinearMap.id g ∈ Rad -/ exacts [h, Rad.smul_mem _ (lap_rad h), zero_mem _]
def ON (l n : ℕ) (u : ℕ → Wave) : Prop := (∀ i < n, u i ∈ Rad) ∧ ∀ i < n, ∀ j < n, ip l (u i) (u j) = if i = j then 1 else 0
def Spans (l n : ℕ) (u : ℕ → Wave) : Submodule ℝ Wave := LinearMap.eqLocus (ip l) (∑ i ∈ range n, (ip l (u i)).smulRight (ip l (u i)))
lemma mem_spans {l n u g} : g ∈ Spans l n u ↔ ∀ h, ip l g h = ∑ i ∈ range n, ip l (u i) g * ip l (u i) h := by simp [Spans, LinearMap.ext_iff]
lemma ON.spans {l n u} (h : ON l n u) {i} (hi : i < n) : u i ∈ Spans l n u := mem_spans.2 fun g => by
  --> ⊢ ((ip l) (u i)) g = ∑ i_1 ∈ range n, ((ip l) (u i_1)) (u i) * ((ip l) (u i_1)) g
  rw [sum_eq_single_of_mem i (mem_range.2 hi) fun j hj e => by simp [h.2 j (mem_range.1 hj) i hi, e]]; /-> ⊢ ((ip l) (u i)) g = ((ip l) (u i)) (u i) * ((ip l) (u i)) g -/ simp [h.2 i hi i hi]
lemma ON.rest {l n u} (h : ON l n u) (g) {i} (hi : i < n) : ip l (u i) (g - ∑ j ∈ range n, ip l (u j) g • u j) = 0 := by
  rw [map_sub, map_sum, sum_eq_single_of_mem i (mem_range.2 hi) fun j hj e => by simp [h.2 i hi j (mem_range.1 hj), e.symm]]; /-> ⊢ ((ip l) (u i)) g - ((ip l) (u i)) (((ip l) (u i)) g • u i) = 0 -/ simp [h.2 i hi i hi]
lemma ON.rest_rad {l n u} (h : ON l n u) {g} (hg : g ∈ Rad) : g - ∑ j ∈ range n, ip l (u j) g • u j ∈ Rad :=
  sub_mem hg (sum_mem fun j hj => Rad.smul_mem _ (h.1 j (mem_range.1 hj)))
lemma ON.expand {l n u g} (h : ON l n u) (hg : g ∈ Rad) (hs : g ∈ Spans l n u) (m) : harm l m g = ∑ i ∈ range n, ip l (u i) g • harm l m (u i) := by
  simp only [← map_smul, ← map_sum]
  --> ⊢ (harm l m) g = (harm l m) (∑ x ∈ range n, ((ip l) (u x)) g • u x)
  rw [← sub_eq_zero, ← map_sub, ← inner_self_eq_zero (𝕜 := ℝ), harm_inner (h.rest_rad hg) (h.rest_rad hg),
    show ip l (g - ∑ j ∈ range n, ip l (u j) g • u j) = 0 from LinearMap.ext fun f => by simp [mem_spans.1 hs f]]; /-> ⊢ (if l = l ∧ m = m ∧ -↑l ≤ m ∧ m ≤ ↑l then 0 (g - ∑ j ∈ range n, ((ip l) (u j)) g • u j) else 0) = 0 -/ simp
lemma ON.succ {l n u g} (h : ON l n u) (hg : g ∈ Rad) (hp : 0 < ip l g g - ∑ j ∈ range n, ip l (u j) g * ip l (u j) g)
    (hu : u n = (√(ip l g g - ∑ j ∈ range n, ip l (u j) g * ip l (u j) g))⁻¹ • (g - ∑ j ∈ range n, ip l (u j) g • u j)) :
    ON l (n + 1) u ∧ ∀ U : Submodule ℝ Wave, (∀ i < n + 1, u i ∈ U) → g ∈ U := by
  have o1 : ∀ i < n, ip l (u i) (u n) = 0 := fun i hi => by rw [hu, map_smul, h.rest g hi, smul_zero]
  refine ⟨⟨fun i hi => ?_, fun i hi j hj => ?_⟩, fun U hU => ?_⟩
  --> i : ℕ;  hi : i < n + 1  ⊢ u i ∈ Rad
  · rcases Nat.lt_succ_iff_lt_or_eq.1 hi with a | rfl; /-> a : i < n -/ exacts [h.1 i a, hu ▸ Rad.smul_mem _ (h.rest_rad hg)]
  --> i : ℕ;  hi : i < n + 1;  j : ℕ;  hj : j < n + 1  ⊢ ((ip l) (u i)) (u j) = if i = j then 1 else 0
  · rcases Nat.lt_succ_iff_lt_or_eq.1 hi with a | a <;> rcases Nat.lt_succ_iff_lt_or_eq.1 hj with b | b
    --> a : i < n;  b : j < n
    · exact h.2 i a j b
    --> a : i < n;  b : j = n
    · rw [b, o1 i a, if_neg a.ne]
    --> a : i = n;  b : j < n
    · rw [a, ip_comm, o1 j b, if_neg b.ne']
    --> a : i = n;  b : j = n
    · rw [a, b, if_pos rfl]; nth_rw 1 [hu]
      --> ⊢ ((ip l) ((√(((ip l) g) g - ∑ j ∈ range n, ((ip l) (u j)) g * ((ip l) (u j)) g))⁻¹ • (g - ∑ j ∈ range n, ((ip l) (u j)) g • u j))) (u n) = 1
      simp +contextual only [map_smul, map_sub, map_sum, LinearMap.smul_apply, LinearMap.sub_apply, LinearMap.sum_apply, smul_eq_mul, fun i hi => o1 i (mem_range.1 hi), mul_zero, sum_const_zero, sub_zero]
      --> ⊢ (√(((ip l) g) g - ∑ j ∈ range n, ((ip l) (u j)) g * ((ip l) (u j)) g))⁻¹ * ((ip l) g) (u n) = 1
      rw [ip_comm l g (u n), hu]; simp only [map_smul, map_sub, map_sum, LinearMap.smul_apply, LinearMap.sub_apply, LinearMap.sum_apply, smul_eq_mul]
      --> ⊢ … * ((√(((ip l) g) g - ∑ j ∈ range n, ((ip l) (u j)) g * ((ip l) (u j)) g))⁻¹ * (((ip l) g) g - ∑ j ∈ range n, ((ip l) (u j)) g * ((ip l) (u j)) g)) = 1
      rw [← mul_assoc, ← mul_inv, Real.mul_self_sqrt hp.le, inv_mul_cancel₀ hp.ne']
  --> U : Submodule ℝ Wave;  hU : ∀ i < n + 1, u i ∈ U
  · have := hU n (by omega)
    --> this : u n ∈ U
    rwa [hu, U.smul_mem_iff (by positivity), U.sub_mem_iff_left (sum_mem fun j hj => U.smul_mem _ (hU j (by rw [mem_range] at hj; omega)))] at this
lemma ip_nonneg (l g) : 0 ≤ ip l g g := by
  refine mul_nonneg (by unfold nu; positivity) (?_ : 0 ≤ ⟪g, (lap ^ l) g⟫)
  --> ⊢ 0 ≤ ⟪g, (lap ^ l) g⟫
  induction l using Nat.twoStepInduction generalizing g with
  --> ⊢ 0 ≤ ⟪g, (lap ^ 0) g⟫
  | zero => simp
  --> ⊢ 0 ≤ ⟪g, (lap ^ 1) g⟫
  | one => simp [lap_apply, inner_add_right, ← d_anti]; /-> ⊢ 0 ≤ ‖(d 2) g‖ ^ 2 + (‖(d 1) g‖ ^ 2 + ‖(d 0) g‖ ^ 2) -/ positivity
  --> n : ℕ;  ih : ∀ (g : Wave), 0 ≤ ⟪g, (lap ^ n) g⟫;  a✝ : ∀ (g : Wave), 0 ≤ ⟪g, (lap ^ (n + 1)) g⟫
  --> ⊢ 0 ≤ ⟪g, (lap ^ (n + 2)) g⟫
  | more n ih _ => rw [pow_succ', pow_succ, Module.End.mul_apply, ← lap_adj]; /-> ⊢ 0 ≤ ⟪lap g, (lap ^ n * lap) g⟫ -/ exact ih _
/-- An orthonormal family extends to one that spans any finitely many more functions. -/
lemma ON.extend {l n u} (h : ON l n u) (s : Finset Wave) (hs : ∀ g ∈ s, g ∈ Rad) :
    ∃ n' u', n ≤ n' ∧ (∀ i < n, u' i = u i) ∧ ON l n' u' ∧ ∀ g ∈ s, g ∈ Spans l n' u' := by
  classical
  induction s using Finset.induction generalizing n u with
  --> hs : ∀ g ∈ ∅, g ∈ Rad
  --> ⊢ ∃ n' u', n ≤ n' ∧ (∀ i < n, u' i = u i) ∧ ON l n' u' ∧ ∀ g ∈ ∅, g ∈ Spans l n' u'
  | empty => exact ⟨n, u, le_rfl, by simp, h, by simp⟩
  | insert g s _ ih =>
    --> g : Wave;  a✝ : g ∉ s
    --> ih : ∀ {n : ℕ} {u : ℕ → Wave}, ON l n u → (∀ g ∈ s, g ∈ Rad) → ∃ n' u', n ≤ n' ∧ (∀ i < n, u' i = u i) ∧ ON l n' u' ∧ ∀ g ∈ s, g ∈ Spans l n' u'
    --> hs : ∀ g_1 ∈ insert g s, g_1 ∈ Rad
    --> ⊢ ∃ n' u', n ≤ n' ∧ (∀ i < n, u' i = u i) ∧ ON l n' u' ∧ ∀ g_1 ∈ insert g s, g_1 ∈ Spans l n' u'
    rw [forall_mem_insert] at hs; simp only [forall_mem_insert]
    --> hs : g ∈ Rad ∧ ∀ x ∈ s, x ∈ Rad
    --> ⊢ ∃ n' u', n ≤ n' ∧ (∀ i < n, u' i = u i) ∧ ON l n' u' ∧ g ∈ Spans l n' u' ∧ ∀ x ∈ s, x ∈ Spans l n' u'
    set r := g - ∑ j ∈ range n, ip l (u j) g • u j with hr
    have e : ∀ f, ip l r f = ip l g f - ∑ j ∈ range n, ip l (u j) g * ip l (u j) f := by simp [hr]
    by_cases hp : 0 < ip l r g
    --> hp : 0 < ((ip l) r) g
    · let v : ℕ → Wave := fun i => if i < n then u i else (√(ip l r g))⁻¹ • r
      have hv : ∀ i ∈ range n, v i = u i := fun i hi => if_pos (mem_range.1 hi)
      obtain ⟨a, b⟩ := ON.succ (l := l) (n := n) (u := v) (by simpa +contextual [ON, v] using h) hs.1 (by simpa +contextual only [hv, e] using hp) (by simp +contextual only [hv, ← e]; /-> ⊢ v n = (√(((ip l) r) g))⁻¹ • (g - ∑ x ∈ range n, ((ip l) (u x)) g • u x) -/ exact if_neg (lt_irrefl n))
      --> a : ON l (n + 1) v;  b : ∀ (U : Submodule ℝ Wave), (∀ i < n + 1, v i ∈ U) → g ∈ U
      obtain ⟨n', u', h1, h2, h3, h4⟩ := ih a hs.2
      --> n' : ℕ;  u' : ℕ → Wave;  h1 : n + 1 ≤ n';  h2 : ∀ i < n + 1, u' i = v i;  h3 : ON l n' u'
      --> h4 : ∀ g ∈ s, g ∈ Spans l n' u'
      exact ⟨n', u', by omega, fun i hi => (h2 i (by omega)).trans (if_pos hi), h3, b _ fun i hi => h2 i hi ▸ h3.spans (by omega), h4⟩
    --> hp : ¬0 < ((ip l) r) g
    · obtain ⟨n', u', h1, h2, h3, h4⟩ := ih h hs.2
      --> n' : ℕ;  u' : ℕ → Wave;  h1 : n ≤ n';  h2 : ∀ i < n, u' i = u i;  h3 : ON l n' u'
      --> h4 : ∀ g ∈ s, g ∈ Spans l n' u'
      have r0 : ip l r r = 0 := le_antisymm (by rw [e r, sum_eq_zero fun j hj => by rw [hr, h.rest g (mem_range.1 hj), mul_zero], ip_comm]; linarith) (ip_nonneg l r)
      have r1 : ∀ f, ip l r f = 0 := fun f => by
        --> f : Wave  ⊢ ((ip l) r) f = 0
        have := discrim_le_zero (a := 0) (b := 2 * ip l r f) (c := ip l f f) fun t => by
          --> t : ℝ  ⊢ 0 ≤ 0 * (t * t) + 2 * ((ip l) r) f * t + ((ip l) f) f
          have := ip_nonneg l (f + t • r); simp only [map_add, map_smul, LinearMap.add_apply, LinearMap.smul_apply, smul_eq_mul, r0, ip_comm l f r] at this; /-> this : 0 ≤ ((ip l) f) f + t * ((ip l) r) f + t * (((ip l) r) f + t * 0) -/ linarith
        --> this : discrim 0 (2 * ((ip l) r) f) (((ip l) f) f) ≤ 0
        simpa [discrim] using this
      have : r ∈ Spans l n' u' := mem_spans.2 fun f => by simp only [ip_comm l (u' _) r, r1]; /-> f : Wave  ⊢ 0 = ∑ x ∈ range n', 0 * ((ip l) (u' x)) f -/ simp
      refine ⟨n', u', h1, h2, h3, (Submodule.sub_mem_iff_left _ (sum_mem fun j hj => Submodule.smul_mem _ _ ?_)).1 this, h4⟩
      --> j : ℕ;  hj : j ∈ range n  ⊢ u j ∈ Spans l n' u'
      rw [mem_range] at hj; /-> hj : j < n -/ exact h2 j hj ▸ h3.spans (by omega)
/-- Gram-Schmidt, from the Cholesky factor `R` of the Gram matrix and its inverse `T`. -/
lemma gram_schmidt {l n : ℕ} (v u : ℕ → Wave) (R T : ℕ → ℕ → ℝ) (hv : ∀ i, v i ∈ Rad) (hu : ∀ i, u i = ∑ j ∈ range n, T i j • v j) (hp : ∀ i < n, 0 < R i i)
    (hR : ∀ i < n, ∀ j < n, i ≤ j → R i j = (ip l (v i) (v j) - ∑ k ∈ range i, R k i * R k j) / √(ip l (v i) (v i) - ∑ k ∈ range i, R k i * R k i))
    (hT : ∀ i < n, ∀ j < n, T i j = ((if i = j then 1 else 0) - ∑ k ∈ range i, R k i * T k j) / R i i) : ON l n u ∧ ∀ i < n, v i ∈ Spans l n u := by
  have key : ∀ m ≤ n, ON l m u ∧ (∀ i < m, ∀ j < n, i ≤ j → ip l (u i) (v j) = R i j) ∧ ∀ i < m, ∀ U : Submodule ℝ Wave, (∀ i < n, u i ∈ U) → v i ∈ U := by
    intro m; induction m with
    --> ⊢ 0 ≤ n → ON l 0 u ∧ (∀ i < 0, …) ∧ ∀ i < 0, …
    | zero => simp [ON]
    | succ m ih =>
      --> m : ℕ
      --> ih : m ≤ n → ON l m u ∧ (∀ i < m, ∀ j < n, i ≤ j → ((ip l) (u i)) (v j) = R i j) ∧ ∀ i < m, ∀ (U : Submodule ℝ Wave), (∀ i < n, u i ∈ U) → v i ∈ U
      --> ⊢ m + 1 ≤ n → ON l (m + 1) u ∧ (∀ i < m + 1, …) ∧ ∀ i < m + 1, …
      intro hm; obtain ⟨a, b, c⟩ := ih (by omega)
      --> hm : m + 1 ≤ n;  a : ON l m u;  b : ∀ i < m, ∀ j < n, i ≤ j → ((ip l) (u i)) (v j) = R i j
      --> c : ∀ i < m, ∀ (U : Submodule ℝ Wave), (∀ i < n, u i ∈ U) → v i ∈ U
      have b' : ∀ j < n, m ≤ j → ∀ i ∈ range m, ip l (u i) (v j) = R i j := fun j hj h i hi => b i (mem_range.1 hi) j hj (by rw [mem_range] at hi; /-> j : ℕ;  hj : j < n;  h : m ≤ j;  i : ℕ;  hi : i < m  ⊢ i ≤ j -/ omega)
      have r := hR m hm m hm le_rfl; rw [Real.div_sqrt] at r
      --> r : R m m = √(((ip l) (v m)) (v m) - ∑ k ∈ range m, R k m * R k m)
      have e : u m = (R m m)⁻¹ • (v m - ∑ k ∈ range m, R k m • u k) := by
        rw [hu, sum_congr rfl fun j hj => by rw [hT m hm j (mem_range.1 hj), div_eq_inv_mul, mul_smul], ← smul_sum]; congr 1
        --> ⊢ ∑ x ∈ range n, ((if m = x then 1 else 0) - ∑ k ∈ range m, R k m * T k x) • v x = v m - ∑ k ∈ range m, R k m • u k
        simp only [hu, sub_smul, sum_sub_distrib, sum_smul, smul_sum, mul_smul]; rw [sum_comm]; /-> ⊢ ∑ x ∈ range n, (if m = x then 1 else 0) • v x - ∑ y ∈ range m, ∑ x ∈ range n, R y m • T y x • v x = v m - ∑ x ∈ range m, ∑ x_1 ∈ range n, R x m • T x x_1 • v x_1 -/ simp [show m < n from hm]
      obtain ⟨a', c'⟩ := a.succ (hv m) (by simp +contextual only [b' m hm le_rfl]; exact Real.sqrt_pos.1 (r ▸ hp m hm)) (by simp +contextual only [b' m hm le_rfl]; /-> ⊢ u m = (√(((ip l) (v m)) (v m) - ∑ x ∈ range m, R x m * R x m))⁻¹ • (v m - ∑ x ∈ range m, R x m • u x) -/ rwa [← r])
      --> a' : ON l (m + 1) u;  c' : ∀ (U : Submodule ℝ Wave), (∀ i < m + 1, u i ∈ U) → v m ∈ U
      refine ⟨a', Nat.forall_lt_succ_right.2 ⟨b, fun j hj h => ?_⟩, Nat.forall_lt_succ_right.2 ⟨c, fun U hU => c' U fun i hi => hU i (by omega)⟩⟩
      --> j : ℕ;  hj : j < n;  h : m ≤ j  ⊢ ((ip l) (u m)) (v j) = R m j
      rw [hR m hm j hj h, ← r, e]
      --> ⊢ ((ip l) ((R m m)⁻¹ • (v m - ∑ k ∈ range m, R k m • u k))) (v j) = (((ip l) (v m)) (v j) - ∑ k ∈ range m, R k m * R k j) / R m m
      simp +contextual only [map_smul, map_sub, map_sum, LinearMap.smul_apply, LinearMap.sub_apply, LinearMap.sum_apply, smul_eq_mul, b' j hj h, div_eq_inv_mul]
  obtain ⟨a, -, c⟩ := key n le_rfl
  --> a : ON l n u;  c : ∀ i < n, ∀ (U : Submodule ℝ Wave), (∀ i < n, u i ∈ U) → v i ∈ U
  exact ⟨a, fun i hi => c i hi _ fun j => a.spans⟩
lemma exists_modes {f} (fr : f ∈ Rad) {L : ℕ} (hL : 1 < L) {n : ℕ → ℕ} {u : ℕ → ℕ → Wave} (hu : ∀ l < L, ON l (n l) (u l)) (inn : Shell → Prop)
    (h1 : ∀ t ∈ shells L n, inn t → t.1 + 1 < L ∧ ∀ l < L, kop l t.1 (u t.1 t.2) ∈ Spans l (n l) (u l)) (h2 : f ∈ Spans 1 (n 1) (u 1)) :
    ∃ O : Modes (Many.fock.base f) (shells L n) inn (fun s t => ip s.1 (u s.1 s.2) (kop s.1 t.1 (u t.1 t.2))) fun s => if s.1 = 1 then ip 1 (u 1 s.2) f else 0,
      ∀ s ∈ shells L n, ∀ m, O.an s m = Many.fock.anc (harm s.1 m (u s.1 s.2)) := by
  have r0 : ∀ s ∈ shells L n, u s.1 s.2 ∈ Rad := fun s h => (hu _ (mem_shells.1 h).1).1 _ (mem_shells.1 h).2
  have r : ∀ s : Shell, (if s ∈ shells L n then u s.1 s.2 else 0) ∈ Rad := fun s => by split_ifs with h; /-> s : Shell;  h : s ∈ shells L n  ⊢ u s.1 s.2 ∈ Rad -/ exacts [r0 s h, zero_mem _]
  have p0 : ∀ {g}, g ∈ Rad → ∀ m q, pp q (harm 0 m g) = cg 0 1 1 m q • harm 1 (m + q) g := fun h m q => by rw [pp_step h, harm_succ]; /-> h : g✝ ∈ Rad;  m q : ℤ  ⊢ ∑ J ∈ tris 0 1, cg 0 1 J m q • step 0 J g✝ (m + q) = cg 0 1 1 m q • step 0 (0 + 1) g✝ (m + q) -/ simp [tris]
  refine ⟨Many.fock.modes f _ _ _ _ (fun s m => harm s.1 m (if s ∈ shells L n then u s.1 s.2 else 0)) (fun s => (mult_harm (r s) s.1).supp) ?_
    (fun s m t k => ?_) (fun t ht hi m q => ?_) (fun s h => if_neg h) fun q => ?_, fun s h m => by simp only [Fock.modes, h, if_true]⟩
  --> ⊢ ∀ s ∈ shells L n, ∀ (m : ℤ) (t : Shell) (n_1 : ℤ), ⟪(harm s.1 m) (if s ∈ shells L n then u s.1 s.2 else 0), (harm t.1 n_1) (if t ∈ shells L n then u t.1 t.2 else 0)⟫ = if s = t ∧ m = n_1 ∧ -↑s.1 ≤ m ∧ m ≤ ↑s.1 then 1 else 0
  · rintro ⟨l, i⟩ hs m ⟨k, j⟩ m'
    --> l i : ℕ;  hs : (l, i) ∈ shells L n;  m : ℤ;  k j : ℕ;  m' : ℤ
    --> ⊢ ⟪(harm (l, i).1 m) (if (l, i) ∈ shells L n then u (l, i).1 (l, i).2 else 0), (harm (k, j).1 m') (if (k, j) ∈ shells L n then u (k, j).1 (k, j).2 else 0)⟫ = if (l, i) = (k, j) ∧ m = m' ∧ -↑(l, i).1 ≤ m ∧ m ≤ ↑(l, i).1 then 1 else 0
    rw [harm_inner (r _) (r _), if_pos hs]
    --> ⊢ (if (l, i).1 = (k, j).1 ∧ … then ((ip (l, i).1) (u (l, i).1 (l, i).2)) (if (k, j) ∈ shells L n then u (k, j).1 (k, j).2 else 0) else 0) = if (l, i) = (k, j) ∧ m = m' ∧ -↑(l, i).1 ≤ m ∧ m ≤ ↑(l, i).1 then 1 else 0
    by_cases ht : (k, j) ∈ shells L n
    --> ht : (k, j) ∈ shells L n
    · rw [if_pos ht]; rw [mem_shells] at hs ht; have := (hu l hs.1).2 i hs.2 j; /-> hs : (l, i).1 < L ∧ (l, i).2 < n (l, i).1;  ht : (k, j).1 < L ∧ (k, j).2 < n (k, j).1;  this : j < n l → ((ip l) (u l i)) (u l j) = if i = j then 1 else 0  ⊢ (if … then … (u (k, j).1 (k, j).2) else 0) = … -/ grind
    --> ht : (k, j) ∉ shells L n
    · rw [if_neg ht, map_zero]; /-> ⊢ (if … then 0 else 0) = … -/ grind
  --> s : Shell;  m : ℤ;  t : Shell;  k : ℤ
  --> ⊢ ⟪(cx 0 LinearMap.id) ((harm s.1 m) (if s ∈ shells L n then u s.1 s.2 else 0)), (harm t.1 k) (if t ∈ shells L n then u t.1 t.2 else 0)⟫ = 0
  · have := harm_inner' 0 1 (r s) (r t) s.1 m t.1 k
    --> this : ⟪(cx (0 • LinearMap.id) (1 • LinearMap.id)) ((harm s.1 m) (if s ∈ shells L n then u s.1 s.2 else 0)), (harm t.1 k) (if t ∈ shells L n then u t.1 t.2 else 0)⟫ = if s.1 = t.1 ∧ m = k ∧ -↑s.1 ≤ m ∧ m ≤ ↑s.1 then 0 * ((ip s.1) (if s ∈ shells L n then u s.1 s.2 else 0)) (if t ∈ shells L n then u t.1 t.2 else 0) else 0
    rwa [zero_smul, one_smul, zero_mul, ite_self] at this
  --> t : Shell;  ht : t ∈ shells L n;  hi : inn t;  m q : ℤ
  --> ⊢ (vec Many.fock.d q) ((harm t.1 m) (if t ∈ shells L n then u t.1 t.2 else 0)) = ∑ s ∈ shells L n, (((ip s.1) (u s.1 s.2)) ((kop s.1 t.1) (u t.1 t.2)) * cg t.1 1 s.1 m q) • (harm s.1 (m + q)) (if s ∈ shells L n then u s.1 s.2 else 0)
  · obtain ⟨a, b⟩ := h1 t ht hi
    --> a : t.1 + 1 < L;  b : ∀ l < L, (kop l t.1) (u t.1 t.2) ∈ Spans l (n l) (u l)
    simp +contextual only [ht, if_true]
    --> ⊢ (vec Many.fock.d q) ((harm t.1 m) (u t.1 t.2)) = ∑ x ∈ shells L n, (((ip x.1) (u x.1 x.2)) ((kop x.1 t.1) (u t.1 t.2)) * cg t.1 1 x.1 m q) • (harm x.1 (m + q)) (u x.1 x.2)
    rw [sum_shells, sum_congr rfl (g := fun l => cg t.1 1 l m q • harm l (m + q) (kop l t.1 (u t.1 t.2))) fun l hl => by
      --> l : ℕ;  hl : l ∈ range L
      --> ⊢ ∑ i ∈ range (n l), (((ip (l, i).1) (u (l, i).1 (l, i).2)) ((kop (l, i).1 t.1) (u t.1 t.2)) * cg t.1 1 (l, i).1 m q) • (harm (l, i).1 (m + q)) (u (l, i).1 (l, i).2) = cg t.1 1 l m q • (harm l (m + q)) ((kop l t.1) (u t.1 t.2))
      rw [mem_range] at hl; rw [(hu l hl).expand (kop_rad (r0 t ht) _ _) (b l hl), smul_sum]; /-> hl : l < L  ⊢ … = ∑ x ∈ range (n l), cg t.1 1 l m q • ((ip l) (u l x)) ((kop l t.1) (u t.1 t.2)) • (harm l (m + q)) (u l x) -/ simp only [smul_smul, mul_comm]]
    --> ⊢ … = ∑ l ∈ range L, cg t.1 1 l m q • (harm l (m + q)) ((kop l t.1) (u t.1 t.2))
    have hg := r0 t ht; generalize u t.1 t.2 = g at hg; change pp q _ = _
    --> g : Wave;  hg : g ∈ Rad
    --> ⊢ (pp q) ((harm t.1 m) g) = ∑ l ∈ range L, cg t.1 1 l m q • (harm l (m + q)) ((kop l t.1) g)
    obtain ⟨_ | l, i⟩ := t <;> dsimp only at a ⊢
    --> i : ℕ;  ht : (0, i) ∈ shells L n;  hi : inn (0, i);  a : 0 + 1 < L
    --> b : ∀ l < L, (kop l (0, i).1) (u (0, i).1 (0, i).2) ∈ Spans l (n l) (u l)
    --> ⊢ (pp q) ((harm 0 m) g) = ∑ l ∈ range L, cg 0 1 l m q • (harm l (m + q)) ((kop l 0) g)
    · rw [sum_eq_single_of_mem 1 (mem_range.2 hL) fun k _ h => by simp [kop, h], p0 hg]; /-> ⊢ cg 0 1 1 m q • (harm 1 (m + q)) g = cg 0 1 1 m q • (harm 1 (m + q)) ((kop 1 0) g) -/ simp [kop]
    --> i l : ℕ;  ht : (l + 1, i) ∈ shells L n;  hi : inn (l + 1, i);  a : l + 1 + 1 < L
    --> b : ∀ l_1 < L, (kop l_1 (l + 1, i).1) (u (l + 1, i).1 (l + 1, i).2) ∈ Spans l_1 (n l_1) (u l_1)
    --> ⊢ (pp q) ((harm (l + 1) m) g) = ∑ l_1 ∈ range L, cg (l + 1) 1 l_1 m q • (harm l_1 (m + q)) ((kop l_1 (l + 1)) g)
    · rw [sum_eq_add_of_mem (l + 2) l (mem_range.2 a) (mem_range.2 (by omega)) (by omega) fun k _ h => by simp [kop, h.1, h.2.symm], pp_harm hg]
      --> ⊢ cg (l + 1) 1 (l + 2) m q • (harm (l + 2) (m + q)) g + (cg (l + 1) 1 l m q * lower l) • (harm l (m + q)) (lap g) = cg (l + 1) 1 (l + 2) m q • (harm (l + 2) (m + q)) ((kop (l + 2) (l + 1)) g) + cg (l + 1) 1 l m q • (harm l (m + q)) ((kop l (l + 1)) g)
      simp [kop, mul_smul, show l ≠ l + 1 + 1 by omega]
  --> q : ℤ
  --> ⊢ (vec Many.fock.d q) (re f) = ∑ s ∈ shells L n, (if s.1 = 1 then ((ip 1) (u 1 s.2)) f else 0) • (harm s.1 q) (if s ∈ shells L n then u s.1 s.2 else 0)
  · simp +contextual only [if_true]
    --> ⊢ (vec Many.fock.d q) (re f) = ∑ x ∈ shells L n, (if x.1 = 1 then ((ip 1) (u 1 x.2)) f else 0) • (harm x.1 q) (u x.1 x.2)
    rw [sum_shells, sum_eq_single_of_mem 1 (mem_range.2 hL) fun k _ h => by simp [h]]
    --> ⊢ (vec Many.fock.d q) (re f) = ∑ i ∈ range (n 1), (if (1, i).1 = 1 then ((ip 1) (u 1 (1, i).2)) f else 0) • (harm (1, i).1 q) (u (1, i).1 (1, i).2)
    simp only [if_true, ← (hu 1 hL).expand fr h2]
    --> ⊢ (vec Many.fock.d q) (re f) = (harm 1 q) f
    refine (p0 fr 0 q).trans ?_; rw [zero_add]
    --> ⊢ cg 0 1 1 0 q • (harm 1 q) f = (harm 1 q) f
    by_cases h : -(1 : ℕ) ≤ q ∧ q ≤ (1 : ℕ); rw [cg_unit 1 h, one_smul]; /-> h : ¬(-↑1 ≤ q ∧ q ≤ ↑1) -/ rw [(mult_harm fr 1).supp q h, smul_zero]
end Wave
end Pol
end

/-! The energy and the residual of a trial state, in terms of reduced matrix elements. -/
noncomputable section
namespace Pol
open scoped RealInnerProductSpace
open Finset

def zz (K : ℕ) : ℝ := cg K K 0 0 0
def k1 (K l : ℕ) : ℝ := cg K K 0 K (-K) * cg K 1 l (-K) 1 / cg K l 1 K (1 - K)
def k0 (K l : ℕ) : ℝ := cg K l 1 K (1 - K) / (-cg K K 0 K (-K) * cg l 1 K (1 - K) (-1))
lemma sg_ne (m) : sg m ≠ 0 := left_ne_zero_of_mul_eq_one (sg_sq m)
lemma cg_scalar (K : ℕ) {m : ℤ} (h : -K ≤ m ∧ m ≤ K) : cg K K 0 m (-m) = zz K * sg m := by
  obtain ⟨c, hc⟩ : ∃ c, ∀ x y, sg x * cg 0 K K (x + y) (-x) = c * cg K K 0 x y := ⟨_, (cg_coup 0 K K).swap.cross.eq_cg⟩
  have a := hc m (-m); have b := hc 0 0
  --> a : sg m * cg 0 K K (m + -m) (-m) = c * cg K K 0 m (-m)
  --> b : sg 0 * cg 0 K K (0 + 0) (-0) = c * cg K K 0 0 0
  rw [add_neg_cancel, cg_unit K (by omega)] at a; rw [add_zero, cg_unit K (by omega), sg, zpow_zero] at b
  --> a : sg m * 1 = c * cg K K 0 m (-m);  b : 1 * 1 = c * cg K K 0 0 0
  unfold zz; /-> ⊢ cg K K 0 m (-m) = cg K K 0 0 0 * sg m -/ linear_combination cg K K 0 m (-m) * b - cg K K 0 0 0 * a
lemma zz_ne (K) : zz K ≠ 0 := by
  have := cg_top (a := K) (b := K) (J := 0) (by unfold Tri; /-> ⊢ 0 ≤ K + K ∧ K ≤ K + 0 ∧ K ≤ K + 0 -/ omega)
  --> this : 0 < cg K K 0 (↑K) (↑0 - ↑K)
  rw [Nat.cast_zero, zero_sub, cg_scalar K (by omega)] at this; /-> this : 0 < zz K * sg ↑K -/ exact left_ne_zero_of_mul this.ne'
lemma cg_k1 (K l l' : ℕ) (m q : ℤ) : cg K l 0 (-m) m * cg l 1 l' m q = if l = K then k1 K l' * cg K l' 1 (-m) (m + q) else 0 := by
  split_ifs with h
  swap; /-> h : ¬l = K  ⊢ cg K l 0 (-m) m * cg l 1 l' m q = 0 -/ rw [cg_tri (by unfold Tri; omega), zero_mul]
  --> h : l = K  ⊢ cg K l 0 (-m) m * cg l 1 l' m q = k1 K l' * cg K l' 1 (-m) (m + q)
  subst h
  --> ⊢ cg l l 0 (-m) m * cg l 1 l' m q = k1 l l' * cg l l' 1 (-m) (m + q)
  have := (cg_coup l 1 l').cross.eq_cg (-m) (m + q)
  --> this : sg (-m) * cg l 1 l' (- -m) (-m + (m + q)) = sg ↑l * cg l 1 l' (-↑l) (↑l + (↑1 - ↑l)) / cg l l' 1 (↑l) (↑1 - ↑l) * cg l l' 1 (-m) (m + q)
  simp only [neg_neg, neg_add_cancel_left, Nat.cast_one, add_sub_cancel] at this
  --> this : sg (-m) * cg l 1 l' m q = sg ↑l * cg l 1 l' (-↑l) 1 / cg l l' 1 (↑l) (1 - ↑l) * cg l l' 1 (-m) (m + q)
  by_cases hm : -l ≤ -m ∧ -m ≤ l
  --> hm : -↑l ≤ -m ∧ -m ≤ ↑l
  · have e := cg_scalar l hm; rw [neg_neg] at e
    --> e : cg l l 0 (-m) m = zz l * sg (-m)
    rw [k1, e, cg_scalar l (m := l) (by omega)]; /-> ⊢ zz l * sg (-m) * cg l 1 l' m q = zz l * sg ↑l * cg l 1 l' (-↑l) 1 / cg l l' 1 (↑l) (1 - ↑l) * cg l l' 1 (-m) (m + q) -/ linear_combination zz l * this
  --> hm : ¬(-↑l ≤ -m ∧ -m ≤ ↑l)
  · rw [cg_zero (by omega), cg_zero (J := 1) (by omega)]; /-> ⊢ 0 * cg l 1 l' m q = k1 l l' * 0 -/ simp
lemma cg_cycle (K l : ℕ) (x y : ℤ) : cg K l 1 x y = k0 K l * zz K * sg y * cg l 1 K y (-x - y) := by
  by_cases ht : Tri l 1 K
  swap; /-> ht : ¬Tri l 1 K -/ rw [cg_tri ht, cg_tri (by unfold Tri at *; omega), mul_zero]
  --> ht : Tri l 1 K
  have r : Coup l 1 K fun x y => cg l 1 K (-x) (-y) := by
    refine ⟨fun x y h => cg_zero (by omega), fun x y => ?_, fun x y => ?_⟩
    --> ⊢ lam K (x + y - 1) * cg l 1 K (-x) (-y) = lam l (x - 1) * cg l 1 K (-(x - 1)) (-y) + lam 1 (y - 1) * cg l 1 K (-x) (-(y - 1))
    · rw [lam_neg K (n := -x + -y) (by ring), (cg_coup l 1 K).dn, lam_neg l (n := x - 1) (by ring), lam_neg 1 (m := -y) (n := y - 1) (by ring)]; /-> ⊢ lam l (x - 1) * cg l 1 K (-x + 1) (-y) + lam 1 (y - 1) * cg l 1 K (-x) (-y + 1) = … -/ ring_nf
    --> ⊢ lam K (x + y) * cg l 1 K (-x) (-y) = lam l x * cg l 1 K (-(x + 1)) (-y) + lam 1 y * cg l 1 K (-x) (-(y + 1))
    · rw [lam_neg K (n := -x + -y - 1) (by ring), (cg_coup l 1 K).up, lam_neg l (n := x) (by ring), lam_neg 1 (m := -y - 1) (n := y) (by ring)]; /-> ⊢ lam l x * cg l 1 K (-x - 1) (-y) + lam 1 y * cg l 1 K (-x) (-y - 1) = … -/ ring_nf
  have e := r.cross.swap.eq_cg
  --> e : ∀ (x y : ℤ), sg y * cg l 1 K (- -y) (-(y + x)) = sg (↑1 - ↑K) * cg l 1 K (- -(↑1 - ↑K)) (-(↑1 - ↑K + ↑K)) / cg K l 1 (↑K) (↑1 - ↑K) * cg K l 1 x y
  simp only [neg_neg, Nat.cast_one, sub_add_cancel] at e
  --> e : ∀ (x y : ℤ), sg y * cg l 1 K y (-(y + x)) = sg (1 - ↑K) * cg l 1 K (1 - ↑K) (-1) / cg K l 1 (↑K) (1 - ↑K) * cg K l 1 x y
  have n := (mul_ne_zero (sg_ne l) (cg_top ht).ne')
  --> n : sg ↑l * cg l 1 K (↑l) (↑K - ↑l) ≠ 0
  rw [show (K - l : ℤ) = -(l + -K) by ring, e] at n
  --> n : sg (1 - ↑K) * cg l 1 K (1 - ↑K) (-1) / cg K l 1 (↑K) (1 - ↑K) * cg K l 1 (-↑K) ↑l ≠ 0
  obtain ⟨n1, n2⟩ := div_ne_zero_iff.1 (left_ne_zero_of_mul n)
  --> n1 : sg (1 - ↑K) * cg l 1 K (1 - ↑K) (-1) ≠ 0;  n2 : cg K l 1 (↑K) (1 - ↑K) ≠ 0
  have n3 := right_ne_zero_of_mul n1; have := zz_ne K; have := sg_ne K
  --> n3 : cg l 1 K (1 - ↑K) (-1) ≠ 0;  this✝ : zz K ≠ 0;  this : sg ↑K ≠ 0
  rw [mul_assoc, show -x - y = -(y + x) by ring, e, k0, cg_scalar K (m := K) (by omega), show sg (1 - K) = -sg K by rw [← neg_sub, sg_neg, sg_pred]]; /-> ⊢ cg K l 1 x y = cg K l 1 (↑K) (1 - ↑K) / (-(zz K * sg ↑K) * cg l 1 K (1 - ↑K) (-1)) * zz K * (-sg ↑K * cg l 1 K (1 - ↑K) (-1) / cg K l 1 (↑K) (1 - ↑K) * cg K l 1 x y) -/ field_simp
lemma cg_k0 (K l l' : ℕ) (m : ℤ) : ∑ q ∈ wts 1, sg q * cg K l 1 (-m) (m + q) * cg l 1 l' (m + q) (-q) = if l' = K then k0 K l * cg K l' 0 (-m) m else 0 := by
  rw [sum_wts_neg, sum_congr rfl (g := fun q => k0 K l * zz K * sg m * (cg l 1 l' (m - q) q * cg l 1 K (m - q) q)) fun q _ => by
    --> q : ℤ;  x✝ : q ∈ wts 1
    --> ⊢ sg (-q) * cg K l 1 (-m) (m + -q) * cg l 1 l' (m + -q) (- -q) = k0 K l * zz K * sg m * (cg l 1 l' (m - q) q * cg l 1 K (m - q) q)
    rw [cg_cycle, sg_add, show - -m - (m + -q) = q by ring, neg_neg, ← sub_eq_add_neg]
    --> ⊢ sg (-q) * (k0 K l * zz K * (sg m * sg (-q)) * cg l 1 K (m - q) q) * cg l 1 l' (m - q) q = …
    linear_combination k0 K l * zz K * sg m * (cg l 1 l' (m - q) q * cg l 1 K (m - q) q) * sg_sq (-q), ← mul_sum, cg_orth]
  --> ⊢ (k0 K l * zz K * sg m * if l' = K ∧ Tri l 1 l' ∧ -↑l' ≤ m ∧ m ≤ ↑l' then 1 else 0) = …
  by_cases h : l' = K
  swap; /-> h : ¬l' = K -/ simp [h]
  --> h : l' = K
  subst h
  --> ⊢ (k0 l' l * zz l' * sg m * if l' = l' ∧ Tri l 1 l' ∧ -↑l' ≤ m ∧ m ≤ ↑l' then 1 else 0) = if l' = l' then k0 l' l * cg l' l' 0 (-m) m else 0
  by_cases ht : Tri l 1 l'
  swap; /-> ht : ¬Tri l 1 l' -/ simp [k0, cg_tri ht]
  --> ht : Tri l 1 l'
  by_cases hm : -l' ≤ m ∧ m ≤ l'
  --> hm : -↑l' ≤ m ∧ m ≤ ↑l'
  · have e := cg_scalar l' (m := -m) (by omega); rw [neg_neg, sg_neg] at e; /-> e : cg l' l' 0 (-m) m = zz l' * sg m -/ simp [ht, hm, e, mul_assoc]
  --> hm : ¬(-↑l' ≤ m ∧ m ≤ ↑l')
  · rw [cg_zero (by omega)]; /-> ⊢ … = if l' = l' then k0 l' l * 0 else 0 -/ simp [hm]
lemma cg_trace (K : ℕ) : ∑ q ∈ wts 1, cg K 1 1 0 q = if K = 0 then 3 else 0 := by
  split_ifs with h
  --> h : K = 0  ⊢ ∑ q ∈ wts 1, cg K 1 1 0 q = 3
  · rw [h, sum_congr rfl fun q hq => cg_unit 1 (mem_wts.1 hq)]; /-> ⊢ ∑ q ∈ wts 1, 1 = 3 -/ simp [card_wts]
  --> h : ¬K = 0  ⊢ ∑ q ∈ wts 1, cg K 1 1 0 q = 0
  rw [sum_wts_neg, sum_congr rfl (g := fun q => k0 K 1 * zz K / zz 1 * (cg 1 1 K (0 - q) q * cg 1 1 0 (0 - q) q)) fun q hq => by
    --> q : ℤ;  hq : q ∈ wts 1
    --> ⊢ cg K 1 1 0 (-q) = k0 K 1 * zz K / zz 1 * (cg 1 1 K (0 - q) q * cg 1 1 0 (0 - q) q)
    have e := cg_scalar 1 (m := -q) (by rw [mem_wts] at hq; omega); rw [neg_neg] at e; have := zz_ne 1
    --> e : cg 1 1 0 (-q) q = zz 1 * sg (-q);  this : zz 1 ≠ 0
    rw [cg_cycle]; simp [e]; field_simp, ← mul_sum, cg_orth]; /-> ⊢ (k0 K 1 * zz K / zz 1 * if K = 0 ∧ Tri 1 1 K ∧ -↑K ≤ 0 ∧ 0 ≤ ↑K then 1 else 0) = 0 -/ simp [h]

/-- Reduced matrix elements between a finite set of multiplets. -/
structure Web (ι : Type) where
  Sh : Finset Shell
  d : Shell → Shell → ℝ
  Av : Shell → ℝ
  θ : Shell → Shell → ℝ
  γ : Shell → ℝ
  sp : ι → ℕ
  num : ι → ℕ
  far : ι → ℕ
  Bt : ι → Shell → ι → ℝ
  lk : ι → Shell → ℕ
namespace Web
variable {ι : Type} [Fintype ι] (W : Web ι)
def dn (x : ι → ℝ) (ρ : ι) (s : Shell) : ℝ := ∑ ν, x ν * W.Bt ν s ρ
def upp (J : ℕ) (Y : ι → Shell → ℝ) (ν : ι) : ℝ := if W.sp ν = J then ∑ ρ, ∑ s ∈ W.Sh, W.Bt ν s ρ * Y ρ s else 0
def out (Y : ι → Shell → ℝ) (ρ : ι) (s : Shell) : ℝ := if W.lk ρ s = 0 then Y ρ s else 0
def leak (ω : Shell → ℕ → ℝ) (Y : ι → Shell → ℝ) : ℝ := ∑ ρ, ∑ s ∈ W.Sh, ω s (W.num ρ) * W.out Y ρ s ^ 2
def Spin (J : ℕ) (x : ι → ℝ) : Prop := ∀ ν, W.sp ν ≠ J → x ν = 0
variable (φ σ : ι → ℝ) (c : ℝ) (w η μ : ℕ → ℝ)
def Y1 (ρ : ι) (s : Shell) : ℝ := ∑ t ∈ W.Sh, if t.1 = W.sp ρ then k1 (W.sp ρ) s.1 * W.d s t * W.dn φ ρ t else 0
def Yp (ρ : ι) (s : Shell) : ℝ := ∑ t ∈ W.Sh, if s.1 = W.sp ρ then k0 (W.sp ρ) t.1 / 2 * W.d s t * W.dn σ ρ t else 0
def aa (ρ : ι) : ℝ := ∑ s ∈ W.Sh, if W.sp ρ = 1 then zz 1 * W.Av s * W.dn φ ρ s else 0
def yy (ρ : ι) : ℝ := ∑ s ∈ W.Sh, if W.sp ρ = 0 then 3 * W.Av s * W.dn (W.aa φ) ρ s else 0
def Yg (s : Shell) (ρ : ι) (t : Shell) : ℝ := W.θ s t * W.Av t * φ ρ
def tau (s : Shell) (ρ : ι) : ℝ := σ ρ - W.aa φ ρ + W.upp 1 (W.Yg φ s) ρ
def Y0 (ρ : ι) (s : Shell) : ℝ := W.Yp σ ρ s + W.Av s / zz 1 * W.tau φ σ s ρ
def z1 (ν : ι) : ℝ := W.upp 1 (W.Y1 φ) ν + 2 * W.aa φ ν
def z0 (ν : ι) : ℝ := W.upp 0 (W.Y0 φ σ) ν + 1 / 2 * W.yy φ ν + (W.num ν + c) * φ ν
def omg (s : Shell) (n : ℕ) : ℝ := 1 / (w (n + 1) / (n + 1) + μ (n + 1) * W.γ s)
def energy : ℝ := ∑ ν, ((W.num ν + c) * φ ν ^ 2 + φ ν * W.yy φ ν + (3 / 2 * W.z1 φ ν ^ 2 - 3 * W.aa φ ν ^ 2))
def res : ℝ := ∑ ν, (if W.num ν = 0 then 0 else W.z0 φ σ c ν ^ 2 / (w (W.num ν) + μ (W.num ν) * W.far ν)) + 3 * ∑ ν, (W.z1 φ ν - σ ν) ^ 2 / (2 * η (W.num ν)) +
  W.leak (W.omg w μ) (W.Y0 φ σ) + 3 * ∑ s ∈ W.Sh, W.Av s ^ 2 * W.leak (fun _ n => (n + 1) * W.omg w μ s (n + 1)) (W.Yg φ s) +
  3 * W.leak (fun _ n => (n + 1) / (2 * η (n + 1))) (W.Y1 φ)
end Web

variable {H : Type} [NormedAddCommGroup H] [InnerProductSpace ℝ H] {ι : Type} [Fintype ι] [DecidableEq ι]
structure Net (B : Base H) (W : Web ι) (inn : Shell → Prop) extends Modes B W.Sh inn W.d W.Av where
  E : ι → ℤ → H
  orth : ∀ ν μ M N, ⟪E ν M, E μ N⟫ = if ν = μ then if M = N ∧ -(W.sp ν) ≤ M ∧ M ≤ W.sp ν then 1 else 0 else 0
  fn_E : ∀ w ν M, B.fn w (E ν M) = w (W.num ν) • E ν M
  euler : ∀ (a b : ℝ) ν M, ∑ s ∈ W.Sh, ∑ m ∈ wts s.1, (a + b * W.γ s) • cr s m (an s m (E ν M)) = (a * W.num ν + b * W.far ν) • E ν M
  cr_E : ∀ ρ s, W.lk ρ s ≠ 0 → ∀ m M, cr s m (E ρ M) = ∑ ν, (W.Bt ν s ρ * cg (W.sp ρ) s.1 (W.sp ν) M m) • E ν (M + m)
  an_E : ∀ s ∈ W.Sh, ∀ m ν M, an s m (E ν M) = ∑ ρ, (W.Bt ν s ρ * cg (W.sp ρ) s.1 (W.sp ν) (M - m) m) • E ρ (M - m)
  Bt_out : ∀ ν s ρ, W.lk ρ s = 0 → W.Bt ν s ρ = 0
  P_E : ∀ q ν M, B.P q (E ν M) = ∑ t ∈ W.Sh, ∑ m ∈ wts t.1, ∑ s ∈ W.Sh, (W.d s t * cg t.1 1 s.1 m q) • cr s (m + q) (an t m (E ν M))
  θ_add : ∀ s t, W.θ s t + W.θ t s = 1
  γ_nonneg : ∀ s, 0 ≤ W.γ s
  num_zero : ∀ ν, W.num ν = 0 → W.sp ν = 0
namespace Net
variable {B : Base H} {W : Web ι} {inn : Shell → Prop} (N : Net B W inn)
def St (x : ι → ℝ) (M : ℤ) : H := ∑ ν, x ν • N.E ν M
def Cr (Z : Shell → ℤ → H) : H := ∑ s ∈ W.Sh, ∑ m ∈ wts s.1, N.cr s m (Z s m)
def Z (J : ℕ) (Y : ι → Shell → ℝ) (M : ℤ) (s : Shell) (m : ℤ) : H := N.St (fun ρ => Y ρ s * cg (W.sp ρ) s.1 J (M - m) m) (M - m)
def Perp (z : H) : Prop := ∀ ν M, ⟪N.E ν M, z⟫ = 0
lemma St_add (x y : ι → ℝ) (M) : N.St x M + N.St y M = N.St (fun ν => x ν + y ν) M := by simp [St, add_smul, sum_add_distrib]
lemma St_sub (x y : ι → ℝ) (M) : N.St x M - N.St y M = N.St (fun ν => x ν - y ν) M := by simp [St, sub_smul]
lemma St_smul (c : ℝ) (x : ι → ℝ) (M) : c • N.St x M = N.St (fun ν => c * x ν) M := by simp [St, mul_smul, smul_sum]
lemma St_sum {α} (s : Finset α) (x : α → ι → ℝ) (M) : ∑ a ∈ s, N.St (x a) M = N.St (fun ν => ∑ a ∈ s, x a ν) M := by simp only [St, sum_smul]; /-> ⊢ ∑ a ∈ s, ∑ ν, x a ν • N.E ν M = ∑ x_1, ∑ i ∈ s, x i x_1 • N.E x_1 M -/ exact sum_comm
lemma St_congr {x y : ι → ℝ} (h : ∀ ν, x ν = y ν) (M) : N.St x M = N.St y M := by rw [funext h]
lemma Cr_add (X Y) : N.Cr X + N.Cr Y = N.Cr fun s m => X s m + Y s m := by simp [Cr, sum_add_distrib]
lemma Cr_smul (c : ℝ) (X) : c • N.Cr X = N.Cr fun s m => c • X s m := by simp [Cr, smul_sum]
lemma Cr_sum {α} (t : Finset α) (X : α → Shell → ℤ → H) : ∑ a ∈ t, N.Cr (X a) = N.Cr fun s m => ∑ a ∈ t, X a s m := by
  simp only [Cr, map_sum]; /-> ⊢ ∑ a ∈ t, ∑ s ∈ W.Sh, ∑ m ∈ wts s.1, (N.cr s m) (X a s m) = ∑ x ∈ W.Sh, ∑ x_1 ∈ wts x.1, ∑ x_2 ∈ t, (N.cr x x_1) (X x_2 x x_1) -/ exact sum_comm.trans (sum_congr rfl fun _ _ => sum_comm)
lemma Cr_congr {X Y} (h : ∀ s ∈ W.Sh, ∀ m ∈ wts s.1, X s m = Y s m) : N.Cr X = N.Cr Y := sum_congr rfl fun s hs => sum_congr rfl fun m hm => by rw [h s hs m hm]
lemma fn_St (w x M) : B.fn w (N.St x M) = N.St (fun ν => w (W.num ν) * x ν) M := by simp [St, N.fn_E, smul_smul, mul_comm]
lemma inner_E (ν x M) : ⟪N.E ν M, N.St x M⟫ = if -(W.sp ν) ≤ M ∧ M ≤ W.sp ν then x ν else 0 := by simp [St, inner_sum, inner_smul_right, N.orth]
lemma inner_St (x M z) : ⟪N.St x M, z⟫ = ∑ ν, x ν * ⟪N.E ν M, z⟫ := by simp [St, sum_inner, inner_smul_left]
lemma St_St {x : ι → ℝ} {M : ℤ} (h : ∀ ν, ¬(-(W.sp ν) ≤ M ∧ M ≤ W.sp ν) → x ν = 0) (y) : ⟪N.St x M, N.St y M⟫ = ∑ ν, x ν * y ν := by
  rw [inner_St]; refine sum_congr rfl fun ν _ => ?_; rw [inner_E]; split_ifs with e; rfl; /-> ν : ι;  x✝ : ν ∈ univ;  e : ¬(-↑(W.sp ν) ≤ M ∧ M ≤ ↑(W.sp ν))  ⊢ x ν * 0 = x ν * y ν -/ simp [h ν e]
lemma St_spin {J x M} (h : W.Spin J x) (hM : M ∈ wts J) (y) : ⟪N.St x M, N.St y M⟫ = ∑ ν, x ν * y ν :=
  N.St_St (fun ν e => h ν fun a => e (a ▸ mem_wts.1 hM)) y
lemma perp_St {z} (h : N.Perp z) (x M) : ⟪N.St x M, z⟫ = 0 := by simp [inner_St, h _ M]
lemma Q_split {z} (h : N.Perp z) (w x M) (c : ℝ) : B.Q w (N.St x M + c • z) = B.Q w (N.St x M) + c ^ 2 * B.Q w z := by
  have a : ⟪B.fn w (N.St x M), z⟫ = 0 := by rw [fn_St, N.perp_St h]
  have b := a; rw [B.fn_adj] at a; rw [real_inner_comm] at b
  --> a : ⟪N.St x M, (B.fn w) z⟫ = 0;  b : ⟪z, (B.fn w) (N.St x M)⟫ = 0
  simp only [Grading.Q, map_add, map_smul, inner_add_left, inner_add_right, real_inner_smul_left, real_inner_smul_right, a, b]; /-> ⊢ ⟪N.St x M, (B.fn w) (N.St x M)⟫ + c * 0 + (c * 0 + c * (c * ⟪z, (B.fn w) z⟫)) = ⟪N.St x M, (B.fn w) (N.St x M)⟫ + c ^ 2 * ⟪z, (B.fn w) z⟫ -/ ring
lemma an_St {J x} (h : W.Spin J x) {s} (hs : s ∈ W.Sh) (m M) : N.an s m (N.St x M) = N.Z J (W.dn x) M s m := by
  simp only [Z, St, map_sum, map_smul, N.an_E s hs, smul_sum, Web.dn, sum_mul, sum_smul]; rw [sum_comm]
  --> ⊢ ∑ y, ∑ x_1, x x_1 • (W.Bt x_1 s y * cg (W.sp y) s.1 (W.sp x_1) (M - m) m) • N.E y (M - m) = ∑ x_1, ∑ i, (x i * W.Bt i s x_1 * cg (W.sp x_1) s.1 J (M - m) m) • N.E x_1 (M - m)
  refine sum_congr rfl fun ρ _ => sum_congr rfl fun ν _ => ?_
  --> ρ : ι;  x✝¹ : ρ ∈ univ;  ν : ι;  x✝ : ν ∈ univ
  --> ⊢ x ν • (W.Bt ν s ρ * cg (W.sp ρ) s.1 (W.sp ν) (M - m) m) • N.E ρ (M - m) = (x ν * W.Bt ν s ρ * cg (W.sp ρ) s.1 J (M - m) m) • N.E ρ (M - m)
  by_cases e : W.sp ν = J; rw [e]; module; /-> e : ¬W.sp ν = J -/ simp [h ν e]
lemma Cr_split (J Y) {M} (hM : M ∈ wts J) (ht : ∀ ν s ρ, ¬Tri (W.sp ρ) s.1 (W.sp ν) → W.Bt ν s ρ = 0) : N.Cr (N.Z J Y M) = N.St (W.upp J Y) M + N.Cr (N.Z J (W.out Y) M) := by
  have e : ∀ Y, N.Cr (N.Z J Y M) = ∑ ρ, ∑ s ∈ W.Sh, Y ρ s • ∑ m ∈ wts s.1, cg (W.sp ρ) s.1 J (M - m) m • N.cr s m (N.E ρ (M - m)) := fun Y => by
    --> ⊢ N.Cr (N.Z J Y M) = ∑ ρ, ∑ s ∈ W.Sh, Y ρ s • ∑ m ∈ wts s.1, cg (W.sp ρ) s.1 J (M - m) m • (N.cr s m) (N.E ρ (M - m))
    simp only [Cr, Z, St, map_sum, map_smul, smul_sum, mul_smul]; /-> ⊢ ∑ x ∈ W.Sh, ∑ x_1 ∈ wts x.1, ∑ x_2, Y x_2 x • cg (W.sp x_2) x.1 J (M - x_1) x_1 • (N.cr x x_1) (N.E x_2 (M - x_1)) = ∑ x, ∑ x_1 ∈ W.Sh, ∑ x_2 ∈ wts x_1.1, Y x x_1 • cg (W.sp x) x_1.1 J (M - x_2) x_2 • (N.cr x_1 x_2) (N.E x (M - x_2)) -/ exact (sum_congr rfl fun _ _ => sum_comm).trans sum_comm
  rw [e, e, N.St_congr (x := W.upp J Y) (y := fun ν => ∑ ρ, ∑ s ∈ W.Sh, if W.sp ν = J then W.Bt ν s ρ * Y ρ s else 0) (by simp [Web.upp])]
  --> ⊢ ∑ ρ, ∑ s ∈ W.Sh, Y ρ s • ∑ m ∈ wts s.1, cg (W.sp ρ) s.1 J (M - m) m • (N.cr s m) (N.E ρ (M - m)) = N.St (fun ν => ∑ ρ, ∑ s ∈ W.Sh, if W.sp ν = J then W.Bt ν s ρ * Y ρ s else 0) M + ∑ ρ, ∑ s ∈ W.Sh, W.out Y ρ s • ∑ m ∈ wts s.1, cg (W.sp ρ) s.1 J (M - m) m • (N.cr s m) (N.E ρ (M - m))
  simp only [← St_sum, ← sum_add_distrib]; refine sum_congr rfl fun ρ _ => sum_congr rfl fun s _ => ?_
  --> ρ : ι;  x✝¹ : ρ ∈ univ;  s : Shell;  x✝ : s ∈ W.Sh  ⊢ … = N.St (fun ν => …) M + …
  by_cases h : W.lk ρ s = 0
  --> h : W.lk ρ s = 0
  · simp [Web.out, h, N.Bt_out _ s ρ h, St]
  --> h : ¬W.lk ρ s = 0
  simp only [Web.out, h, if_false, zero_smul, add_zero, N.cr_E ρ s h, sub_add_cancel, ← St.eq_1, St_smul, St_sum]
  --> ⊢ N.St (fun ν => Y ρ s * ∑ a ∈ wts s.1, cg (W.sp ρ) s.1 J (M - a) a * (W.Bt ν s ρ * cg (W.sp ρ) s.1 (W.sp ν) (M - a) a)) M = …
  refine N.St_congr (fun ν => ?_) _
  --> ν : ι
  --> ⊢ Y ρ s * ∑ a ∈ wts s.1, cg (W.sp ρ) s.1 J (M - a) a * (W.Bt ν s ρ * cg (W.sp ρ) s.1 (W.sp ν) (M - a) a) = if W.sp ν = J then W.Bt ν s ρ * Y ρ s else 0
  simp only [mul_left_comm _ (W.Bt _ _ _), ← mul_sum, cg_orth]
  --> ⊢ W.Bt ν s ρ * (Y ρ s * if J = W.sp ν ∧ Tri (W.sp ρ) s.1 J ∧ -↑J ≤ M ∧ M ≤ ↑J then 1 else 0) = …
  have := ht ν s ρ; rw [mem_wts] at hM; /-> hM : -↑J ≤ M ∧ M ≤ ↑J;  this : ¬Tri (W.sp ρ) s.1 (W.sp ν) → W.Bt ν s ρ = 0 -/ grind
lemma perp_out (J Y M) : N.Perp (N.Cr (N.Z J (W.out Y) M)) := fun ν K => by
  --> ⊢ ⟪N.E ν K, N.Cr (N.Z J (W.out Y) M)⟫ = 0
  simp only [Cr, inner_sum]; refine sum_eq_zero fun s hs => sum_eq_zero fun m _ => ?_
  --> s : Shell;  hs : s ∈ W.Sh;  m : ℤ;  x✝ : m ∈ wts s.1
  --> ⊢ ⟪N.E ν K, (N.cr s m) (N.Z J (W.out Y) M s m)⟫ = 0
  rw [N.adj', N.an_E s hs, sum_inner]; refine sum_eq_zero fun ρ _ => ?_
  --> ρ : ι;  x✝ : ρ ∈ univ
  --> ⊢ ⟪(W.Bt ν s ρ * cg (W.sp ρ) s.1 (W.sp ν) (K - m) m) • N.E ρ (K - m), N.Z J (W.out Y) M s m⟫ = 0
  by_cases h : W.lk ρ s = 0
  --> h : W.lk ρ s = 0
  · simp [N.Bt_out _ s ρ h]
  --> h : ¬W.lk ρ s = 0
  · rw [real_inner_smul_left, Z, St, inner_sum, sum_eq_zero, mul_zero]; intro μ _
    --> μ : ι;  a✝ : μ ∈ univ
    --> ⊢ ⟪N.E ρ (K - m), (W.out Y μ s * cg (W.sp μ) s.1 J (M - m) m) • N.E μ (M - m)⟫ = 0
    by_cases e : ρ = μ; simp [← e, Web.out, h]; /-> e : ¬ρ = μ -/ simp [inner_smul_right, N.orth, e]
lemma perp_Cr {X} (h : ∀ s m, N.Perp (X s m)) : N.Perp (N.Cr X) := fun ν K => by
  --> ⊢ ⟪N.E ν K, N.Cr X⟫ = 0
  simp only [Cr, inner_sum]; refine sum_eq_zero fun s hs => sum_eq_zero fun m _ => ?_
  --> s : Shell;  hs : s ∈ W.Sh;  m : ℤ;  x✝ : m ∈ wts s.1  ⊢ ⟪N.E ν K, (N.cr s m) (X s m)⟫ = 0
  rw [N.adj', N.an_E s hs]; /-> ⊢ ⟪∑ ρ, (W.Bt ν s ρ * cg (W.sp ρ) s.1 (W.sp ν) (K - m) m) • N.E ρ (K - m), X s m⟫ = 0 -/ exact N.perp_St (h s m) _ _
lemma Z_le (J Y M) (ω : Shell → ℕ → ℝ) (h : ∀ s n, 0 ≤ ω s n) : ∑ s ∈ W.Sh, ∑ m ∈ wts s.1, B.Q (ω s) (N.Z J (W.out Y) M s m) ≤ W.leak ω Y := by
  rw [Web.leak, sum_comm (s := univ)]; refine sum_le_sum fun s _ => ?_
  --> s : Shell;  x✝ : s ∈ W.Sh
  --> ⊢ ∑ m ∈ wts s.1, B.Q (ω s) (N.Z J (W.out Y) M s m) ≤ ∑ x, ω s (W.num x) * W.out Y x s ^ 2
  rw [sum_congr rfl fun m _ => by rw [Grading.Q, Z, fn_St, N.St_St fun ν e => by rw [cg_zero (by omega), mul_zero]], sum_comm]
  --> ⊢ ∑ y, ∑ x ∈ wts s.1, W.out Y y s * cg (W.sp y) s.1 J (M - x) x * (ω s (W.num y) * (W.out Y y s * cg (W.sp y) s.1 J (M - x) x)) ≤ …
  refine sum_le_sum fun ρ _ => le_of_eq_of_le (b := ω s (W.num ρ) * W.out Y ρ s ^ 2 * ∑ m ∈ wts s.1, cg (W.sp ρ) s.1 J (M - m) m * cg (W.sp ρ) s.1 J (M - m) m) ?_ ?_
  --> ρ : ι;  x✝ : ρ ∈ univ
  --> ⊢ ∑ x ∈ wts s.1, W.out Y ρ s * cg (W.sp ρ) s.1 J (M - x) x * (ω s (W.num ρ) * (W.out Y ρ s * cg (W.sp ρ) s.1 J (M - x) x)) = ω s (W.num ρ) * W.out Y ρ s ^ 2 * ∑ m ∈ wts s.1, cg (W.sp ρ) s.1 J (M - m) m * cg (W.sp ρ) s.1 J (M - m) m
  · rw [mul_sum]; /-> ⊢ … = ∑ i ∈ wts s.1, ω s (W.num ρ) * W.out Y ρ s ^ 2 * (cg (W.sp ρ) s.1 J (M - i) i * cg (W.sp ρ) s.1 J (M - i) i) -/ exact sum_congr rfl fun _ _ => by ring
  --> ρ : ι;  x✝ : ρ ∈ univ
  --> ⊢ ω s (W.num ρ) * W.out Y ρ s ^ 2 * ∑ m ∈ wts s.1, cg (W.sp ρ) s.1 J (M - m) m * cg (W.sp ρ) s.1 J (M - m) m ≤ ω s (W.num ρ) * W.out Y ρ s ^ 2
  · rw [cg_orth]; /-> ⊢ (ω s (W.num ρ) * W.out Y ρ s ^ 2 * if J = J ∧ Tri (W.sp ρ) s.1 J ∧ -↑J ≤ M ∧ M ≤ ↑J then 1 else 0) ≤ ω s (W.num ρ) * W.out Y ρ s ^ 2 -/ exact mul_le_of_le_one_right (mul_nonneg (h _ _) (sq_nonneg _)) (by split_ifs <;> simp)
lemma out_le (J Y M) (w : ℕ → ℝ) (h : ∀ n, 0 ≤ w n) : B.Q w (N.Cr (N.Z J (W.out Y) M)) ≤ W.leak (fun _ n => (n + 1) * w (n + 1)) Y :=
  (N.create_le w h _).trans (N.Z_le J Y M _ fun _ n => mul_nonneg (by positivity) (h _))
lemma P_St {J x} (h : W.Spin J x) (q M) : B.P q (N.St x M) = N.Cr fun s m => ∑ t ∈ W.Sh, (W.d s t * cg t.1 1 s.1 (m - q) q) • N.Z J (W.dn x) M t (m - q) := by
  have : B.P q (N.St x M) = (∑ t ∈ W.Sh, ∑ m ∈ wts t.1, ∑ s ∈ W.Sh, (W.d s t * cg t.1 1 s.1 m q) • N.cr s (m + q) ∘ₗ N.an t m) (N.St x M) := by
    rw [St, map_sum, map_sum]; /-> ⊢ ∑ x_1, (B.P q) (x x_1 • N.E x_1 M) = ∑ x_1, … (x x_1 • N.E x_1 M) -/ exact sum_congr rfl fun ν _ => by rw [map_smul, map_smul, N.P_E]; /-> ν : ι;  x✝ : ν ∈ univ  ⊢ x ν • ∑ t ∈ W.Sh, ∑ m ∈ wts t.1, ∑ s ∈ W.Sh, (W.d s t * cg t.1 1 s.1 m q) • (N.cr s (m + q)) ((N.an t m) (N.E ν M)) = x ν • … (N.E ν M) -/ simp
  rw [this]; simp only [← Cr_sum, LinearMap.sum_apply]; refine sum_congr rfl fun t ht => sum_comm.trans (sum_congr rfl fun s _ => ?_)
  --> t : Shell;  ht : t ∈ W.Sh;  s : Shell;  x✝ : s ∈ W.Sh
  --> ⊢ ∑ x_1 ∈ wts t.1, ((W.d s t * cg t.1 1 s.1 x_1 q) • N.cr s (x_1 + q) ∘ₗ N.an t x_1) (N.St x M) = ∑ m ∈ wts s.1, (N.cr s m) ((fun s m => …) s m)
  exact sum_shift _ _ _ _ (Equiv.addRight q) (fun m e => by rw [mem_wts] at e; rw [cg_zero (by omega)]; simp) (fun m e => by simp [N.cr_zero s m (mem_wts.not.1 e)]) (by simp [N.an_St h ht])
lemma G_sum (X : Shell → ℤ → H) : ∑ q ∈ wts 1, ∑ s ∈ W.Sh, (sg q * W.Av s) • N.cr s (-q) (X s q) = N.Cr fun s m => (sg m * W.Av s) • X s (-m) := by
  rw [sum_comm]; refine sum_congr rfl fun s _ => ?_
  --> s : Shell;  x✝ : s ∈ W.Sh
  --> ⊢ ∑ x ∈ wts 1, (sg x * W.Av s) • (N.cr s (-x)) (X s x) = ∑ m ∈ wts s.1, (N.cr s m) ((fun s m => (sg m * W.Av s) • X s (-m)) s m)
  by_cases h : s.1 = 1; rw [h, sum_wts_neg]; simp [sg_neg]; /-> h : ¬s.1 = 1 -/ simp [N.Av_zero s h]
lemma dual {w μ : ℕ → ℝ} (hw : ∀ n, n ≠ 0 → 0 < w n) (hμ : ∀ n, 0 ≤ μ n) (x : ι → ℝ) (M : ℤ) {X} (hX : N.Perp (N.Cr X)) (t : ℝ) (χ : H)
    (h0 : ∀ ν, W.num ν = 0 → x ν * ⟪N.E ν M, χ⟫ = 0) :
    0 ≤ t ^ 2 * (∑ ν, (if W.num ν = 0 then 0 else x ν ^ 2 / (w (W.num ν) + μ (W.num ν) * W.far ν)) + ∑ s ∈ W.Sh, ∑ m ∈ wts s.1, B.Q (W.omg w μ s) (X s m)) +
      2 * t * ⟪N.St x M + N.Cr X, χ⟫ + B.Q (fun n => if n = 0 then 0 else w n) χ + ∑ s ∈ W.Sh, ∑ m ∈ wts s.1, B.Q (fun n => μ (n + 1) * W.γ s) (N.an s m χ) := by
  let V : Shell → ℕ → ℝ := fun s n => w n / n + μ n * W.γ s
  let T : H →ₗ[ℝ] H := ∑ s ∈ W.Sh, ∑ m ∈ wts s.1, N.cr s m ∘ₗ N.an s m ∘ₗ B.fn (V s)
  have T1 : ∀ a b, ⟪a, T b⟫ = ∑ s ∈ W.Sh, ∑ m ∈ wts s.1, ⟪N.an s m a, B.fn (fun n => V s (n + 1)) (N.an s m b)⟫ := by simp [T, inner_sum, N.adj', N.an_fn]
  have T2 : ∀ a b, ⟪a, T b⟫ = ⟪T a, b⟫ := fun a b => by
    --> a b : H  ⊢ ⟪a, T b⟫ = ⟪T a, b⟫
    rw [real_inner_comm b, T1, T1]; /-> ⊢ ∑ s ∈ W.Sh, ∑ m ∈ wts s.1, ⟪(N.an s m) a, (B.fn fun n => V s (n + 1)) ((N.an s m) b)⟫ = ∑ s ∈ W.Sh, ∑ m ∈ wts s.1, ⟪(N.an s m) b, (B.fn fun n => V s (n + 1)) ((N.an s m) a)⟫ -/ exact sum_congr rfl fun _ _ => sum_congr rfl fun _ _ => by rw [← B.fn_adj, real_inner_comm]
  let lm : ι → ℝ := fun ν => w (W.num ν) / W.num ν * W.num ν + μ (W.num ν) * W.far ν
  obtain ⟨y, hy⟩ : ∃ y : ι → ℝ, ∀ ν, ⟪N.E ν M, χ⟫ = y ν := ⟨_, fun _ => rfl⟩
  have T3 : T (N.St y M) = N.St (fun ν => lm ν * y ν) M := by
    rw [St, map_sum]; refine sum_congr rfl fun ν _ => ?_
    --> ν : ι;  x✝ : ν ∈ univ  ⊢ T (y ν • N.E ν M) = (fun ν => lm ν * y ν) ν • N.E ν M
    beta_reduce; rw [map_smul, mul_comm, mul_smul, ← N.euler]; /-> ⊢ y ν • T (N.E ν M) = y ν • ∑ s ∈ W.Sh, ∑ m ∈ wts s.1, (w (W.num ν) / ↑(W.num ν) + μ (W.num ν) * W.γ s) • (N.cr s m) ((N.an s m) (N.E ν M)) -/ simp [T, N.fn_E, V]
  obtain ⟨z, hz⟩ : ∃ z, χ = N.St y M + z := ⟨χ - N.St y M, by abel⟩
  have z0 : ∀ ν, ⟪N.E ν M, z⟫ = 0 := fun ν => by
    --> ν : ι  ⊢ ⟪N.E ν M, z⟫ = 0
    by_cases e : -(W.sp ν) ≤ M ∧ M ≤ W.sp ν
    --> e : -↑(W.sp ν) ≤ M ∧ M ≤ ↑(W.sp ν)
    · have := hy ν; rw [hz, inner_add_right, inner_E, if_pos e] at this; /-> this : y ν + ⟪N.E ν M, z⟫ = y ν -/ linarith
    --> e : ¬(-↑(W.sp ν) ≤ M ∧ M ≤ ↑(W.sp ν))
    · rw [show N.E ν M = 0 from (inner_self_eq_zero (𝕜 := ℝ)).1 (by rw [N.orth]; simp only [e]; simp), inner_zero_left]
  have a1 : ⟪χ, T χ⟫ = ∑ ν, lm ν * y ν * y ν + ⟪z, T z⟫ := by
    nth_rw 1 [hz]; rw [inner_add_left, T2, T3, inner_St]; simp only [hy]
    --> ⊢ ∑ x, lm x * y x * y x + ⟪z, T χ⟫ = ∑ x, lm x * y x * y x + ⟪z, T z⟫
    rw [hz, map_add, inner_add_right, T3, real_inner_comm (N.St _ _), inner_St]; /-> ⊢ ∑ x, lm x * y x * y x + (∑ ν, lm ν * y ν * ⟪N.E ν M, z⟫ + ⟪z, T z⟫) = ∑ x, lm x * y x * y x + ⟪z, T z⟫ -/ simp [z0]
  have a2 : ⟪χ, T χ⟫ ≤ B.Q (fun n => if n = 0 then 0 else w n) χ + ∑ s ∈ W.Sh, ∑ m ∈ wts s.1, B.Q (fun n => μ (n + 1) * W.γ s) (N.an s m χ) := by
    have h1 := N.bessel (W.Sh.sigma fun s => wts s.1) (·.1) (·.2) (fun i h => (mem_sigma.1 h).1) (fun i _ j _ a b => Sigma.ext a (heq_of_eq b))
      (fun n => w n / n) (fun n => div_nonneg (hw _ (by omega)).le (by positivity)) χ
    --> h1 : ∑ i ∈ W.Sh.sigma fun s => wts s.1, B.Q (fun n => w (n + 1) / ↑(n + 1)) ((N.an i.fst i.snd) χ) ≤ B.Q (fun n => ↑n * (w n / ↑n)) χ
    rw [sum_sigma, B.Q_congr (v := fun n => n * (w n / n)) (w := fun n => if n = 0 then 0 else w n) fun n => by split_ifs with h; simp [h]; field_simp] at h1
    --> h1 : ∑ a ∈ W.Sh, ∑ s ∈ wts a.1, B.Q (fun n => w (n + 1) / ↑(n + 1)) ((N.an ⟨a, s⟩.fst ⟨a, s⟩.snd) χ) ≤ B.Q (fun n => if n = 0 then 0 else w n) χ
    simp only [T1, V, B.fn_add, inner_add_right, sum_add_distrib]; /-> ⊢ ∑ x ∈ W.Sh, ∑ x_1 ∈ wts x.1, ⟪(N.an x x_1) χ, (B.fn fun n => w (n + 1) / ↑(n + 1)) ((N.an x x_1) χ)⟫ + ∑ x ∈ W.Sh, ∑ x_1 ∈ wts x.1, ⟪(N.an x x_1) χ, (B.fn fun n => μ (n + 1) * W.γ x) ((N.an x x_1) χ)⟫ ≤ … -/ exact add_le_add h1 le_rfl
  have a3 : 0 ≤ ∑ ν, (t ^ 2 * (if W.num ν = 0 then 0 else x ν ^ 2 / (w (W.num ν) + μ (W.num ν) * W.far ν)) + 2 * t * (x ν * y ν) + lm ν * y ν * y ν) := by
    refine sum_nonneg fun ν _ => ?_
    --> ν : ι;  x✝ : ν ∈ univ  ⊢ 0 ≤ … + lm ν * y ν * y ν
    have m0 := hμ (W.num ν)
    --> m0 : 0 ≤ μ (W.num ν)
    split_ifs with e
    --> e : W.num ν = 0  ⊢ 0 ≤ t ^ 2 * 0 + 2 * t * (x ν * y ν) + lm ν * y ν * y ν
    · rw [← hy, h0 ν e, mul_assoc (lm ν), ← pow_two]; rw [e] at m0; simp [lm, e]; /-> m0 : 0 ≤ μ 0  ⊢ 0 ≤ μ 0 * ↑(W.far ν) * ⟪N.E ν M, χ⟫ ^ 2 -/ positivity
    --> e : ¬W.num ν = 0
    --> ⊢ 0 ≤ t ^ 2 * (x ν ^ 2 / (w (W.num ν) + μ (W.num ν) * ↑(W.far ν))) + 2 * t * (x ν * y ν) + lm ν * y ν * y ν
    · have w0 := hw _ e
      --> w0 : 0 < w (W.num ν)
      simp only [lm, div_mul_cancel₀ _ (Nat.cast_ne_zero.2 e : (W.num ν : ℝ) ≠ 0)]
      --> ⊢ 0 ≤ … + (w (W.num ν) + μ (W.num ν) * ↑(W.far ν)) * y ν * y ν
      have p : 0 < w (W.num ν) + μ (W.num ν) * W.far ν := by positivity
      generalize w (W.num ν) + μ (W.num ν) * W.far ν = a at p
      --> a : ℝ;  p : 0 < a  ⊢ 0 ≤ t ^ 2 * (x ν ^ 2 / a) + 2 * t * (x ν * y ν) + a * y ν * y ν
      exact (by positivity : 0 ≤ (t * x ν + a * y ν) ^ 2 / a).trans_eq (by field_simp; /-> ⊢ (t * x ν + a * y ν) ^ 2 = t * x ν * (t * x ν + a * y ν * 2) + a ^ 2 * y ν ^ 2 -/ ring)
  have a4 : 0 ≤ ∑ s ∈ W.Sh, ∑ m ∈ wts s.1, (t ^ 2 * B.Q (W.omg w μ s) (X s m) + 2 * t * ⟪X s m, N.an s m z⟫ + ⟪N.an s m z, B.fn (fun n => V s (n + 1)) (N.an s m z)⟫) := by
    refine sum_nonneg fun s _ => sum_nonneg fun m _ => ?_
    --> s : Shell;  x✝¹ : s ∈ W.Sh;  m : ℤ;  x✝ : m ∈ wts s.1
    --> ⊢ 0 ≤ t ^ 2 * B.Q (W.omg w μ s) (X s m) + 2 * t * ⟪X s m, (N.an s m) z⟫ + ⟪(N.an s m) z, (B.fn fun n => V s (n + 1)) ((N.an s m) z)⟫
    have p : ∀ n, 0 < V s (n + 1) := fun n => by have := hw (n + 1) (by omega); have := hμ (n + 1); have := N.γ_nonneg s; /-> n : ℕ;  this✝¹ : 0 < w (n + 1);  this✝ : 0 ≤ μ (n + 1);  this : 0 ≤ W.γ s  ⊢ 0 < V s (n + 1) -/ positivity
    rw [B.Q_congr (w := fun n => (V s (n + 1))⁻¹) (by simp [Web.omg, V])]
    --> ⊢ 0 ≤ t ^ 2 * B.Q (fun n => (V s (n + 1))⁻¹) (X s m) + 2 * t * ⟪X s m, (N.an s m) z⟫ + …
    have := B.Q_nonneg (fun n => (inv_pos.2 (p n)).le) (t • X s m + B.fn (fun n => V s (n + 1)) (N.an s m z))
    --> this : 0 ≤ B.Q (fun n => (V s (n + 1))⁻¹) (t • X s m + (B.fn fun n => V s (n + 1)) ((N.an s m) z))
    simp only [Grading.Q, map_add, map_smul, inner_add_left, inner_add_right, real_inner_smul_left, real_inner_smul_right, B.fn_adj, B.fn_fn,
      fun n => inv_mul_cancel₀ (p n).ne', fun n => mul_inv_cancel₀ (p n).ne', B.fn_one, real_inner_comm (X s m) (N.an s m z)] at this ⊢
    --> this : 0 ≤ t * (t * ⟪X s m, (B.fn fun n => (V s (n + 1))⁻¹) (X s m)⟫) + t * ⟪X s m, (N.an s m) z⟫ + (t * ⟪X s m, (N.an s m) z⟫ + ⟪(N.an s m) z, …⟫)
    --> ⊢ 0 ≤ t ^ 2 * ⟪X s m, (B.fn fun n => (V s (n + 1))⁻¹) (X s m)⟫ + 2 * t * ⟪X s m, (N.an s m) z⟫ + …
    linarith
  have a5 : ⟪N.Cr X, χ⟫ = ∑ s ∈ W.Sh, ∑ m ∈ wts s.1, ⟪X s m, N.an s m z⟫ := by
    rw [hz, inner_add_right, real_inner_comm, N.perp_St hX]; /-> ⊢ 0 + ⟪N.Cr X, z⟫ = ∑ s ∈ W.Sh, ∑ m ∈ wts s.1, ⟪X s m, (N.an s m) z⟫ -/ simp [Cr, sum_inner, N.adj]
  simp only [sum_add_distrib, ← mul_sum, ← T1] at a3 a4
  --> a3 : 0 ≤ (t ^ 2 * ∑ i, if W.num i = 0 then 0 else x i ^ 2 / (w (W.num i) + μ (W.num i) * ↑(W.far i))) + 2 * t * ∑ i, x i * y i + ∑ x, lm x * y x * y x
  --> a4 : 0 ≤ t ^ 2 * ∑ i ∈ W.Sh, ∑ i_1 ∈ wts i.1, B.Q (W.omg w μ i) (X i i_1) + 2 * t * ∑ i ∈ W.Sh, ∑ i_1 ∈ wts i.1, ⟪X i i_1, (N.an i i_1) z⟫ + ⟪z, T z⟫
  rw [inner_add_left, a5, inner_St]; simp only [hy]; /-> ⊢ 0 ≤ … + 2 * t * (∑ x_1, x x_1 * y x_1 + ∑ s ∈ W.Sh, ∑ m ∈ wts s.1, ⟪X s m, (N.an s m) z⟫) + … + … -/ linarith

variable {φ σ : ι → ℝ} (hφ : W.Spin 0 φ) (hσ : W.Spin 1 σ) (ht : ∀ ν s ρ, ¬Tri (W.sp ρ) s.1 (W.sp ν) → W.Bt ν s ρ = 0)
lemma aa_spin : W.Spin 1 (W.aa φ) := fun ν h => by simp [Web.aa, h]
lemma z1_spin : W.Spin 1 (W.z1 φ) := fun ν h => by simp [Web.z1, Web.upp, Web.aa, h]
include hφ
lemma A_phi {q} (hq : q ∈ wts 1) : B.A q (N.St φ 0) = N.St (W.aa φ) q := by
  rw [N.A_eq]; simp +contextual only [N.an_St hφ, Z, zero_sub, neg_neg, St_smul, St_sum]
  --> ⊢ N.St (fun ν => ∑ a ∈ W.Sh, sg q * W.Av a * (W.dn φ ν a * cg (W.sp ν) a.1 0 q (-q))) q = N.St (W.aa φ) q
  refine N.St_congr (fun ρ => sum_congr rfl fun s _ => ?_) _
  --> ρ : ι;  s : Shell;  x✝ : s ∈ W.Sh
  --> ⊢ sg q * W.Av s * (W.dn φ ρ s * cg (W.sp ρ) s.1 0 q (-q)) = if W.sp ρ = 1 then zz 1 * W.Av s * W.dn φ ρ s else 0
  by_cases h : s.1 = 1
  swap; simp [N.Av_zero s h]
  --> h : s.1 = 1
  split_ifs with e
  --> e : W.sp ρ = 1
  --> ⊢ sg q * W.Av s * (W.dn φ ρ s * cg (W.sp ρ) s.1 0 q (-q)) = zz 1 * W.Av s * W.dn φ ρ s
  · rw [h, e, cg_scalar 1 (mem_wts.1 hq)]; /-> ⊢ sg q * W.Av s * (W.dn φ ρ s * (zz 1 * sg q)) = zz 1 * W.Av s * W.dn φ ρ s -/ linear_combination zz 1 * W.Av s * W.dn φ ρ s * sg_sq q
  --> e : ¬W.sp ρ = 1  ⊢ sg q * W.Av s * (W.dn φ ρ s * cg (W.sp ρ) s.1 0 q (-q)) = 0
  · rw [cg_tri (by unfold Tri; omega)]; /-> ⊢ sg q * W.Av s * (W.dn φ ρ s * 0) = 0 -/ simp
lemma AA_phi : ∑ q ∈ wts 1, sg q • B.A (-q) (B.A q (N.St φ 0)) = N.St (W.yy φ) 0 := by
  simp +contextual only [N.A_phi hφ]
  --> ⊢ ∑ x ∈ wts 1, sg x • (B.A (-x)) (N.St (W.aa φ) x) = N.St (W.yy φ) 0
  simp +contextual only [N.A_eq, N.an_St aa_spin, Z, neg_neg, sub_self, St_smul, St_sum, mul_sum, sg_neg, ← mul_assoc, sg_sq, one_mul]
  --> ⊢ N.St (fun ν => ∑ a ∈ wts 1, ∑ x ∈ W.Sh, W.Av x * W.dn (W.aa φ) ν x * cg (W.sp ν) x.1 1 0 a) 0 = N.St (W.yy φ) 0
  refine N.St_congr (fun ρ => sum_comm.trans (sum_congr rfl fun s _ => ?_)) _
  --> ρ : ι;  s : Shell;  x✝ : s ∈ W.Sh
  --> ⊢ ∑ x ∈ wts 1, W.Av s * W.dn (W.aa φ) ρ s * cg (W.sp ρ) s.1 1 0 x = if W.sp ρ = 0 then 3 * W.Av s * W.dn (W.aa φ) ρ s else 0
  by_cases h : s.1 = 1
  swap; simp [N.Av_zero s h]
  --> h : s.1 = 1
  rw [← mul_sum, h, cg_trace]; /-> ⊢ (W.Av s * W.dn (W.aa φ) ρ s * if W.sp ρ = 0 then 3 else 0) = … -/ split_ifs <;> ring
include ht
lemma K_phi {q} (hq : q ∈ wts 1) : B.K q (N.St φ 0) = N.St (W.z1 φ) q + N.Cr (N.Z 1 (W.out (W.Y1 φ)) q) := by
  have : B.P q (N.St φ 0) = N.Cr (N.Z 1 (W.Y1 φ) q) := by
    rw [N.P_St hφ]; refine N.Cr_congr fun s _ m _ => ?_
    --> s : Shell;  x✝¹ : s ∈ W.Sh;  m : ℤ;  x✝ : m ∈ wts s.1
    --> ⊢ ∑ t ∈ W.Sh, (W.d s t * cg t.1 1 s.1 (m - q) q) • N.Z 0 (W.dn φ) 0 t (m - q) = N.Z 1 (W.Y1 φ) q s m
    simp only [Z, zero_sub, neg_sub, St_smul, St_sum, Web.Y1, sum_mul]; refine N.St_congr (fun ρ => sum_congr rfl fun t _ => ?_) _
    --> ρ : ι;  t : Shell;  x✝ : t ∈ W.Sh
    --> ⊢ W.d s t * cg t.1 1 s.1 (m - q) q * (W.dn φ ρ t * cg (W.sp ρ) t.1 0 (q - m) (m - q)) = (if t.1 = W.sp ρ then k1 (W.sp ρ) s.1 * W.d s t * W.dn φ ρ t else 0) * cg (W.sp ρ) s.1 1 (q - m) m
    have := cg_k1 (W.sp ρ) t.1 s.1 (m - q) q; rw [neg_sub, sub_add_cancel] at this
    --> this : cg (W.sp ρ) t.1 0 (q - m) (m - q) * cg t.1 1 s.1 (m - q) q = if t.1 = W.sp ρ then k1 (W.sp ρ) s.1 * cg (W.sp ρ) s.1 1 (q - m) m else 0
    split_ifs at this ⊢ <;> linear_combination W.d s t * W.dn φ ρ t * this
  rw [Base.K, LinearMap.add_apply, LinearMap.smul_apply, this, N.A_phi hφ hq, N.Cr_split _ _ hq ht, add_right_comm, St_smul, St_add]; /-> ⊢ N.St (fun ν => W.upp 1 (W.Y1 φ) ν + 2 * W.aa φ ν) q + N.Cr (N.Z 1 (W.out (W.Y1 φ)) q) = … -/ rfl
lemma energy_bounds (c : ℝ) : W.energy φ c ≤ B.llp (N.St φ 0) + c * ‖N.St φ 0‖ ^ 2 ∧
    B.llp (N.St φ 0) + c * ‖N.St φ 0‖ ^ 2 ≤ W.energy φ c + 3 / 2 * W.leak (fun _ n => n + 1) (W.Y1 φ) ∧ ‖N.St φ 0‖ ^ 2 = ∑ ν, φ ν ^ 2 := by
  have s0 := N.St_spin hφ (M := 0) (by decide)
  --> s0 : ∀ (y : ι → ℝ), ⟪N.St φ 0, N.St y 0⟫ = ∑ ν, φ ν * y ν
  have n0 : ‖N.St φ 0‖ ^ 2 = ∑ ν, φ ν ^ 2 := by rw [← real_inner_self_eq_norm_sq, s0]; /-> ⊢ ∑ ν, φ ν * φ ν = ∑ ν, φ ν ^ 2 -/ simp only [pow_two]
  have h1 : ∑ q ∈ wts 1, ⟪B.G q (N.St φ 0), B.A q (N.St φ 0)⟫ = ∑ ν, φ ν * W.yy φ ν := by
    rw [← s0, ← N.AA_phi hφ, real_inner_comm, sum_inner]; refine sum_congr rfl fun q _ => ?_
    --> q : ℤ;  x✝ : q ∈ wts 1
    --> ⊢ ⟪(B.G q) (N.St φ 0), (B.A q) (N.St φ 0)⟫ = ⟪sg q • (B.A (-q)) ((B.A q) (N.St φ 0)), N.St φ 0⟫
    rw [real_inner_smul_left, B.A_adj, sg_neg, ← mul_assoc, sg_sq, one_mul, neg_neg, real_inner_comm]
  have h2 : ∀ q ∈ wts 1, ‖B.A q (N.St φ 0)‖ ^ 2 = ∑ ν, W.aa φ ν ^ 2 := fun q hq => by
    --> q : ℤ;  hq : q ∈ wts 1  ⊢ ‖(B.A q) (N.St φ 0)‖ ^ 2 = ∑ ν, W.aa φ ν ^ 2
    rw [N.A_phi hφ hq, ← real_inner_self_eq_norm_sq, N.St_spin aa_spin hq]; /-> ⊢ ∑ ν, W.aa φ ν * W.aa φ ν = ∑ ν, W.aa φ ν ^ 2 -/ simp only [pow_two]
  have h3 : ∀ q ∈ wts 1, ∑ ν, W.z1 φ ν ^ 2 ≤ ‖B.K q (N.St φ 0)‖ ^ 2 ∧ ‖B.K q (N.St φ 0)‖ ^ 2 ≤ ∑ ν, W.z1 φ ν ^ 2 + W.leak (fun _ n => n + 1) (W.Y1 φ) := fun q hq => by
    --> q : ℤ;  hq : q ∈ wts 1
    --> ⊢ ∑ ν, W.z1 φ ν ^ 2 ≤ ‖(B.K q) (N.St φ 0)‖ ^ 2 ∧ ‖(B.K q) (N.St φ 0)‖ ^ 2 ≤ ∑ ν, W.z1 φ ν ^ 2 + W.leak (fun x n => ↑n + 1) (W.Y1 φ)
    rw [N.K_phi hφ ht hq, norm_add_sq_real, N.perp_St (N.perp_out _ _ _), ← real_inner_self_eq_norm_sq, N.St_spin z1_spin hq]
    --> ⊢ ∑ ν, W.z1 φ ν ^ 2 ≤ ∑ ν, W.z1 φ ν * W.z1 φ ν + 2 * 0 + ‖N.Cr (N.Z 1 (W.out (W.Y1 φ)) q)‖ ^ 2 ∧ ∑ ν, W.z1 φ ν * W.z1 φ ν + 2 * 0 + ‖N.Cr (N.Z 1 (W.out (W.Y1 φ)) q)‖ ^ 2 ≤ …
    simpa [← pow_two, B.Q_const] using N.out_le 1 (W.Y1 φ) q (fun _ => 1) (by simp)
  --> h3 : ∀ q ∈ wts 1, ∑ ν, W.z1 φ ν ^ 2 ≤ ‖(B.K q) (N.St φ 0)‖ ^ 2 ∧ ‖(B.K q) (N.St φ 0)‖ ^ 2 ≤ ∑ ν, W.z1 φ ν ^ 2 + W.leak (fun x n => ↑n + 1) (W.Y1 φ)
  have h4 : B.Q (fun n => n) (N.St φ 0) + c * ‖N.St φ 0‖ ^ 2 = ∑ ν, (W.num ν + c) * φ ν ^ 2 := by
    rw [← B.Q_const, ← B.Q_add, Grading.Q, fn_St, s0]; /-> ⊢ ∑ ν, φ ν * ((↑(W.num ν) + c) * φ ν) = ∑ ν, (↑(W.num ν) + c) * φ ν ^ 2 -/ exact sum_congr rfl fun _ _ => by ring
  simp only [Web.energy, Base.llp, sum_add_distrib, sum_sub_distrib, ← mul_sum, h1, sum_congr rfl h2]; simp only [sum_wts_one]
  refine ⟨?_, ?_, n0⟩ <;> linarith [h3 0 (by decide), h3 1 (by decide), h3 (-1) (by decide)]
include hσ
lemma residual_eq (c : ℝ) : B.residual c (N.St φ 0) (N.St σ) = N.St (W.z0 φ σ c) 0 +
    (N.Cr (N.Z 0 (W.out (W.Y0 φ σ)) 0) + N.Cr fun s m => (sg m * W.Av s) • N.Cr (N.Z 1 (W.out (W.Yg φ s)) (-m))) := by
  have h1 : ∑ q ∈ wts 1, sg q • (1 / 2 : ℝ) • B.P (-q) (N.St σ q) = N.Cr (N.Z 0 (W.Yp σ) 0) := by
    simp only [N.P_St hσ, Cr_smul, Cr_sum]; refine N.Cr_congr fun s _ m _ => ?_
    --> s : Shell;  x✝¹ : s ∈ W.Sh;  m : ℤ;  x✝ : m ∈ wts s.1
    --> ⊢ ∑ a ∈ wts 1, sg a • (1 / 2) • ∑ t ∈ W.Sh, (W.d s t * cg t.1 1 s.1 (m - -a) (-a)) • N.Z 1 (W.dn σ) a t (m - -a) = N.Z 0 (W.Yp σ) 0 s m
    simp only [Z, zero_sub, sub_neg_eq_add, sub_add_cancel_right, St_smul, St_sum, Web.Yp, sum_mul, mul_sum]
    --> ⊢ N.St (fun ν => ∑ a ∈ wts 1, ∑ i ∈ W.Sh, sg a * (1 / 2 * (W.d s i * cg i.1 1 s.1 (m + a) (-a) * (W.dn σ ν i * cg (W.sp ν) i.1 1 (-m) (m + a))))) (-m) = N.St (fun ρ => ∑ i ∈ W.Sh, (if s.1 = W.sp ρ then k0 (W.sp ρ) i.1 / 2 * W.d s i * W.dn σ ρ i else 0) * cg (W.sp ρ) s.1 0 (-m) m) (-m)
    refine N.St_congr (fun ρ => sum_comm.trans (sum_congr rfl fun t _ => ?_)) _
    --> ρ : ι;  t : Shell;  x✝ : t ∈ W.Sh
    --> ⊢ ∑ x ∈ wts 1, sg x * (1 / 2 * (W.d s t * cg t.1 1 s.1 (m + x) (-x) * (W.dn σ ρ t * cg (W.sp ρ) t.1 1 (-m) (m + x)))) = (if s.1 = W.sp ρ then k0 (W.sp ρ) t.1 / 2 * W.d s t * W.dn σ ρ t else 0) * cg (W.sp ρ) s.1 0 (-m) m
    have := cg_k0 (W.sp ρ) t.1 s.1 m; rw [sum_wts_one] at this ⊢
    --> this : sg (-1) * cg (W.sp ρ) t.1 1 (-m) (m + -1) * cg t.1 1 s.1 (m + -1) (- -1) + sg 0 * cg (W.sp ρ) t.1 1 (-m) (m + 0) * cg t.1 1 s.1 (m + 0) (-0) + sg 1 * cg (W.sp ρ) t.1 1 (-m) (m + 1) * cg t.1 1 s.1 (m + 1) (-1) = if s.1 = W.sp ρ then k0 (W.sp ρ) t.1 * cg (W.sp ρ) s.1 0 (-m) m else 0
    --> ⊢ sg (-1) * (1 / 2 * (W.d s t * cg t.1 1 s.1 (m + -1) (- -1) * (W.dn σ ρ t * cg (W.sp ρ) t.1 1 (-m) (m + -1)))) + sg 0 * (1 / 2 * (W.d s t * cg t.1 1 s.1 (m + 0) (-0) * (W.dn σ ρ t * cg (W.sp ρ) t.1 1 (-m) (m + 0)))) + sg 1 * (1 / 2 * (W.d s t * cg t.1 1 s.1 (m + 1) (-1) * (W.dn σ ρ t * cg (W.sp ρ) t.1 1 (-m) (m + 1)))) = …
    split_ifs at this ⊢ <;> linear_combination W.d s t * W.dn σ ρ t / 2 * this
  have h2 : ∀ s, ∀ q ∈ wts 1, N.Cr (N.Z 1 (W.Yg φ s) q) = ∑ t ∈ W.Sh, (W.θ s t * W.Av t) • N.cr t q (N.St φ 0) := fun s q hq => sum_congr rfl fun t _ => by
    --> s : Shell;  q : ℤ;  hq : q ∈ wts 1;  t : Shell;  x✝ : t ∈ W.Sh
    --> ⊢ ∑ m ∈ wts t.1, (N.cr t m) (N.Z 1 (W.Yg φ s) q t m) = (W.θ s t * W.Av t) • (N.cr t q) (N.St φ 0)
    by_cases h : t.1 = 1
    swap; /-> h : ¬t.1 = 1 -/ simp [Z, St, Web.Yg, N.Av_zero t h]
    --> h : t.1 = 1
    simp only [Z, St, map_sum, map_smul, smul_sum, h]; refine sum_comm.trans (sum_congr rfl fun ρ _ => ?_)
    --> ρ : ι;  x✝ : ρ ∈ univ
    --> ⊢ ∑ x ∈ wts 1, (W.Yg φ s ρ t * cg (W.sp ρ) 1 1 (q - x) x) • (N.cr t x) (N.E ρ (q - x)) = (W.θ s t * W.Av t) • φ ρ • (N.cr t q) (N.E ρ 0)
    by_cases e : W.sp ρ = 0
    swap; /-> e : ¬W.sp ρ = 0 -/ simp [Web.Yg, hφ ρ e]
    --> e : W.sp ρ = 0
    rw [e, sum_eq_single_of_mem q hq fun m _ a => by rw [cg_zero (by omega)]; simp, sub_self, cg_unit 1 (mem_wts.1 hq), Web.Yg]; /-> ⊢ (W.θ s t * W.Av t * φ ρ * 1) • (N.cr t q) (N.E ρ 0) = (W.θ s t * W.Av t) • φ ρ • (N.cr t q) (N.E ρ 0) -/ module
  have h3 : ∑ q ∈ wts 1, sg q • (1 / 2 : ℝ) • B.G (-q) (B.G q (N.St φ 0)) = N.Cr fun s m => (sg m * W.Av s) • N.Cr (N.Z 1 (W.Yg φ s) (-m)) := by
    let g : Shell → Shell → H := fun s t => (W.Av s * W.Av t) • ∑ q ∈ wts 1, sg q • N.cr s (-q) (N.cr t q (N.St φ 0))
    have gs : ∀ s t, g s t = g t s := fun s t => by simp only [g]; rw [mul_comm, sum_wts_neg]; /-> s t : Shell  ⊢ (W.Av t * W.Av s) • ∑ q ∈ wts 1, sg (-q) • (N.cr s (- -q)) ((N.cr t (-q)) (N.St φ 0)) = (W.Av t * W.Av s) • ∑ q ∈ wts 1, sg q • (N.cr t (-q)) ((N.cr s q) (N.St φ 0)) -/ simp only [neg_neg, sg_neg, N.cr_comm s _ t]
    have e1 : ∑ s ∈ W.Sh, ∑ t ∈ W.Sh, W.θ s t • g s t + ∑ s ∈ W.Sh, ∑ t ∈ W.Sh, W.θ s t • g s t = ∑ s ∈ W.Sh, ∑ t ∈ W.Sh, g s t := by
      nth_rw 2 [sum_comm]; simp only [← sum_add_distrib]; /-> ⊢ ∑ x ∈ W.Sh, ∑ x_1 ∈ W.Sh, (W.θ x x_1 • g x x_1 + W.θ x_1 x • g x_1 x) = ∑ s ∈ W.Sh, ∑ t ∈ W.Sh, g s t -/ exact sum_congr rfl fun s _ => sum_congr rfl fun t _ => by rw [gs t s, ← add_smul, N.θ_add, one_smul]
    have e2 : ∑ s ∈ W.Sh, ∑ t ∈ W.Sh, (1 / 2 : ℝ) • g s t = ∑ s ∈ W.Sh, ∑ t ∈ W.Sh, W.θ s t • g s t := by simp only [← smul_sum, ← e1]; /-> ⊢ (1 / 2) • (… + ∑ s ∈ W.Sh, ∑ t ∈ W.Sh, W.θ s t • g s t) = ∑ s ∈ W.Sh, ∑ t ∈ W.Sh, W.θ s t • g s t -/ module
    rw [← N.G_sum fun s q => N.Cr (N.Z 1 (W.Yg φ s) q)]; simp +contextual only [h2, N.G_eq (-_), smul_sum]; simp only [N.G_eq, map_sum, smul_sum]
    --> ⊢ ∑ x ∈ wts 1, ∑ x_1 ∈ W.Sh, ∑ x_2 ∈ W.Sh, sg x • (1 / 2) • W.Av x_1 • (N.cr x_1 (-x)) (W.Av x_2 • (N.cr x_2 x) (N.St φ 0)) = ∑ x ∈ wts 1, ∑ x_1 ∈ W.Sh, ∑ x_2 ∈ W.Sh, (sg x * W.Av x_1) • (N.cr x_1 (-x)) ((W.θ x_1 x_2 * W.Av x_2) • (N.cr x_2 x) (N.St φ 0))
    refine Eq.trans ?_ (e2.trans (Eq.symm ?_)) <;> refine sum_comm.trans (sum_congr rfl fun s _ => sum_comm.trans (sum_congr rfl fun t _ => ?_)) <;>
      simp only [g, sum_wts_one, map_smul] <;> module
  have h4 : ∑ q ∈ wts 1, sg q • B.G (-q) (N.St σ q - B.A q (N.St φ 0)) = N.Cr fun s m => (sg m * W.Av s) • N.St (fun ρ => σ ρ - W.aa φ ρ) (-m) := by
    rw [← N.G_sum fun _ q => N.St _ q]; /-> ⊢ … = ∑ q ∈ wts 1, ∑ s ∈ W.Sh, (sg q * W.Av s) • (N.cr s (-q)) (N.St (fun ρ => σ ρ - W.aa φ ρ) q) -/ simp +contextual only [N.A_phi hφ, St_sub, N.G_eq, smul_sum, mul_smul]
  have h5 : N.Cr (N.Z 0 (W.Yp σ) 0) + N.Cr (fun s m => (sg m * W.Av s) • N.St (fun ρ => σ ρ - W.aa φ ρ) (-m)) + N.Cr (fun s m => (sg m * W.Av s) • N.Cr (N.Z 1 (W.Yg φ s) (-m))) =
      N.Cr (N.Z 0 (W.Y0 φ σ) 0) + N.Cr fun s m => (sg m * W.Av s) • N.Cr (N.Z 1 (W.out (W.Yg φ s)) (-m)) := by
    simp only [Cr_add]; refine N.Cr_congr fun s _ m hm => ?_
    --> s : Shell;  x✝ : s ∈ W.Sh;  m : ℤ;  hm : m ∈ wts s.1
    --> ⊢ N.Z 0 (W.Yp σ) 0 s m + … + … = N.Z 0 (W.Y0 φ σ) 0 s m + …
    by_cases h : s.1 = 1
    swap; simp [Z, Web.Y0, N.Av_zero s h]
    --> h : s.1 = 1
    rw [h, mem_wts] at hm
    --> hm : -↑1 ≤ m ∧ m ≤ ↑1
    have e := cg_scalar 1 (m := -m) (by omega); rw [neg_neg, sg_neg] at e; have := zz_ne 1
    --> e : cg 1 1 0 (-m) m = zz 1 * sg m;  this : zz 1 ≠ 0
    rw [N.Cr_split 1 (W.Yg φ s) (mem_wts.2 (by omega)) ht, smul_add, ← add_assoc]; congr 1
    --> ⊢ … + (sg m * W.Av s) • N.St (W.upp 1 (W.Yg φ s)) (-m) = N.Z 0 (W.Y0 φ σ) 0 s m
    simp only [Z, zero_sub, St_smul, St_add, Web.Y0, Web.tau]; refine N.St_congr (fun ρ => ?_) _
    --> ρ : ι
    --> ⊢ W.Yp σ ρ s * cg (W.sp ρ) s.1 0 (-m) m + sg m * W.Av s * (σ ρ - W.aa φ ρ) + sg m * W.Av s * W.upp 1 (W.Yg φ s) ρ = (W.Yp σ ρ s + W.Av s / zz 1 * (σ ρ - W.aa φ ρ + W.upp 1 (W.Yg φ s) ρ)) * cg (W.sp ρ) s.1 0 (-m) m
    by_cases a : W.sp ρ = 1
    --> a : W.sp ρ = 1
    · rw [a, h, e]; field_simp; /-> ⊢ sg m * (W.Yp σ ρ s * zz 1 + W.Av s * (σ ρ - W.aa φ ρ) + W.Av s * W.upp 1 (W.Yg φ s) ρ) = sg m * (W.Yp σ ρ s * zz 1 + W.Av s * …) -/ ring
    --> a : ¬W.sp ρ = 1
    · simp [hσ ρ a, aa_spin ρ a, Web.upp, a]
  simp only [Base.residual, smul_add, sum_add_distrib, h1, h3, h4, h5]
  --> ⊢ (B.fn fun n => ↑n + c) (N.St φ 0) + ((N.Cr (N.Z 0 (W.Y0 φ σ) 0) + …) + ∑ x ∈ wts 1, sg x • (1 / 2) • (B.A (-x)) ((B.A x) (N.St φ 0))) = N.St (W.z0 φ σ c) 0 + (N.Cr (N.Z 0 (W.out (W.Y0 φ σ)) 0) + N.Cr fun s m => (sg m * W.Av s) • N.Cr (N.Z 1 (W.out (W.Yg φ s)) (-m)))
  simp only [smul_comm (sg _) (1 / 2 : ℝ), ← smul_sum, N.AA_phi hφ, fn_St, N.Cr_split 0 (W.Y0 φ σ) (M := 0) (by decide) ht]
  --> ⊢ N.St (fun ν => (↑(W.num ν) + c) * φ ν) 0 + ((N.St (W.upp 0 (W.Y0 φ σ)) 0 + N.Cr (N.Z 0 (W.out (W.Y0 φ σ)) 0) + …) + (1 / 2) • N.St (W.yy φ) 0) = …
  unfold Web.z0; simp only [← St_add, ← St_smul]; /-> ⊢ … = N.St (W.upp 0 (W.Y0 φ σ)) 0 + (1 / 2) • N.St (W.yy φ) 0 + N.St (fun ν => (↑(W.num ν) + c) * φ ν) 0 + … -/ abel
/-- Temple's inequality. -/
theorem temple {w η μ : ℕ → ℝ} (c : ℝ) (hw : ∀ n, n ≠ 0 → 0 < w n) (hη : ∀ n, 0 < η n) (hμ : ∀ n, 0 ≤ μ n) (t : ℝ) (χ : H) (h0 : B.pr 0 χ = 0)
    (gap : B.Q w χ + ∑ s ∈ W.Sh, ∑ m ∈ wts s.1, B.Q (fun n => μ (n + 1) * W.γ s) (N.an s m χ) + (∑ q ∈ wts 1, B.Q η (B.K q χ)) / 2 ≤ B.llp χ + c * ‖χ‖ ^ 2) :
    t ^ 2 * (W.energy φ c - W.res φ σ c w η μ) ≤ B.llp (t • N.St φ 0 + χ) + c * ‖t • N.St φ 0 + χ‖ ^ 2 := by
  have op : ∀ s n, 0 ≤ W.omg w μ s n := fun s n => by have := hw (n + 1) (by omega); have := hμ (n + 1); have := N.γ_nonneg s; unfold Web.omg; /-> s : Shell;  n : ℕ;  this✝¹ : 0 < w (n + 1);  this✝ : 0 ≤ μ (n + 1);  this : 0 ≤ W.γ s  ⊢ 0 ≤ 1 / (w (n + 1) / (↑n + 1) + μ (n + 1) * W.γ s) -/ positivity
  have r := N.residual_eq hφ hσ ht c
  --> r : B.residual c (N.St φ 0) (N.St σ) = N.St (W.z0 φ σ c) 0 + (N.Cr (N.Z 0 (W.out (W.Y0 φ σ)) 0) + N.Cr fun s m => (sg m * W.Av s) • N.Cr (N.Z 1 (W.out (W.Yg φ s)) (-m)))
  have p : N.Perp (N.Cr (N.Z 0 (W.out (W.Y0 φ σ)) 0) + N.Cr fun s m => (sg m * W.Av s) • N.Cr (N.Z 1 (W.out (W.Yg φ s)) (-m))) := fun ν M => by
    --> ν : ι;  M : ℤ
    --> ⊢ ⟪N.E ν M, N.Cr (N.Z 0 (W.out (W.Y0 φ σ)) 0) + N.Cr fun s m => (sg m * W.Av s) • N.Cr (N.Z 1 (W.out (W.Yg φ s)) (-m))⟫ = 0
    rw [inner_add_right, N.perp_out, N.perp_Cr fun s m ν M => by rw [inner_smul_right, N.perp_out, mul_zero], add_zero]
  rw [Cr_add] at r p
  --> r : B.residual c (N.St φ 0) (N.St σ) = N.St (W.z0 φ σ c) 0 + N.Cr fun s m => N.Z 0 (W.out (W.Y0 φ σ)) 0 s m + …
  --> p : N.Perp (N.Cr fun s m => N.Z 0 (W.out (W.Y0 φ σ)) 0 s m + …)
  have d0 := N.dual hw hμ (W.z0 φ σ c) 0 p t χ fun ν e => mul_eq_zero_of_right _ (by
    --> ν : ι;  e : W.num ν = 0  ⊢ ⟪N.E ν 0, χ⟫ = 0
    have := B.fn_adj (fun n => if n = 0 then 1 else 0) (N.E ν 0) χ; rw [N.fn_E, ← Grading.pr, h0] at this; /-> this : ⟪(if W.num ν = 0 then 1 else 0) • N.E ν 0, χ⟫ = ⟪N.E ν 0, 0⟫ -/ simpa [e] using this)
  rw [← r, show B.Q (fun n => if n = 0 then 0 else w n) χ = B.Q w χ by
    rw [B.Q_congr (w := fun n => w n + -w 0 * if n = 0 then 1 else 0) (fun n => by split_ifs with e <;> simp [e]), B.Q_add, B.Q_smul, Grading.Q.eq_1 _ (fun n => ite _ _ _), ← Grading.pr, h0]; simp] at d0
  --> d0 : 0 ≤ t ^ 2 * ((∑ ν, if W.num ν = 0 then 0 else W.z0 φ σ c ν ^ 2 / (w (W.num ν) + μ (W.num ν) * ↑(W.far ν))) + ∑ s ∈ W.Sh, ∑ m ∈ wts s.1, B.Q (W.omg w μ s) (N.Z 0 (W.out (W.Y0 φ σ)) 0 s m + (sg m * W.Av s) • N.Cr (N.Z 1 (W.out (W.Yg φ s)) (-m)))) + 2 * t * ⟪B.residual c (N.St φ 0) (N.St σ), χ⟫ + B.Q w χ + ∑ s ∈ W.Sh, ∑ m ∈ wts s.1, B.Q (fun n => μ (n + 1) * W.γ s) ((N.an s m) χ)
  simp only [Z.eq_1 N 0, N.Q_split (N.perp_out _ _ _), sum_add_distrib] at d0
  --> d0 : 0 ≤ t ^ 2 * (… + (∑ x ∈ W.Sh, ∑ x_1 ∈ wts x.1, B.Q (W.omg w μ x) (N.St (fun ρ => W.out (W.Y0 φ σ) ρ x * cg (W.sp ρ) x.1 0 (0 - x_1) x_1) (0 - x_1)) + ∑ x ∈ W.Sh, ∑ x_1 ∈ wts x.1, (sg x_1 * W.Av x) ^ 2 * B.Q (W.omg w μ x) (N.Cr (N.Z 1 (W.out (W.Yg φ x)) (-x_1))))) + … + B.Q w χ + …
  have b1 := N.Z_le 0 (W.Y0 φ σ) 0 _ op; simp only [Z] at b1
  --> b1 : ∑ s ∈ W.Sh, ∑ m ∈ wts s.1, B.Q (W.omg w μ s) (N.St (fun ρ => W.out (W.Y0 φ σ) ρ s * cg (W.sp ρ) s.1 0 (0 - m) m) (0 - m)) ≤ W.leak (W.omg w μ) (W.Y0 φ σ)
  have b2 : ∑ s ∈ W.Sh, ∑ m ∈ wts s.1, (sg m * W.Av s) ^ 2 * B.Q (W.omg w μ s) (N.Cr (N.Z 1 (W.out (W.Yg φ s)) (-m))) ≤
      3 * ∑ s ∈ W.Sh, W.Av s ^ 2 * W.leak (fun _ n => (n + 1) * W.omg w μ s (n + 1)) (W.Yg φ s) := by
    rw [mul_sum]; refine sum_le_sum fun s _ => ?_
    --> s : Shell;  x✝ : s ∈ W.Sh  ⊢ … ≤ 3 * (W.Av s ^ 2 * …)
    by_cases h : s.1 = 1
    swap; simp [N.Av_zero s h]
    --> h : s.1 = 1
    have := fun m => mul_le_mul_of_nonneg_left (N.out_le 1 (W.Yg φ s) (-m) _ (op s)) (sq_nonneg (W.Av s))
    --> this : ∀ (m : ℤ), W.Av s ^ 2 * B.Q (W.omg w μ s) (N.Cr (N.Z 1 (W.out (W.Yg φ s)) (-m))) ≤ W.Av s ^ 2 * W.leak (fun x n => (↑n + 1) * W.omg w μ s (n + 1)) (W.Yg φ s)
    simp only [h, mul_pow, pow_two (sg _), sg_sq, one_mul, sum_wts_one]; /-> ⊢ W.Av s ^ 2 * B.Q (W.omg w μ s) (N.Cr (N.Z 1 (W.out (W.Yg φ s)) (- -1))) + W.Av s ^ 2 * B.Q (W.omg w μ s) (N.Cr (N.Z 1 (W.out (W.Yg φ s)) (-0))) + W.Av s ^ 2 * B.Q (W.omg w μ s) (N.Cr (N.Z 1 (W.out (W.Yg φ s)) (-1))) ≤ … -/ linarith [this 0, this 1, this (-1)]
  --> b2 : ∑ s ∈ W.Sh, ∑ m ∈ wts s.1, (sg m * W.Av s) ^ 2 * B.Q (W.omg w μ s) (N.Cr (N.Z 1 (W.out (W.Yg φ s)) (-m))) ≤ 3 * ∑ s ∈ W.Sh, W.Av s ^ 2 * W.leak (fun x n => (↑n + 1) * W.omg w μ s (n + 1)) (W.Yg φ s)
  have d1 : ∀ q ∈ wts 1, 0 ≤ t ^ 2 * (∑ ν, (W.z1 φ ν - σ ν) ^ 2 / (2 * η (W.num ν)) + W.leak (fun _ n => (n + 1) / (2 * η (n + 1))) (W.Y1 φ)) +
      t * ⟪B.K q (N.St φ 0) - N.St σ q, B.K q χ⟫ + B.Q η (B.K q χ) / 2 := by
    intro q hq
    --> q : ℤ;  hq : q ∈ wts 1
    have z : ∀ ν, W.num ν = 0 → W.z1 φ ν - σ ν = 0 := fun ν e => by have := N.num_zero ν e; /-> ν : ι;  e : W.num ν = 0;  this : W.sp ν = 0  ⊢ W.z1 φ ν - σ ν = 0 -/ rw [z1_spin ν (by omega), hσ ν (by omega), sub_self]
    have := N.dual (w := η) (μ := fun _ => 0) (fun n _ => hη n) (by simp) (fun ν => W.z1 φ ν - σ ν) q (N.perp_out 1 (W.Y1 φ) q) t (B.K q χ) fun ν e => by rw [z ν e, zero_mul]
    --> this : 0 ≤ t ^ 2 * ((∑ ν, if W.num ν = 0 then 0 else (W.z1 φ ν - σ ν) ^ 2 / (η (W.num ν) + 0 * ↑(W.far ν))) + ∑ s ∈ W.Sh, ∑ m ∈ wts s.1, B.Q (W.omg η (fun x => 0) s) (N.Z 1 (W.out (W.Y1 φ)) q s m)) + 2 * t * ⟪N.St (fun ν => W.z1 φ ν - σ ν) q + N.Cr (N.Z 1 (W.out (W.Y1 φ)) q), (B.K q) χ⟫ + B.Q (fun n => if n = 0 then 0 else η n) ((B.K q) χ) + ∑ s ∈ W.Sh, ∑ m ∈ wts s.1, B.Q (fun n => 0 * W.γ s) ((N.an s m) ((B.K q) χ))
    rw [sum_congr rfl (g := fun ν => 2 * ((W.z1 φ ν - σ ν) ^ 2 / (2 * η (W.num ν)))) fun ν _ => by split_ifs with e; simp [z ν e]; /-> ν : ι;  x✝ : ν ∈ univ;  e : ¬W.num ν = 0  ⊢ (W.z1 φ ν - σ ν) ^ 2 / (η (W.num ν) + 0 * ↑(W.far ν)) = 2 * ((W.z1 φ ν - σ ν) ^ 2 / (2 * η (W.num ν))) -/ ring,
      show W.omg η (fun _ => 0) = fun _ (n : ℕ) => 2 * ((n + 1) / (2 * η (n + 1))) by ext s n; simp [Web.omg]; ring] at this
    --> this : 0 ≤ t ^ 2 * (∑ ν, 2 * ((W.z1 φ ν - σ ν) ^ 2 / (2 * η (W.num ν))) + ∑ s ∈ W.Sh, ∑ m ∈ wts s.1, B.Q ((fun x n => 2 * ((↑n + 1) / (2 * η (n + 1)))) s) (N.Z 1 (W.out (W.Y1 φ)) q s m)) + … + … + …
    simp only [zero_mul, B.Q_const, sum_const_zero, B.Q_smul, ← mul_sum] at this
    --> this : 0 ≤ t ^ 2 * (2 * ∑ i, (W.z1 φ i - σ i) ^ 2 / (2 * η (W.num i)) + 2 * ∑ i ∈ W.Sh, ∑ i_1 ∈ wts i.1, B.Q (fun n => (↑n + 1) / (2 * η (n + 1))) (N.Z 1 (W.out (W.Y1 φ)) q i i_1)) + … + … + 0
    have b := N.Z_le 1 (W.Y1 φ) q (fun _ n => (n + 1) / (2 * η (n + 1))) fun _ n => by have := hη (n + 1); /-> x✝ : Shell;  n : ℕ;  this : 0 < η (n + 1)  ⊢ 0 ≤ (↑n + 1) / (2 * η (n + 1)) -/ positivity
    --> b : ∑ s ∈ W.Sh, ∑ m ∈ wts s.1, B.Q (fun n => (↑n + 1) / (2 * η (n + 1))) (N.Z 1 (W.out (W.Y1 φ)) q s m) ≤ W.leak (fun x n => (↑n + 1) / (2 * η (n + 1))) (W.Y1 φ)
    have m := B.Q_mono (v := fun n => if n = 0 then 0 else η n) (w := η) (fun n => by split_ifs; exacts [(hη n).le, le_rfl]) (B.K q χ)
    --> m : B.Q (fun n => if n = 0 then 0 else η n) ((B.K q) χ) ≤ B.Q η ((B.K q) χ)
    rw [N.K_phi hφ ht hq, add_sub_right_comm, St_sub]
    --> ⊢ 0 ≤ … + t * ⟪N.St (fun ν => W.z1 φ ν - σ ν) q + N.Cr (N.Z 1 (W.out (W.Y1 φ)) q), (B.K q) χ⟫ + B.Q η ((B.K q) χ) / 2
    linarith [mul_le_mul_of_nonneg_left b (sq_nonneg t)]
  --> d1 : ∀ q ∈ wts 1, 0 ≤ t ^ 2 * (∑ ν, (W.z1 φ ν - σ ν) ^ 2 / (2 * η (W.num ν)) + W.leak (fun x n => (↑n + 1) / (2 * η (n + 1))) (W.Y1 φ)) + t * ⟪(B.K q) (N.St φ 0) - N.St σ q, (B.K q) χ⟫ + B.Q η ((B.K q) χ) / 2
  rw [B.expand c _ (N.St σ), Web.res]; rw [sum_wts_one] at gap ⊢
  --> gap : … + (B.Q η ((B.K (-1)) χ) + B.Q η ((B.K 0) χ) + B.Q η ((B.K 1) χ)) / 2 ≤ B.llp χ + c * ‖χ‖ ^ 2
  --> ⊢ (long)
  linarith [d1 0 (by decide), d1 1 (by decide), d1 (-1) (by decide), mul_le_mul_of_nonneg_left (add_le_add (add_le_add b1 b2) (N.energy_bounds hφ ht c).1) (sq_nonneg t)]
end Net
end Pol
end

/-! The tables of `numerics.py` describe orthonormal bases of multiplets. -/
noncomputable section
namespace Pol
open Finset Numerics

abbrev fact0 (hF : Facts) := hF.1
abbrev fact1 (hF : Facts) := hF.2.1
abbrev fact2 (hF : Facts) := hF.2.2.1
abbrev fact3 (hF : Facts) := hF.2.2.2.1
abbrev fact4 (hF : Facts) := hF.2.2.2.2.1
abbrev fact5 (hF : Facts) := hF.2.2.2.2.2.1
abbrev fact6 (hF : Facts) := hF.2.2.2.2.2.2.1
abbrev fact7 (hF : Facts) := hF.2.2.2.2.2.2.2.1
abbrev fact8 (hF : Facts) := hF.2.2.2.2.2.2.2.2.1
abbrev fact9 (hF : Facts) := hF.2.2.2.2.2.2.2.2.2.1
abbrev fact10 (hF : Facts) := hF.2.2.2.2.2.2.2.2.2.2.1
abbrev fact11 (hF : Facts) := hF.2.2.2.2.2.2.2.2.2.2.2.1
abbrev fact12 (hF : Facts) := hF.2.2.2.2.2.2.2.2.2.2.2.2.1
abbrev fact13 (hF : Facts) := hF.2.2.2.2.2.2.2.2.2.2.2.2.2.1
abbrev fact14 (hF : Facts) := hF.2.2.2.2.2.2.2.2.2.2.2.2.2.2.1
abbrev fact15 (hF : Facts) := hF.2.2.2.2.2.2.2.2.2.2.2.2.2.2.2.1

lemma cgRaw_eq {a b J : ℕ} (ht : Tri a b J) (i j : ℕ) : cgRaw a b J i j = cg0 a b J (a - i) (b - j) := by
  have z := (cg0_coup ht).supp (a - i) (b - j); obtain ⟨t1, t2, t3⟩ := ht
  --> z : ¬(-↑a ≤ ↑a - ↑i ∧ ↑a - ↑i ≤ ↑a ∧ -↑b ≤ ↑b - ↑j ∧ ↑b - ↑j ≤ ↑b ∧ -↑J ≤ ↑a - ↑i + (↑b - ↑j) ∧ ↑a - ↑i + (↑b - ↑j) ≤ ↑J) → cg0 a b J (↑a - ↑i) (↑b - ↑j) = 0
  --> t1 : J ≤ a + b;  t2 : a ≤ b + J;  t3 : b ≤ a + J
  simp only [cgRaw]; split_ifs with h
  swap; /-> h : ¬(i ≤ 2 * a ∧ j ≤ 2 * b ∧ a + b - J ≤ i + j ∧ i + j ≤ a + b - J + 2 * J)  ⊢ 0 = cg0 a b J (↑a - ↑i) (↑b - ↑j) -/ rw [z (by omega)]
  --> h : i ≤ 2 * a ∧ j ≤ 2 * b ∧ a + b - J ≤ i + j ∧ i + j ≤ a + b - J + 2 * J  ⊢ (long)
  have r : ∀ (n : ℕ) (m : ℤ) (p q : ℕ), n - m = p → n + m = q → sfac p * sfac q = rho n m := fun n m p q hp hq => by
    --> n : ℕ;  m : ℤ;  p q : ℕ;  hp : ↑n - m = ↑p;  hq : ↑n + m = ↑q  ⊢ sfac p * sfac q = rho n m
    rw [rho, if_pos (by omega), hp, hq]; /-> ⊢ sfac p * sfac q = √(↑(↑p).toNat.factorial * ↑(↑q).toNat.factorial) -/ simp [sfac]
  rw [cg0, r a (a - i) _ _ (by omega) (by omega), r b (b - j) _ _ (by omega) (by omega), r J (a - i + (b - j)) _ _ (by omega) (by omega), racah_sum]; congr 1
  generalize a + b - J = c
  --> c : ℕ
  --> ⊢ ∑ k ∈ range (min c i + 1 - (c - j)), (if (c - j + k) % 2 = 0 then bino c (c - j + k) else -bino c (c - j + k)) * (bino (a + J - b) (i - (c - j + k)) * bino (b + J - a) (j + (c - j + k) - c)) = ∑ k ∈ range (c + 1), ↑(c.choose k) * ((-1) ^ k * binz (a + J - b) (↑a - (↑a - ↑i) - ↑k) * binz (b + J - a) (↑b - (↑b - ↑j) - ↑(c - k)))
  rw [← sum_subset (s₁ := Ico (c - j) (min c i + 1)) (s₂ := range (c + 1)) (by intro k; simp; omega) fun k h1 h2 => by
    --> k : ℕ;  h1 : k ∈ range (c + 1);  h2 : k ∉ Ico (c - j) (min c i + 1)
    --> ⊢ ↑(c.choose k) * ((-1) ^ k * binz (a + J - b) (↑a - (↑a - ↑i) - ↑k) * binz (b + J - a) (↑b - (↑b - ↑j) - ↑(c - k))) = 0
    simp only [mem_range, mem_Ico] at h1 h2
    --> h1 : k < c + 1;  h2 : ¬(c - j ≤ k ∧ k < min c i + 1)
    by_cases e : i < k; rw [binz_zero (by omega)]; simp; rw [binz_zero (n := b + J - a) (by omega)]; simp, sum_Ico_eq_sum_range]
  --> ⊢ … = ∑ k ∈ range (min c i + 1 - (c - j)), ↑(c.choose (c - j + k)) * ((-1) ^ (c - j + k) * binz (a + J - b) (↑a - (↑a - ↑i) - ↑(c - j + k)) * binz (b + J - a) (↑b - (↑b - ↑j) - ↑(c - (c - j + k))))
  refine sum_congr rfl fun k hk => ?_
  --> k : ℕ;  hk : k ∈ range (min c i + 1 - (c - j))
  --> ⊢ (if (c - j + k) % 2 = 0 then bino c (c - j + k) else -bino c (c - j + k)) * (bino (a + J - b) (i - (c - j + k)) * bino (b + J - a) (j + (c - j + k) - c)) = ↑(c.choose (c - j + k)) * ((-1) ^ (c - j + k) * binz (a + J - b) (↑a - (↑a - ↑i) - ↑(c - j + k)) * binz (b + J - a) (↑b - (↑b - ↑j) - ↑(c - (c - j + k))))
  rw [mem_range] at hk
  --> hk : k < min c i + 1 - (c - j)
  rw [binz, binz, if_pos (c := (0 : ℤ) ≤ _) (by omega), if_pos (c := (0 : ℤ) ≤ _) (by omega), neg_one_pow_eq_pow_mod_two, show ((a : ℤ) - (a - i) - (c - j + k : ℕ)).toNat = i - (c - j + k) by omega,
    show ((b : ℤ) - (b - j) - (c - (c - j + k) : ℕ)).toNat = j + (c - j + k) - c by omega]
  --> ⊢ … = ↑(c.choose (c - j + k)) * ((-1) ^ ((c - j + k) % 2) * ↑((a + J - b).choose (i - (c - j + k))) * ↑((b + J - a).choose (j + (c - j + k) - c)))
  rcases Nat.mod_two_eq_zero_or_one (c - j + k) with e | e <;> simp [e, bino]
lemma ncg_eq (a b J xp xn yp yn : ℕ) : ncg a b J xp xn yp yn = cg a b J (xp - xn) (yp - yn) := by
  by_cases ht : Tri a b J
  swap; rw [cg_tri ht, ncg, if_neg fun h => ht h.1]
  --> ht : Tri a b J
  rw [ncg]; split_ifs with h
  swap; /-> h : ¬((J ≤ a + b ∧ a ≤ b + J ∧ b ≤ a + J) ∧ xp ≤ a + xn ∧ yp ≤ b + yn)  ⊢ 0 = cg a b J (↑xp - ↑xn) (↑yp - ↑yn) -/ rw [cg_zero (by unfold Tri at ht; /-> ht : J ≤ a + b ∧ a ≤ b + J ∧ b ≤ a + J  ⊢ ¬(-↑a ≤ ↑xp - ↑xn ∧ ↑xp - ↑xn ≤ ↑a ∧ -↑b ≤ ↑yp - ↑yn ∧ ↑yp - ↑yn ≤ ↑b ∧ -↑J ≤ ↑xp - ↑xn + (↑yp - ↑yn) ∧ ↑xp - ↑xn + (↑yp - ↑yn) ≤ ↑J) -/ omega)]
  --> h : (J ≤ a + b ∧ a ≤ b + J ∧ b ≤ a + J) ∧ xp ≤ a + xn ∧ yp ≤ b + yn
  --> ⊢ cgScale a b J * cgRaw a b J (a + xn - xp) (b + yn - yp) = cg a b J (↑xp - ↑xn) (↑yp - ↑yn)
  rw [cg, if_pos ht, cgScale, if_pos h.1, cgRaw_eq ht, one_div, cgNorm, sum_wts]; congr 1
  --> ⊢ (√(∑ u ∈ range (2 * b + 1), if J + b ≤ a + u then cgRaw a b J (a + u - (J + b)) (2 * b - u) ^ 2 else 0))⁻¹ = (√(∑ u ∈ range (2 * b + 1), cg0 a b J (↑J - (↑u - ↑b)) (↑u - ↑b) ^ 2))⁻¹
  · congr 2; refine sum_congr rfl fun u hu => ?_
    --> u : ℕ;  hu : u ∈ range (2 * b + 1)  ⊢ (if J + b ≤ a + u then … else 0) = …
    rw [mem_range] at hu; split_ifs
    --> hu : u < 2 * b + 1;  h✝ : J + b ≤ a + u
    --> ⊢ cgRaw a b J (a + u - (J + b)) (2 * b - u) ^ 2 = cg0 a b J (↑J - (↑u - ↑b)) (↑u - ↑b) ^ 2
    · rw [cgRaw_eq ht]; /-> ⊢ cg0 a b J (↑a - ↑(a + u - (J + b))) (↑b - ↑(2 * b - u)) ^ 2 = cg0 a b J (↑J - (↑u - ↑b)) (↑u - ↑b) ^ 2 -/ congr 2 <;> omega
    --> hu : u < 2 * b + 1;  h✝ : ¬J + b ≤ a + u  ⊢ 0 = cg0 a b J (↑J - (↑u - ↑b)) (↑u - ↑b) ^ 2
    · rw [(cg0_coup ht).supp _ _ (by omega)]; /-> ⊢ 0 = 0 ^ 2 -/ simp
  --> ⊢ cg0 a b J (↑a - ↑(a + xn - xp)) (↑b - ↑(b + yn - yp)) = cg0 a b J (↑xp - ↑xn) (↑yp - ↑yn)
  · congr 1 <;> omega
lemma sw0_eq (j l L J a K) : sw0 j l L J a K = sw j l L J a K := by
  rw [sw0, sw]; split_ifs with h
  --> h : (J ≤ K + l ∧ K ≤ l + J ∧ l ≤ K + J) ∧ (J ≤ a + L ∧ a ≤ L + J ∧ L ≤ a + J) ∧ (K ≤ j + L ∧ j ≤ L + K ∧ L ≤ j + K) ∧ a ≤ j + l ∧ j ≤ l + a ∧ l ≤ j + a
  --> ⊢ (∑ u ∈ range (2 * L + 1), if K + L ≤ j + u ∧ J + L ≤ a + u then ncg a L J (J + L) u u L * ncg j L K (K + L) u u L * ncg j l a (K + L) u J K else 0) / ncg K l J K 0 J K = (∑ y ∈ wts L, cg a L J (↑J - y) y * cg j L K (↑K - y) y * cg j l a (↑K - y) (↑J - ↑K)) / cg K l J (↑K) (↑J - ↑K)
  · simp only [ncg_eq, sum_wts]; congr 1; refine sum_congr rfl fun u _ => ?_
    --> u : ℕ;  x✝ : u ∈ range (2 * L + 1)
    --> ⊢ (if K + L ≤ j + u ∧ J + L ≤ a + u then cg a L J (↑(J + L) - ↑u) (↑u - ↑L) * cg j L K (↑(K + L) - ↑u) (↑u - ↑L) * cg j l a (↑(K + L) - ↑u) (↑J - ↑K) else 0) = cg a L J (↑J - (↑u - ↑L)) (↑u - ↑L) * cg j L K (↑K - (↑u - ↑L)) (↑u - ↑L) * cg j l a (↑K - (↑u - ↑L)) (↑J - ↑K)
    split_ifs with e
    --> e : K + L ≤ j + u ∧ J + L ≤ a + u
    --> ⊢ cg a L J (↑(J + L) - ↑u) (↑u - ↑L) * cg j L K (↑(K + L) - ↑u) (↑u - ↑L) * cg j l a (↑(K + L) - ↑u) (↑J - ↑K) = cg a L J (↑J - (↑u - ↑L)) (↑u - ↑L) * cg j L K (↑K - (↑u - ↑L)) (↑u - ↑L) * cg j l a (↑K - (↑u - ↑L)) (↑J - ↑K)
    · push_cast; /-> ⊢ cg a L J (↑J + ↑L - ↑u) (↑u - ↑L) * cg j L K (↑K + ↑L - ↑u) (↑u - ↑L) * cg j l a (↑K + ↑L - ↑u) (↑J - ↑K) = … -/ ring_nf
    --> e : ¬(K + L ≤ j + u ∧ J + L ≤ a + u)
    --> ⊢ 0 = cg a L J (↑J - (↑u - ↑L)) (↑u - ↑L) * cg j L K (↑K - (↑u - ↑L)) (↑u - ↑L) * cg j l a (↑K - (↑u - ↑L)) (↑J - ↑K)
    · rcases not_and_or.1 e with e | e
      --> e : ¬K + L ≤ j + u
      rw [cg_zero (J := K) (by omega)]; simp; rw [cg_zero (J := J) (by omega)]; /-> e : ¬J + L ≤ a + u  ⊢ 0 = 0 * cg j L K (↑K - (↑u - ↑L)) (↑u - ↑L) * cg j l a (↑K - (↑u - ↑L)) (↑J - ↑K) -/ simp
  --> h : ¬((J ≤ K + l ∧ K ≤ l + J ∧ l ≤ K + J) ∧ (J ≤ a + L ∧ a ≤ L + J ∧ L ≤ a + J) ∧ (K ≤ j + L ∧ j ≤ L + K ∧ L ≤ j + K) ∧ a ≤ j + l ∧ j ≤ l + a ∧ l ≤ j + a)
  --> ⊢ 0 = (∑ y ∈ wts L, cg a L J (↑J - y) y * cg j L K (↑K - y) y * cg j l a (↑K - y) (↑J - ↑K)) / cg K l J (↑K) (↑J - ↑K)
  · change ¬(Tri K l J ∧ Tri a L J ∧ Tri j L K ∧ Tri j l a) at h
    simp only [not_and_or] at h; /-> h : ¬Tri K l J ∨ ¬Tri a L J ∨ ¬Tri j L K ∨ ¬Tri j l a -/ rcases h with h | h | h | h <;> simp [cg_tri h]
lemma nsw_eq (j l L J a K) : nsw j l L J a K = sw j l L J a K := by
  simp only [nsw, sw1, sw2, sw0_eq, ite_self]; split_ifs; congr 1 <;> omega; /-> h✝ : ¬(J < 2 ∧ K ≤ l + 1 ∧ a ≤ L + 1 ∧ l ≤ K + 1 ∧ L ≤ a + 1 ∧ max j (max l L) < C2)  ⊢ sw j l L J a K = sw j l L J a K -/ rfl
lemma own0_eq (a M l L J K) : own0 a M l L J K = own a M l L J K := by
  rw [own0, own]; split_ifs with h
  --> h : (J ≤ K + l ∧ K ≤ l + J ∧ l ≤ K + J) ∧ L ≤ M + l ∧ M ≤ l + L ∧ l ≤ M + L
  --> ⊢ (∑ u ∈ range (2 * L + 1), if J + L ≤ a + u then ncg a L J (J + L) u u L * ncg a M K (J + L) u (K + u) (J + L) * ncg M l L (K + u) (J + L) J K else 0) / ncg K l J K 0 J K = (∑ y ∈ wts L, cg a L J (↑J - y) y * cg a M K (↑J - y) (↑K - ↑J + y) * cg M l L (↑K - ↑J + y) (↑J - ↑K)) / cg K l J (↑K) (↑J - ↑K)
  · simp only [ncg_eq, sum_wts]; congr 1; refine sum_congr rfl fun u _ => ?_
    --> u : ℕ;  x✝ : u ∈ range (2 * L + 1)
    --> ⊢ (if J + L ≤ a + u then cg a L J (↑(J + L) - ↑u) (↑u - ↑L) * cg a M K (↑(J + L) - ↑u) (↑(K + u) - ↑(J + L)) * cg M l L (↑(K + u) - ↑(J + L)) (↑J - ↑K) else 0) = cg a L J (↑J - (↑u - ↑L)) (↑u - ↑L) * cg a M K (↑J - (↑u - ↑L)) (↑K - ↑J + (↑u - ↑L)) * cg M l L (↑K - ↑J + (↑u - ↑L)) (↑J - ↑K)
    split_ifs with e
    --> e : J + L ≤ a + u
    --> ⊢ cg a L J (↑(J + L) - ↑u) (↑u - ↑L) * cg a M K (↑(J + L) - ↑u) (↑(K + u) - ↑(J + L)) * cg M l L (↑(K + u) - ↑(J + L)) (↑J - ↑K) = cg a L J (↑J - (↑u - ↑L)) (↑u - ↑L) * cg a M K (↑J - (↑u - ↑L)) (↑K - ↑J + (↑u - ↑L)) * cg M l L (↑K - ↑J + (↑u - ↑L)) (↑J - ↑K)
    · push_cast; /-> ⊢ cg a L J (↑J + ↑L - ↑u) (↑u - ↑L) * cg a M K (↑J + ↑L - ↑u) (↑K + ↑u - (↑J + ↑L)) * cg M l L (↑K + ↑u - (↑J + ↑L)) (↑J - ↑K) = … -/ ring_nf
    --> e : ¬J + L ≤ a + u
    --> ⊢ 0 = cg a L J (↑J - (↑u - ↑L)) (↑u - ↑L) * cg a M K (↑J - (↑u - ↑L)) (↑K - ↑J + (↑u - ↑L)) * cg M l L (↑K - ↑J + (↑u - ↑L)) (↑J - ↑K)
    · rw [cg_zero (J := J) (by omega)]; /-> ⊢ 0 = 0 * cg a M K (↑J - (↑u - ↑L)) (↑K - ↑J + (↑u - ↑L)) * cg M l L (↑K - ↑J + (↑u - ↑L)) (↑J - ↑K) -/ simp
  --> h : ¬((J ≤ K + l ∧ K ≤ l + J ∧ l ≤ K + J) ∧ L ≤ M + l ∧ M ≤ l + L ∧ l ≤ M + L)
  --> ⊢ 0 = (∑ y ∈ wts L, cg a L J (↑J - y) y * cg a M K (↑J - y) (↑K - ↑J + y) * cg M l L (↑K - ↑J + y) (↑J - ↑K)) / cg K l J (↑K) (↑J - ↑K)
  · change ¬(Tri K l J ∧ Tri M l L) at h
    rcases not_and_or.1 h with h | h <;> simp [cg_tri h]

def Level (h i : ℕ) (T' T : ℕ → ℤ → Ply) : Prop := IsBasis (.replicate (hm h) (hl h, i)) (range (hn h)) (hs h) T ∧
  (2 ≤ hm h → ∀ ν < hn h, ∀ q < hn (h - 1), red (hl h, i) (hs h ν) (hs (h - 1) q) (T ν) (T' q) = cfp h ν q)
def TT (i h : ℕ) : ℕ → ℤ → Ply :=
  if hm h = 0 ∨ h = 0 then fun _ => unitM else if hm h = 1 then fun _ => xx (hl h, i) else Classical.epsilon (Level h i (TT i (h - 1)))

def bsz (h t J k : ℕ) : ℕ := if branch (hs h (k / (2 * J + 1))) J k < min JM (J + hs h (k / (2 * J + 1)) + 1) then dimT t (branch (hs h (k / (2 * J + 1))) J k) else 0
def btot (h t J : ℕ) : ℕ := ∑ k ∈ range (hn h * (2 * J + 1)), bsz h t J k
def decK (h t J a : ℕ) : ℕ := locate h t J (hn h * (2 * J + 1)) a % (hn h * (2 * J + 1))
def decV (h t J a : ℕ) : ℕ := decK h t J a / (2 * J + 1)
def decP (h t J a : ℕ) : ℕ × ℕ := (branch (hs h (decV h t J a)) J (decK h t J a), locate h t J (hn h * (2 * J + 1)) a / (hn h * (2 * J + 1)))
lemma dec_eq {h t J a k x : ℕ} (hk : k < hn h * (2 * J + 1)) (hx : x < bsz h t J k) (e : a + ∑ i ∈ range (k + 1), bsz h t J i = btot h t J + x) :
    decV h t J a = k / (2 * J + 1) ∧ decP h t J a = (branch (hs h (k / (2 * J + 1))) J k, x) := by
  have key : ∀ n a, k < n → a + ∑ i ∈ range (k + 1), bsz h t J i = ∑ i ∈ range n, bsz h t J i + x → locate h t J n a = x * (hn h * (2 * J + 1)) + k := by
    intro n; induction n with
    --> ⊢ ∀ (a : ℕ), k < 0 → … = ∑ i ∈ range 0, bsz h t J i + x → locate h t J 0 a = x * (hn h * (2 * J + 1)) + k
    | zero => omega
    | succ n ih =>
      --> n : ℕ
      --> ih : ∀ (a : ℕ), k < n → a + ∑ i ∈ range (k + 1), bsz h t J i = ∑ i ∈ range n, bsz h t J i + x → locate h t J n a = x * (hn h * (2 * J + 1)) + k
      --> ⊢ ∀ (a : ℕ), k < n + 1 → … = ∑ i ∈ range (n + 1), bsz h t J i + x → locate h t J (n + 1) a = x * (hn h * (2 * J + 1)) + k
      intro a hn e; rw [sum_range_succ _ n] at e
      --> e✝ : a✝ + ∑ i ∈ range (k + 1), bsz h t J i = btot h t J + x;  hn : k < n + 1
      --> e : a + ∑ i ∈ range (k + 1), bsz h t J i = ∑ x ∈ range n, bsz h t J x + bsz h t J n + x
      --> ⊢ locate h t J (n + 1) a = x * (Numerics.hn h * (2 * J + 1)) + k
      rw [locate]; simp only [Nat.add_sub_cancel, ← bsz.eq_1, Nat.succ_ne_zero, if_false]
      --> ⊢ (if a < bsz h t J n then a * (Numerics.hn h * (2 * J + 1)) + n else locate h t J n (a - bsz h t J n)) = …
      rcases Nat.lt_succ_iff_lt_or_eq.1 hn with l | rfl
      --> l : k < n
      · have := sum_le_sum_of_subset (f := bsz h t J) (range_mono (by omega : k + 1 ≤ n)); /-> this : ∑ x ∈ range (k + 1), bsz h t J x ≤ ∑ x ∈ range n, bsz h t J x -/ rw [if_neg (by omega), ih _ l (by omega)]
      --> ih : ∀ (a : ℕ), k < k → … = ∑ i ∈ range k, bsz h t J i + x → locate h t J k a = x * (Numerics.hn h * (2 * J + 1)) + k
      --> hn : k < k + 1
      --> e : a + ∑ i ∈ range (k + 1), bsz h t J i = ∑ x ∈ range k, bsz h t J x + bsz h t J k + x
      --> ⊢ (if a < bsz h t J k then a * (Numerics.hn h * (2 * J + 1)) + k else locate h t J k (a - bsz h t J k)) = …
      · rw [sum_range_succ] at e; /-> e : a + (∑ x ∈ range k, bsz h t J x + bsz h t J k) = ∑ x ∈ range k, bsz h t J x + bsz h t J k + x -/ rw [if_pos (by omega), show a = x by omega]
  simp [decP, decV, decK, key _ a hk e, Nat.mod_eq_of_lt hk, add_comm (x * _) k, Nat.add_mul_div_right _ _ (Nat.zero_lt_of_lt hk), Nat.div_eq_of_lt hk]
lemma dec_ex (z : ℕ → ℕ) (n a : ℕ) (h : a < ∑ i ∈ range n, z i) : ∃ k < n, ∃ x < z k, a + ∑ i ∈ range (k + 1), z i = ∑ i ∈ range n, z i + x := by
  induction n generalizing a with
  --> h : a < ∑ i ∈ range 0, z i
  --> ⊢ ∃ k < 0, ∃ x < z k, a + ∑ i ∈ range (k + 1), z i = ∑ i ∈ range 0, z i + x
  | zero => simp at h
  | succ n ih =>
    --> ih : ∀ a < ∑ i ∈ range n, z i, ∃ k < n, ∃ x < z k, a + ∑ i ∈ range (k + 1), z i = ∑ i ∈ range n, z i + x
    --> h : a < ∑ i ∈ range (n + 1), z i
    --> ⊢ ∃ k < n + 1, ∃ x < z k, a + ∑ i ∈ range (k + 1), z i = ∑ i ∈ range (n + 1), z i + x
    by_cases e : a < z n
    --> e : a < z n
    · exact ⟨n, by omega, a, e, by omega⟩
    --> e : ¬a < z n
    rw [sum_range_succ] at h; obtain ⟨k, h1, x, h2, h3⟩ := ih (a - z n) (by omega)
    --> h : a < ∑ x ∈ range n, z x + z n;  k : ℕ;  h1 : k < n;  x : ℕ;  h2 : x < z k
    --> h3 : a - z n + ∑ i ∈ range (k + 1), z i = ∑ i ∈ range n, z i + x
    exact ⟨k, by omega, x, h2, by rw [sum_range_succ _ n]; /-> ⊢ a + ∑ i ∈ range (k + 1), z i = ∑ x ∈ range n, z x + z n + x -/ omega⟩
lemma dec_spec {h t J a} (ha : a < btot h t J) : decV h t J a ∈ range (hn h) ∧ decP h t J a ∈ shells JM (dimT t) ∧ Tri (decP h t J a).1 (hs h (decV h t J a)) J := by
  obtain ⟨k, h1, x, h2, h3⟩ := dec_ex _ _ _ ha; obtain ⟨e1, e2⟩ := dec_eq h1 h2 h3
  --> k : ℕ;  h1 : k < hn h * (2 * J + 1);  x : ℕ;  h2 : x < bsz h t J k
  --> h3 : a + ∑ i ∈ range (k + 1), bsz h t J i = ∑ i ∈ range (hn h * (2 * J + 1)), bsz h t J i + x
  --> e1 : decV h t J a = k / (2 * J + 1);  e2 : decP h t J a = (branch (hs h (k / (2 * J + 1))) J k, x)
  rw [e1, e2, mem_shells]; unfold bsz at h2; split_ifs at h2 with e
  swap; /-> e : ¬branch (hs h (k / (2 * J + 1))) J k < min JM (J + hs h (k / (2 * J + 1)) + 1);  h2 : x < 0  ⊢ k / (2 * J + 1) ∈ range (hn h) ∧ ((branch (hs h (k / (2 * J + 1))) J k, x).1 < JM ∧ (branch (hs h (k / (2 * J + 1))) J k, x).2 < dimT t (branch (hs h (k / (2 * J + 1))) J k, x).1) ∧ Tri (branch (hs h (k / (2 * J + 1))) J k, x).1 (hs h (k / (2 * J + 1))) J -/ omega
  --> e : branch (hs h (k / (2 * J + 1))) J k < min JM (J + hs h (k / (2 * J + 1)) + 1)
  --> h2 : x < dimT t (branch (hs h (k / (2 * J + 1))) J k)
  --> ⊢ k / (2 * J + 1) ∈ range (hn h) ∧ ((branch (hs h (k / (2 * J + 1))) J k, x).1 < JM ∧ (branch (hs h (k / (2 * J + 1))) J k, x).2 < dimT t (branch (hs h (k / (2 * J + 1))) J k, x).1) ∧ Tri (branch (hs h (k / (2 * J + 1))) J k, x).1 (hs h (k / (2 * J + 1))) J
  refine ⟨mem_range.2 ((Nat.div_lt_iff_lt_mul (by omega)).2 h1), ⟨(lt_min_iff.1 e).1, h2⟩, ?_⟩
  --> ⊢ Tri (branch (hs h (k / (2 * J + 1))) J k, x).1 (hs h (k / (2 * J + 1))) J
  simp only [Tri, branch] at e ⊢; omega
lemma dec_inj {h t J a b} (ha : a < btot h t J) (hb : b < btot h t J) (hv : decV h t J a = decV h t J b) (hp : decP h t J a = decP h t J b) : a = b := by
  obtain ⟨k, h1, x, h2, h3⟩ := dec_ex _ _ _ ha; obtain ⟨e1, e2⟩ := dec_eq h1 h2 h3
  --> k : ℕ;  h1 : k < hn h * (2 * J + 1);  x : ℕ;  h2 : x < bsz h t J k
  --> h3 : a + ∑ i ∈ range (k + 1), bsz h t J i = ∑ i ∈ range (hn h * (2 * J + 1)), bsz h t J i + x
  --> e1 : decV h t J a = k / (2 * J + 1);  e2 : decP h t J a = (branch (hs h (k / (2 * J + 1))) J k, x)
  obtain ⟨k', h1', x', h2', h3'⟩ := dec_ex _ _ _ hb; obtain ⟨e1', e2'⟩ := dec_eq h1' h2' h3'
  --> k' : ℕ;  h1' : k' < hn h * (2 * J + 1);  x' : ℕ;  h2' : x' < bsz h t J k'
  --> h3' : b + ∑ i ∈ range (k' + 1), bsz h t J i = ∑ i ∈ range (hn h * (2 * J + 1)), bsz h t J i + x'
  --> e1' : decV h t J b = k' / (2 * J + 1)
  --> e2' : decP h t J b = (branch (hs h (k' / (2 * J + 1))) J k', x')
  rw [e1, e1'] at hv; rw [e2, e2', hv, Prod.mk.injEq, branch, branch] at hp
  --> hv : k / (2 * J + 1) = k' / (2 * J + 1)
  --> hp : J - hs h (k' / (2 * J + 1)) + (hs h (k' / (2 * J + 1)) - J) + (2 * J - k % (2 * J + 1)) = J - hs h (k' / (2 * J + 1)) + (hs h (k' / (2 * J + 1)) - J) + (2 * J - k' % (2 * J + 1)) ∧ x = x'
  have := Nat.mod_lt k (by omega : 0 < 2 * J + 1); have := Nat.mod_lt k' (by omega : 0 < 2 * J + 1)
  --> this✝ : k % (2 * J + 1) < 2 * J + 1;  this : k' % (2 * J + 1) < 2 * J + 1
  obtain rfl : k = k' := Nat.ext_div_mod hv (by omega)
  omega
lemma dec_surj {h t J v p} (hv : v < hn h) (hp : p ∈ shells JM (dimT t)) (ht : Tri p.1 (hs h v) J) : ∃ a < btot h t J, decV h t J a = v ∧ decP h t J a = p := by
  rw [mem_shells] at hp; unfold Tri at ht
  --> hp : p.1 < JM ∧ p.2 < dimT t p.1;  ht : J ≤ p.1 + hs h v ∧ p.1 ≤ hs h v + J ∧ hs h v ≤ p.1 + J
  obtain ⟨r, r1, r2⟩ : ∃ r, r < 2 * J + 1 ∧ J - hs h v + (hs h v - J) + (2 * J - r) = p.1 := ⟨2 * J + (J - hs h v + (hs h v - J)) - p.1, by omega, by omega⟩
  obtain ⟨k, k1, k2⟩ : ∃ k, k / (2 * J + 1) = v ∧ k % (2 * J + 1) = r := ⟨_, (Nat.div_mod_unique (by omega)).2 ⟨rfl, r1⟩⟩
  have hk : k < hn h * (2 * J + 1) := (Nat.div_lt_iff_lt_mul (by omega)).1 (k1 ▸ hv)
  have hb : branch (hs h v) J k = p.1 := by rw [branch, k2, r2]
  have hx : p.2 < bsz h t J k := by rw [bsz, k1, hb, if_pos (by omega)]; /-> ⊢ p.2 < dimT t p.1 -/ exact hp.2
  have l : _ ≤ btot h t J := sum_le_sum_of_subset (f := bsz h t J) (range_mono (by omega : k + 1 ≤ hn h * (2 * J + 1)))
  --> l : ∑ x ∈ range (k + 1), bsz h t J x ≤ btot h t J
  have := sum_range_succ (bsz h t J) k
  --> this : ∑ x ∈ range (k + 1), bsz h t J x = ∑ x ∈ range k, bsz h t J x + bsz h t J k
  refine ⟨btot h t J + p.2 - ∑ i ∈ range (k + 1), bsz h t J i, by omega, ?_⟩
  --> ⊢ decV h t J (btot h t J + p.2 - ∑ i ∈ range (k + 1), bsz h t J i) = v ∧ decP h t J (btot h t J + p.2 - ∑ i ∈ range (k + 1), bsz h t J i) = p
  simpa only [k1, hb] using dec_eq (a := btot h t J + p.2 - ∑ i ∈ range (k + 1), bsz h t J i) hk hx (by omega)
lemma dimT_zero (J) : dimT 0 J = if J = 0 then 1 else 0 := by rw [dimT]; /-> ⊢ (if tpar 0 < 0 then ∑ k ∈ range (hn (th 0) * (2 * J + 1)), if branch (hs (th 0) (k / (2 * J + 1))) J k < min JM (J + hs (th 0) (k / (2 * J + 1)) + 1) then dimT (tpar 0) (branch (hs (th 0) (k / (2 * J + 1))) J k) else 0 else if J = 0 then 1 else 0) = if J = 0 then 1 else 0 -/ simp
lemma dimT_succ {t} (h : tpar t < t) (J) : dimT t J = btot (th t) (tpar t) J := by rw [dimT, if_pos h]; /-> ⊢ (∑ k ∈ range (hn (th t) * (2 * J + 1)), if branch (hs (th t) (k / (2 * J + 1))) J k < min JM (J + hs (th t) (k / (2 * J + 1)) + 1) then dimT (tpar t) (branch (hs (th t) (k / (2 * J + 1))) J k) else 0) = btot (th t) (tpar t) J -/ rfl

def csh (c : ℕ) : Shell := (hl (ch c), ci c)
def cms (c : ℕ) : Multiset Shell := if cpar c < c then cms (cpar c) + .replicate (hm (ch c)) (csh c) else 0
def cV (c : ℕ) (p : ℕ × ℕ) : ℕ := decV (ch c) (ct (cpar c)) p.1 p.2
def cP (c : ℕ) (p : ℕ × ℕ) : ℕ × ℕ := decP (ch c) (ct (cpar c)) p.1 p.2
def el (c : ℕ) (p : ℕ × ℕ) : ℤ → Ply := if cpar c < c then cpl (cP c p).1 (hs (ch c) (cV c p)) p.1 (el (cpar c) (cP c p)) (TT (ci c) (ch c) (cV c p)) else unitM
def cI (c : ℕ) : Finset (ℕ × ℕ) := shells JM (dimT (ct c))
lemma cms_zero : cms 0 = 0 := by rw [cms]; /-> ⊢ (if cpar 0 < 0 then cms (cpar 0) + Multiset.replicate (hm (ch 0)) (csh 0) else 0) = 0 -/ simp
lemma cms_succ {c} (h : cpar c < c) : cms c = cms (cpar c) + .replicate (hm (ch c)) (csh c) := by rw [cms, if_pos h]
lemma el_zero (p) : el 0 p = unitM := by rw [el]; /-> ⊢ (if cpar 0 < 0 then cpl (cP 0 p).1 (hs (ch 0) (cV 0 p)) p.1 (el (cpar 0) (cP 0 p)) (TT (ci 0) (ch 0) (cV 0 p)) else unitM) = unitM -/ simp
lemma el_succ {c} (h : cpar c < c) (p) : el c p = cpl (cP c p).1 (hs (ch c) (cV c p)) p.1 (el (cpar c) (cP c p)) (TT (ci c) (ch c) (cV c p)) := by rw [el, if_pos h]
lemma cAnc_zero (c) : cAnc 0 c = c := by rw [cAnc]; /-> ⊢ (if 0 = 0 then c else cAnc (0 - 1) (cpar c)) = c -/ simp
lemma cAnc_succ (p c) : cAnc (p + 1) c = cAnc p (cpar c) := by rw [cAnc]; /-> ⊢ (if p + 1 = 0 then c else cAnc (p + 1 - 1) (cpar c)) = cAnc p (cpar c) -/ simp
structure Node (c : ℕ) : Prop where
  par : cpar c < c
  lev : ch c < NH
  pos : 0 < hm (ch c)
  rad : ci c < NR
  typ : ct c < NT
  ord : cpar c = 0 ∨ hl (ch (cpar c)) < hl (ch c) ∨ hl (ch (cpar c)) = hl (ch c) ∧ ci (cpar c) < ci c
  look : cLookup (cpar c) (hl (ch c)) (ci c) (hm (ch c)) = c
  shape : if hl (ch c) = 0 then ct c = 0 ∧ ct (cpar c) = 0 else ct c ≠ 0 ∧ th (ct c) = ch c ∧ tpar (ct c) = ct (cpar c)
  len : cLen c = cLen (cpar c) + 1
  num : cNum c = cNum (cpar c) + hm (ch c)
  far : cOut c = cOut (cpar c) + if SL ≤ hl (ch c) then hm (ch c) else 0

variable (hF : Facts)
include hF
lemma level (i) {h} (hh : h < NH) : Level h i (TT i (h - 1)) (TT i h) := by
  induction h using Nat.strong_induction_on with | _ h ih => ?_
  --> ih : ∀ m < h, m < NH → Level m i (TT i (m - 1)) (TT i m)
  obtain ⟨-, f1, f2, f3, -⟩ := fact7 hF h hh
  --> f1 : hm h ≤ h;  f2 : hm h = 0 ∨ hl (h - 1) = hl h ∧ hm (h - 1) + 1 = hm h
  --> f3 : if hm h < 2 then hn h = 1 ∧ hs h 0 = hm h * hl h else ↑((2 * hl h + hm h).choose (hm h)) ≤ ↑(∑ v ∈ range (hn h), (2 * hs h v + 1)) ∧ ∀ v < hn h, hp h v < hn (h - 1) ∧ 0 < cfp h v (hp h v)
  rw [TT.eq_1 i h]; split_ifs with h0 h1
  --> h0 : hm h = 0 ∨ h = 0  ⊢ Level h i (TT i (h - 1)) fun x => unitM
  · have h0 : hm h = 0 := by omega
    simp [h0] at f3; refine ⟨?_, by omega⟩; rw [h0, f3.1]
    --> f3 : hn h = 1 ∧ hs h 0 = 0
    --> ⊢ IsBasis (Multiset.replicate 0 (hl h, i)) (range 1) (hs h) fun x => unitM
    exact basis_unit.reindex id (by simp [f3.2]) (by simp) (by simp)
  --> h0 : ¬(hm h = 0 ∨ h = 0);  h1 : hm h = 1  ⊢ Level h i (TT i (h - 1)) fun x => xx (hl h, i)
  · simp [h1] at f3; refine ⟨?_, by omega⟩; rw [h1, f3.1]
    --> f3 : hn h = 1 ∧ hs h 0 = hl h
    --> ⊢ IsBasis (Multiset.replicate 1 (hl h, i)) (range 1) (hs h) fun x => xx (hl h, i)
    exact (basis_xx (hl h, i)).reindex id (by simp [f3.2]) (by simp) (by simp)
  --> h0 : ¬(hm h = 0 ∨ h = 0);  h1 : ¬hm h = 1
  --> ⊢ Level h i (TT i (h - 1)) (Classical.epsilon (Level h i (TT i (h - 1))))
  apply Classical.epsilon_spec
  --> ⊢ ∃ y, Level h i (TT i (h - 1)) y
  rw [if_neg (by omega)] at f3
  --> f3 : ↑((2 * hl h + hm h).choose (hm h)) ≤ ↑(∑ v ∈ range (hn h), (2 * hs h v + 1)) ∧ ∀ v < hn h, hp h v < hn (h - 1) ∧ 0 < cfp h v (hp h v)
  obtain ⟨a1, a2⟩ := ih (h - 1) (by omega) (by omega); obtain ⟨b1, -⟩ := ih (h - 1 - 1) (by omega) (by omega)
  --> a1 : IsBasis (Multiset.replicate (hm (h - 1)) (hl (h - 1), i)) (range (hn (h - 1))) (hs (h - 1)) (TT i (h - 1))
  --> a2 : 2 ≤ hm (h - 1) → ∀ ν < hn (h - 1), ∀ q < hn (h - 1 - 1), red (hl (h - 1), i) (hs (h - 1) ν) (hs (h - 1 - 1) q) (TT i (h - 1) ν) (TT i (h - 1 - 1) q) = cfp (h - 1) ν q
  --> b1 : IsBasis (Multiset.replicate (hm (h - 1 - 1)) (hl (h - 1 - 1), i)) (range (hn (h - 1 - 1))) (hs (h - 1 - 1)) (TT i (h - 1 - 1))
  obtain ⟨-, g1, g2, -⟩ := fact7 hF (h - 1) (by omega)
  --> g1 : hm (h - 1) ≤ h - 1
  --> g2 : hm (h - 1) = 0 ∨ hl (h - 1 - 1) = hl (h - 1) ∧ hm (h - 1 - 1) + 1 = hm (h - 1)
  obtain ⟨l1, m1⟩ := f2.resolve_left (by omega); obtain ⟨l2, m2⟩ := g2.resolve_left (by omega)
  --> l1 : hl (h - 1) = hl h;  m1 : hm (h - 1) + 1 = hm h;  l2 : hl (h - 1 - 1) = hl (h - 1)
  --> m2 : hm (h - 1 - 1) + 1 = hm (h - 1)
  rw [l2] at b1; rw [l1] at a1 a2 b1
  --> a1 : IsBasis (Multiset.replicate (hm (h - 1)) (hl h, i)) (range (hn (h - 1))) (hs (h - 1)) (TT i (h - 1))
  --> a2 : 2 ≤ hm (h - 1) → ∀ ν < hn (h - 1), ∀ q < hn (h - 1 - 1), red (hl h, i) (hs (h - 1) ν) (hs (h - 1 - 1) q) (TT i (h - 1) ν) (TT i (h - 1 - 1) q) = cfp (h - 1) ν q
  --> b1 : IsBasis (Multiset.replicate (hm (h - 1 - 1)) (hl h, i)) (range (hn (h - 1 - 1))) (hs (h - 1 - 1)) (TT i (h - 1 - 1))
  have a3 : ∀ ν < hn (h - 1), ∀ q ∈ range (hn (h - 1 - 1)), red (hl h, i) (hs (h - 1) ν) (hs (h - 1 - 1) q) (TT i (h - 1) ν) (TT i (h - 1 - 1) q) = cfp (h - 1) ν q := by
    intro ν hν q hq; rw [mem_range] at hq
    --> ν : ℕ;  hν : ν < hn (h - 1);  q : ℕ;  hq : q < hn (h - 1 - 1)
    by_cases e : 2 ≤ hm (h - 1)
    --> e : 2 ≤ hm (h - 1)
    · exact a2 e ν hν q hq
    --> e : ¬2 ≤ hm (h - 1)
    have e1 : hm (h - 1) = 1 := by omega
    have e2 : hm (h - 1 - 1) = 0 := by omega
    have x1 := (fact7 hF (h - 1) (by omega)).2.2.2.1; have x2 := (fact7 hF (h - 1 - 1) (by omega)).2.2.2.1
    --> x1 : if hm (h - 1) < 2 then hn (h - 1) = 1 ∧ hs (h - 1) 0 = hm (h - 1) * hl (h - 1) else ↑((2 * hl (h - 1) + hm (h - 1)).choose (hm (h - 1))) ≤ ↑(∑ v ∈ range (hn (h - 1)), (2 * hs (h - 1) v + 1)) ∧ ∀ v < hn (h - 1), hp (h - 1) v < hn (h - 1 - 1) ∧ 0 < cfp (h - 1) v (hp (h - 1) v)
    --> x2 : if hm (h - 1 - 1) < 2 then hn (h - 1 - 1) = 1 ∧ hs (h - 1 - 1) 0 = hm (h - 1 - 1) * hl (h - 1 - 1) else ↑((2 * hl (h - 1 - 1) + hm (h - 1 - 1)).choose (hm (h - 1 - 1))) ≤ ↑(∑ v ∈ range (hn (h - 1 - 1)), (2 * hs (h - 1 - 1) v + 1)) ∧ ∀ v < hn (h - 1 - 1), hp (h - 1 - 1) v < hn (h - 1 - 1 - 1) ∧ 0 < cfp (h - 1 - 1) v (hp (h - 1 - 1) v)
    simp [e1, e2] at x1 x2
    --> x1 : hn (h - 1) = 1 ∧ hs (h - 1) 0 = hl (h - 1);  x2 : hn (h - 1 - 1) = 1 ∧ hs (h - 1 - 1) 0 = 0
    obtain ⟨rfl, rfl⟩ : ν = 0 ∧ q = 0 := by omega
    --> ⊢ red (hl h, i) (hs (h - 1) 0) (hs (h - 1 - 1) 0) (TT i (h - 1) 0) (TT i (h - 1 - 1) 0) = cfp (h - 1) 0 0
    rw [cfp, TT.eq_1 i (h - 1 - 1), TT.eq_1 i (h - 1)]; simp [e1, e2, x1, x2, l1, red, unitM, fi_xx_xx, cg_unit, show h - 1 ≠ 0 by omega]
  let top : ℕ → ℕ → ℝ := fun v z => (if hp h v = z then 1 else 0) + ∑ r ∈ range (hn (h - 1 - 1)), cfp (h - 1) (hp h v) r * cfp (h - 1) z r *
    sw (hs (h - 1 - 1) r) (hl h) (hl h) (hs h v) (hs (h - 1) (hp h v)) (hs (h - 1) z) - ∑ u ∈ range v, if hs h u = hs h v then cfp h u (hp h v) * cfp h u z else 0
  have hc : ∀ ν < hn h, ∀ q < hn (h - 1), cfp h ν q = if Tri (hs (h - 1) q) (hl h) (hs h ν) then top ν q / √(top ν (hp h ν)) else 0 := fun ν hν q hq => by
    --> ν : ℕ;  hν : ν < hn h;  q : ℕ;  hq : q < hn (h - 1)
    --> ⊢ cfp h ν q = if Tri (hs (h - 1) q) (hl h) (hs h ν) then top ν q / √(top ν (hp h ν)) else 0
    rw [cfp]; simp only [show ¬hm h < 2 by omega, show ¬h = 0 by omega, if_false, hν, hq, true_and, nsw_eq, Tri, top, show h - 2 = h - 1 - 1 by omega]
  obtain ⟨T, t1, t2⟩ := next_level (L := hs h) (n := hn h) (piv := hp h) a1 top (cfp h) f3.2 (fun ν hν q hq => by
    --> ν : ℕ;  hν : ν < hn h;  q : ℕ;  hq : q < hn (h - 1)
    --> ⊢ top ν q = red (hl h, i) (hs h ν) (hs (h - 1) q) (cpl (hs (h - 1) (hp h ν)) (hl h, i).1 (hs h ν) (TT i (h - 1) (hp h ν)) (xx (hl h, i))) (TT i (h - 1) q) - ∑ μ ∈ range ν, if hs h μ = hs h ν then cfp h μ (hp h ν) * cfp h μ q else 0
    obtain ⟨p1, p2⟩ := f3.2 ν hν
    --> p1 : hp h ν < hn (h - 1);  p2 : 0 < cfp h ν (hp h ν)
    have ht : Tri (hs (h - 1) (hp h ν)) (hl h) (hs h ν) := by by_contra e; rw [hc ν hν _ p1, if_neg e] at p2; /-> p2 : 0 < 0;  e : ¬Tri (hs (h - 1) (hp h ν)) (hl h) (hs h ν)  ⊢ False -/ exact p2.false
    rw [← m2] at a1
    --> a1 : IsBasis (Multiset.replicate (hm (h - 1 - 1) + 1) (hl h, i)) (range (hn (h - 1))) (hs (h - 1)) (TT i (h - 1))
    rw [red_gram (s := (hl h, i)) b1 a1.toOrth (mem_range.2 p1) (mem_range.2 hq) ht]; simp +contextual only [a3 _ p1, a3 _ hq, top]) hc
    (by rw [add_assoc, m1]; /-> ⊢ (2 * (hl h, i).1 + hm h).choose (hm h) ≤ ∑ ν ∈ range (hn h), (2 * hs h ν + 1) -/ exact_mod_cast f3.1)
  --> T : ℕ → ℤ → Ply;  t1 : IsBasis (Multiset.replicate (hm (h - 1) + 1) (hl h, i)) (range (hn h)) (hs h) T
  --> t2 : ∀ ν < hn h, ∀ q < hn (h - 1), red (hl h, i) (hs h ν) (hs (h - 1) q) (T ν) (TT i (h - 1) q) = cfp h ν q
  exact ⟨T, m1 ▸ t1, fun _ => t2⟩
lemma node {c} (h : c < NC) (h0 : c ≠ 0) : Node c := by
  obtain ⟨a, b, c, d, e, f, g, h, i, j, k⟩ := ((fact10 hF).2.2.2.2.2.2 c h).resolve_left h0; exact ⟨a, b, c, d, e, f, g, h, i, j, k⟩
lemma JM_pos : NL + 1 < JM := (fact8 hF).2.2.1
lemma dimT_lt {t J} (ht : t < NT) (h : 0 < dimT t J) : J < JM := by
  have f := (fact8 hF).2.2.2.2.2
  --> f : ∀ t < NT, tSum t < JM ∧ (t = 0 ∨ tpar t < t ∧ ∀ v < hn (th t), tSum (tpar t) + hs (th t) v ≤ tSum t)
  refine lt_of_le_of_lt ?_ (f t ht).1
  --> ⊢ J ≤ tSum t
  induction t using Nat.strong_induction_on generalizing J with | _ t ih => ?_
  --> ih : ∀ m < t, ∀ {J : ℕ}, m < NT → 0 < dimT m J → J ≤ tSum m
  rcases (f t ht).2 with rfl | ⟨p, q⟩
  --> ih : ∀ m < 0, ∀ {J : ℕ}, m < NT → 0 < dimT m J → J ≤ tSum m;  ht : 0 < NT;  h : 0 < dimT 0 J
  --> ⊢ J ≤ tSum 0
  · rw [dimT_zero] at h; /-> h : 0 < if J = 0 then 1 else 0 -/ split_ifs at h <;> omega
  --> p : tpar t < t;  q : ∀ v < hn (th t), tSum (tpar t) + hs (th t) v ≤ tSum t
  rw [dimT_succ p] at h; obtain ⟨a, b, c, -⟩ := dec_spec h
  --> h : 0 < btot (th t) (tpar t) J;  a : decV (th t) (tpar t) J 0 ∈ range (hn (th t))
  --> b : decP (th t) (tpar t) J 0 ∈ shells JM (dimT (tpar t))
  --> c : J ≤ (decP (th t) (tpar t) J 0).1 + hs (th t) (decV (th t) (tpar t) J 0)
  have := ih _ p (p.trans ht) (Nat.zero_lt_of_lt (mem_shells.1 b).2); have := q _ (mem_range.1 a); /-> this✝ : (decP (th t) (tpar t) J 0).1 ≤ tSum (tpar t);  this : tSum (tpar t) + hs (th t) (decV (th t) (tpar t) J 0) ≤ tSum t -/ omega
lemma mem_cI {c} (n : Node c) {p : ℕ × ℕ} : p ∈ cI c ↔ p.2 < btot (ch c) (ct (cpar c)) p.1 := by
  have : dimT (ct c) p.1 = btot (ch c) (ct (cpar c)) p.1 := by
    have s := n.shape; split_ifs at s with e
    --> e : hl (ch c) = 0;  s : ct c = 0 ∧ ct (cpar c) = 0
    · obtain ⟨a, b⟩ := (fact7 hF _ n.lev).2.2.2.2.resolve_left (not_not.2 e)
      --> a : hn (ch c) = 1;  b : hs (ch c) 0 = 0
      simp only [s.1, s.2, btot, bsz, dimT_zero]; split_ifs with j
      --> j : p.1 = 0
      --> ⊢ 1 = ∑ k ∈ range (hn (ch c) * (2 * p.1 + 1)), if branch (hs (ch c) (k / (2 * p.1 + 1))) p.1 k < min JM (p.1 + hs (ch c) (k / (2 * p.1 + 1)) + 1) then if branch (hs (ch c) (k / (2 * p.1 + 1))) p.1 k = 0 then 1 else 0 else 0
      · simp [j, a, b, branch, (Nat.zero_lt_of_lt (JM_pos hF))]
      --> j : ¬p.1 = 0
      --> ⊢ 0 = ∑ k ∈ range (hn (ch c) * (2 * p.1 + 1)), if branch (hs (ch c) (k / (2 * p.1 + 1))) p.1 k < min JM (p.1 + hs (ch c) (k / (2 * p.1 + 1)) + 1) then if branch (hs (ch c) (k / (2 * p.1 + 1))) p.1 k = 0 then 1 else 0 else 0
      · exact (sum_eq_zero fun k hk => by rw [a, one_mul, mem_range] at hk; simp [Nat.div_eq_of_lt hk, b, branch, j]).symm
    --> e : ¬hl (ch c) = 0;  s : ct c ≠ 0 ∧ th (ct c) = ch c ∧ tpar (ct c) = ct (cpar c)
    · rw [dimT_succ (((fact8 hF).2.2.2.2.2 _ n.typ).2.resolve_left s.1).1, s.2.1, s.2.2]
  rw [cI, mem_shells, ← this]; /-> ⊢ p.1 < JM ∧ p.2 < dimT (ct c) p.1 ↔ p.2 < dimT (ct c) p.1 -/ exact and_iff_right_of_imp fun h => dimT_lt hF n.typ (Nat.zero_lt_of_lt h)
lemma cI_root {c} (h : ct c = 0) : cI c = {(0, 0)} := by
  have := JM_pos hF; ext ⟨J, a⟩; simp only [cI, mem_shells, h, dimT_zero, mem_singleton]; /-> this : NL + 1 < JM;  J a : ℕ  ⊢ (J < JM ∧ a < if J = 0 then 1 else 0) ↔ (J, a) = (0, 0) -/ grind
lemma cms_le {c s} (h : c < NC) (hs : s ∈ cms c) : c ≠ 0 ∧ s.1 < NL ∧ s.2 < NR ∧ (s.1 < hl (ch c) ∨ s.1 = hl (ch c) ∧ s.2 ≤ ci c) := by
  induction c using Nat.strong_induction_on with | _ c ih => ?_
  --> ih : ∀ m < c, m < NC → s ∈ cms m → m ≠ 0 ∧ s.1 < NL ∧ s.2 < NR ∧ (s.1 < hl (ch m) ∨ s.1 = hl (ch m) ∧ s.2 ≤ ci m)
  have h0 : c ≠ 0 := by rintro rfl; /-> ih : ∀ m < 0, m < NC → s ∈ cms m → m ≠ 0 ∧ s.1 < NL ∧ s.2 < NR ∧ (s.1 < hl (ch m) ∨ s.1 = hl (ch m) ∧ s.2 ≤ ci m);  h : 0 < NC;  hs : s ∈ cms 0  ⊢ False -/ simp [cms_zero] at hs
  have n := node hF h h0
  --> n : Node c
  rw [cms_succ n.par, Multiset.mem_add] at hs; rcases hs with hs | hs
  --> hs : s ∈ cms (cpar c)
  · have := ih _ n.par (n.par.trans h) hs; have := n.ord; /-> this✝ : cpar c ≠ 0 ∧ s.1 < NL ∧ s.2 < NR ∧ (s.1 < hl (ch (cpar c)) ∨ s.1 = hl (ch (cpar c)) ∧ s.2 ≤ ci (cpar c));  this : cpar c = 0 ∨ hl (ch (cpar c)) < hl (ch c) ∨ hl (ch (cpar c)) = hl (ch c) ∧ ci (cpar c) < ci c -/ omega
  --> hs : s ∈ Multiset.replicate (hm (ch c)) (csh c)
  · rw [Multiset.eq_of_mem_replicate hs]; /-> ⊢ c ≠ 0 ∧ (csh c).1 < NL ∧ (csh c).2 < NR ∧ ((csh c).1 < hl (ch c) ∨ (csh c).1 = hl (ch c) ∧ (csh c).2 ≤ ci c) -/ exact ⟨h0, (fact7 hF _ n.lev).1, n.rad, .inr ⟨rfl, le_rfl⟩⟩
lemma csh_new {c} (h : c < NC) (n : Node c) : csh c ∉ cms (cpar c) := fun e => by
  --> ⊢ False
  have := cms_le hF (n.par.trans h) e; have := n.ord; simp only [csh] at *; /-> e : (hl (ch c), ci c) ∈ cms (cpar c);  this✝ : cpar c ≠ 0 ∧ hl (ch c) < NL ∧ ci c < NR ∧ (hl (ch c) < hl (ch (cpar c)) ∨ hl (ch c) = hl (ch (cpar c)) ∧ ci c ≤ ci (cpar c));  this : cpar c = 0 ∨ hl (ch (cpar c)) < hl (ch c) ∨ hl (ch (cpar c)) = hl (ch c) ∧ ci (cpar c) < ci c -/ omega
lemma cms_inj {c r} (hc : c < NC) (hr : r < NC) (e : cms c = cms r) : c = r := by
  have mem : ∀ c, Node c → csh c ∈ cms c := fun c n => by simp [cms_succ n.par, Multiset.mem_replicate, n.pos.ne']
  induction c using Nat.strong_induction_on generalizing r with | _ c ih => ?_
  --> ih : ∀ m < c, ∀ {r : ℕ}, m < NC → r < NC → cms m = cms r → m = r
  by_cases h0 : c = 0
  --> h0 : c = 0
  · by_contra h; /-> h : ¬c = r  ⊢ False -/ exact (cms_le hF hc (e ▸ mem r (node hF hr (by omega)))).1 h0
  --> h0 : ¬c = 0
  have n := node hF hc h0; have a := cms_le hF hr (e ▸ mem c n); have m := node hF hr a.1; have b := cms_le hF hc (e ▸ mem r m)
  --> n : Node c
  --> a : r ≠ 0 ∧ (csh c).1 < NL ∧ (csh c).2 < NR ∧ ((csh c).1 < hl (ch r) ∨ (csh c).1 = hl (ch r) ∧ (csh c).2 ≤ ci r)
  --> m : Node r
  --> b : c ≠ 0 ∧ (csh r).1 < NL ∧ (csh r).2 < NR ∧ ((csh r).1 < hl (ch c) ∨ (csh r).1 = hl (ch c) ∧ (csh r).2 ≤ ci c)
  have s : hl (ch c) = hl (ch r) ∧ ci c = ci r := by simp only [csh] at a b; /-> a : r ≠ 0 ∧ hl (ch c) < NL ∧ ci c < NR ∧ (hl (ch c) < hl (ch r) ∨ hl (ch c) = hl (ch r) ∧ ci c ≤ ci r);  b : c ≠ 0 ∧ hl (ch r) < NL ∧ ci r < NR ∧ (hl (ch r) < hl (ch c) ∨ hl (ch r) = hl (ch c) ∧ ci r ≤ ci c) -/ omega
  have s' : csh c = csh r := Prod.ext s.1 s.2
  rw [cms_succ n.par, cms_succ m.par] at e
  --> e : cms (cpar c) + Multiset.replicate (hm (ch c)) (csh c) = cms (cpar r) + Multiset.replicate (hm (ch r)) (csh r)
  have k : hm (ch c) = hm (ch r) := by simpa [csh_new hF hc n, csh_new hF hr m] using congrArg₂ Multiset.count s' e
  rw [s', k, add_left_inj] at e
  --> e : cms (cpar c) = cms (cpar r)
  rw [← n.look, ih _ n.par (n.par.trans hc) (m.par.trans hr) e, s.1, s.2, k, m.look]
lemma basis {c} (h : c < NC) : IsBasis (cms c) (cI c) (·.1) (el c) := by
  induction c using Nat.strong_induction_on with | _ c ih => ?_
  --> ih : ∀ m < c, m < NC → IsBasis (cms m) (cI m) (fun x => x.1) (el m)
  by_cases h0 : c = 0
  --> h0 : c = 0
  · subst h0; rw [cms_zero, cI_root hF (fact10 hF).2.1]; /-> ih : ∀ m < 0, m < NC → IsBasis (cms m) (cI m) (fun x => x.1) (el m);  h : 0 < NC  ⊢ IsBasis 0 {(0, 0)} (fun x => x.1) (el 0) -/ exact basis_unit.reindex (fun _ => 0) (by simp [el_zero]) (by simp) (by simp)
  --> h0 : ¬c = 0
  have n := node hF h h0; rw [cms_succ n.par]
  --> n : Node c
  --> ⊢ IsBasis (cms (cpar c) + Multiset.replicate (hm (ch c)) (csh c)) (cI c) (fun x => x.1) (el c)
  refine ((ih _ n.par (n.par.trans h)).prod (level hF (ci c) n.lev).1 (csh_new hF h n)).reindex (fun p => ⟨(cP c p, cV c p), p.1⟩) (fun p hp => ?_) (fun p hp q hq e => ?_) ?_
  --> p : ℕ × ℕ;  hp : p ∈ cI c
  --> ⊢ (⟨(cP c p, cV c p), p.1⟩ ∈ (cI (cpar c) ×ˢ range (hn (ch c))).sigma fun p => tris p.1.1 (hs (ch c) p.2)) ∧ p.1 = ⟨(cP c p, cV c p), p.1⟩.snd ∧ el c p = cpl ⟨(cP c p, cV c p), p.1⟩.fst.1.1 (hs (ch c) ⟨(cP c p, cV c p), p.1⟩.fst.2) ⟨(cP c p, cV c p), p.1⟩.snd (el (cpar c) ⟨(cP c p, cV c p), p.1⟩.fst.1) (TT (ci c) (ch c) ⟨(cP c p, cV c p), p.1⟩.fst.2)
  · obtain ⟨a, b, t⟩ := dec_spec ((mem_cI hF n).1 hp)
    --> a : decV (ch c) (ct (cpar c)) p.1 p.2 ∈ range (hn (ch c))
    --> b : decP (ch c) (ct (cpar c)) p.1 p.2 ∈ shells JM (dimT (ct (cpar c)))
    --> t : Tri (decP (ch c) (ct (cpar c)) p.1 p.2).1 (hs (ch c) (decV (ch c) (ct (cpar c)) p.1 p.2)) p.1
    exact ⟨mem_sigma.2 ⟨mem_product.2 ⟨b, a⟩, mem_tris.2 t⟩, rfl, el_succ n.par p⟩
  --> p : ℕ × ℕ;  hp : p ∈ cI c;  q : ℕ × ℕ;  hq : q ∈ cI c
  --> e : ⟨(cP c p, cV c p), p.1⟩ = ⟨(cP c q, cV c q), q.1⟩  ⊢ p = q
  · obtain ⟨J, a⟩ := p; obtain ⟨K, b⟩ := q; simp at e; obtain ⟨⟨e1, e2⟩, rfl⟩ := e
    --> J a : ℕ;  hp : (J, a) ∈ cI c;  b : ℕ;  hq : (J, b) ∈ cI c;  e1 : cP c (J, a) = cP c (J, b)
    --> e2 : cV c (J, a) = cV c (J, b)  ⊢ (J, a) = (J, b)
    exact Prod.ext rfl (dec_inj ((mem_cI hF n).1 hp) ((mem_cI hF n).1 hq) e2 e1)
  --> ⊢ ∀ ν ∈ (cI (cpar c) ×ˢ range (hn (ch c))).sigma fun p => tris p.1.1 (hs (ch c) p.2), ∃ a ∈ cI c, ⟨(cP c a, cV c a), a.1⟩ = ν
  · rintro ⟨⟨p, v⟩, J⟩ H; simp only [mem_sigma, mem_product, mem_tris, mem_range] at H
    --> J : ℕ;  p : ℕ × ℕ;  v : ℕ;  H : (p ∈ cI (cpar c) ∧ v < hn (ch c)) ∧ Tri p.1 (hs (ch c) v) J
    --> ⊢ ∃ a ∈ cI c, ⟨(cP c a, cV c a), a.1⟩ = ⟨(p, v), J⟩
    obtain ⟨a, h1, h2, h3⟩ := dec_surj H.1.2 H.1.1 H.2
    --> a : ℕ;  h1 : a < btot (ch c) (ct (cpar c)) J;  h2 : decV (ch c) (ct (cpar c)) J a = v
    --> h3 : decP (ch c) (ct (cpar c)) J a = p
    exact ⟨(J, a), (mem_cI hF n).2 h1, by simp only [cP, cV, h2, h3]⟩
lemma link_red {p c r} (hc : c < NC) (hr : r < NC) (h : related p c r = 1) : cms c = csh (cAnc p c) ::ₘ cms r ∧
    (hl (ch (cAnc p c)) = 0 → ct c = ct r ∧ ∀ x ∈ cI c, ∀ M, el r x M * xx (csh (cAnc p c)) 0 = sWave (ch (cAnc p c)) • el c x M) ∧
    (hl (ch (cAnc p c)) ≠ 0 → ∀ x ∈ cI c, ∀ y ∈ cI r, red (csh (cAnc p c)) x.1 y.1 (el c x) (el r y) = beta p (hl (ch (cAnc p c))) (ct c) (ct r) x.1 y.1 x.2 y.2) := by
  induction p generalizing c r with
  | zero =>
    --> h : related 0 c r = 1
    --> ⊢ cms c = csh (cAnc 0 c) ::ₘ cms r ∧ (hl (ch (cAnc 0 c)) = 0 → ct c = ct r ∧ ∀ x ∈ cI c, ∀ (M : ℤ), el r x M * xx (csh (cAnc 0 c)) 0 = sWave (ch (cAnc 0 c)) • el c x M) ∧ (hl (ch (cAnc 0 c)) ≠ 0 → ∀ x ∈ cI c, ∀ y ∈ cI r, red (csh (cAnc 0 c)) x.1 y.1 (el c x) (el r y) = beta 0 (hl (ch (cAnc 0 c))) (ct c) (ct r) x.1 y.1 x.2 y.2)
    rw [related] at h; simp only [if_true] at h
    --> h : (if c = 0 then 0 else if if hm (ch c) = 1 then r = cpar c else r ≠ 0 ∧ cpar r = cpar c ∧ ci r = ci c ∧ ch r + 1 = ch c then 1 else 0) = 1
    obtain ⟨h0, h⟩ : c ≠ 0 ∧ if hm (ch c) = 1 then r = cpar c else r ≠ 0 ∧ cpar r = cpar c ∧ ci r = ci c ∧ ch r + 1 = ch c := by grind
    have n := node hF hc h0; have B := basis hF (n.par.trans hc); have new := csh_new hF hc n
    --> n : Node c;  B : IsBasis (cms (cpar c)) (cI (cpar c)) (fun x => x.1) (el (cpar c))
    --> new : csh c ∉ cms (cpar c)
    obtain ⟨-, f1, f2, f3, f4⟩ := fact7 hF _ n.lev; obtain ⟨l1, m1⟩ := f2.resolve_left n.pos.ne'
    --> f1 : hm (ch c) ≤ ch c;  f2 : hm (ch c) = 0 ∨ hl (ch c - 1) = hl (ch c) ∧ hm (ch c - 1) + 1 = hm (ch c)
    --> f3 : if hm (ch c) < 2 then hn (ch c) = 1 ∧ hs (ch c) 0 = hm (ch c) * hl (ch c) else ↑((2 * hl (ch c) + hm (ch c)).choose (hm (ch c))) ≤ ↑(∑ v ∈ range (hn (ch c)), (2 * hs (ch c) v + 1)) ∧ ∀ v < hn (ch c), hp (ch c) v < hn (ch c - 1) ∧ 0 < cfp (ch c) v (hp (ch c) v)
    --> f4 : hl (ch c) ≠ 0 ∨ hn (ch c) = 1 ∧ hs (ch c) 0 = 0;  l1 : hl (ch c - 1) = hl (ch c)
    --> m1 : hm (ch c - 1) + 1 = hm (ch c)
    simp only [cAnc_zero]
    --> ⊢ cms c = csh c ::ₘ cms r ∧ (hl (ch c) = 0 → ct c = ct r ∧ ∀ x ∈ cI c, ∀ (M : ℤ), el r x M * xx (csh c) 0 = sWave (ch c) • el c x M) ∧ (hl (ch c) ≠ 0 → ∀ x ∈ cI c, ∀ y ∈ cI r, red (csh c) x.1 y.1 (el c x) (el r y) = beta 0 (hl (ch c)) (ct c) (ct r) x.1 y.1 x.2 y.2)
    have key : cms c = csh c ::ₘ cms r ∧ ∀ x ∈ cI c, ∀ y ∈ cI r, red (csh c) x.1 y.1 (el c x) (el r y) = if hm (ch c) = 1 then if cP c x = y then 1 else 0 else
        if cP c x = cP r y then cfp (ch c) (cV c x) (cV r y) * own (cP c x).1 (hs (ch r) (cV r y)) (hl (ch c)) (hs (ch c) (cV c x)) x.1 y.1 else 0 := by
      by_cases e : hm (ch c) = 1 <;> simp only [e, if_true, if_false] at h ⊢
      --> e : hm (ch c) = 1;  h : r = cpar c
      --> ⊢ cms c = csh c ::ₘ cms r ∧ ∀ x ∈ cI c, ∀ y ∈ cI r, … = if cP c x = y then 1 else 0
      · subst h; simp [e] at f3
        --> hr : cpar c < NC
        --> h : (if c = 0 then 0 else if if hm (ch c) = 1 then cpar c = cpar c else cpar c ≠ 0 ∧ cpar (cpar c) = cpar c ∧ ci (cpar c) = ci c ∧ ch (cpar c) + 1 = ch c then 1 else 0) = 1
        --> f3 : hn (ch c) = 1 ∧ hs (ch c) 0 = hl (ch c)
        --> ⊢ cms c = csh c ::ₘ cms (cpar c) ∧ ∀ x ∈ cI c, ∀ y ∈ cI (cpar c), red (csh c) x.1 y.1 (el c x) (el (cpar c) y) = if cP c x = y then 1 else 0
        refine ⟨by rw [cms_succ n.par, e, add_comm]; rfl, fun x hx y hy => ?_⟩
        --> x : ℕ × ℕ;  hx : x ∈ cI c;  y : ℕ × ℕ;  hy : y ∈ cI (cpar c)
        obtain ⟨a, b, t⟩ := dec_spec ((mem_cI hF n).1 hx)
        --> a : decV (ch c) (ct (cpar c)) x.1 x.2 ∈ range (hn (ch c))
        --> b : decP (ch c) (ct (cpar c)) x.1 x.2 ∈ shells JM (dimT (ct (cpar c)))
        --> t : Tri (decP (ch c) (ct (cpar c)) x.1 x.2).1 (hs (ch c) (decV (ch c) (ct (cpar c)) x.1 x.2)) x.1
        have v : cV c x = 0 := by simpa [f3.1, cV] using a
        rw [← cV, v, f3.2] at t; rw [el_succ n.par, v, f3.2, TT, if_neg (by omega), if_pos e]
        --> t : Tri (decP (ch c) (ct (cpar c)) x.1 x.2).1 (hl (ch c)) x.1
        --> ⊢ red (csh c) x.1 y.1 (cpl (cP c x).1 (hl (ch c)) x.1 (el (cpar c) (cP c x)) (xx (hl (ch c), ci c))) (el (cpar c) y) = if cP c x = y then 1 else 0
        exact red_first B.toOrth new b hy t
      --> e : ¬hm (ch c) = 1;  h : r ≠ 0 ∧ cpar r = cpar c ∧ ci r = ci c ∧ ch r + 1 = ch c
      --> ⊢ cms c = csh c ::ₘ cms r ∧ ∀ x ∈ cI c, ∀ y ∈ cI r, … = …
      obtain ⟨r0, r1, r2, r3⟩ := h; have m := node hF hr r0
      --> h : (if c = 0 then 0 else if if hm (ch c) = 1 then r = cpar c else … then 1 else 0) = 1;  r0 : r ≠ 0
      --> r1 : cpar r = cpar c;  r2 : ci r = ci c;  r3 : ch r + 1 = ch c;  m : Node r
      have L := level hF (ci c) n.lev; have L' := (level hF (ci c) m.lev).1
      --> L : Level (ch c) (ci c) (TT (ci c) (ch c - 1)) (TT (ci c) (ch c))
      --> L' : IsBasis (Multiset.replicate (hm (ch r)) (hl (ch r), ci c)) (range (hn (ch r))) (hs (ch r)) (TT (ci c) (ch r))
      unfold Level at L; rw [show ch c - 1 = ch r by omega] at l1 m1 L; rw [l1] at L'
      --> l1 : hl (ch r) = hl (ch c);  m1 : hm (ch r) + 1 = hm (ch c)
      --> L : IsBasis (Multiset.replicate (hm (ch c)) (hl (ch c), ci c)) (range (hn (ch c))) (hs (ch c)) (TT (ci c) (ch c)) ∧ (2 ≤ hm (ch c) → ∀ ν < hn (ch c), ∀ q < hn (ch r), red (hl (ch c), ci c) (hs (ch c) ν) (hs (ch r) q) (TT (ci c) (ch c) ν) (TT (ci c) (ch r) q) = cfp (ch c) ν q)
      --> L' : IsBasis (Multiset.replicate (hm (ch r)) (hl (ch c), ci c)) (range (hn (ch r))) (hs (ch r)) (TT (ci c) (ch r))
      refine ⟨by rw [cms_succ n.par, cms_succ m.par, r1, ← m1]; simp [csh, l1, r2], fun x hx y hy => ?_⟩
      --> x : ℕ × ℕ;  hx : x ∈ cI c;  y : ℕ × ℕ;  hy : y ∈ cI r
      obtain ⟨a, b, -⟩ := dec_spec ((mem_cI hF n).1 hx); obtain ⟨a', b', -⟩ := dec_spec ((mem_cI hF m).1 hy)
      --> a : decV (ch c) (ct (cpar c)) x.1 x.2 ∈ range (hn (ch c))
      --> b : decP (ch c) (ct (cpar c)) x.1 x.2 ∈ shells JM (dimT (ct (cpar c)))
      --> a' : decV (ch r) (ct (cpar r)) y.1 y.2 ∈ range (hn (ch r))
      --> b' : decP (ch r) (ct (cpar r)) y.1 y.2 ∈ shells JM (dimT (ct (cpar r)))
      rw [← cP, r1] at b'
      --> b' : cP r y ∈ shells JM (dimT (ct (cpar c)))
      rw [el_succ n.par, el_succ m.par, r1, r2, ← L.2 (by have := n.pos; omega) (cV c x) (mem_range.1 a) (cV r y) (mem_range.1 a')]
      --> ⊢ red (csh c) x.1 y.1 (cpl (cP c x).1 (hs (ch c) (cV c x)) x.1 (el (cpar c) (cP c x)) (TT (ci c) (ch c) (cV c x))) (cpl (cP r y).1 (hs (ch r) (cV r y)) y.1 (el (cpar c) (cP r y)) (TT (ci c) (ch r) (cV r y))) = if cP c x = cP r y then red (hl (ch c), ci c) (hs (ch c) (cV c x)) (hs (ch r) (cV r y)) (TT (ci c) (ch c) (cV c x)) (TT (ci c) (ch r) (cV r y)) * … else 0
      exact red_own B.toOrth new (L.1.mu _ a) (L'.mu _ a') (m1 ▸ L.1.occ _ a) (L'.occ _ a') b b' _ _
    refine ⟨key.1, fun z => ?_, fun z x hx y hy => ?_⟩
    --> z : hl (ch c) = 0
    --> ⊢ ct c = ct r ∧ ∀ x ∈ cI c, ∀ (M : ℤ), el r x M * xx (csh c) 0 = sWave (ch c) • el c x M
    · have s := n.shape; rw [if_pos z] at s
      --> s : ct c = 0 ∧ ct (cpar c) = 0
      have s' : ct r = 0 := by
        split_ifs at h; rw [h, s.2]; have := (node hF hr h.1).shape; rw [show ch c - 1 = ch r by omega] at l1; rw [if_pos (l1.trans z)] at this; /-> l1 : hl (ch r) = hl (ch c);  h✝ : ¬hm (ch c) = 1;  h : r ≠ 0 ∧ cpar r = cpar c ∧ ci r = ci c ∧ ch r + 1 = ch c;  this : ct r = 0 ∧ ct (cpar r) = 0 -/ exact this.1
      have triv : ∀ c, Node c → hl (ch c) = 0 → cP c (0, 0) = (0, 0) ∧ cV c (0, 0) = 0 ∧ hs (ch c) 0 = 0 := fun c n z => by
        --> hc : c✝ < NC
        --> h✝ : (if c✝ = 0 then 0 else if if hm (ch c✝) = 1 then r = cpar c✝ else r ≠ 0 ∧ cpar r = cpar c✝ ∧ ci r = ci c✝ ∧ ch r + 1 = ch c✝ then 1 else 0) = 1
        --> h0 : c✝ ≠ 0
        --> h : if hm (ch c✝) = 1 then r = cpar c✝ else r ≠ 0 ∧ cpar r = cpar c✝ ∧ ci r = ci c✝ ∧ ch r + 1 = ch c✝
        --> n✝ : Node c✝;  B : IsBasis (cms (cpar c✝)) (cI (cpar c✝)) (fun x => x.1) (el (cpar c✝))
        --> new : csh c✝ ∉ cms (cpar c✝);  f1 : hm (ch c✝) ≤ ch c✝
        --> f2 : hm (ch c✝) = 0 ∨ hl (ch c✝ - 1) = hl (ch c✝) ∧ hm (ch c✝ - 1) + 1 = hm (ch c✝)
        --> f3 : if hm (ch c✝) < 2 then hn (ch c✝) = 1 ∧ hs (ch c✝) 0 = hm (ch c✝) * hl (ch c✝) else ↑((2 * hl (ch c✝) + hm (ch c✝)).choose (hm (ch c✝))) ≤ ↑(∑ v ∈ range (hn (ch c✝)), (2 * hs (ch c✝) v + 1)) ∧ ∀ v < hn (ch c✝), hp (ch c✝) v < hn (ch c✝ - 1) ∧ 0 < cfp (ch c✝) v (hp (ch c✝) v)
        --> f4 : hl (ch c✝) ≠ 0 ∨ hn (ch c✝) = 1 ∧ hs (ch c✝) 0 = 0;  l1 : hl (ch c✝ - 1) = hl (ch c✝)
        --> m1 : hm (ch c✝ - 1) + 1 = hm (ch c✝)
        --> key : cms c✝ = csh c✝ ::ₘ cms r ∧ ∀ x ∈ cI c✝, ∀ y ∈ cI r, red (csh c✝) x.1 y.1 (el c✝ x) (el r y) = if hm (ch c✝) = 1 then if cP c✝ x = y then 1 else 0 else if cP c✝ x = cP r y then cfp (ch c✝) (cV c✝ x) (cV r y) * own (cP c✝ x).1 (hs (ch r) (cV r y)) (hl (ch c✝)) (hs (ch c✝) (cV c✝ x)) x.1 y.1 else 0
        --> z✝ : hl (ch c✝) = 0;  s : ct c✝ = 0 ∧ ct (cpar c✝) = 0
        --> ⊢ cP c (0, 0) = (0, 0) ∧ cV c (0, 0) = 0 ∧ hs (ch c) 0 = 0
        have s := n.shape; rw [if_pos z] at s
        --> s : ct c = 0 ∧ ct (cpar c) = 0
        obtain ⟨a, b, -⟩ := dec_spec ((mem_cI hF n (p := (0, 0))).1 (by simp [cI_root hF s.1]))
        --> a : decV (ch c) (ct (cpar c)) (0, 0).1 (0, 0).2 ∈ range (hn (ch c))
        --> b : decP (ch c) (ct (cpar c)) (0, 0).1 (0, 0).2 ∈ shells JM (dimT (ct (cpar c)))
        obtain ⟨u, v⟩ := (fact7 hF _ n.lev).2.2.2.2.resolve_left (not_not.2 z)
        --> u : hn (ch c) = 1;  v : hs (ch c) 0 = 0
        rw [← cI, cI_root hF s.2] at b; /-> b : decP (ch c) (ct (cpar c)) (0, 0).1 (0, 0).2 ∈ {(0, 0)} -/ exact ⟨mem_singleton.1 b, by simpa [u, cV] using a, v⟩
      refine ⟨s.1.trans s'.symm, fun x hx M => ?_⟩
      --> x : ℕ × ℕ;  hx : x ∈ cI c;  M : ℤ
      have hy : x ∈ cI r := by rwa [cI, s', ← s.1]
      have Bc := basis hF hc; rw [key.1] at Bc
      --> Bc : IsBasis (csh c ::ₘ cms r) (cI c) (fun x => x.1) (el c)
      rw [Bc.mul_eq ((basis hF hr).mu x hy) ((basis hF hr).occ x hy)]
      --> ⊢ ∑ ν ∈ cI c, (red (csh c) ν.1 x.1 (el c ν) (el r x) * cg x.1 (csh c).1 ν.1 M 0) • el c ν (M + 0) = sWave (ch c) • el c x M
      have k := key.2 x hx x hy; rw [cI_root hF s.1] at hx ⊢; obtain rfl := mem_singleton.1 hx
      --> hx : (0, 0) ∈ {(0, 0)};  hy : (0, 0) ∈ cI r
      --> k : red (csh c) (0, 0).1 (0, 0).1 (el c (0, 0)) (el r (0, 0)) = if hm (ch c) = 1 then if cP c (0, 0) = (0, 0) then 1 else 0 else if cP c (0, 0) = cP r (0, 0) then cfp (ch c) (cV c (0, 0)) (cV r (0, 0)) * own (cP c (0, 0)).1 (hs (ch r) (cV r (0, 0))) (hl (ch c)) (hs (ch c) (cV c (0, 0))) (0, 0).1 (0, 0).1 else 0
      --> ⊢ ∑ ν ∈ {(0, 0)}, (red (csh c) ν.1 (0, 0).1 (el c ν) (el r (0, 0)) * cg (0, 0).1 (csh c).1 ν.1 M 0) • el c ν (M + 0) = sWave (ch c) • el c (0, 0) M
      rw [sum_singleton, k, add_zero]
      --> ⊢ ((if hm (ch c) = 1 then if cP c (0, 0) = (0, 0) then 1 else 0 else if cP c (0, 0) = cP r (0, 0) then cfp (ch c) (cV c (0, 0)) (cV r (0, 0)) * own (cP c (0, 0)).1 (hs (ch r) (cV r (0, 0))) (hl (ch c)) (hs (ch c) (cV c (0, 0))) (0, 0).1 (0, 0).1 else 0) * cg (0, 0).1 (csh c).1 (0, 0).1 M 0) • el c (0, 0) M = sWave (ch c) • el c (0, 0) M
      by_cases e : M = 0
      swap; rw [(Bc.mu (0, 0) (by simp [cI_root hF s.1])).supp M (by simp; omega)]; /-> e : ¬M = 0  ⊢ … • 0 = sWave (ch c) • 0 -/ simp
      --> e : M = 0
      congr 1; rw [e, show (csh c).1 = 0 from z, cg_unit 0 (m := 0) (by simp), mul_one, sWave, own0_eq]
      --> ⊢ … = if hm (ch c) = 1 then 1 else cfp (ch c) 0 0 * own 0 0 0 0 0 0
      by_cases e : hm (ch c) = 1 <;> simp only [e, if_true, if_false] at h ⊢
      --> e : hm (ch c) = 1;  h : r = cpar c  ⊢ (if cP c (0, 0) = (0, 0) then 1 else 0) = 1
      · simp only [triv c n z, if_true]
      --> e : ¬hm (ch c) = 1;  h : r ≠ 0 ∧ cpar r = cpar c ∧ ci r = ci c ∧ ch r + 1 = ch c
      --> ⊢ (if cP c (0, 0) = cP r (0, 0) then … * own (cP c (0, 0)).1 (hs (ch r) (cV r (0, 0))) (hl (ch c)) (hs (ch c) (cV c (0, 0))) 0 0 else 0) = cfp (ch c) 0 0 * own 0 0 0 0 0 0
      · rw [show ch c - 1 = ch r by omega] at l1; /-> l1 : hl (ch r) = hl (ch c) -/ simp only [triv c n z, triv r (node hF hr h.1) (l1.trans z), if_true, z]
    --> z : hl (ch c) ≠ 0;  x : ℕ × ℕ;  hx : x ∈ cI c;  y : ℕ × ℕ;  hy : y ∈ cI r
    --> ⊢ red (csh c) x.1 y.1 (el c x) (el r y) = beta 0 (hl (ch c)) (ct c) (ct r) x.1 y.1 x.2 y.2
    · have s := n.shape; rw [if_neg z] at s
      --> s : ct c ≠ 0 ∧ th (ct c) = ch c ∧ tpar (ct c) = ct (cpar c)
      rw [key.2 x hx y hy, beta]; simp only [if_true, s.2.1, s.2.2]
      by_cases e : hm (ch c) = 1 <;> simp only [e, if_true, if_false] at h ⊢
      --> e : hm (ch c) = 1;  h : r = cpar c
      --> ⊢ (if cP c x = y then 1 else 0) = if branch (hs (ch c) (locate (ch c) (ct (cpar c)) x.1 (hn (ch c) * (2 * x.1 + 1)) x.2 % (hn (ch c) * (2 * x.1 + 1)) / (2 * x.1 + 1))) x.1 (locate (ch c) (ct (cpar c)) x.1 (hn (ch c) * (2 * x.1 + 1)) x.2 % (hn (ch c) * (2 * x.1 + 1))) = y.1 ∧ locate (ch c) (ct (cpar c)) x.1 (hn (ch c) * (2 * x.1 + 1)) x.2 / (hn (ch c) * (2 * x.1 + 1)) = y.2 then 1 else 0
      · simp only [Prod.ext_iff, cP, decP, decV, decK]
      --> e : ¬hm (ch c) = 1;  h : r ≠ 0 ∧ cpar r = cpar c ∧ ci r = ci c ∧ ch r + 1 = ch c  ⊢ (long)
      · have s' := (node hF hr h.1).shape; rw [show ch c - 1 = ch r by omega] at l1; rw [if_neg (l1 ▸ z)] at s'
        --> l1 : hl (ch r) = hl (ch c);  s' : ct r ≠ 0 ∧ th (ct r) = ch r ∧ tpar (ct r) = ct (cpar r)  ⊢ (long)
        simp only [Prod.ext_iff, cP, cV, decP, decV, decK, s'.2.1, s'.2.2, own0_eq]
  | succ p ih =>
    --> ih : ∀ {c r : ℕ}, c < NC → r < NC → related p c r = 1 → cms c = csh (cAnc p c) ::ₘ cms r ∧ (hl (ch (cAnc p c)) = 0 → ct c = ct r ∧ ∀ x ∈ cI c, ∀ (M : ℤ), el r x M * xx (csh (cAnc p c)) 0 = sWave (ch (cAnc p c)) • el c x M) ∧ (hl (ch (cAnc p c)) ≠ 0 → ∀ x ∈ cI c, ∀ y ∈ cI r, red (csh (cAnc p c)) x.1 y.1 (el c x) (el r y) = beta p (hl (ch (cAnc p c))) (ct c) (ct r) x.1 y.1 x.2 y.2)
    --> h : related (p + 1) c r = 1
    --> ⊢ cms c = csh (cAnc (p + 1) c) ::ₘ cms r ∧ (hl (ch (cAnc (p + 1) c)) = 0 → ct c = ct r ∧ ∀ x ∈ cI c, ∀ (M : ℤ), el r x M * xx (csh (cAnc (p + 1) c)) 0 = sWave (ch (cAnc (p + 1) c)) • el c x M) ∧ (hl (ch (cAnc (p + 1) c)) ≠ 0 → ∀ x ∈ cI c, ∀ y ∈ cI r, red (csh (cAnc (p + 1) c)) x.1 y.1 (el c x) (el r y) = beta (p + 1) (hl (ch (cAnc (p + 1) c))) (ct c) (ct r) x.1 y.1 x.2 y.2)
    rw [related] at h; simp only [Nat.add_sub_cancel] at h
    --> h : (if c = 0 then 0 else if p + 1 = 0 then if if hm (ch c) = 1 then r = cpar c else r ≠ 0 ∧ cpar r = cpar c ∧ ci r = ci c ∧ ch r + 1 = ch c then 1 else 0 else if r ≠ 0 ∧ ci r = ci c ∧ ch r = ch c then related p (cpar c) (cpar r) else 0) = 1
    obtain ⟨h0, r0, r2, r3, h⟩ : c ≠ 0 ∧ r ≠ 0 ∧ ci r = ci c ∧ ch r = ch c ∧ related p (cpar c) (cpar r) = 1 := by clear ih; grind
    have n := node hF hc h0; have m := node hF hr r0
    --> n : Node c;  m : Node r
    obtain ⟨i1, i2, i3⟩ := ih (n.par.trans hc) (m.par.trans hr) h
    --> i1 : cms (cpar c) = csh (cAnc p (cpar c)) ::ₘ cms (cpar r)
    --> i2 : hl (ch (cAnc p (cpar c))) = 0 → ct (cpar c) = ct (cpar r) ∧ ∀ x ∈ cI (cpar c), ∀ (M : ℤ), el (cpar r) x M * xx (csh (cAnc p (cpar c))) 0 = sWave (ch (cAnc p (cpar c))) • el (cpar c) x M
    --> i3 : hl (ch (cAnc p (cpar c))) ≠ 0 → ∀ x ∈ cI (cpar c), ∀ y ∈ cI (cpar r), red (csh (cAnc p (cpar c))) x.1 y.1 (el (cpar c) x) (el (cpar r) y) = beta p (hl (ch (cAnc p (cpar c)))) (ct (cpar c)) (ct (cpar r)) x.1 y.1 x.2 y.2
    simp only [cAnc_succ]; generalize cAnc p (cpar c) = o at *
    --> o : ℕ;  i1 : cms (cpar c) = csh o ::ₘ cms (cpar r)
    --> i2 : hl (ch o) = 0 → ct (cpar c) = ct (cpar r) ∧ ∀ x ∈ cI (cpar c), ∀ (M : ℤ), el (cpar r) x M * xx (csh o) 0 = sWave (ch o) • el (cpar c) x M
    --> i3 : hl (ch o) ≠ 0 → ∀ x ∈ cI (cpar c), ∀ y ∈ cI (cpar r), red (csh o) x.1 y.1 (el (cpar c) x) (el (cpar r) y) = beta p (hl (ch o)) (ct (cpar c)) (ct (cpar r)) x.1 y.1 x.2 y.2
    --> ⊢ cms c = csh o ::ₘ cms r ∧ (hl (ch o) = 0 → ct c = ct r ∧ ∀ x ∈ cI c, ∀ (M : ℤ), el r x M * xx (csh o) 0 = sWave (ch o) • el c x M) ∧ (hl (ch o) ≠ 0 → ∀ x ∈ cI c, ∀ y ∈ cI r, red (csh o) x.1 y.1 (el c x) (el r y) = beta (p + 1) (hl (ch o)) (ct c) (ct r) x.1 y.1 x.2 y.2)
    have e : cms c = csh o ::ₘ cms r := by rw [cms_succ n.par, cms_succ m.par, i1]; /-> ⊢ csh o ::ₘ cms (cpar r) + Multiset.replicate (hm (ch c)) (csh c) = csh o ::ₘ (cms (cpar r) + Multiset.replicate (hm (ch r)) (csh r)) -/ simp [csh, r2, r3]
    refine ⟨e, fun z => ?_, fun z x hx y hy => ?_⟩
    --> z : hl (ch o) = 0
    --> ⊢ ct c = ct r ∧ ∀ x ∈ cI c, ∀ (M : ℤ), el r x M * xx (csh o) 0 = sWave (ch o) • el c x M
    · obtain ⟨j1, j2⟩ := i2 z
      --> j1 : ct (cpar c) = ct (cpar r)
      --> j2 : ∀ x ∈ cI (cpar c), ∀ (M : ℤ), el (cpar r) x M * xx (csh o) 0 = sWave (ch o) • el (cpar c) x M
      refine ⟨by rw [ct.eq_1 c, ct.eq_1 r, if_pos n.par, if_pos m.par, j1, r3], fun x hx M => ?_⟩
      --> x : ℕ × ℕ;  hx : x ∈ cI c;  M : ℤ
      obtain ⟨-, b, -⟩ := dec_spec ((mem_cI hF n).1 hx)
      --> b : decP (ch c) (ct (cpar c)) x.1 x.2 ∈ shells JM (dimT (ct (cpar c)))
      rw [el_succ n.par, el_succ m.par]
      --> ⊢ cpl (cP r x).1 (hs (ch r) (cV r x)) x.1 (el (cpar r) (cP r x)) (TT (ci r) (ch r) (cV r x)) M * xx (csh o) 0 = sWave (ch o) • cpl (cP c x).1 (hs (ch c) (cV c x)) x.1 (el (cpar c) (cP c x)) (TT (ci c) (ch c) (cV c x)) M
      simp only [cP, cV, r2, r3, ← j1, cpl, sum_mul, smul_mul_assoc, mul_right_comm _ _ (xx _ _), j2 _ b, smul_sum, smul_comm (sWave _)]
    --> z : hl (ch o) ≠ 0;  x : ℕ × ℕ;  hx : x ∈ cI c;  y : ℕ × ℕ;  hy : y ∈ cI r
    --> ⊢ red (csh o) x.1 y.1 (el c x) (el r y) = beta (p + 1) (hl (ch o)) (ct c) (ct r) x.1 y.1 x.2 y.2
    · have z' : hl (ch c) ≠ 0 := by have := cms_le hF hc (e ▸ Multiset.mem_cons_self _ _); simp only [csh] at this; /-> this : c ≠ 0 ∧ hl (ch o) < NL ∧ ci o < NR ∧ (hl (ch o) < hl (ch c) ∨ hl (ch o) = hl (ch c) ∧ ci o ≤ ci c) -/ omega
      have s := n.shape; have s' := m.shape; rw [r3] at s'; rw [if_neg z'] at s s'
      --> s : ct c ≠ 0 ∧ th (ct c) = ch c ∧ tpar (ct c) = ct (cpar c)
      --> s' : ct r ≠ 0 ∧ th (ct r) = ch c ∧ tpar (ct r) = ct (cpar r)
      obtain ⟨a, b, -⟩ := dec_spec ((mem_cI hF n).1 hx); obtain ⟨a', b', -⟩ := dec_spec ((mem_cI hF m).1 hy)
      --> a : decV (ch c) (ct (cpar c)) x.1 x.2 ∈ range (hn (ch c))
      --> b : decP (ch c) (ct (cpar c)) x.1 x.2 ∈ shells JM (dimT (ct (cpar c)))
      --> a' : decV (ch r) (ct (cpar r)) y.1 y.2 ∈ range (hn (ch r))
      --> b' : decP (ch r) (ct (cpar r)) y.1 y.2 ∈ shells JM (dimT (ct (cpar r)))
      rw [← cV] at a a'; rw [← cP] at b b'; rw [r3] at a'
      --> a : cV c x ∈ range (hn (ch c));  b : cP c x ∈ shells JM (dimT (ct (cpar c)))
      --> a' : cV r y ∈ range (hn (ch c));  b' : cP r y ∈ shells JM (dimT (ct (cpar r)))
      have B := basis hF (n.par.trans hc); have B' := basis hF (m.par.trans hr); rw [i1] at B
      --> B : IsBasis (csh o ::ₘ cms (cpar r)) (cI (cpar c)) (fun x => x.1) (el (cpar c))
      --> B' : IsBasis (cms (cpar r)) (cI (cpar r)) (fun x => x.1) (el (cpar r))
      rw [el_succ n.par, el_succ m.par, r2, r3, red_pass (level hF (ci c) n.lev).1.toOrth (i1 ▸ csh_new hF hc n) (B.mu _ b) (B'.mu _ b') (B.occ _ b) (B'.occ _ b') a a', i3 z _ b _ b',
        beta.eq_1 (p + 1)]
      simp only [Nat.succ_ne_zero, if_false, s.2.1, s.2.2, s'.2.1, s'.2.2, Nat.add_sub_cancel, nsw_eq, cP, cV, decP, decV, decK, r3, csh]
      split_ifs with u v v
      --> u : locate (ch c) (ct (cpar c)) x.1 (hn (ch c) * (2 * x.1 + 1)) x.2 % (hn (ch c) * (2 * x.1 + 1)) / (2 * x.1 + 1) = locate (ch c) (ct (cpar r)) y.1 (hn (ch c) * (2 * y.1 + 1)) y.2 % (hn (ch c) * (2 * y.1 + 1)) / (2 * y.1 + 1)
      --> ⊢ (long)
      · rfl
      --> u : locate (ch c) (ct (cpar c)) x.1 (hn (ch c) * (2 * x.1 + 1)) x.2 % (hn (ch c) * (2 * x.1 + 1)) / (2 * x.1 + 1) = locate (ch c) (ct (cpar r)) y.1 (hn (ch c) * (2 * y.1 + 1)) y.2 % (hn (ch c) * (2 * y.1 + 1)) / (2 * y.1 + 1)
      --> ⊢ (long)
      · simp [sw, cg_tri (fun t => v ⟨u, t⟩)]
      --> u : ¬locate (ch c) (ct (cpar c)) x.1 (hn (ch c) * (2 * x.1 + 1)) x.2 % (hn (ch c) * (2 * x.1 + 1)) / (2 * x.1 + 1) = locate (ch c) (ct (cpar r)) y.1 (hn (ch c) * (2 * y.1 + 1)) y.2 % (hn (ch c) * (2 * y.1 + 1)) / (2 * y.1 + 1)
      --> ⊢ (long)
      · exact absurd v.1 u
      --> u : ¬locate (ch c) (ct (cpar c)) x.1 (hn (ch c) * (2 * x.1 + 1)) x.2 % (hn (ch c) * (2 * x.1 + 1)) / (2 * x.1 + 1) = locate (ch c) (ct (cpar r)) y.1 (hn (ch c) * (2 * y.1 + 1)) y.2 % (hn (ch c) * (2 * y.1 + 1)) / (2 * y.1 + 1)
      --> ⊢ 0 = 0
      · rfl
end Pol
end

/-! The radial tables of `numerics.py` are inner products of sums of Gaussians. -/
noncomputable section
namespace Pol
open scoped RealInnerProductSpace
open Finset Numerics Wave

def gsum (z : ℕ) : Wave := ∑ p ∈ range NF, bc z p • gauss (fb p)
def sv (l i : ℕ) : Wave := (lap ^ sShift l i) (gsum (sBase l i))
def su (l i : ℕ) : Wave := ∑ j ∈ range (sAll l), sT l i j • sv l j
def rv (l i : ℕ) : Wave := ∑ p ∈ range (rCount l), rc l i p • (lap ^ rPow l) (gauss (rb (rFirst l + p)))
def ru (l i : ℕ) : Wave := ∑ j ∈ range NR, rT l i j • rv l j
def bf (l e t : ℕ) : Wave := if e = 2 then if l = 1 then gsum 0 else 0 else kop l (l + 2 * e - 1) (ru (l + 2 * e - 1) t)
lemma gsum_rad (z) : gsum z ∈ Rad := sum_mem fun _ _ => Rad.smul_mem _ (gauss_rad _)
lemma rv_rad (l i) : rv l i ∈ Rad := sum_mem fun _ _ => Rad.smul_mem _ (lap_pow_rad (gauss_rad _) _)
lemma bf_rad (l e t) : bf l e t ∈ Rad := by
  unfold bf; split_ifs; /-> h✝¹ : e = 2;  h✝ : l = 1  ⊢ gsum 0 ∈ Rad -/ exacts [gsum_rad 0, zero_mem _, kop_rad (sum_mem fun _ _ => Rad.smul_mem _ (rv_rad _ _)) _ _]
lemma ip_eq (l g h) : ip l g h = nnu l * ⟪g, (lap ^ l) h⟫ := rfl
lemma low_eq (l) : Wave.lower l = low l := by simp [low, nlower, Wave.lower, ncg_eq]
lemma inner_lap (a n b : ℕ) (g h : Wave) : ⟪(lap ^ a) g, (lap ^ n) ((lap ^ b) h)⟫ = ⟪g, (lap ^ (a + (n + b))) h⟫ := by
  rw [lap_pow_adj, pow_add, pow_add]; /-> ⊢ ⟪g, (lap ^ a) ((lap ^ n) ((lap ^ b) h))⟫ = ⟪g, (lap ^ a * (lap ^ n * lap ^ b)) h⟫ -/ rfl
lemma inner_lap_right (n : ℕ) (g h : Wave) : ⟪g, (lap ^ n) (lap h)⟫ = ⟪g, (lap ^ (n + 1)) h⟫ := by rw [pow_succ]; /-> ⊢ ⟪g, (lap ^ n) (lap h)⟫ = ⟪g, (lap ^ n * lap) h⟫ -/ rfl
lemma inner_lap_left (n : ℕ) (g h : Wave) : ⟪lap g, (lap ^ n) h⟫ = ⟪g, (lap ^ (n + 1)) h⟫ := by rw [pow_succ', lap_adj]; /-> ⊢ ⟪g, lap ((lap ^ n) h)⟫ = ⟪g, (lap * lap ^ n) h⟫ -/ rfl
lemma inner_sums (T : Module.End ℝ Wave) (s t : Finset ℕ) (a b : ℕ → ℝ) (g h : ℕ → Wave) (M : ℕ → ℕ → ℝ) (hM : ∀ p ∈ s, ∀ q ∈ t, ⟪g p, T (h q)⟫ = M p q) :
    ⟪∑ p ∈ s, a p • g p, T (∑ q ∈ t, b q • h q)⟫ = ∑ p ∈ s, a p * ∑ q ∈ t, b q * M p q := by
  simp only [sum_inner, real_inner_smul_left]; /-> ⊢ ∑ x ∈ s, a x * ⟪g x, T (∑ q ∈ t, b q • h q)⟫ = ∑ p ∈ s, a p * ∑ q ∈ t, b q * M p q -/ simp +contextual only [map_sum, map_smul, inner_sum, real_inner_smul_right, hM]
structure Ext (n : ℕ → ℕ) (u : ℕ → ℕ → Wave) : Prop where
  le : ∀ l < NL + 1, NR ≤ n l
  eq : ∀ l < NL + 1, ∀ i < NR, u l i = ru l i
  on : ∀ l < NL + 1, ON l (n l) (u l)
  sp : ∀ l < NL + 1, ∀ e < 3, ∀ t < NR + 1, bf l e t ∈ Spans l (n l) (u l)
def dmat (u : ℕ → ℕ → Wave) (s t : Shell) : ℝ := ip s.1 (u s.1 s.2) (kop s.1 t.1 (u t.1 t.2))
def avec (u : ℕ → ℕ → Wave) (s : Shell) : ℝ := if s.1 = 1 then ip 1 (u 1 s.2) (gsum 0) else 0
abbrev sys : Base (Cx Many) := Many.fock.base (gsum 0)
def kill (u : ℕ → ℕ → Wave) (s : Shell) (m : ℤ) := Many.fock.anc (harm s.1 m (u s.1 s.2))

variable (hF : Facts)
include hF
lemma BM_eq (y z n) : ⟪gsum y, (lap ^ n) (gsum z)⟫ = BM y z n := by
  rw [gsum, gsum, inner_sums _ _ _ _ _ _ _ (fun p q => gmom n (fb p + fb q)) fun p hp q hq => gauss_moment (fact0 hF p (mem_range.1 hp)) (fact0 hF q (mem_range.1 hq)) n]
  --> ⊢ ∑ p ∈ range NF, bc y p * ∑ q ∈ range NF, bc z q * gmom n (fb p + fb q) = BM y z n
  exact sum_congr rfl fun p _ => congrArg _ (sum_congr rfl fun q _ => by split_ifs with h <;> simp [h])
lemma Qf_eq : Many.fock.Qs (gsum 0) = Qf := by
  rw [Qf, ← BM_eq hF, ← BM_eq hF]; simp [Fock.Qs, lap_apply, inner_add_right, ← d_anti, Fin.sum_univ_three, Many.fock]; /-> ⊢ ‖(d 0) (gsum 0)‖ ^ 2 + ‖(d 1) (gsum 0)‖ ^ 2 + ‖(d 2) (gsum 0)‖ ^ 2 = ‖(d 2) (gsum 0)‖ ^ 2 + (‖(d 1) (gsum 0)‖ ^ 2 + ‖(d 0) (gsum 0)‖ ^ 2) -/ ring
lemma Vf_eq (ha : alpha = coupling) : V (gsum 0) = Vf := by
  rw [gsum, map_sum]; /-> ⊢ ∑ x ∈ range NF, V (bc 0 x • gauss (fb x)) = Vf -/ exact sum_congr rfl fun p hp => by rw [map_smul, V_gauss (fact0 hF p (mem_range.1 hp)), ha]; /-> p : ℕ;  hp : p ∈ range NF  ⊢ bc 0 p • (strength * (4 * Real.pi * √Real.pi) / fb p) = bc 0 p * (√(coupling / (√2 * Real.pi ^ 3)) * (4 * Real.pi * √Real.pi) / fb p) -/ rfl
lemma sMom_eq (l i k j n) : ⟪sv l i, (lap ^ n) (sv k j)⟫ = sMom l i k j n := by rw [sv, sv, inner_lap, BM_eq hF, sMom]
lemma su_on {l} (h : l < SL) : ON l (sAll l) (su l) ∧ ∀ i < sAll l, sv l i ∈ Spans l (sAll l) (su l) :=
  gram_schmidt (sv l) (su l) (sR l) (sT l) (fun _ => lap_pow_rad (gsum_rad _) _) (fun _ => rfl) ((fact2 hF).2.2.2.2 l h).2.1
    (fun i _ j _ _ => by simp only [ip_eq, sMom_eq hF]; rw [sR]) fun i _ j _ => by rw [sT]
lemma sv_f : sv 1 (sizes 8) = gsum 0 := by simp [sv, (fact2 hF).2.2.1, (fact2 hF).2.2.2.1]
lemma sX_eq {l i} (h : i < sAll l) (k q n) : ⟪su l i, (lap ^ n) (sv k q)⟫ = sX l i k q n := by
  simp only [su, sum_inner, real_inner_smul_left, sMom_eq hF]
  --> ⊢ ∑ x ∈ range (sAll l), sT l i x * sMom l x k q n = sX l i k q n
  induction i using Nat.strong_induction_on with | _ i ih => ?_
  --> ih : ∀ m < i, m < sAll l → ∑ x ∈ range (sAll l), sT l m x * sMom l x k q n = sX l m k q n
  rw [sX, sum_congr (s₁ := range i) rfl fun p hp => by rw [← ih p (mem_range.1 hp) ((mem_range.1 hp).trans h), mul_sum], sum_comm]
  --> ⊢ … = (sMom l i k q n - ∑ y ∈ range (sAll l), ∑ x ∈ range i, sR l x i * (sT l x y * sMom l y k q n)) / sR l i i
  simp only [sT.eq_1 l i, div_mul_eq_mul_div, ← sum_div, sub_mul, sum_sub_distrib, sum_mul, mul_assoc]; /-> ⊢ (∑ x ∈ range (sAll l), (if i = x then 1 else 0) * sMom l x k q n - ∑ x ∈ range (sAll l), ∑ x_1 ∈ range i, sR l x_1 i * (sT l x_1 x * sMom l x k q n)) / sR l i i = … -/ simp [h]
lemma sD_eq (s : Shell) (h : s ∈ shells SL sAll) (t) : dmat su s t = sD s.1 s.2 t.1 t.2 := by
  have : ∀ k j n, ⟪su s.1 s.2, (lap ^ n) (su k j)⟫ = sUM s.1 s.2 k j n := fun k j n => by
    --> k j n : ℕ  ⊢ ⟪su s.1 s.2, (lap ^ n) (su k j)⟫ = sUM s.1 s.2 k j n
    rw [su.eq_1 k j]; /-> ⊢ ⟪su s.1 s.2, (lap ^ n) (∑ j_1 ∈ range (sAll k), sT k j j_1 • sv k j_1)⟫ = sUM s.1 s.2 k j n -/ simp only [map_sum, map_smul, inner_sum, real_inner_smul_right, sX_eq hF (mem_shells.1 h).2, sUM]
  unfold dmat sD kop; /-> ⊢ ((ip s.1) (su s.1 s.2)) ((if s.1 = t.1 + 1 then LinearMap.id else if t.1 = s.1 + 1 then lower s.1 • lap else 0) (su t.1 t.2)) = if s.1 = t.1 + 1 then nnu s.1 * sUM s.1 s.2 t.1 t.2 s.1 else if t.1 = s.1 + 1 then low s.1 * (nnu s.1 * sUM s.1 s.2 t.1 t.2 (s.1 + 1)) else 0 -/ split_ifs <;> simp only [LinearMap.id_apply, LinearMap.smul_apply, map_smul, LinearMap.zero_apply, map_zero] <;> simp only [ip_eq, inner_lap_right, this, smul_eq_mul, low_eq]
lemma sA_eq (s : Shell) (h : s ∈ shells SL sAll) : avec su s = if s.1 = 1 then sA s.2 else 0 :=
  ite_congr rfl (fun e => by rw [← sv_f hF, ip_eq, sX_eq hF (e ▸ (mem_shells.1 h).2), sA]) fun _ => rfl
lemma sos_modes : ∃ O : Modes sys (shells SL sAll) (fun t => t.2 < sIn t.1) (dmat su) (avec su), ∀ s ∈ shells SL sAll, ∀ m, O.an s m = kill su s m := by
  obtain ⟨f0, f1, -, -, f⟩ := fact2 hF
  --> f0 : 1 < SL;  f1 : sizes 8 < sAll 1
  --> f : ∀ l < SL, sIn l ≤ sAll l ∧ (∀ i < sAll l, 0 < sR l i i) ∧ ∀ i < sIn l, l + 1 < SL ∧ (sUp l i < sAll (l + 1) ∧ sBase (l + 1) (sUp l i) = sBase l i ∧ sShift (l + 1) (sUp l i) = sShift l i) ∧ (l = 0 ∨ sDown l i < sAll (l - 1) ∧ sBase (l - 1) (sDown l i) = sBase l i ∧ sShift (l - 1) (sDown l i) = sShift l i + 1)
  refine exists_modes (gsum_rad 0) f0 (fun l h => (su_on hF h).1) _ ?_ (sv_f hF ▸ (su_on hF f0).2 _ f1)
  --> ⊢ ∀ t ∈ shells SL sAll, t.2 < sIn t.1 → t.1 + 1 < SL ∧ ∀ l < SL, (kop l t.1) (su t.1 t.2) ∈ Spans l (sAll l) (su l)
  rintro ⟨k, i⟩ ht (hi : i < sIn k); have hk : k < SL := (mem_shells.1 ht).1
  --> k i : ℕ;  ht : (k, i) ∈ shells SL sAll;  hi : i < sIn k
  --> ⊢ (k, i).1 + 1 < SL ∧ ∀ l < SL, (kop l (k, i).1) (su (k, i).1 (k, i).2) ∈ Spans l (sAll l) (su l)
  refine ⟨((f k hk).2.2 i hi).1, fun l h => ?_⟩
  --> l : ℕ;  h : l < SL
  have tri : ∀ i j, i < j → sT k i j = 0 := fun i j => by
    --> ht : (k, i✝) ∈ shells SL sAll;  hi : i✝ < sIn k;  j : ℕ  ⊢ i < j → sT k i j = 0
    induction i using Nat.strong_induction_on with | _ i ih => ?_
    --> ih : ∀ m < i, m < j → sT k m j = 0
    intro h; rw [sT, if_neg h.ne, sum_eq_zero fun p hp => by rw [mem_range] at hp; rw [ih p hp (by omega), mul_zero]]; /-> h : i < j  ⊢ (0 - 0) / sR k i i = 0 -/ simp
  rw [su, map_sum]; refine sum_mem fun j _ => ?_
  --> j : ℕ;  x✝ : j ∈ range (sAll (k, i).1)
  --> ⊢ (kop l (k, i).1) (sT (k, i).1 (k, i).2 j • sv (k, i).1 j) ∈ Spans l (sAll l) (su l)
  by_cases e : i < j; /-> e : i < j -/ simp [tri i j e]
  --> e : ¬i < j
  obtain ⟨-, ⟨a1, a2, a3⟩, b⟩ := (f k hk).2.2 j (by omega)
  --> b : k = 0 ∨ sDown k j < sAll (k - 1) ∧ sBase (k - 1) (sDown k j) = sBase k j ∧ sShift (k - 1) (sDown k j) = sShift k j + 1
  --> a1 : sUp k j < sAll (k + 1);  a2 : sBase (k + 1) (sUp k j) = sBase k j
  --> a3 : sShift (k + 1) (sUp k j) = sShift k j
  rw [map_smul]; refine Submodule.smul_mem _ _ ?_; simp only [kop]; split_ifs with c c
  --> c : l = k + 1  ⊢ LinearMap.id (sv k j) ∈ Spans l (sAll l) (su l)
  · subst c; /-> h : k + 1 < SL  ⊢ LinearMap.id (sv k j) ∈ Spans (k + 1) (sAll (k + 1)) (su (k + 1)) -/ simpa [sv, a2, a3] using (su_on hF h).2 _ a1
  --> c✝ : ¬l = k + 1;  c : k = l + 1  ⊢ (lower l • lap) (sv k j) ∈ Spans l (sAll l) (su l)
  · subst c; obtain ⟨b1, b2, b3⟩ := b.resolve_left (by omega); rw [Nat.add_sub_cancel] at b1 b2 b3
    --> ht : (l + 1, i) ∈ shells SL sAll;  hi : i < sIn (l + 1);  hk : l + 1 < SL
    --> tri : ∀ (i j : ℕ), i < j → sT (l + 1) i j = 0;  x✝ : j ∈ range (sAll (l + 1, i).1)
    --> b : l + 1 = 0 ∨ sDown (l + 1) j < sAll (l + 1 - 1) ∧ sBase (l + 1 - 1) (sDown (l + 1) j) = sBase (l + 1) j ∧ sShift (l + 1 - 1) (sDown (l + 1) j) = sShift (l + 1) j + 1
    --> a1 : sUp (l + 1) j < sAll (l + 1 + 1);  a2 : sBase (l + 1 + 1) (sUp (l + 1) j) = sBase (l + 1) j
    --> a3 : sShift (l + 1 + 1) (sUp (l + 1) j) = sShift (l + 1) j;  c : ¬l = l + 1 + 1
    --> b1 : sDown (l + 1) j < sAll l;  b2 : sBase l (sDown (l + 1) j) = sBase (l + 1) j
    --> b3 : sShift l (sDown (l + 1) j) = sShift (l + 1) j + 1
    --> ⊢ (lower l • lap) (sv (l + 1) j) ∈ Spans l (sAll l) (su l)
    exact Submodule.smul_mem _ (Wave.lower l) (by simpa [sv, b2, b3, pow_succ'] using (su_on hF h).2 _ b1)
  --> c✝ : ¬l = k + 1;  c : ¬k = l + 1  ⊢ 0 (sv k j) ∈ Spans l (sAll l) (su l)
  · exact zero_mem _
lemma rM_eq {l e} (h : l + (e - 1) < NL + 3) (i j) : ⟪rv l i, (lap ^ (l + (e + 1) / 2)) (rv (l + (e - 1)) j)⟫ = rM l e i j := by
  obtain ⟨a1, a2, -⟩ := fact6 hF l (by omega); obtain ⟨b1, b2, -⟩ := fact6 hF _ h
  --> a1 : ∀ p < rCount l, 0 < rb (rFirst l + p);  a2 : N0 ≤ 2 * rPow l + l
  --> b1 : ∀ p < rCount (l + (e - 1)), 0 < rb (rFirst (l + (e - 1)) + p)
  --> b2 : N0 ≤ 2 * rPow (l + (e - 1)) + (l + (e - 1))
  rw [rM]; simp +contextual only [rW, h, ← mem_range (n := rCount l), and_self, if_true]
  --> ⊢ … = ∑ x ∈ range (rCount l), rc l i x * ∑ q ∈ range (rCount (l + (e - 1))), rc (l + (e - 1)) j q * rG (rPow l + (l + (e + 1) / 2 + rPow (l + (e - 1))) - N0) (rFirst l + x) (rFirst (l + (e - 1)) + q)
  refine inner_sums _ _ _ _ _ _ _ _ fun p hp q hq => ?_
  --> p : ℕ;  hp : p ∈ range (rCount l);  q : ℕ;  hq : q ∈ range (rCount (l + (e - 1)))
  --> ⊢ ⟪(lap ^ rPow l) (gauss (rb (rFirst l + p))), (lap ^ (l + (e + 1) / 2)) ((lap ^ rPow (l + (e - 1))) (gauss (rb (rFirst (l + (e - 1)) + q))))⟫ = rG … (rFirst l + p) (rFirst (l + (e - 1)) + q)
  rw [inner_lap, rG, Nat.add_sub_cancel' (by omega)]; /-> ⊢ ⟪gauss (rb (rFirst l + p)), (lap ^ (rPow l + …)) (gauss (rb (rFirst (l + (e - 1)) + q)))⟫ = gmom (rPow l + (l + (e + 1) / 2 + rPow (l + (e - 1)))) (rb (rFirst l + p) + rb (rFirst (l + (e - 1)) + q)) -/ exact gauss_moment (a1 p (mem_range.1 hp)) (b1 q (mem_range.1 hq)) _
lemma ru_on {l} (h : l < NL + 3) : ON l NR (ru l) := by
  have : ∀ i j, ⟪rv l i, (lap ^ l) (rv l j)⟫ = rM l 0 i j := rM_eq hF (e := 0) h
  exact (gram_schmidt (rv l) (ru l) (rR l) (rT l) (rv_rad l) (fun _ => rfl) (fact6 hF l h).2.2 (fun i _ j _ _ => by simp only [ip_eq, this]; rw [rR]) fun i _ j _ => by rw [rT]).1
lemma UM_eq (l e k n) (hk : l + (e - 1) = k) (hn : l + (e + 1) / 2 = n) (h : k < NL + 3) (i j) : ⟪ru l i, (lap ^ n) (ru k j)⟫ = UM l e i j := by
  subst hk hn; simp only [UM, rH, h, if_true]; /-> h : l + (e - 1) < NL + 3  ⊢ ⟪ru l i, (lap ^ (l + (e + 1) / 2)) (ru (l + (e - 1)) j)⟫ = ∑ x ∈ range NR, rT l i x * ∑ q ∈ range NR, rT (l + (e - 1)) j q * rM l e x q -/ exact inner_sums _ _ _ _ _ _ _ _ fun p _ q _ => rM_eq hF h p q
lemma UF_eq (l n) (hn : max l 1 = n) (h : l < 3) (i) : ⟪ru l i, (lap ^ n) (gsum 0)⟫ = UF l i := by
  subst hn; simp only [ru, sum_inner, real_inner_smul_left]; refine sum_congr rfl fun j _ => congrArg _ ?_
  --> j : ℕ;  x✝ : j ∈ range NR
  --> ⊢ ⟪rv l j, (lap ^ max l 1) (gsum 0)⟫ = ∑ p ∈ range (rCount l), rc l j p * rF l p
  simp +contextual only [rF, ← mem_range (n := rCount l), if_true]
  --> ⊢ ⟪rv l j, (lap ^ max l 1) (gsum 0)⟫ = ∑ x ∈ range (rCount l), rc l j x * ∑ q ∈ range NF, bc 0 q * gmom (rPow l + max l 1) (rb (rFirst l + x) + fb q)
  refine inner_sums _ _ _ _ _ _ _ _ fun p hp q hq => (inner_lap _ _ 0 _ _).trans ?_
  --> p : ℕ;  hp : p ∈ range (rCount l);  q : ℕ;  hq : q ∈ range NF
  --> ⊢ ⟪gauss (rb (rFirst l + p)), (lap ^ (rPow l + (max l 1 + 0))) (Decidable.rec (fun h => (fun h => 0) h) (fun h => (fun h => (fb q * √(fb q))⁻¹ • Wave.mk (fun x => Real.exp (-(4 * fb q)⁻¹ * ‖x‖ ^ 2)) ⋯) h) (Real.decidableLT 0 (fb q)))⟫ = gmom (rPow l + max l 1) (rb (rFirst l + p) + fb q)
  exact gauss_moment ((fact6 hF l (by omega)).1 p (mem_range.1 hp)) (fact0 hF q (mem_range.1 hq)) _
lemma BD_eq {l e} (h : l < NL + 1) (he : e < 3) (i t) : ip l (ru l i) (bf l e t) = BD l i e t := by
  interval_cases e
  --> he : 0 < 3  ⊢ ((ip l) (ru l i)) (bf l 0 t) = BD l i 0 t
  · obtain _ | l := l; /-> h : 0 < NL + 1  ⊢ ((ip 0) (ru 0 i)) (bf 0 0 t) = BD 0 i 0 t -/ simp [bf, BD, kop]
    --> h : l + 1 < NL + 1  ⊢ ((ip (l + 1)) (ru (l + 1) i)) (bf (l + 1) 0 t) = BD (l + 1) i 0 t
    rw [ip_comm, ip_eq]; /-> ⊢ nnu (l + 1) * ⟪bf (l + 1) 0 t, (lap ^ (l + 1)) (ru (l + 1) i)⟫ = BD (l + 1) i 0 t -/ simp [bf, BD, kop, UM_eq hF l 2 (l + 1) (l + 1) rfl rfl (by omega)]
  --> he : 1 < 3  ⊢ ((ip l) (ru l i)) (bf l 1 t) = BD l i 1 t
  · rw [ip_eq]; /-> ⊢ nnu l * ⟪ru l i, (lap ^ l) (bf l 1 t)⟫ = BD l i 1 t -/ simp [bf, BD, kop, low_eq, show l ≠ l + 1 + 1 by omega, real_inner_smul_right, inner_lap_right, UM_eq hF l 2 (l + 1) (l + 1) rfl rfl (by omega)]
  --> he : 2 < 3  ⊢ ((ip l) (ru l i)) (bf l 2 t) = BD l i 2 t
  · rw [ip_eq]; /-> ⊢ nnu l * ⟪ru l i, (lap ^ l) (bf l 2 t)⟫ = BD l i 2 t -/ by_cases e : l = 1 <;> simp [bf, BD, e, ← UF_eq hF 1 1 rfl (by omega)]
lemma BH_eq {l e g} (h : l < NL + 1) (he : e ≤ g) (hg : g < 3) (t u) : ip l (bf l e t) (bf l g u) = BH l e t g u := by
  rw [ip_eq, BH]; congr 1
  --> ⊢ ⟪bf l e t, (lap ^ l) (bf l g u)⟫ = if e = 0 ∧ l = 0 ∨ g = 2 ∧ l ≠ 1 then 0 else if e = 0 then if g = 0 then UM (l - 1) 1 t u else if g = 1 then low l * UM (l - 1) 3 t u else UF 0 t else if e = 1 then low l * if g = 1 then low l * UM (l + 1) 1 t u else UF 2 t else BM 0 0 1
  by_cases z : e = 0 ∧ l = 0 ∨ g = 2 ∧ l ≠ 1
  --> z : e = 0 ∧ l = 0 ∨ g = 2 ∧ l ≠ 1
  · rw [if_pos z]; /-> ⊢ ⟪bf l e t, (lap ^ l) (bf l g u)⟫ = 0 -/ rcases z with z | z <;> simp [bf, z, kop]
  --> z : ¬(e = 0 ∧ l = 0 ∨ g = 2 ∧ l ≠ 1)
  rw [if_neg z]
  --> ⊢ ⟪bf l e t, (lap ^ l) (bf l g u)⟫ = …
  have b1 : ∀ t, bf l 1 t = low l • lap (ru (l + 1) t) := fun t => by simp [bf, kop, show l ≠ l + 1 + 1 by omega, low_eq]
  have b0 : ∀ l t, bf (l + 1) 0 t = ru l t := fun l t => by simp [bf, kop]
  have b2 : ∀ t, bf 1 2 t = gsum 0 := fun t => by simp [bf]
  interval_cases g <;> interval_cases e
  --> hg : 0 < 3;  he : 0 ≤ 0;  z : ¬(0 = 0 ∧ l = 0 ∨ 0 = 2 ∧ l ≠ 1)
  --> ⊢ ⟪bf l 0 t, (lap ^ l) (bf l 0 u)⟫ = if 0 = 0 then if 0 = 0 then UM (l - 1) 1 t u else if 0 = 1 then low l * UM (l - 1) 3 t u else UF 0 t else if 0 = 1 then low l * if 0 = 1 then low l * UM (l + 1) 1 t u else UF 2 t else BM 0 0 1
  · obtain ⟨l, rfl⟩ := Nat.exists_eq_add_one_of_ne_zero (by omega : l ≠ 0); /-> h : l + 1 < NL + 1;  b1 : ∀ (t : ℕ), bf (l + 1) 1 t = low (l + 1) • lap (ru (l + 1 + 1) t);  z : ¬(0 = 0 ∧ l + 1 = 0 ∨ 0 = 2 ∧ l + 1 ≠ 1)  ⊢ ⟪bf (l + 1) 0 t, (lap ^ (l + 1)) (bf (l + 1) 0 u)⟫ = if 0 = 0 then if 0 = 0 then UM (l + 1 - 1) 1 t u else if 0 = 1 then low (l + 1) * UM (l + 1 - 1) 3 t u else UF 0 t else if 0 = 1 then low (l + 1) * if 0 = 1 then low (l + 1) * UM (l + 1 + 1) 1 t u else UF 2 t else BM 0 0 1 -/ simp [b0, UM_eq hF l 1 l (l + 1) rfl rfl (by omega)]
  --> hg : 1 < 3;  he : 0 ≤ 1;  z : ¬(0 = 0 ∧ l = 0 ∨ 1 = 2 ∧ l ≠ 1)
  --> ⊢ ⟪bf l 0 t, (lap ^ l) (bf l 1 u)⟫ = if 0 = 0 then if 1 = 0 then UM (l - 1) 1 t u else if 1 = 1 then low l * UM (l - 1) 3 t u else UF 0 t else if 0 = 1 then low l * if 1 = 1 then low l * UM (l + 1) 1 t u else UF 2 t else BM 0 0 1
  · obtain ⟨l, rfl⟩ := Nat.exists_eq_add_one_of_ne_zero (by omega : l ≠ 0)
    --> h : l + 1 < NL + 1;  b1 : ∀ (t : ℕ), bf (l + 1) 1 t = low (l + 1) • lap (ru (l + 1 + 1) t)
    --> z : ¬(0 = 0 ∧ l + 1 = 0 ∨ 1 = 2 ∧ l + 1 ≠ 1)
    --> ⊢ ⟪bf (l + 1) 0 t, (lap ^ (l + 1)) (bf (l + 1) 1 u)⟫ = if 0 = 0 then if 1 = 0 then UM (l + 1 - 1) 1 t u else if 1 = 1 then low (l + 1) * UM (l + 1 - 1) 3 t u else UF 0 t else if 0 = 1 then low (l + 1) * if 1 = 1 then low (l + 1) * UM (l + 1 + 1) 1 t u else UF 2 t else BM 0 0 1
    simp [b0, b1, real_inner_smul_right, inner_lap_right, UM_eq hF l 3 (l + 1 + 1) (l + 1 + 1) rfl rfl (by omega)]
  --> hg : 1 < 3;  he : 1 ≤ 1;  z : ¬(1 = 0 ∧ l = 0 ∨ 1 = 2 ∧ l ≠ 1)
  --> ⊢ ⟪bf l 1 t, (lap ^ l) (bf l 1 u)⟫ = if 1 = 0 then if 1 = 0 then UM (l - 1) 1 t u else if 1 = 1 then low l * UM (l - 1) 3 t u else UF 0 t else if 1 = 1 then low l * if 1 = 1 then low l * UM (l + 1) 1 t u else UF 2 t else BM 0 0 1
  · simp [b1, real_inner_smul_right, real_inner_smul_left, inner_lap_right, inner_lap_left, UM_eq hF (l + 1) 1 (l + 1) (l + 1 + 1) rfl rfl (by omega)]
  --> hg : 2 < 3;  he : 0 ≤ 2;  z : ¬(0 = 0 ∧ l = 0 ∨ 2 = 2 ∧ l ≠ 1)
  --> ⊢ ⟪bf l 0 t, (lap ^ l) (bf l 2 u)⟫ = if 0 = 0 then if 2 = 0 then UM (l - 1) 1 t u else if 2 = 1 then low l * UM (l - 1) 3 t u else UF 0 t else if 0 = 1 then low l * if 2 = 1 then low l * UM (l + 1) 1 t u else UF 2 t else BM 0 0 1
  all_goals obtain rfl : l = 1 := by omega
  --> h : 1 < NL + 1;  b1 : ∀ (t : ℕ), bf 1 1 t = low 1 • lap (ru (1 + 1) t)
  --> z : ¬(0 = 0 ∧ 1 = 0 ∨ 2 = 2 ∧ 1 ≠ 1)
  --> ⊢ ⟪bf 1 0 t, (lap ^ 1) (bf 1 2 u)⟫ = if 0 = 0 then if 2 = 0 then UM (1 - 1) 1 t u else if 2 = 1 then low 1 * UM (1 - 1) 3 t u else UF 0 t else if 0 = 1 then low 1 * if 2 = 1 then low 1 * UM (1 + 1) 1 t u else UF 2 t else BM 0 0 1
  · rw [b0 0, b2, UF_eq hF 0 1 rfl (by omega)]; /-> ⊢ UF 0 t = if 0 = 0 then if 2 = 0 then UM (1 - 1) 1 t u else if 2 = 1 then low 1 * UM (1 - 1) 3 t u else UF 0 t else if 0 = 1 then low 1 * if 2 = 1 then low 1 * UM (1 + 1) 1 t u else UF 2 t else BM 0 0 1 -/ simp
  --> he : 1 ≤ 2;  h : 1 < NL + 1;  b1 : ∀ (t : ℕ), bf 1 1 t = low 1 • lap (ru (1 + 1) t)
  --> z : ¬(1 = 0 ∧ 1 = 0 ∨ 2 = 2 ∧ 1 ≠ 1)
  --> ⊢ ⟪bf 1 1 t, (lap ^ 1) (bf 1 2 u)⟫ = if 1 = 0 then if 2 = 0 then UM (1 - 1) 1 t u else if 2 = 1 then low 1 * UM (1 - 1) 3 t u else UF 0 t else if 1 = 1 then low 1 * if 2 = 1 then low 1 * UM (1 + 1) 1 t u else UF 2 t else BM 0 0 1
  · rw [b1, b2, real_inner_smul_left, inner_lap_left, UF_eq hF 2 2 rfl (by omega)]; /-> ⊢ low 1 * UF 2 t = … -/ simp
  --> he : 2 ≤ 2;  h : 1 < NL + 1;  b1 : ∀ (t : ℕ), bf 1 1 t = low 1 • lap (ru (1 + 1) t)
  --> z : ¬(2 = 0 ∧ 1 = 0 ∨ 2 = 2 ∧ 1 ≠ 1)
  --> ⊢ ⟪bf 1 2 t, (lap ^ 1) (bf 1 2 u)⟫ = if 2 = 0 then if 2 = 0 then UM (1 - 1) 1 t u else if 2 = 1 then low 1 * UM (1 - 1) 3 t u else UF 0 t else if 2 = 1 then low 1 * if 2 = 1 then low 1 * UM (1 + 1) 1 t u else UF 2 t else BM 0 0 1
  · rw [b2, b2, BM_eq hF]; /-> ⊢ BM 0 0 1 = … -/ simp
lemma exists_ext : ∃ n u, Ext n u := by
  classical
  have := fun l (h : l < NL + 1) => (ru_on hF (l := l) (by omega)).extend (image₂ (bf l) (range 3) (range (NR + 1))) (forall_mem_image₂.2 fun _ _ _ _ => bf_rad _ _ _)
  --> this : ∀ l < NL + 1, ∃ n' u', NR ≤ n' ∧ (∀ i < NR, u' i = ru l i) ∧ ON l n' u' ∧ ∀ g ∈ image₂ (bf l) (range 3) (range (NR + 1)), g ∈ Spans l n' u'
  simp only [forall_mem_image₂, mem_range] at this
  --> this : ∀ l < NL + 1, ∃ n' u', NR ≤ n' ∧ (∀ i < NR, u' i = ru l i) ∧ ON l n' u' ∧ ∀ x < 3, ∀ y < NR + 1, bf l x y ∈ Spans l n' u'
  choose! n u h1 h2 h3 h4 using this; /-> n : ℕ → ℕ;  u : ℕ → ℕ → Wave;  h1 : ∀ l < NL + 1, NR ≤ n l;  h2 : ∀ l < NL + 1, ∀ i < NR, u l i = ru l i;  h3 : ∀ l < NL + 1, ON l (n l) (u l);  h4 : ∀ l < NL + 1, ∀ x < 3, ∀ y < NR + 1, bf l x y ∈ Spans l (n l) (u l) -/ exact ⟨n, u, h1, h2, h3, fun l h e he t ht => h4 l h e he t ht⟩
lemma trial_modes {n u} (X : Ext n u) : ∃ O : Modes sys (shells (NL + 1) n) (fun t => t.1 < NL ∧ t.2 < NR) (dmat u) (avec u), ∀ s ∈ shells (NL + 1) n, ∀ m, O.an s m = kill u s m := by
  have h1 : 1 < NL + 1 := by have := (fact8 hF).2.2.2.1; /-> this : 1 < NL -/ omega
  refine exists_modes (gsum_rad 0) h1 X.on _ ?_ (X.sp 1 h1 2 (by omega) 0 (by omega))
  --> ⊢ ∀ t ∈ shells (NL + 1) n, t.1 < NL ∧ t.2 < NR → t.1 + 1 < NL + 1 ∧ ∀ l < NL + 1, (kop l t.1) (u t.1 t.2) ∈ Spans l (n l) (u l)
  rintro ⟨k, i⟩ - ⟨(a : k < NL), (b : i < NR)⟩; refine ⟨by simpa, fun l h => ?_⟩
  --> k i : ℕ;  a : k < NL;  b : i < NR;  l : ℕ;  h : l < NL + 1
  --> ⊢ (kop l (k, i).1) (u (k, i).1 (k, i).2) ∈ Spans l (n l) (u l)
  rw [X.eq k (by omega) i b]
  --> ⊢ (kop l (k, i).1) (ru k i) ∈ Spans l (n l) (u l)
  by_cases e : l = k + 1; /-> e : l = k + 1 -/ simpa [bf, e] using X.sp l h 0 (by omega) i (by omega)
  --> e : ¬l = k + 1
  by_cases e' : k = l + 1; /-> e' : k = l + 1 -/ simpa [bf, e'] using X.sp l h 1 (by omega) i (by omega)
  --> e' : ¬k = l + 1
  simp [kop, e, e']
/-- The modes of the sum of squares are orthogonal to the shells of high spin. -/
lemma joint_bessel {n u} (X : Ext n u) (μ : ℕ → ℝ) (hμ : ∀ n, 0 ≤ μ n) (x : Cx Many) :
    ∑ s ∈ shells SL sAll, ∑ m ∈ wts s.1, sys.Q (fun n => μ (n + 1)) (kill su s m x) +
    ∑ s ∈ shells (NL + 1) n, ∑ m ∈ wts s.1, sys.Q (fun n => μ (n + 1) * if SL ≤ s.1 then 1 else 0) (kill u s m x) ≤ sys.Q (fun n => n * μ n) x := by
  obtain ⟨f0, f1, -⟩ := fact2 hF; have f2 := (fact8 hF).2.2.2.2.1
  --> f0 : 1 < SL;  f1 : sizes 8 < sAll 1;  f2 : SL ≤ NL
  obtain ⟨O, hO⟩ := exists_modes (gsum_rad 0) (L := NL + 1) (by omega) (n := fun l => if l < SL then sAll l else n l) (u := fun l => if l < SL then su l else u l)
    (fun l h => by split_ifs with e; exacts [(su_on hF e).1, X.on l h]) (fun _ => False) (by simp) (by simp only [f0, if_true]; /-> ⊢ gsum 0 ∈ Spans 1 (sAll 1) (su 1) -/ exact sv_f hF ▸ (su_on hF f0).2 _ f1)
  --> O : Modes (Many.fock.base (gsum 0)) (shells (NL + 1) fun l => if l < SL then sAll l else n l) (fun x => False) (fun s t => ((ip s.1) ((if s.1 < SL then su s.1 else u s.1) s.2)) ((kop s.1 t.1) ((if t.1 < SL then su t.1 else u t.1) t.2))) fun s => if s.1 = 1 then ((ip 1) ((if 1 < SL then su 1 else u 1) s.2)) (gsum 0) else 0
  --> hO : ∀ s ∈ shells (NL + 1) fun l => if l < SL then sAll l else n l, ∀ (m : ℤ), O.an s m = Many.fock.anc ((harm s.1 m) ((if s.1 < SL then su s.1 else u s.1) s.2))
  refine le_of_eq_of_le ?_ (O.bessel ((shells (NL + 1) fun l => if l < SL then sAll l else n l).sigma fun s => wts s.1) (·.1) (·.2) (fun i h => (mem_sigma.1 h).1)
    (fun i _ j _ a b => Sigma.ext a (heq_of_eq b)) μ (fun _ => hμ _) x)
  --> ⊢ … = ∑ i ∈ (shells (NL + 1) fun l => if l < SL then sAll l else n l).sigma fun s => wts s.1, (Many.fock.base (gsum 0)).Q (fun n => μ (n + 1)) ((O.an i.fst i.snd) x)
  rw [sum_sigma]; simp +contextual only [hO]; simp only [sum_shells]
  rw [show range SL = (range (NL + 1)).filter (· < SL) by ext; simp; omega, sum_filter, ← sum_add_distrib]; refine sum_congr rfl fun l _ => ?_
  --> l : ℕ;  x✝ : l ∈ range (NL + 1)
  --> ⊢ (if l < SL then ∑ x_1 ∈ range (sAll l), ∑ m ∈ wts l, sys.Q (fun n => μ (n + 1)) ((kill su (l, x_1) m) x) else 0) + ∑ x_1 ∈ range (n l), ∑ x_2 ∈ wts l, sys.Q (fun n => μ (n + 1) * if SL ≤ l then 1 else 0) ((kill u (l, x_1) x_2) x) = ∑ x_1 ∈ range (if l < SL then sAll l else n l), ∑ x_2 ∈ wts l, (Many.fock.base (gsum 0)).Q (fun n => μ (n + 1)) ((Many.fock.anc ((harm l x_2) ((if l < SL then su l else u l) x_1))) x)
  by_cases e : l < SL
  --> e : l < SL
  · simp only [e, if_true, not_le.2 e, if_false, mul_zero, Grading.Q_const, zero_mul, sum_const_zero, add_zero, kill]
  --> e : ¬l < SL
  · simp only [e, if_true, not_lt.1 e, if_false, mul_one, zero_add, kill]
end Pol
end

/-! The sums in `numerics.py` are the energy and the residual of the trial state. -/
noncomputable section
namespace Pol
open scoped RealInnerProductSpace
open Finset Numerics
open Wave (ip kop mem_spans)

abbrev Ix : Type := {x // x ∈ (range NC).sigma cI}
def Ix.c (ν : Ix) : ℕ := ν.1.1
def Ix.p (ν : Ix) : ℕ × ℕ := ν.1.2
lemma Ix.hc (ν : Ix) : ν.c < NC := mem_range.1 (mem_sigma.1 ν.2).1
lemma Ix.hp (ν : Ix) : ν.p ∈ cI ν.c := (mem_sigma.1 ν.2).2
lemma sum_ix {V : Type} [AddCommMonoid V] (f : ℕ → ℕ × ℕ → V) : ∑ ν : Ix, f ν.c ν.p = ∑ c ∈ range NC, ∑ p ∈ cI c, f c p := by
  rw [sum_sigma']; /-> ⊢ ∑ ν, f ν.c ν.p = ∑ x ∈ (range NC).sigma cI, f x.fst x.snd -/ exact sum_coe_sort ((range NC).sigma cI) fun x => f x.1 x.2
def lsh (k : ℕ) : Shell := (ll k, li k)
def lnk (r : ℕ) (s : Shell) : ℕ := if s.2 < cnt r s.1 then upL r s.1 s.2 else 0
def theta (s t : Shell) : ℝ := if min t.2 NR < min s.2 NR then 1 else if min t.2 NR = min s.2 NR then 1 / 2 else 0
def bt (c : ℕ) (x : ℕ × ℕ) (s : Shell) (r : ℕ) (y : ℕ × ℕ) : ℝ := red s x.1 y.1 (el c x) (el r y)
@[reducible] def web (n : ℕ → ℕ) (u : ℕ → ℕ → Wave) : Web Ix where
  Sh := shells (NL + 1) n
  d := dmat u
  Av := avec u
  θ := theta
  γ s := if SL ≤ s.1 then 1 else 0
  sp ν := ν.p.1
  num ν := cNum ν.c
  far ν := cOut ν.c
  Bt ν s ρ := bt ν.c ν.p s ρ.c ρ.p
  lk ρ s := lnk ρ.c s
def spinVec (J : ℕ) (g : ℕ → ℕ → ℝ) (ν : Ix) : ℝ := if ν.p.1 = J ∧ cJ ν.c = J then g ν.c ν.p.2 else 0
lemma cJ_lt (c) : cJ c < 2 := Nat.mod_lt _ two_pos
lemma skip_left (e) (x : ℝ) : (if slotOf e = 0 then 0 else betaV (slotOf e) * x) = betaT e * x := by rw [betaT]; split_ifs with h; simp [h, betaV]; /-> h : ¬slotOf e = 0  ⊢ betaV (slotOf e) * x = betaV (slotOf e) * x -/ rfl
lemma skip_right (e) (x : ℝ) : (if slotOf e = 0 then 0 else x * betaV (slotOf e)) = x * betaT e := by simp only [mul_comm x, skip_left]
lemma beta_dead {p l t u J K a b} (h : live p l t u J K a b = 0) : beta p l t u J K a b = 0 := by
  induction p generalizing t u J K a b with
  --> h : live 0 l t u J K a b = 0  ⊢ beta 0 l t u J K a b = 0
  | zero => rw [live] at h; rw [beta]; simp only [if_true] at h ⊢; split_ifs at h ⊢ <;> rfl
  | succ p ih =>
    --> ih : ∀ {t u J K a b : ℕ}, live p l t u J K a b = 0 → beta p l t u J K a b = 0
    --> h : live (p + 1) l t u J K a b = 0  ⊢ beta (p + 1) l t u J K a b = 0
    rw [live] at h; rw [beta]; simp only [Nat.succ_ne_zero, if_false, Nat.add_sub_cancel] at h ⊢
    split_ifs at h ⊢; rw [ih h, zero_mul]; /-> h : 0 = 0  ⊢ 0 = 0 -/ rfl
lemma downV_eq (k K b) : downV k K b = if k = 0 then 0 else down0 k K b := by simp +contextual only [downV, downT, ite_self]
lemma absorb_eq (r b) : absorb r b = absorb0 r b := by simp +contextual only [absorb, absorbT, Nat.add_sub_cancel_left, ite_self]
lemma emit_eq (k a) : emit k a = if ll k ≠ 1 then 0 else emit0 k a := by simp +contextual only [emit, emitT, Nat.add_sub_cancel_left, ite_self]
lemma nzz_eq (K) : nzz K = zz K := by simp [nzz, zz, ncg_eq]
lemma nk1_eq (K l) : nk1 K l = k1 K l := by simp [nk1, k1, ncg_eq]
lemma nk0_eq (K l) : nk0 K l = k0 K l := by simp [nk0, k0, ncg_eq]
def srcD (u : ℕ → ℕ → Wave) (J l i e t : ℕ) : ℝ := scale J l e * (share i e t * ip l (u l i) (bf l e t))
def Fl (u : ℕ → ℕ → Wave) (J r K b l i : ℕ) : ℝ := ∑ e ∈ range 3, ∑ t ∈ range (srcN J r K l e), srcV r K b l e t * srcD u J l i e (srcT r e t)
def YY (u : ℕ → ℕ → Wave) (J r : ℕ) (y : ℕ × ℕ) (s : Shell) : ℝ := if (cJ r + y.1) % 2 = 0 ∧ (y.1 = s.1 + J ∨ y.1 + J = s.1) then Fl u J r y.1 y.2 s.1 s.2 else 0
def cols (k J e : ℕ) : ℕ := if e ≤ ll k then dimT (ct (lr k)) (ll k + J - 2 * e) else 0
def img (c a : ℕ) : ℝ := ∑ p ∈ range (cLen c), if ll (lFirst c + p) = 0 then
    sWave (lKey (lFirst c + p)) * if a < cols (lFirst c + p) (cJ c) 0 then flux (cJ c) (lr (lFirst c + p)) (ll (lFirst c + p) + cJ c - 2 * 0) a (ll (lFirst c + p)) (li (lFirst c + p)) else 0
  else ∑ e ∈ range (cJ c + 1), ∑ b ∈ range (cols (lFirst c + p) (cJ c) e), betaT (oOff (lo (lFirst c + p) (ll (lFirst c + p) + cJ c - 2 * e)) + b * cDim c + a) *
    if b < cols (lFirst c + p) (cJ c) e then flux (cJ c) (lr (lFirst c + p)) (ll (lFirst c + p) + cJ c - 2 * e) b (ll (lFirst c + p)) (li (lFirst c + p)) else 0
lemma image_eq (c z) : Numerics.image c z = ∑ a ∈ range (cDim c), (img c a + (if cJ c = 0 then absorb2 c a / 2 else 2 * absorb c a) + z * amp c a) ^ 2 := by
  simp only [Numerics.image, skip_left]; refine sum_congr rfl fun a ha => ?_
  --> a : ℕ;  ha : a ∈ range (cDim c)  ⊢ (long)
  have : cDim c ≠ 0 := by rw [mem_range] at ha; /-> ha : a < cDim c -/ omega
  simp only [ne_eq, this, not_false_eq_true, and_true]; congr 3; refine sum_congr rfl fun p _ => ite_congr rfl (fun _ => rfl) fun h => ?_
  --> p : ℕ;  x✝ : p ∈ range (cLen c);  h : ¬ll (lFirst c + p) = 0  ⊢ (long)
  simp only [if_neg h]; rfl
structure IsLink (k : ℕ) : Prop where
  pos : k ≠ 0
  lt : k < NK
  hc : lc k < NC
  hr : lr k < NC
  ms : cms (lc k) = lsh k ::ₘ cms (lr k)
  par : cJ (lc k) = (cJ (lr k) + ll k) % 2
  up : lnk (lr k) (lsh k) = k
  hl : ll k < NL
  hi : li k < NR

variable (hF : Facts)
include hF
lemma isLink {k} (h : k < NK) (h0 : k ≠ 0) : IsLink k := by
  obtain ⟨a, b, c, d, e, f, g, i, -⟩ := (fact11 hF k h).resolve_left h0
  --> a : lc k < NC;  b : lr k < NC;  c : related (Numerics.lp k) (lc k) (lr k) = 1
  --> d : ll k = hl (ch (cAnc (Numerics.lp k) (lc k)));  e : li k = ci (cAnc (Numerics.lp k) (lc k))
  --> f : cJ (lc k) = (cJ (lr k) + ll k) % 2;  g : li k < cnt (lr k) (ll k)
  --> i : upL (lr k) (ll k) (li k) = k
  have m : cms (lc k) = lsh k ::ₘ cms (lr k) := by rw [lsh, d, e]; /-> ⊢ cms (lc k) = (hl (ch (cAnc (Numerics.lp k) (lc k))), ci (cAnc (Numerics.lp k) (lc k))) ::ₘ cms (lr k) -/ exact (link_red hF a b c).1
  have := cms_le hF a (m ▸ Multiset.mem_cons_self _ _)
  --> this : lc k ≠ 0 ∧ (lsh k).1 < NL ∧ (lsh k).2 < NR ∧ ((lsh k).1 < hl (ch (lc k)) ∨ (lsh k).1 = hl (ch (lc k)) ∧ (lsh k).2 ≤ ci (lc k))
  exact ⟨h0, h, a, b, m, f, (if_pos g).trans i, this.2.1, this.2.2.1⟩
lemma cnt_le {r} (hr : r < NC) (l) : cnt r l ≤ NR ∧ (cnt r l = 0 ∨ l < cChannels r ∧ l < NL) := by
  by_cases h : l < cChannels r
  --> h : l < cChannels r
  · exact ⟨((fact12 hF r hr).2.2 l h).1, .inr ⟨h, h.trans_le (fact12 hF r hr).1⟩⟩
  --> h : ¬l < cChannels r
  · simp [cnt, h]
lemma lnk_spec {r s} (hr : r < NC) (h : lnk r s ≠ 0) : ∃ k, IsLink k ∧ lnk r s = k ∧ r = lr k ∧ s = lsh k := by
  unfold lnk at *; split_ifs at h ⊢ with e
  swap; /-> e : ¬s.2 < cnt r s.1;  h : 0 ≠ 0  ⊢ ∃ k, IsLink k ∧ 0 = k ∧ r = lr k ∧ s = lsh k -/ simp at h
  --> e : s.2 < cnt r s.1;  h : upL r s.1 s.2 ≠ 0
  --> ⊢ ∃ k, IsLink k ∧ upL r s.1 s.2 = k ∧ r = lr k ∧ s = lsh k
  obtain ⟨a, b, c, d⟩ := (((fact12 hF r hr).2.2 s.1 (by have := cnt_le hF hr s.1; omega)).2 s.2 e).resolve_left h
  --> a : upL r s.1 s.2 < NK;  b : lr (upL r s.1 s.2) = r;  c : ll (upL r s.1 s.2) = s.1
  --> d : li (upL r s.1 s.2) = s.2
  exact ⟨_, isLink hF a h, rfl, b.symm, (Prod.ext c d).symm⟩
lemma down_link {c p} (hc : c < NC) (hp : p < cLen c) : IsLink (lFirst c + p) ∧ lc (lFirst c + p) = c ∧ lsh (lFirst c + p) = csh (cAnc p c) := by
  obtain ⟨a, b, e⟩ := (fact12 hF c hc).2.1 p hp
  --> a : 0 < lFirst c + p;  b : lFirst c + p < NK;  e : lc (lFirst c + p) = c
  obtain ⟨-, -, -, d1, d2, -⟩ := (fact11 hF _ b).resolve_left a.ne'
  --> d1 : ll (lFirst c + p) = hl (ch (cAnc (Numerics.lp (lFirst c + p)) (lc (lFirst c + p))))
  --> d2 : li (lFirst c + p) = ci (cAnc (Numerics.lp (lFirst c + p)) (lc (lFirst c + p)))
  exact ⟨isLink hF b a.ne', e, by rw [lsh, d1, d2, Numerics.lp, e, Nat.add_sub_cancel_left, csh]⟩
lemma cms_data {c} (hc : c < NC) : (cms c).card = cNum c ∧ ((cms c).map fun s => if SL ≤ s.1 then (1 : ℝ) else 0).sum = cOut c ∧ ∀ s ∈ cms c, ∃ p < cLen c, csh (cAnc p c) = s := by
  induction c using Nat.strong_induction_on with | _ c ih => ?_
  --> ih : ∀ m < c, m < NC → (cms m).card = cNum m ∧ (Multiset.map (fun s => if SL ≤ s.1 then 1 else 0) (cms m)).sum = ↑(cOut m) ∧ ∀ s ∈ cms m, ∃ p < cLen m, csh (cAnc p m) = s
  by_cases h0 : c = 0
  --> h0 : c = 0
  · simp [h0, cms_zero, (fact10 hF).2.2.2.1, (fact10 hF).2.2.2.2.1]
  --> h0 : ¬c = 0
  have n := node hF hc h0; obtain ⟨a, b, d⟩ := ih _ n.par (n.par.trans hc)
  --> n : Node c;  a : (cms (cpar c)).card = cNum (cpar c)
  --> b : (Multiset.map (fun s => if SL ≤ s.1 then 1 else 0) (cms (cpar c))).sum = ↑(cOut (cpar c))
  --> d : ∀ s ∈ cms (cpar c), ∃ p < cLen (cpar c), csh (cAnc p (cpar c)) = s
  rw [cms_succ n.par, n.num, n.far, n.len]; refine ⟨by simp [a], by simp [b, csh], fun s hs => ?_⟩
  --> s : Shell;  hs : s ∈ cms (cpar c) + Multiset.replicate (hm (ch c)) (csh c)
  --> ⊢ ∃ p < cLen (cpar c) + 1, csh (cAnc p c) = s
  rcases Multiset.mem_add.1 hs with h | h
  --> h : s ∈ cms (cpar c)
  · obtain ⟨p, h1, h2⟩ := d s h; /-> p : ℕ;  h1 : p < cLen (cpar c);  h2 : csh (cAnc p (cpar c)) = s -/ exact ⟨p + 1, by omega, by rwa [cAnc_succ]⟩
  --> h : s ∈ Multiset.replicate (hm (ch c)) (csh c)
  · exact ⟨0, by omega, by rw [cAnc_zero, Multiset.eq_of_mem_replicate h]⟩
lemma mem_link {c s} (hc : c < NC) (h : s ∈ cms c) : ∃ k, IsLink k ∧ c = lc k ∧ s = lsh k := by
  obtain ⟨p, h1, h2⟩ := (cms_data hF hc).2.2 s h; obtain ⟨a, b, d⟩ := down_link hF hc h1; /-> p : ℕ;  h1 : p < cLen c;  h2 : csh (cAnc p c) = s;  a : IsLink (lFirst c + p);  b : lc (lFirst c + p) = c;  d : lsh (lFirst c + p) = csh (cAnc p c) -/ exact ⟨_, a, b.symm, (d.trans h2).symm⟩
lemma bt_link {c r x y s} (hc : c < NC) (hr : r < NC) (hx : x ∈ cI c) (hy : y ∈ cI r) (h : ∀ k, IsLink k → c = lc k → r = lr k → s = lsh k → False) : bt c x s r y = 0 := by
  rw [bt, red, occ_orth ((basis hF hc).occ x hx _) (occ_cons ((basis hF hr).occ y hy _) _ _), zero_div]
  --> ⊢ cms c ≠ s ::ₘ cms r
  intro e; obtain ⟨k, L, rfl, rfl⟩ := mem_link hF hc (s := s) (e ▸ Multiset.mem_cons_self _ _)
  --> k : ℕ;  L : IsLink k;  hc : lc k < NC;  hx : x ∈ cI (lc k)
  --> h : ∀ (k_1 : ℕ), IsLink k_1 → lc k = lc k_1 → r = lr k_1 → lsh k = lsh k_1 → False
  --> e : cms (lc k) = lsh k ::ₘ cms r  ⊢ False
  exact h k L rfl (cms_inj hF hr L.hr (by simpa using e.symm.trans L.ms)) rfl
lemma bt_eq {k} (L : IsLink k) {K a b} (hK : K = ll k + cJ (lc k) ∨ K + cJ (lc k) = ll k) (ha : a < cDim (lc k)) (hb : b < dimT (ct (lr k)) K) :
    bt (lc k) (cJ (lc k), a) (lsh k) (lr k) (K, b) = if ll k = 0 then if a = b then sWave (lKey k) else 0 else betaT (oOff (lo k K) + b * cDim (lc k) + a) := by
  obtain ⟨-, -, c, d, e, -, -, -, -, -, f⟩ := (fact11 hF k L.lt).resolve_left L.pos
  --> c : related (Numerics.lp k) (lc k) (lr k) = 1;  d : ll k = hl (ch (cAnc (Numerics.lp k) (lc k)))
  --> e : li k = ci (cAnc (Numerics.lp k) (lc k))
  --> f : if ll k = 0 then lKey k = ch (cAnc (Numerics.lp k) (lc k)) else matrixOk k (ll k + cJ (lc k)) = 1 ∧ matrixOk k (ll k - cJ (lc k)) = 1
  obtain ⟨-, r1, r2⟩ := link_red hF L.hc L.hr c; rw [csh, ← d, ← e, ← lsh] at r1 r2
  --> r1 : ll k = 0 → ct (lc k) = ct (lr k) ∧ ∀ x ∈ cI (lc k), ∀ (M : ℤ), el (lr k) x M * xx (lsh k) 0 = sWave (ch (cAnc (Numerics.lp k) (lc k))) • el (lc k) x M
  --> r2 : ll k ≠ 0 → ∀ x ∈ cI (lc k), ∀ y ∈ cI (lr k), red (lsh k) x.1 y.1 (el (lc k) x) (el (lr k) y) = beta (Numerics.lp k) (ll k) (ct (lc k)) (ct (lr k)) x.1 y.1 x.2 y.2
  have := JM_pos hF; have := L.hl; have := cJ_lt (lc k)
  --> this✝¹ : NL + 1 < JM;  this✝ : ll k < NL;  this : cJ (lc k) < 2
  have hx : (cJ (lc k), a) ∈ cI (lc k) := mem_shells.2 ⟨by omega, ha⟩
  have hy : (K, b) ∈ cI (lr k) := mem_shells.2 ⟨by omega, hb⟩
  by_cases z : ll k = 0
  --> z : ll k = 0
  · rw [if_pos z] at f ⊢; obtain ⟨t, m⟩ := r1 z; obtain rfl : K = cJ (lc k) := by omega
    --> f : lKey k = ch (cAnc (Numerics.lp k) (lc k));  t : ct (lc k) = ct (lr k)
    --> m : ∀ x ∈ cI (lc k), ∀ (M : ℤ), el (lr k) x M * xx (lsh k) 0 = sWave (ch (cAnc (Numerics.lp k) (lc k))) • el (lc k) x M
    --> ⊢ bt (lc k) (cJ (lc k), a) (lsh k) (lr k) (cJ (lc k), b) = if a = b then sWave (lKey k) else 0
    rw [cI, ← t, ← cI] at hy
    --> hy : (cJ (lc k), b) ∈ cI (lc k)
    have one : ∀ J, cg J 0 J J 0 = 1 := fun J => by
      --> J : ℕ  ⊢ cg J 0 J (↑J) 0 = 1
      have ht : Tri J 0 J := by unfold Tri; /-> ⊢ J ≤ J + 0 ∧ J ≤ 0 + J ∧ 0 ≤ J + J -/ omega
      have h1 := cg_norm ht; have h2 := cg_top ht; simp [wts] at h1 h2; /-> h1 : cg J 0 J (↑J) 0 * cg J 0 J (↑J) 0 = 1;  h2 : 0 < cg J 0 J (↑J) 0 -/ nlinarith
    simp only [bt, red, sub_self, m _ hy, map_smul, (basis hF L.hc).inner hx hy, f]; /-> ⊢ (sWave (ch (cAnc (Numerics.lp k) (lc k))) • if (cJ (lc k), a) = (cJ (lc k), b) then if True ∧ -↑(cJ (lc k)) ≤ ↑(cJ (lc k)) ∧ ↑(cJ (lc k)) ≤ ↑(cJ (lc k)) then 1 else 0 else 0) / cg (cJ (lc k)) (lsh k).1 (cJ (lc k)) (↑(cJ (lc k))) 0 = if a = b then sWave (ch (cAnc (Numerics.lp k) (lc k))) else 0 -/ simp [lsh, z, one]
  --> z : ¬ll k = 0
  · rw [if_neg z] at f ⊢
    --> f : matrixOk k (ll k + cJ (lc k)) = 1 ∧ matrixOk k (ll k - cJ (lc k)) = 1
    --> ⊢ bt (lc k) (cJ (lc k), a) (lsh k) (lr k) (K, b) = betaT (oOff (lo k K) + b * cDim (lc k) + a)
    have ok : matrixOk k K = 1 := by rcases hK with h | h; /-> h : K = ll k + cJ (lc k) -/ exacts [h ▸ f.1, (by omega : ll k - cJ (lc k) = K) ▸ f.2]
    simp only [matrixOk, ite_eq_left_iff, zero_ne_one, imp_false, not_not] at ok
    --> ok : lo k K < NO ∧ lo k K / 32 = ct (lc k) ∧ lo k K / 2 % 16 = Numerics.lp k ∧ ol (lo k K) = ll k ∧ ou (lo k K) = ct (lr k) ∧ oJ (lo k K) = cJ (lc k) ∧ oK (lo k K) = K ∧ oCols (lo k K) = dimT (ct (lr k)) K
    generalize lo k K = o at ok; obtain ⟨o0, o1, o2, o3, o4, o5, o6, o7⟩ := ok
    --> o : ℕ;  o0 : o < NO;  o1 : o / 32 = ct (lc k);  o2 : o / 2 % 16 = Numerics.lp k;  o3 : ol o = ll k
    --> o4 : ou o = ct (lr k);  o5 : oJ o = cJ (lc k);  o6 : oK o = K;  o7 : oCols o = dimT (ct (lr k)) K
    --> ⊢ bt (lc k) (cJ (lc k), a) (lsh k) (lr k) (K, b) = betaT (oOff o + b * cDim (lc k) + a)
    have rows : oRows o = cDim (lc k) := by rw [oRows, o1, o5, cDim]
    have own := fact9 hF o o0 (b * cDim (lc k) + a) (by rw [o7, rows]; /-> ⊢ b * cDim (lc k) + a < dimT (ct (lr k)) K * cDim (lc k) -/ nlinarith)
    --> own : if slotOf (oOff o + (b * cDim (lc k) + a)) = 0 then liveAt o (b * cDim (lc k) + a) = 0 else slotOk o (b * cDim (lc k) + a) (slotKey (slotOf (oOff o + (b * cDim (lc k) + a)))) = 1
    rw [bt, r2 z _ hx _ hy, add_assoc]; symm
    --> ⊢ betaT (oOff o + (b * cDim (lc k) + a)) = beta (Numerics.lp k) (ll k) (ct (lc k)) (ct (lr k)) (cJ (lc k), a).1 (K, b).1 (cJ (lc k), a).2 (K, b).2
    refine Eq.trans (b := beta (o / 2 % 16) (ol o) (o / 32) (ou o) (oJ o) (oK o) ((b * cDim (lc k) + a) % oRows o) ((b * cDim (lc k) + a) / oRows o)) ?_ ?_
    --> ⊢ … = beta (o / 2 % 16) (ol o) (o / 32) (ou o) (oJ o) (oK o) ((b * cDim (lc k) + a) % oRows o) ((b * cDim (lc k) + a) / oRows o)
    · generalize b * cDim (lc k) + a = i at own; split_ifs at own with h
      --> i : ℕ;  h : slotOf (oOff o + i) = 0;  own : liveAt o i = 0
      --> ⊢ betaT (oOff o + i) = beta (o / 2 % 16) (ol o) (o / 32) (ou o) (oJ o) (oK o) (i % oRows o) (i / oRows o)
      · rw [beta_dead own, betaT, h]; /-> ⊢ betaV 0 = 0 -/ simp [betaV]
      --> i : ℕ;  h : ¬slotOf (oOff o + i) = 0;  own : slotOk o i (slotKey (slotOf (oOff o + i))) = 1
      --> ⊢ betaT (oOff o + i) = beta (o / 2 % 16) (ol o) (o / 32) (ou o) (oJ o) (oK o) (i % oRows o) (i / oRows o)
      · simp only [slotOk, ite_eq_left_iff, zero_ne_one, imp_false, not_not] at own; /-> own : slotKey (slotOf (oOff o + i)) / 4294967296 = o ∧ slotKey (slotOf (oOff o + i)) % 4294967296 = i -/ simp only [betaT, betaV, h, if_false, own]
    --> ⊢ beta (o / 2 % 16) (ol o) (o / 32) (ou o) (oJ o) (oK o) ((b * cDim (lc k) + a) % oRows o) ((b * cDim (lc k) + a) / oRows o) = …
    simp only [rows, o1, o2, o3, o4, o5, o6]
    --> ⊢ beta (Numerics.lp k) (ll k) (ct (lc k)) (ct (lr k)) (cJ (lc k)) K ((b * cDim (lc k) + a) % cDim (lc k)) ((b * cDim (lc k) + a) / cDim (lc k)) = beta (Numerics.lp k) (ll k) (ct (lc k)) (ct (lr k)) (cJ (lc k)) K a b
    rw [Nat.mul_add_mod_of_lt ha, add_comm, Nat.add_mul_div_right _ _ (by omega), Nat.div_eq_of_lt ha, zero_add]
lemma link_s {k} (L : IsLink k) (z : ll k = 0) : ct (lr k) = ct (lc k) := by
  obtain ⟨-, -, c, d, -⟩ := (fact11 hF k L.lt).resolve_left L.pos; /-> c : related (Numerics.lp k) (lc k) (lr k) = 1;  d : ll k = hl (ch (cAnc (Numerics.lp k) (lc k))) -/ exact ((link_red hF L.hc L.hr c).2.1 (d ▸ z)).1.symm
lemma sum_spin (c) {J} (hJ : J ≤ NL + 1) (f : ℕ × ℕ → ℝ) (h : ∀ p : ℕ × ℕ, p.1 ≠ J → f p = 0) : ∑ p ∈ cI c, f p = ∑ a ∈ range (dimT (ct c) J), f (J, a) := by
  rw [cI, sum_shells]; /-> ⊢ ∑ l ∈ range JM, ∑ i ∈ range (dimT (ct c) l), f (l, i) = ∑ a ∈ range (dimT (ct c) J), f (J, a) -/ exact sum_eq_single_of_mem J (mem_range.2 (hJ.trans_lt (JM_pos hF))) fun K _ e => sum_eq_zero fun a _ => h _ e
lemma sum_vec {J} (hJ : J < 2) (g) : ∑ ν, spinVec J g ν = ∑ c ∈ range NC, if cJ c = J then ∑ a ∈ range (cDim c), g c a else 0 := by
  refine (sum_ix fun c p => if p.1 = J ∧ cJ c = J then g c p.2 else 0).trans (sum_congr rfl fun c _ => ?_)
  --> c : ℕ;  x✝ : c ∈ range NC
  --> ⊢ (∑ p ∈ cI c, if p.1 = J ∧ cJ c = J then g c p.2 else 0) = if cJ c = J then ∑ a ∈ range (cDim c), g c a else 0
  rw [sum_spin hF c (J := J) (by omega) _ fun p h => by simp [h]]; /-> ⊢ (∑ a ∈ range (dimT (ct c) J), if (J, a).1 = J ∧ cJ c = J then g c (J, a).2 else 0) = … -/ by_cases h : cJ c = J <;> simp [h, cDim]
lemma sum_sides (c) {J l} (hJ : J < 2) (hl : l ≤ NL) (f : ℕ × ℕ → ℝ) : ∑ p ∈ cI c, (if p.1 = l + J ∨ p.1 + J = l then f p else 0) =
    ∑ e ∈ range (J + 1), if e ≤ l then ∑ a ∈ range (dimT (ct c) (l + J - 2 * e)), f (l + J - 2 * e, a) else 0 := by
  rw [sum_congr rfl (g := fun p => ∑ e ∈ range (J + 1), if e ≤ l ∧ p.1 = l + J - 2 * e then f p else 0) fun p _ => by
    --> p : ℕ × ℕ;  x✝ : p ∈ cI c
    --> ⊢ (if p.1 = l + J ∨ p.1 + J = l then f p else 0) = ∑ e ∈ range (J + 1), if e ≤ l ∧ p.1 = l + J - 2 * e then f p else 0
    interval_cases J <;> simp only [sum_range_succ, sum_range_zero] <;> split_ifs <;> first | omega | simp, sum_comm]
  --> ⊢ (∑ y ∈ range (J + 1), ∑ x ∈ cI c, if y ≤ l ∧ x.1 = l + J - 2 * y then f x else 0) = …
  refine sum_congr rfl fun e _ => ?_
  --> e : ℕ;  x✝ : e ∈ range (J + 1)  ⊢ (∑ x ∈ cI c, if e ≤ l ∧ x.1 = l + J - 2 * e then f x else 0) = …
  rw [sum_spin hF c (J := l + J - 2 * e) (by omega) _ fun p h => by simp [h]]; /-> ⊢ (∑ a ∈ range (dimT (ct c) (l + J - 2 * e)), if e ≤ l ∧ (l + J - 2 * e, a).1 = l + J - 2 * e then f (l + J - 2 * e, a) else 0) = … -/ simp

variable {n : ℕ → ℕ} {u : ℕ → ℕ → Wave}
lemma dn_vec {J} (hJ : J < 2) (g) (ρ : Ix) (s) : (web n u).dn (spinVec J g) ρ s = if lnk ρ.c s ≠ 0 ∧ cJ (lc (lnk ρ.c s)) = J then
    ∑ a ∈ range (cDim (lc (lnk ρ.c s))), g (lc (lnk ρ.c s)) a * bt (lc (lnk ρ.c s)) (J, a) s ρ.c ρ.p else 0 := by
  have z : ∀ c ∈ range NC, lnk ρ.c s = 0 ∨ c ≠ lc (lnk ρ.c s) → ∑ p ∈ cI c, (if p.1 = J ∧ cJ c = J then g c p.2 else 0) * bt c p s ρ.c ρ.p = 0 := fun c hc h =>
    sum_eq_zero fun p hp => mul_eq_zero_of_right _ (bt_link hF (mem_range.1 hc) ρ.hc hp ρ.hp fun k L a b d => by rw [b, d, L.up] at h; have := L.pos; /-> c : ℕ;  hc : c ∈ range NC;  p : ℕ × ℕ;  hp : p ∈ cI c;  k : ℕ;  h : k = 0 ∨ c ≠ lc k;  L : IsLink k;  a : c = lc k;  b : ρ.c = lr k;  d : s = lsh k;  this : k ≠ 0  ⊢ False -/ omega)
  refine (sum_ix fun c p => (if p.1 = J ∧ cJ c = J then g c p.2 else 0) * bt c p s ρ.c ρ.p).trans ?_
  --> ⊢ ∑ c ∈ range NC, ∑ p ∈ cI c, (if p.1 = J ∧ cJ c = J then g c p.2 else 0) * bt c p s ρ.c ρ.p = …
  by_cases h : lnk ρ.c s = 0; rw [sum_eq_zero fun c hc => z c hc (.inl h)]; /-> h : lnk ρ.c s = 0  ⊢ 0 = if lnk ρ.c s ≠ 0 ∧ cJ (lc (lnk ρ.c s)) = J then ∑ a ∈ range (cDim (lc (lnk ρ.c s))), g (lc (lnk ρ.c s)) a * bt (lc (lnk ρ.c s)) (J, a) s ρ.c ρ.p else 0 -/ simp [h]
  --> h : ¬lnk ρ.c s = 0
  obtain ⟨k, L, e, -⟩ := lnk_spec hF ρ.hc h; rw [e] at z ⊢
  --> k : ℕ;  z : ∀ c ∈ range NC, k = 0 ∨ c ≠ lc k → …;  L : IsLink k;  e : lnk ρ.c s = k
  --> ⊢ … = if k ≠ 0 ∧ cJ (lc k) = J then ∑ a ∈ range (cDim (lc k)), g (lc k) a * bt (lc k) (J, a) s ρ.c ρ.p else 0
  rw [sum_eq_single_of_mem _ (mem_range.2 L.hc) fun c hc h => z c hc (.inr h), sum_spin hF _ (J := J) (by omega) _ fun p h => by simp [h]]
  --> ⊢ ∑ a ∈ range (dimT (ct (lc k)) J), (if (J, a).1 = J ∧ cJ (lc k) = J then g (lc k) (J, a).2 else 0) * bt (lc k) (J, a) s ρ.c ρ.p = …
  by_cases j : cJ (lc k) = J <;> simp [j, cDim, L.pos]
lemma dn_amp {J} (hJ : J < 2) (ρ : Ix) (s : Shell) (hK : ρ.p.1 = s.1 + J ∨ ρ.p.1 + J = s.1) :
    (web n u).dn (spinVec J amp) ρ s = if (cJ ρ.c + s.1) % 2 = J then downV (lnk ρ.c s) ρ.p.1 ρ.p.2 else 0 := by
  rw [dn_vec hF hJ, downV_eq]
  --> ⊢ (if lnk ρ.c s ≠ 0 ∧ cJ (lc (lnk ρ.c s)) = J then ∑ a ∈ range (cDim (lc (lnk ρ.c s))), amp (lc (lnk ρ.c s)) a * bt (lc (lnk ρ.c s)) (J, a) s ρ.c ρ.p else 0) = if (cJ ρ.c + s.1) % 2 = J then if lnk ρ.c s = 0 then 0 else down0 (lnk ρ.c s) ρ.p.1 ρ.p.2 else 0
  by_cases h : lnk ρ.c s = 0; /-> h : lnk ρ.c s = 0 -/ simp [h]
  --> h : ¬lnk ρ.c s = 0
  have hb := (mem_shells.1 ρ.hp).2
  --> hb : ρ.p.2 < dimT (ct ρ.c) ρ.p.1
  obtain ⟨k, L, e, e1, rfl⟩ := lnk_spec hF ρ.hc h; rw [e]; rw [e1] at hb ⊢
  --> k : ℕ;  hb : ρ.p.2 < dimT (ct (lr k)) ρ.p.1;  L : IsLink k;  e1 : ρ.c = lr k
  --> hK : ρ.p.1 = (lsh k).1 + J ∨ ρ.p.1 + J = (lsh k).1;  h : ¬lnk ρ.c (lsh k) = 0
  --> e : lnk ρ.c (lsh k) = k
  --> ⊢ (if k ≠ 0 ∧ cJ (lc k) = J then ∑ a ∈ range (cDim (lc k)), amp (lc k) a * bt (lc k) (J, a) (lsh k) (lr k) ρ.p else 0) = if (cJ (lr k) + (lsh k).1) % 2 = J then if k = 0 then 0 else down0 k ρ.p.1 ρ.p.2 else 0
  simp only [ne_eq, L.pos, not_false_eq_true, true_and, if_false, show (lsh k).1 = ll k from rfl, ← L.par] at hK ⊢
  --> hK : ρ.p.1 = ll k + J ∨ ρ.p.1 + J = ll k
  --> ⊢ (if cJ (lc k) = J then … else 0) = if cJ (lc k) = J then down0 k ρ.p.1 ρ.p.2 else 0
  refine ite_congr rfl (fun j => ?_) fun _ => rfl
  --> j : cJ (lc k) = J
  --> ⊢ ∑ a ∈ range (cDim (lc k)), amp (lc k) a * bt (lc k) (J, a) (lsh k) (lr k) ρ.p = down0 k ρ.p.1 ρ.p.2
  subst j; rw [sum_congr rfl fun a ha => congrArg _ (bt_eq hF L hK (mem_range.1 ha) hb)]
  --> hJ : cJ (lc k) < 2;  hK : ρ.p.1 = ll k + cJ (lc k) ∨ ρ.p.1 + cJ (lc k) = ll k
  --> ⊢ (∑ a ∈ range (cDim (lc k)), amp (lc k) a * if ll k = 0 then if a = ρ.p.2 then sWave (lKey k) else 0 else betaT (oOff (lo k ρ.p.1) + ρ.p.2 * cDim (lc k) + a)) = down0 k ρ.p.1 ρ.p.2
  by_cases z : ll k = 0
  --> z : ll k = 0
  · rw [link_s hF L z, show ρ.p.1 = cJ (lc k) by omega, ← cDim] at hb; /-> hb : ρ.p.2 < cDim (lc k) -/ simp [z, down0, amp, hb]
  --> z : ¬ll k = 0
  · simp [z, down0, amp, skip_right]
lemma upp_eq (J) (f : ℕ → ℕ × ℕ → Shell → ℝ) (ν : Ix) (X : Ext n u) : (web n u).upp J (fun ρ => f ρ.c ρ.p) ν = if ν.p.1 = J then
    ∑ p ∈ range (cLen ν.c), ∑ y ∈ cI (lr (lFirst ν.c + p)), bt ν.c ν.p (lsh (lFirst ν.c + p)) (lr (lFirst ν.c + p)) y * f (lr (lFirst ν.c + p)) y (lsh (lFirst ν.c + p)) else 0 := by
  refine if_congr Iff.rfl ((sum_ix fun r y => ∑ s ∈ shells (NL + 1) n, bt ν.c ν.p s r y * f r y s).trans ?_) rfl
  --> ⊢ ∑ c ∈ range NC, ∑ p ∈ cI c, ∑ s ∈ shells (NL + 1) n, bt ν.c ν.p s c p * f c p s = …
  rw [sum_congr rfl fun r _ => sum_comm, ← sum_product']; symm
  --> ⊢ … = ∑ x ∈ range NC ×ˢ shells (NL + 1) n, ∑ x_1 ∈ cI x.1, bt ν.c ν.p x.2 x.1 x_1 * f x.1 x_1 x.2
  have D := fun p (hp : p ∈ range (cLen ν.c)) => (down_link hF ν.hc (mem_range.1 hp)).1
  --> D : ∀ p ∈ range (cLen ν.c), IsLink (lFirst ν.c + p)
  refine sum_of_injOn (fun p => (lr (lFirst ν.c + p), lsh (lFirst ν.c + p))) (fun p hp q hq e => ?_) (fun p hp => ?_) (fun z hz h => ?_) fun _ _ => rfl
  --> p : ℕ;  hp : p ∈ ↑(range (cLen ν.c));  q : ℕ;  hq : q ∈ ↑(range (cLen ν.c))
  --> e : (fun p => (lr (lFirst ν.c + p), lsh (lFirst ν.c + p))) p = (fun p => (lr (lFirst ν.c + p), lsh (lFirst ν.c + p))) q
  --> ⊢ p = q
  · have := (D p hp).up; rw [(Prod.mk.inj e).1, (Prod.mk.inj e).2, (D q hq).up] at this; /-> this : lFirst ν.c + q = lFirst ν.c + p -/ omega
  --> p : ℕ;  hp : p ∈ ↑(range (cLen ν.c))
  --> ⊢ (fun p => (lr (lFirst ν.c + p), lsh (lFirst ν.c + p))) p ∈ ↑(range NC ×ˢ shells (NL + 1) n)
  · have L := D p hp; have l := Nat.lt_succ_of_lt L.hl
    --> L : IsLink (lFirst ν.c + p);  l : ll (lFirst ν.c + p) < NL.succ
    exact mem_product.2 ⟨mem_range.2 L.hr, mem_shells.2 ⟨l, L.hi.trans_le (X.le _ l)⟩⟩
  --> z : ℕ × Shell;  hz : z ∈ range NC ×ˢ shells (NL + 1) n
  --> h : z ∉ (fun p => (lr (lFirst ν.c + p), lsh (lFirst ν.c + p))) '' ↑(range (cLen ν.c))
  --> ⊢ ∑ x ∈ cI z.1, bt ν.c ν.p z.2 z.1 x * f z.1 x z.2 = 0
  · refine sum_eq_zero fun y hy => mul_eq_zero_of_left (bt_link hF ν.hc (mem_range.1 (mem_product.1 hz).1) ν.hp hy fun k L a b d => h ?_) _
    --> y : ℕ × ℕ;  hy : y ∈ cI z.1;  k : ℕ;  L : IsLink k;  a : ν.c = lc k;  b : z.1 = lr k;  d : z.2 = lsh k
    --> ⊢ z ∈ (fun p => (lr (lFirst ν.c + p), lsh (lFirst ν.c + p))) '' ↑(range (cLen ν.c))
    obtain ⟨-, -, -, -, -, -, -, -, f1, f2, -⟩ := (fact11 hF k L.lt).resolve_left L.pos
    --> f1 : lFirst (lc k) ≤ k;  f2 : Numerics.lp k < cLen (lc k)
    exact ⟨Numerics.lp k, mem_range.2 (a ▸ f2), by simp only [a, Numerics.lp, Nat.add_sub_cancel' f1, ← b, ← d]⟩

variable (X : Ext n u)
include X
lemma sum_lnk {r} (hr : r < NC) {l} (hl : l < NL + 1) (f : ℕ → ℕ → ℝ) (h : ∀ t, f t 0 = 0) : ∑ t ∈ range (n l), f t (lnk r (l, t)) = ∑ t ∈ range (cnt r l), f t (upL r l t) := by
  rw [← sum_subset (range_mono ((cnt_le hF hr l).1.trans (X.le l hl))) fun t _ e => by rw [lnk, if_neg (mem_range.not.1 e), h]]
  --> ⊢ ∑ x ∈ range (cnt r l), f x (lnk r (l, x)) = ∑ t ∈ range (cnt r l), f t (upL r l t)
  exact sum_congr rfl fun t e => by rw [lnk, if_pos (mem_range.1 e)]
lemma sum_row {r} (hr : r < NC) (l) (F : Shell → ℝ) (f : ℕ → ℕ → ℝ) (h0 : ∀ t, f t 0 = 0) (h1 : ∀ t : Shell, t.1 ≠ l → F t = 0)
    (h2 : ∀ t, (lnk r (l, t) ≠ 0 → u l t = ru l t) → F (l, t) = f t (lnk r (l, t))) : ∑ t ∈ shells (NL + 1) n, F t = ∑ t ∈ range (cnt r l), f t (upL r l t) := by
  have c := cnt_le hF hr l
  --> c : cnt r l ≤ NR ∧ (cnt r l = 0 ∨ l < cChannels r ∧ l < NL)
  by_cases hl : l < NL + 1
  --> hl : l < NL + 1
  · rw [sum_shells, sum_eq_single_of_mem l (mem_range.2 hl) fun k _ e => sum_eq_zero fun _ _ => h1 _ e, ← sum_lnk hF X hr hl f h0]
    --> ⊢ ∑ x ∈ range (n l), F (l, x) = ∑ t ∈ range (n l), f t (lnk r (l, t))
    exact sum_congr rfl fun t _ => h2 t fun e => X.eq l hl t (by simp [lnk] at e; /-> t : ℕ;  x✝ : t ∈ range (n l);  e : t < cnt r l ∧ ¬upL r l t = 0  ⊢ t < NR -/ omega)
  --> hl : ¬l < NL + 1
  · rw [show cnt r l = 0 by omega]; /-> ⊢ ∑ t ∈ shells (NL + 1) n, F t = ∑ t ∈ range 0, f t (upL r l t) -/ exact sum_eq_zero fun t ht => h1 t (by rw [mem_shells] at ht; /-> t : Shell;  ht : t.1 < NL + 1 ∧ t.2 < n t.1  ⊢ t.1 ≠ l -/ omega)
lemma AV_eq (t) : ip 1 (ru 1 t) (gsum 0) = AV t := BD_eq hF (l := 1) (e := 2) (by have := (fact8 hF).2.2.2.1; omega) (by omega) t 0
lemma aa_eq : (web n u).aa (spinVec 0 amp) = spinVec 1 absorb := by
  ext ρ; rw [Web.aa, spinVec, absorb_eq, absorb0]; have := cJ_lt ρ.c
  --> ρ : Ix;  this : cJ ρ.c < 2
  --> ⊢ (∑ s ∈ (web n u).Sh, if (web n u).sp ρ = 1 then zz 1 * (web n u).Av s * (web n u).dn (spinVec 0 amp) ρ s else 0) = if ρ.p.1 = 1 ∧ cJ ρ.c = 1 then if cJ ρ.c = 1 then zz1 * ∑ t ∈ range (cnt ρ.c 1), AV t * downV (upL ρ.c 1 t) 1 ρ.p.2 else 0 else 0
  by_cases h : ρ.p.1 = 1
  swap; /-> h : ¬ρ.p.1 = 1 -/ simp [h]
  --> h : ρ.p.1 = 1
  rw [sum_row hF X ρ.hc 1 _ (fun t k => if cJ ρ.c = 1 then zz1 * (AV t * downV k 1 ρ.p.2) else 0) (by simp [downV_eq]) (fun t e => by simp [avec, e]) fun t e => by
    --> t : ℕ;  e : lnk ρ.c (1, t) ≠ 0 → u 1 t = ru 1 t
    --> ⊢ (if (web n u).sp ρ = 1 then zz 1 * (web n u).Av (1, t) * (web n u).dn (spinVec 0 amp) ρ (1, t) else 0) = if cJ ρ.c = 1 then zz1 * (AV t * downV (lnk ρ.c (1, t)) 1 ρ.p.2) else 0
    rw [dn_amp hF two_pos ρ _ (.inl h)]
    --> ⊢ (if (web n u).sp ρ = 1 then zz 1 * (web n u).Av (1, t) * if (cJ ρ.c + (1, t).1) % 2 = 0 then downV (lnk ρ.c (1, t)) ρ.p.1 ρ.p.2 else 0 else 0) = …
    by_cases z : lnk ρ.c (1, t) = 0; /-> z : lnk ρ.c (1, t) = 0 -/ simp [z, downV_eq]
    --> z : ¬lnk ρ.c (1, t) = 0
    simp [h, avec, e z, AV_eq hF X, zz1, nzz_eq, mul_assoc, show (cJ ρ.c + 1) % 2 = 0 ↔ cJ ρ.c = 1 by omega]]
  --> ⊢ (∑ t ∈ range (cnt ρ.c 1), if cJ ρ.c = 1 then zz1 * (AV t * downV (upL ρ.c 1 t) 1 ρ.p.2) else 0) = …
  simp +contextual [h, mul_sum]
lemma yy_eq : (web n u).yy (spinVec 0 amp) = spinVec 0 absorb2 := by
  ext ρ; rw [Web.yy, spinVec, aa_eq hF X]; have := cJ_lt ρ.c
  --> ρ : Ix;  this : cJ ρ.c < 2
  --> ⊢ (∑ s ∈ (web n u).Sh, if (web n u).sp ρ = 0 then 3 * (web n u).Av s * (web n u).dn (spinVec 1 absorb) ρ s else 0) = if ρ.p.1 = 0 ∧ cJ ρ.c = 0 then absorb2 ρ.c ρ.p.2 else 0
  by_cases h : ρ.p.1 = 0
  swap; /-> h : ¬ρ.p.1 = 0 -/ simp [h]
  --> h : ρ.p.1 = 0
  rw [sum_row hF X ρ.hc 1 _ (fun t k => if cJ ρ.c = 0 then 3 * (AV t * if k = 0 then 0 else ∑ a ∈ range (cDim (lc k)), absorb (lc k) a * betaT (oOff (lo k 0) + ρ.p.2 * cDim (lc k) + a)) else 0)
    (by simp) (fun t e => by simp [avec, e]) fun t e => ?_]
  --> ⊢ (∑ t ∈ range (cnt ρ.c 1), if cJ ρ.c = 0 then 3 * (AV t * if upL ρ.c 1 t = 0 then 0 else ∑ a ∈ range (cDim (lc (upL ρ.c 1 t))), absorb (lc (upL ρ.c 1 t)) a * betaT (oOff (lo (upL ρ.c 1 t) 0) + ρ.p.2 * cDim (lc (upL ρ.c 1 t)) + a)) else 0) = …
  · by_cases j : cJ ρ.c = 0 <;> simp only [j, h, absorb2, and_self, and_false, if_true, if_false, sum_const_zero, ← mul_sum]
  --> t : ℕ;  e : lnk ρ.c (1, t) ≠ 0 → u 1 t = ru 1 t
  --> ⊢ (if (web n u).sp ρ = 0 then 3 * (web n u).Av (1, t) * (web n u).dn (spinVec 1 absorb) ρ (1, t) else 0) = if cJ ρ.c = 0 then 3 * (AV t * if lnk ρ.c (1, t) = 0 then 0 else ∑ a ∈ range (cDim (lc (lnk ρ.c (1, t)))), absorb (lc (lnk ρ.c (1, t))) a * betaT (oOff (lo (lnk ρ.c (1, t)) 0) + ρ.p.2 * cDim (lc (lnk ρ.c (1, t))) + a)) else 0
  rw [dn_vec hF one_lt_two]
  --> ⊢ (if (web n u).sp ρ = 0 then 3 * (web n u).Av (1, t) * if lnk ρ.c (1, t) ≠ 0 ∧ cJ (lc (lnk ρ.c (1, t))) = 1 then ∑ a ∈ range (cDim (lc (lnk ρ.c (1, t)))), absorb (lc (lnk ρ.c (1, t))) a * bt (lc (lnk ρ.c (1, t))) (1, a) (1, t) ρ.c ρ.p else 0 else 0) = …
  by_cases z : lnk ρ.c (1, t) = 0; simp [z]
  --> z : ¬lnk ρ.c (1, t) = 0
  have hb := (mem_shells.1 ρ.hp).2; have e := e z
  --> hb : ρ.p.2 < dimT (ct ρ.c) ρ.p.1;  e : u 1 t = ru 1 t
  obtain ⟨k, L, e0, e1, e2⟩ := lnk_spec hF ρ.hc z; have l : 1 = ll k := congrArg Prod.fst e2; have p := L.par
  --> k : ℕ;  L : IsLink k;  e0 : lnk ρ.c (1, t) = k;  e1 : ρ.c = lr k;  e2 : (1, t) = lsh k
  --> p : cJ (lc k) = (cJ (lr k) + ll k) % 2
  rw [e0]; rw [e1] at hb this ⊢
  --> this : cJ (lr k) < 2;  hb : ρ.p.2 < dimT (ct (lr k)) ρ.p.1
  --> ⊢ (if (web n u).sp ρ = 0 then 3 * (web n u).Av (1, t) * if k ≠ 0 ∧ cJ (lc k) = 1 then ∑ a ∈ range (cDim (lc k)), absorb (lc k) a * bt (lc k) (1, a) (1, t) (lr k) ρ.p else 0 else 0) = if cJ (lr k) = 0 then 3 * (AV t * if k = 0 then 0 else ∑ a ∈ range (cDim (lc k)), absorb (lc k) a * betaT (oOff (lo k 0) + ρ.p.2 * cDim (lc k) + a)) else 0
  by_cases j : cJ (lr k) = 0
  swap; /-> j : ¬cJ (lr k) = 0 -/ simp [j, show cJ (lc k) ≠ 1 by omega]
  --> j : cJ (lr k) = 0
  have j' : cJ (lc k) = 1 := by omega
  have := fun a (ha : a ∈ range (cDim (lc k))) => bt_eq hF L (by omega) (mem_range.1 ha) hb
  --> this : ∀ a ∈ range (cDim (lc k)), bt (lc k) (cJ (lc k), a) (lsh k) (lr k) (ρ.p.1, ρ.p.2) = if ll k = 0 then if a = ρ.p.2 then sWave (lKey k) else 0 else betaT (oOff (lo k ρ.p.1) + ρ.p.2 * cDim (lc k) + a)
  rw [j', ← e2, Prod.mk.eta] at this; simp +contextual only [this]; /-> this : ∀ a ∈ range (cDim (lc k)), bt (lc k) (1, a) (1, t) (lr k) ρ.p = …  ⊢ (if ρ.p.1 = 0 then 3 * avec u (1, t) * if k ≠ 0 ∧ cJ (lc k) = 1 then ∑ x ∈ range (cDim (lc k)), absorb (lc k) x * if ll k = 0 then if x = ρ.p.2 then sWave (lKey k) else 0 else betaT (oOff (lo k 0) + ρ.p.2 * cDim (lc k) + x) else 0 else 0) = … -/ simp [h, j, j', ← l, L.pos, avec, e, AV_eq hF X, mul_assoc]
lemma part_eq {J} (hJ : J < 2) (ρ : Ix) (s : Shell) (l) (z : ℝ) (hK : ρ.p.1 = l + J ∨ ρ.p.1 + J = l) :
    ∑ t ∈ shells (NL + 1) n, (if t.1 = l then z * dmat u s t * (web n u).dn (spinVec J amp) ρ t else 0) =
    if (cJ ρ.c + l) % 2 = J then ∑ t ∈ range (cnt ρ.c l), downV (upL ρ.c l t) ρ.p.1 ρ.p.2 * (z * ip s.1 (u s.1 s.2) (kop s.1 l (ru l t))) else 0 := by
  rw [sum_row hF X ρ.hc l _ (fun t k => if (cJ ρ.c + l) % 2 = J then downV k ρ.p.1 ρ.p.2 * (z * ip s.1 (u s.1 s.2) (kop s.1 l (ru l t))) else 0) (by simp [downV_eq]) (fun t e => if_neg e) fun t e => by
    --> t : ℕ;  e : lnk ρ.c (l, t) ≠ 0 → u l t = ru l t
    --> ⊢ (if (l, t).1 = l then z * dmat u s (l, t) * (web n u).dn (spinVec J amp) ρ (l, t) else 0) = if (cJ ρ.c + l) % 2 = J then downV (lnk ρ.c (l, t)) ρ.p.1 ρ.p.2 * … else 0
    rw [dn_amp hF hJ ρ _ hK]
    --> ⊢ (if (l, t).1 = l then z * dmat u s (l, t) * if (cJ ρ.c + (l, t).1) % 2 = J then downV (lnk ρ.c (l, t)) ρ.p.1 ρ.p.2 else 0 else 0) = …
    by_cases z : lnk ρ.c (l, t) = 0; /-> z : lnk ρ.c (l, t) = 0  ⊢ (if (l, t).1 = l then z✝ * dmat u s (l, t) * … else 0) = if (cJ ρ.c + l) % 2 = J then downV (lnk ρ.c (l, t)) ρ.p.1 ρ.p.2 * (z✝ * …) else 0 -/ simp [z, downV_eq]
    --> z : ¬lnk ρ.c (l, t) = 0
    --> ⊢ (if (l, t).1 = l then z✝ * dmat u s (l, t) * … else 0) = if (cJ ρ.c + l) % 2 = J then downV (lnk ρ.c (l, t)) ρ.p.1 ρ.p.2 * (z✝ * …) else 0
    simp [dmat, e z, mul_comm]]
  --> ⊢ (∑ t ∈ range (cnt ρ.c l), if (cJ ρ.c + l) % 2 = J then … else 0) = if (cJ ρ.c + l) % 2 = J then ∑ t ∈ range (cnt ρ.c l), downV (upL ρ.c l t) ρ.p.1 ρ.p.2 * (z * ((ip s.1) (u s.1 s.2)) ((kop s.1 l) (ru l t))) else 0
  simp
lemma Y1_eq : (web n u).Y1 (spinVec 0 amp) = fun ρ => YY u 1 ρ.c ρ.p := by
  ext ρ ⟨l, i⟩; refine (part_eq hF X two_pos ρ (l, i) ρ.p.1 _ (.inl rfl)).trans ?_
  --> ρ : Ix;  l i : ℕ
  --> ⊢ (if (cJ ρ.c + ρ.p.1) % 2 = 0 then ∑ t ∈ range (cnt ρ.c ρ.p.1), downV (upL ρ.c ρ.p.1 t) ρ.p.1 ρ.p.2 * (k1 ((web n u).sp ρ) (l, i).1 * ((ip (l, i).1) (u (l, i).1 (l, i).2)) ((kop (l, i).1 ρ.p.1) (ru ρ.p.1 t))) else 0) = YY u 1 ρ.c ρ.p (l, i)
  simp only [YY]; generalize ρ.p.1 = K
  --> K : ℕ
  --> ⊢ (if (cJ ρ.c + K) % 2 = 0 then ∑ x ∈ range (cnt ρ.c K), downV (upL ρ.c K x) K ρ.p.2 * (k1 K l * ((ip l) (u l i)) ((kop l K) (ru K x))) else 0) = if (cJ ρ.c + K) % 2 = 0 ∧ (K = l + 1 ∨ K + 1 = l) then Fl u 1 ρ.c K ρ.p.2 l i else 0
  by_cases p : (cJ ρ.c + K) % 2 = 0
  swap; /-> p : ¬(cJ ρ.c + K) % 2 = 0 -/ simp [p]
  --> p : (cJ ρ.c + K) % 2 = 0
  simp only [p, true_and, if_true]; split_ifs with h
  --> h : K = l + 1 ∨ K + 1 = l  ⊢ … = Fl u 1 ρ.c K ρ.p.2 l i
  · rcases h with rfl | rfl
    --> p : (cJ ρ.c + (l + 1)) % 2 = 0
    --> ⊢ ∑ x ∈ range (cnt ρ.c (l + 1)), downV (upL ρ.c (l + 1) x) (l + 1) ρ.p.2 * (k1 (l + 1) l * ((ip l) (u l i)) ((kop l (l + 1)) (ru (l + 1) x))) = Fl u 1 ρ.c (l + 1) ρ.p.2 l i
    · simp [Fl, sum_range_succ, srcN, srcV, srcD, srcT, scale, share, bf, nk1_eq, show l - 1 ≠ l + 1 by omega]
    --> ⊢ ∑ x ∈ range (cnt ρ.c K), downV (upL ρ.c K x) K ρ.p.2 * (k1 K (K + 1) * ((ip (K + 1)) (u (K + 1) i)) ((kop (K + 1) K) (ru K x))) = Fl u 1 ρ.c K ρ.p.2 (K + 1) i
    · simp [Fl, sum_range_succ, srcN, srcV, srcD, srcT, scale, share, bf, nk1_eq, show K + 1 + 1 ≠ K by omega]
  --> h : ¬(K = l + 1 ∨ K + 1 = l)
  --> ⊢ ∑ x ∈ range (cnt ρ.c K), downV (upL ρ.c K x) K ρ.p.2 * (k1 K l * ((ip l) (u l i)) ((kop l K) (ru K x))) = 0
  · simp [kop, show l ≠ K + 1 by omega, show K ≠ l + 1 by omega]
lemma Yg_eq (s : Shell) (ν : Ix) : (web n u).upp 1 ((web n u).Yg (spinVec 0 amp) s) ν =
    spinVec 1 (fun c a => ∑ p ∈ range (cLen c), emit (lFirst c + p) a * share s.2 2 (li (lFirst c + p) + 1)) ν := by
  refine (upp_eq hF 1 (fun r y t => theta s t * avec u t * if y.1 = 0 ∧ cJ r = 0 then amp r y.2 else 0) ν X).trans ?_
  --> ⊢ (if ν.p.1 = 1 then ∑ p ∈ range (cLen ν.c), ∑ y ∈ cI (lr (lFirst ν.c + p)), bt ν.c ν.p (lsh (lFirst ν.c + p)) (lr (lFirst ν.c + p)) y * (theta s (lsh (lFirst ν.c + p)) * avec u (lsh (lFirst ν.c + p)) * if y.1 = 0 ∧ cJ (lr (lFirst ν.c + p)) = 0 then amp (lr (lFirst ν.c + p)) y.2 else 0) else 0) = …
  rw [spinVec, ite_and]; refine ite_congr rfl (fun h => ?_) fun _ => rfl
  --> h : ν.p.1 = 1
  --> ⊢ … = if cJ ν.c = 1 then ∑ p ∈ range (cLen ν.c), emit (lFirst ν.c + p) ν.p.2 * share s.2 2 (li (lFirst ν.c + p) + 1) else 0
  rw [ite_sum_zero]; refine sum_congr rfl fun p hp => ?_
  --> p : ℕ;  hp : p ∈ range (cLen ν.c)  ⊢ … = if cJ ν.c = 1 then … else 0
  obtain ⟨L, e, -⟩ := down_link hF ν.hc (mem_range.1 hp); generalize lFirst ν.c + p = k at L e
  --> k : ℕ;  L : IsLink k;  e : lc k = ν.c
  --> ⊢ ∑ y ∈ cI (lr k), bt ν.c ν.p (lsh k) (lr k) y * (theta s (lsh k) * avec u (lsh k) * if y.1 = 0 ∧ cJ (lr k) = 0 then amp (lr k) y.2 else 0) = if cJ ν.c = 1 then emit k ν.p.2 * share s.2 2 (li k + 1) else 0
  have ha := (mem_shells.1 ν.hp).2; rw [← e] at ha ⊢; have p := L.par; have := cJ_lt (lr k); rw [emit_eq]
  --> hp : p✝ ∈ range (cLen ν.c);  ha : ν.p.2 < dimT (ct (lc k)) ν.p.1
  --> p : cJ (lc k) = (cJ (lr k) + ll k) % 2;  this : cJ (lr k) < 2
  --> ⊢ ∑ y ∈ cI (lr k), bt (lc k) ν.p (lsh k) (lr k) y * … = if cJ (lc k) = 1 then (if ll k ≠ 1 then 0 else emit0 k ν.p.2) * share s.2 2 (li k + 1) else 0
  by_cases l : ll k = 1
  swap; /-> l : ¬ll k = 1 -/ simp [avec, lsh, l]
  --> l : ll k = 1
  by_cases j : cJ (lc k) = 1
  swap; /-> j : ¬cJ (lc k) = 1 -/ simp [j, show cJ (lr k) ≠ 0 by omega]
  --> j : cJ (lc k) = 1
  rw [sum_spin hF _ (J := 0) (by omega) _ fun p h => by simp [h], if_pos j, if_neg (not_not.2 l), emit0, mul_sum, sum_mul]; refine sum_congr rfl fun b hb => ?_
  --> b : ℕ;  hb : b ∈ range (dimT (ct (lr k)) 0)
  --> ⊢ bt (lc k) ν.p (lsh k) (lr k) (0, b) * (theta s (lsh k) * avec u (lsh k) * if (0, b).1 = 0 ∧ cJ (lr k) = 0 then amp (lr k) (0, b).2 else 0) = AV (li k) * (betaT (oOff (lo k 0) + b * cDim (lc k) + ν.p.2) * amp (lr k) b) * share s.2 2 (li k + 1)
  rw [show ν.p = (cJ (lc k), ν.p.2) from Prod.ext (by omega) rfl, bt_eq hF L (by omega) (by rwa [cDim, j, ← h]) (mem_range.1 hb),
    show theta s (lsh k) = share s.2 2 (li k + 1) by have := L.hi; have : (lsh k).2 = li k := rfl; simp only [theta, share]; /-> ⊢ (if min (lsh k).2 NR < min s.2 NR then 1 else if min (lsh k).2 NR = min s.2 NR then 1 / 2 else 0) = if 2 < 2 ∨ li k + 1 ≤ s.2 then 1 else if li k + 1 = s.2 + 1 then 1 / 2 else 0 -/ split_ifs <;> first | rfl | omega]
  --> ⊢ (if ll k = 0 then if ν.p.2 = b then sWave (lKey k) else 0 else …) * (share s.2 2 (li k + 1) * avec u (lsh k) * if (0, b).1 = 0 ∧ cJ (lr k) = 0 then amp (lr k) (0, b).2 else 0) = AV (li k) * (betaT (oOff (lo k 0) + b * cDim (lc k) + (cJ (lc k), ν.p.2).2) * amp (lr k) b) * share s.2 2 (li k + 1)
  simp [l, avec, lsh, X.eq 1 (by have := L.hl; omega) _ L.hi, AV_eq hF X, show cJ (lr k) = 0 by omega]; /-> ⊢ … * (share s.2 2 (li k + 1) * AV (li k) * amp (lr k) b) = AV (li k) * (betaT (oOff (lo k 0) + b * cDim (lc k) + ν.p.2) * amp (lr k) b) * share s.2 2 (li k + 1) -/ ring
lemma Y0_eq : (web n u).Y0 (spinVec 0 amp) (spinVec 1 amp) = fun ρ => YY u 0 ρ.c ρ.p := by
  ext ρ ⟨l, i⟩; simp only [Web.Y0, Web.tau, Yg_eq hF X, aa_eq hF X, YY, Web.Yp]; have := cJ_lt ρ.c
  --> ρ : Ix;  l i : ℕ;  this : cJ ρ.c < 2
  --> ⊢ (∑ x ∈ shells (NL + 1) n, if l = ρ.p.1 then k0 ρ.p.1 x.1 / 2 * dmat u (l, i) x * (web n u).dn (spinVec 1 amp) ρ x else 0) + avec u (l, i) / zz 1 * (spinVec 1 amp ρ - spinVec 1 absorb ρ + spinVec 1 (fun c a => ∑ x ∈ range (cLen c), emit (lFirst c + x) a * share i 2 (li (lFirst c + x) + 1)) ρ) = if (cJ ρ.c + ρ.p.1) % 2 = 0 ∧ (ρ.p.1 = l + 0 ∨ ρ.p.1 + 0 = l) then Fl u 0 ρ.c ρ.p.1 ρ.p.2 l i else 0
  by_cases h : l = ρ.p.1
  swap
  --> h : ¬l = ρ.p.1
  · by_cases e : l = 1
    --> e : l = 1
    · subst e; /-> h : ¬1 = ρ.p.1  ⊢ (∑ x ∈ shells (NL + 1) n, if 1 = ρ.p.1 then k0 ρ.p.1 x.1 / 2 * dmat u (1, i) x * (web n u).dn (spinVec 1 amp) ρ x else 0) + avec u (1, i) / zz 1 * … = if (cJ ρ.c + ρ.p.1) % 2 = 0 ∧ (ρ.p.1 = 1 + 0 ∨ ρ.p.1 + 0 = 1) then Fl u 0 ρ.c ρ.p.1 ρ.p.2 1 i else 0 -/ simp [h, Ne.symm h, spinVec]
    --> e : ¬l = 1
    · simp [h, Ne.symm h, avec, e]
  --> h : l = ρ.p.1
  rw [sum_congr rfl (g := fun t => (if t.1 = l + 1 then k0 l (l + 1) / 2 * dmat u (l, i) t * (web n u).dn (spinVec 1 amp) ρ t else 0) +
      if l = 0 then 0 else if t.1 = l - 1 then k0 l (l - 1) / 2 * dmat u (l, i) t * (web n u).dn (spinVec 1 amp) ρ t else 0) fun t _ => by
    --> t : Shell;  x✝ : t ∈ shells (NL + 1) n
    --> ⊢ (if l = ρ.p.1 then k0 ρ.p.1 t.1 / 2 * dmat u (l, i) t * (web n u).dn (spinVec 1 amp) ρ t else 0) = (if t.1 = l + 1 then k0 l (l + 1) / 2 * dmat u (l, i) t * (web n u).dn (spinVec 1 amp) ρ t else 0) + if l = 0 then 0 else if t.1 = l - 1 then k0 l (l - 1) / 2 * dmat u (l, i) t * (web n u).dn (spinVec 1 amp) ρ t else 0
    simp only [← h, if_true]
    --> ⊢ k0 l t.1 / 2 * dmat u (l, i) t * (web n u).dn (spinVec 1 amp) ρ t = …
    by_cases a : t.1 = l + 1; /-> a : t.1 = l + 1 -/ simp [a, show l + 1 ≠ l - 1 by omega]
    --> a : ¬t.1 = l + 1
    by_cases b : l = t.1 + 1; /-> b : l = t.1 + 1 -/ simp [b, show t.1 ≠ t.1 + 1 + 1 by omega]
    --> b : ¬l = t.1 + 1
    simp [dmat, kop, a, b], sum_add_distrib, part_eq hF X one_lt_two ρ _ _ _ (by omega)]
  --> ⊢ ((if (cJ ρ.c + (l + 1)) % 2 = 1 then ∑ t ∈ range (cnt ρ.c (l + 1)), downV (upL ρ.c (l + 1) t) ρ.p.1 ρ.p.2 * (k0 l (l + 1) / 2 * ((ip (l, i).1) (u (l, i).1 (l, i).2)) ((kop (l, i).1 (l + 1)) (ru (l + 1) t))) else 0) + ∑ x ∈ shells (NL + 1) n, if l = 0 then 0 else if x.1 = l - 1 then k0 l (l - 1) / 2 * dmat u (l, i) x * (web n u).dn (spinVec 1 amp) ρ x else 0) + … = …
  obtain _ | l := l
  --> h : 0 = ρ.p.1  ⊢ (long)
  · simp [← h, avec, Fl, sum_range_succ, srcN, srcV, srcD, srcT, scale, share, bf, nk0_eq, show (cJ ρ.c + 1) % 2 = 1 ↔ cJ ρ.c % 2 = 0 by omega]
  --> h : l + 1 = ρ.p.1  ⊢ (long)
  simp only [Nat.succ_ne_zero, if_false]; rw [part_eq hF X one_lt_two ρ _ _ _ (by omega)]; simp only [← h, spinVec]
  by_cases p : (cJ ρ.c + (l + 1)) % 2 = 0
  swap; (repeat rw [if_neg (by omega)]); /-> p : ¬(cJ ρ.c + (l + 1)) % 2 = 0  ⊢ 0 + 0 + avec u (l + 1, i) / zz 1 * (0 - 0 + 0) = 0 -/ simp
  --> p : (cJ ρ.c + (l + 1)) % 2 = 0  ⊢ (long)
  rw [if_pos (by omega), if_pos (by omega), if_pos (And.intro p (by simp)), Fl]; simp only [sum_range_succ _ 2, sum_range_succ _ 1, sum_range_one]; congr 1
  · rw [add_comm]; simp [srcN, srcV, srcD, srcT, scale, share, bf, nk0_eq]
  --> ⊢ avec u (l + 1, i) / zz 1 * (((if l + 1 = 1 ∧ cJ ρ.c = 1 then amp ρ.c ρ.p.2 else 0) - if l + 1 = 1 ∧ cJ ρ.c = 1 then absorb ρ.c ρ.p.2 else 0) + if l + 1 = 1 ∧ cJ ρ.c = 1 then ∑ x ∈ range (cLen ρ.c), emit (lFirst ρ.c + x) ρ.p.2 * share i 2 (li (lFirst ρ.c + x) + 1) else 0) = ∑ t ∈ range (srcN 0 ρ.c (l + 1) (l + 1) 2), srcV ρ.c (l + 1) ρ.p.2 (l + 1) 2 t * srcD u 0 (l + 1) i 2 (srcT ρ.c 2 t)
  by_cases e : l = 0
  swap; /-> e : ¬l = 0 -/ simp [avec, e, srcN]
  --> e : l = 0
  subst e; simp [avec, srcN, sum_range_succ', srcV, srcD, srcT, scale, bf, nzz_eq, show cJ ρ.c = 1 by omega, show share i 2 0 = 1 by simp [share]]
  --> h : 0 + 1 = ρ.p.1;  p : (cJ ρ.c + (0 + 1)) % 2 = 0
  --> ⊢ ((ip 1) (u 1 i)) (gsum 0) / zz 1 * (amp ρ.c ρ.p.2 - absorb ρ.c ρ.p.2 + …) = ∑ x ∈ range (cLen ρ.c), emit (lFirst ρ.c + x) ρ.p.2 * ((zz 1)⁻¹ * (share i 2 (li (lFirst ρ.c + x) + 1) * ((ip 1) (u 1 i)) (gsum 0))) + (amp ρ.c ρ.p.2 - absorb ρ.c ρ.p.2) * ((zz 1)⁻¹ * ((ip 1) (u 1 i)) (gsum 0))
  rw [mul_add, add_comm, mul_sum]; congr 1; /-> ⊢ ∑ i_1 ∈ range (cLen ρ.c), ((ip 1) (u 1 i)) (gsum 0) / zz 1 * (emit (lFirst ρ.c + i_1) ρ.p.2 * share i 2 (li (lFirst ρ.c + i_1) + 1)) = … -/ exact sum_congr rfl fun _ _ => by ring
  --> ⊢ ((ip 1) (u 1 i)) (gsum 0) / zz 1 * (amp ρ.c ρ.p.2 - absorb ρ.c ρ.p.2) = …
  ring
lemma srcT_lt {J r K l e t} (hr : r < NC) (ht : t ∈ range (srcN J r K l e)) : srcT r e t < NR + e / 2 := by
  have := (cnt_le hF hr (l + 2 * e - 1)).1; have := fun h => (down_link hF hr (p := t - 1) h).1.hi
  --> this✝ : cnt r (l + 2 * e - 1) ≤ NR;  this : t - 1 < cLen r → li (lFirst r + (t - 1)) < NR
  rw [mem_range] at ht; unfold srcN at ht; unfold srcT; /-> ht : t < if e = 2 then if J = 0 ∧ l = 1 then cLen r + 1 else 0 else if l + e ≠ 0 ∧ (J = 0 ∨ l + 2 * e - 1 = K) then cnt r (l + 2 * e - 1) else 0  ⊢ (if e = 2 ∧ t ≠ 0 then li (lFirst r + (t - 1)) + 1 else t) < NR + e / 2 -/ split_ifs at ht ⊢ <;> omega
lemma flux_eq {r l i} (hr : r < NC) (hl : l < NL + 1) (hi : i < NR) (J K b) : Fl u J r K b l i = flux J r K b l i :=
  sum_congr rfl fun e he => sum_congr rfl fun t ht => by rw [srcD, DS, if_pos (srcT_lt hF X hr ht), X.eq l hl i hi, BD_eq hF hl (mem_range.1 he)]
lemma img_eq {J} (hJ : J < 2) (ν) : (web n u).upp J (fun ρ => YY u J ρ.c ρ.p) ν = spinVec J img ν := by
  rw [upp_eq hF J _ ν X, spinVec, ite_and]; refine ite_congr rfl (fun h => ?_) fun _ => rfl
  --> h : ν.p.1 = J
  --> ⊢ ∑ p ∈ range (cLen ν.c), ∑ y ∈ cI (lr (lFirst ν.c + p)), bt ν.c ν.p (lsh (lFirst ν.c + p)) (lr (lFirst ν.c + p)) y * YY u J (lr (lFirst ν.c + p)) y (lsh (lFirst ν.c + p)) = if cJ ν.c = J then img ν.c ν.p.2 else 0
  rw [img, ite_sum_zero]; refine sum_congr rfl fun p hp => ?_
  --> p : ℕ;  hp : p ∈ range (cLen ν.c)  ⊢ (long)
  obtain ⟨L, e, -⟩ := down_link hF ν.hc (mem_range.1 hp); generalize lFirst ν.c + p = k at L e
  --> k : ℕ;  L : IsLink k;  e : lc k = ν.c  ⊢ (long)
  have ha := (mem_shells.1 ν.hp).2; rw [← e] at ha ⊢; have p := L.par
  --> hp : p✝ ∈ range (cLen ν.c);  ha : ν.p.2 < dimT (ct (lc k)) ν.p.1
  --> p : cJ (lc k) = (cJ (lr k) + ll k) % 2  ⊢ (long)
  by_cases j : cJ (lc k) = J
  swap; rw [if_neg j]; /-> j : ¬cJ (lc k) = J  ⊢ ∑ y ∈ cI (lr k), bt (lc k) ν.p (lsh k) (lr k) y * YY u J (lr k) y (lsh k) = 0 -/ exact sum_eq_zero fun y _ => mul_eq_zero_of_right _ (if_neg (by simp only [lsh]; /-> y : ℕ × ℕ;  x✝ : y ∈ cI (lr k)  ⊢ ¬((cJ (lr k) + y.1) % 2 = 0 ∧ (y.1 = ll k + J ∨ y.1 + J = ll k)) -/ omega))
  --> j : cJ (lc k) = J  ⊢ (long)
  subst j; generalize ν.p = x at h ha; obtain ⟨_, a⟩ := x; dsimp only at h ha ⊢; subst h
  --> hJ : cJ (lc k) < 2;  a : ℕ;  ha : a < dimT (ct (lc k)) (cJ (lc k))  ⊢ (long)
  rw [if_pos rfl, sum_congr rfl (g := fun y => if y.1 = ll k + cJ (lc k) ∨ y.1 + cJ (lc k) = ll k then
      (if ll k = 0 then if a = y.2 then sWave (lKey k) else 0 else betaT (oOff (lo k y.1) + y.2 * cDim (lc k) + a)) * flux (cJ (lc k)) (lr k) y.1 y.2 (ll k) (li k) else 0) fun y hy => by
    --> y : ℕ × ℕ;  hy : y ∈ cI (lr k)
    --> ⊢ bt (lc k) (cJ (lc k), a) (lsh k) (lr k) y * YY u (cJ (lc k)) (lr k) y (lsh k) = if y.1 = ll k + cJ (lc k) ∨ y.1 + cJ (lc k) = ll k then (if ll k = 0 then if a = y.2 then sWave (lKey k) else 0 else betaT (oOff (lo k y.1) + y.2 * cDim (lc k) + a)) * flux (cJ (lc k)) (lr k) y.1 y.2 (ll k) (li k) else 0
    by_cases g : y.1 = ll k + cJ (lc k) ∨ y.1 + cJ (lc k) = ll k
    --> g : y.1 = ll k + cJ (lc k) ∨ y.1 + cJ (lc k) = ll k
    · rw [if_pos g, YY, if_pos ⟨by omega, g⟩, ← bt_eq hF L g ha (mem_shells.1 hy).2, ← flux_eq hF X L.hr (Nat.lt_succ_of_lt L.hl) L.hi]; /-> ⊢ … * Fl u (cJ (lc k)) (lr k) y.1 y.2 (lsh k).1 (lsh k).2 = bt (lc k) (cJ (lc k), a) (lsh k) (lr k) (y.1, y.2) * Fl u (cJ (lc k)) (lr k) y.1 y.2 (ll k) (li k) -/ rfl
    --> g : ¬(y.1 = ll k + cJ (lc k) ∨ y.1 + cJ (lc k) = ll k)
    · rw [if_neg g, YY, if_neg fun h => g h.2, mul_zero], sum_sides hF _ hJ L.hl.le]
  by_cases z : ll k = 0
  --> z : ll k = 0  ⊢ (long)
  · simp [z, cols]
  --> z : ¬ll k = 0  ⊢ (long)
  · simp only [z, if_false]; refine sum_congr rfl fun e _ => ?_
    --> e : ℕ;  x✝ : e ∈ range (cJ (lc k) + 1)  ⊢ (long)
    unfold cols; split_ifs; /-> h✝ : e ≤ ll k  ⊢ (long) -/ exact sum_congr rfl fun b hb => by rw [if_pos (mem_range.1 hb)]
    --> h✝ : ¬e ≤ ll k
    --> ⊢ 0 = ∑ x ∈ range 0, betaT (oOff (lo k (ll k + cJ (lc k) - 2 * e)) + x * cDim (lc k) + a) * if x < 0 then flux (cJ (lc k)) (lr k) (ll k + cJ (lc k) - 2 * e) x (ll k) (li k) else 0
    simp
lemma sum_outer {l} (hl : l < NL + 1) (f g : ℕ → ℝ) (h : ∀ i, NR ≤ i → f i = g i) : ∑ i ∈ range (n l), f i = ∑ i ∈ range (n l), g i + ∑ i ∈ range NR, (f i - g i) := by
  rw [sum_subset (range_mono (X.le l hl)) fun i _ e => sub_eq_zero.2 (h i (by simpa using e))]; /-> ⊢ ∑ i ∈ range (n l), f i = ∑ i ∈ range (n l), g i + ∑ x ∈ range (n l), (f x - g x) -/ simp
lemma KS_eq {l e t g v} (hl : l < NL + 1) (he : e < 3) (hg : g < 3) (ht : t < NR + e / 2) (hv : v < NR + g / 2) (J) :
    ∑ i ∈ range (n l), srcD u J l i e t * srcD u J l i g v = KS J l e t g v := by
  rw [sum_outer hF X hl _ (fun i => scale J l e * scale J l g * (ip l (u l i) (bf l e t) * ip l (u l i) (bf l g v))) fun i hi => by
    --> i : ℕ;  hi : NR ≤ i
    --> ⊢ srcD u J l i e t * srcD u J l i g v = scale J l e * scale J l g * (((ip l) (u l i)) (bf l e t) * ((ip l) (u l i)) (bf l g v))
    simp only [srcD, share]; rw [if_pos (by omega), if_pos (by omega)]; ring, ← mul_sum, ← mem_spans.1 (X.sp l hl e he t (by omega)), KS, if_pos ⟨ht, hv⟩, mul_add, mul_sum]
  --> ⊢ scale J l e * scale J l g * ((ip l) (bf l e t)) (bf l g v) + ∑ i ∈ range NR, (srcD u J l i e t * srcD u J l i g v - scale J l e * scale J l g * (((ip l) (u l i)) (bf l e t) * ((ip l) (u l i)) (bf l g v))) = (scale J l e * scale J l g * if e ≤ g then BH l e t g v else BH l g v e t) + ∑ i ∈ range NR, scale J l e * scale J l g * ((share i e t * share i g v - 1) * (BD l i e t * BD l i g v))
  congr 1
  --> ⊢ … = scale J l e * scale J l g * …
  · split_ifs with h; rw [BH_eq hF hl h hg]; /-> h : ¬e ≤ g  ⊢ scale J l e * scale J l g * ((ip l) (bf l e t)) (bf l g v) = scale J l e * scale J l g * BH l g v e t -/ rw [Wave.ip_comm, BH_eq hF hl (by omega) he]
  --> ⊢ ∑ i ∈ range NR, (srcD u J l i e t * srcD u J l i g v - scale J l e * scale J l g * (((ip l) (u l i)) (bf l e t) * ((ip l) (u l i)) (bf l g v))) = ∑ i ∈ range NR, scale J l e * scale J l g * ((share i e t * share i g v - 1) * (BD l i e t * BD l i g v))
  · refine sum_congr rfl fun i hi => ?_; simp only [srcD, X.eq l hl i (mem_range.1 hi), BD_eq hF hl he, BD_eq hF hl hg]; /-> i : ℕ;  hi : i ∈ range NR  ⊢ scale J l e * (share i e t * BD l i e t) * (scale J l g * (share i g v * BD l i g v)) - scale J l e * scale J l g * (BD l i e t * BD l i g v) = … -/ ring
lemma sum_out {r l} (hr : r < NC) (hl : l < NL + 1) (f : ℕ → ℝ) : ∑ i ∈ range (n l), (if lnk r (l, i) = 0 then f i else 0) =
    ∑ i ∈ range (n l), f i - ∑ i ∈ range (cnt r l), if upL r l i = 0 then 0 else f i := by
  rw [← sum_lnk hF X hr hl (fun i k => if k = 0 then 0 else f i) (by simp), ← sum_sub_distrib]; /-> ⊢ … = ∑ x ∈ range (n l), (f x - if lnk r (l, x) = 0 then 0 else f x) -/ exact sum_congr rfl fun i _ => by split_ifs <;> simp
lemma leakAt_eq {r l} (hr : r < NC) (hl : l < NL + 1) (J K b) : ∑ i ∈ range (n l), (if lnk r (l, i) = 0 then Fl u J r K b l i ^ 2 else 0) = leakAt J r K b l := by
  rw [sum_out hF X hr hl]; simp +contextual only [leakAt, ← mem_range (n := srcN _ _ _ _ _), if_true]; congr 1
  --> ⊢ ∑ i ∈ range (n l), Fl u J r K b l i ^ 2 = ∑ x ∈ range 3, ∑ x_1 ∈ range (srcN J r K l x), srcV r K b l x x_1 * ∑ x_2 ∈ range 3, ∑ x_3 ∈ range (srcN J r K l x_2), srcV r K b l x_2 x_3 * KS J l x (srcT r x x_1) x_2 (srcT r x_2 x_3)
  · simp only [pow_two, Fl, sum_mul]; rw [sum_comm]; refine sum_congr rfl fun e he => sum_comm.trans (sum_congr rfl fun t ht => ?_)
    --> e : ℕ;  he : e ∈ range 3;  t : ℕ;  ht : t ∈ range (srcN J r K l e)
    --> ⊢ ∑ x ∈ range (n l), srcV r K b l e t * srcD u J l x e (srcT r e t) * ∑ e ∈ range 3, ∑ t ∈ range (srcN J r K l e), srcV r K b l e t * srcD u J l x e (srcT r e t) = srcV r K b l e t * ∑ x ∈ range 3, ∑ x_1 ∈ range (srcN J r K l x), srcV r K b l x x_1 * KS J l e (srcT r e t) x (srcT r x x_1)
    simp only [mul_sum]; rw [sum_comm]; refine sum_congr rfl fun g hg => sum_comm.trans (sum_congr rfl fun v hv => ?_)
    --> g : ℕ;  hg : g ∈ range 3;  v : ℕ;  hv : v ∈ range (srcN J r K l g)
    --> ⊢ ∑ x ∈ range (n l), … * (srcV r K b l g v * srcD u J l x g (srcT r g v)) = srcV r K b l e t * (srcV r K b l g v * KS J l e (srcT r e t) g (srcT r g v))
    rw [← KS_eq hF X hl (mem_range.1 he) (mem_range.1 hg) (srcT_lt hF X hr ht) (srcT_lt hF X hr hv), mul_sum, mul_sum]; /-> ⊢ … = ∑ i ∈ range (n l), srcV r K b l e t * (srcV r K b l g v * (srcD u J l i e (srcT r e t) * srcD u J l i g (srcT r g v))) -/ exact sum_congr rfl fun _ _ => by ring
  --> ⊢ (∑ i ∈ range (cnt r l), if upL r l i = 0 then 0 else Fl u J r K b l i ^ 2) = ∑ x ∈ range (cnt r l), if upL r l x = 0 then 0 else (∑ x_1 ∈ range 3, ∑ x_2 ∈ range (srcN J r K l x_1), srcV r K b l x_1 x_2 * DS J l x x_1 (srcT r x_1 x_2)) ^ 2
  · exact sum_congr rfl fun i hi => by rw [flux_eq hF X hr hl ((mem_range.1 hi).trans_le (cnt_le hF hr l).1), flux]
lemma leak_eq {J} (hJ : J < 2) (ω : ℕ → ℕ → ℝ) : (web n u).leak (fun s => ω s.1) (fun ρ => YY u J ρ.c ρ.p) =
    ∑ r ∈ range NC, ∑ l ∈ range (min (cChannels r + 2) (NL + 1)), ω l (cNum r) * ∑ e ∈ range (J + 1), if e ≤ l then leakSum J r (l + J - 2 * e) l else 0 := by
  refine (sum_ix fun r y => ∑ s ∈ shells (NL + 1) n, ω s.1 (cNum r) * (if lnk r s = 0 then YY u J r y s else 0) ^ 2).trans (sum_congr rfl fun r hr => ?_)
  --> r : ℕ;  hr : r ∈ range NC
  --> ⊢ ∑ p ∈ cI r, ∑ s ∈ shells (NL + 1) n, ω s.1 (cNum r) * (if lnk r s = 0 then YY u J r p s else 0) ^ 2 = …
  rw [sum_comm, sum_shells, sum_subset (range_mono (min_le_right _ _)) fun l h1 h2 => by
    --> l : ℕ;  h1 : l ∈ range (NL + 1);  h2 : l ∉ range (min (cChannels r + 2) (NL + 1))
    --> ⊢ (ω l (cNum r) * ∑ e ∈ range (J + 1), if e ≤ l then leakSum J r (l + J - 2 * e) l else 0) = 0
    rw [mem_range] at h1 h2; /-> h1 : l < NL + 1;  h2 : ¬l < min (cChannels r + 2) (NL + 1) -/ simp [leakSum, srcN, cnt, show ¬l - 1 < cChannels r by omega, show ¬l + 1 < cChannels r by omega, show l ≠ 1 by omega]]
  --> ⊢ ∑ l ∈ range (NL + 1), ∑ i ∈ range (n l), ∑ x ∈ cI r, ω (l, i).1 (cNum r) * (if lnk r (l, i) = 0 then YY u J r x (l, i) else 0) ^ 2 = ∑ x ∈ range (NL + 1), ω x (cNum r) * ∑ e ∈ range (J + 1), if e ≤ x then leakSum J r (x + J - 2 * e) x else 0
  refine sum_congr rfl fun l hl => ?_
  --> l : ℕ;  hl : l ∈ range (NL + 1)
  --> ⊢ … = ω l (cNum r) * ∑ e ∈ range (J + 1), if e ≤ l then leakSum J r (l + J - 2 * e) l else 0
  rw [mem_range] at hr hl; rw [sum_comm]; simp only [← mul_sum]; congr 1
  --> hr : r < NC;  hl : l < NL + 1
  --> ⊢ ∑ i ∈ cI r, ∑ i_1 ∈ range (n l), (if lnk r (l, i_1) = 0 then YY u J r i (l, i_1) else 0) ^ 2 = …
  rw [sum_congr rfl (g := fun y => if y.1 = l + J ∨ y.1 + J = l then if (cJ r + y.1) % 2 = 0 then leakAt J r y.1 y.2 l else 0 else 0) fun y _ => by
    --> y : ℕ × ℕ;  x✝ : y ∈ cI r
    --> ⊢ ∑ i ∈ range (n l), (if lnk r (l, i) = 0 then YY u J r y (l, i) else 0) ^ 2 = if y.1 = l + J ∨ y.1 + J = l then if (cJ r + y.1) % 2 = 0 then leakAt J r y.1 y.2 l else 0 else 0
    rw [← leakAt_eq hF X hr hl]; by_cases a : y.1 = l + J ∨ y.1 + J = l <;> by_cases b : (cJ r + y.1) % 2 = 0 <;> simp only [YY, a, b] <;> simp, sum_sides hF _ hJ (by omega)]
  --> ⊢ (∑ e ∈ range (J + 1), if e ≤ l then ∑ a ∈ range (dimT (ct r) (l + J - 2 * e)), if (cJ r + (l + J - 2 * e, a).1) % 2 = 0 then leakAt J r (l + J - 2 * e, a).1 (l + J - 2 * e, a).2 l else 0 else 0) = …
  refine sum_congr rfl fun e _ => if_congr Iff.rfl ?_ rfl
  --> e : ℕ;  x✝ : e ∈ range (J + 1)
  --> ⊢ (∑ a ∈ range (dimT (ct r) (l + J - 2 * e)), …) = leakSum J r (l + J - 2 * e) l
  generalize l + J - 2 * e = K; rw [leakSum]; dsimp only; split_ifs with a b b
  --> K : ℕ;  a : (cJ r + K) % 2 = 0
  --> b : (cJ r + K) % 2 = 0 ∧ srcN J r K l 0 + srcN J r K l 1 + srcN J r K l 2 ≠ 0
  --> ⊢ ∑ x ∈ range (dimT (ct r) K), leakAt J r K x l = ∑ x ∈ range (dimT (ct r) K), leakAt J r K x l
  · rfl
  --> K : ℕ;  a : (cJ r + K) % 2 = 0
  --> b : ¬((cJ r + K) % 2 = 0 ∧ srcN J r K l 0 + srcN J r K l 1 + srcN J r K l 2 ≠ 0)
  --> ⊢ ∑ x ∈ range (dimT (ct r) K), leakAt J r K x l = 0
  · have : ∀ e ∈ range 3, srcN J r K l e = 0 := fun e he => by rw [mem_range] at he; /-> x✝ : e✝ ∈ range (J + 1);  he : e < 3  ⊢ srcN J r K l e = 0 -/ interval_cases e <;> omega
    simp +contextual only [← leakAt_eq hF X hr hl, Fl, this]; /-> ⊢ (∑ x ∈ range (dimT (ct r) K), ∑ x_1 ∈ range (n l), if lnk r (l, x_1) = 0 then (∑ x_2 ∈ range 3, ∑ x_3 ∈ range 0, srcV r K x l x_2 x_3 * srcD u J l x_1 x_2 (srcT r x_2 x_3)) ^ 2 else 0) = 0 -/ simp
  --> K : ℕ;  a : ¬(cJ r + K) % 2 = 0
  --> b : (cJ r + K) % 2 = 0 ∧ srcN J r K l 0 + srcN J r K l 1 + srcN J r K l 2 ≠ 0
  --> ⊢ ∑ x ∈ range (dimT (ct r) K), 0 = ∑ b ∈ range (dimT (ct r) K), leakAt J r K b l
  · exact absurd b.1 a
  --> K : ℕ;  a : ¬(cJ r + K) % 2 = 0
  --> b : ¬((cJ r + K) % 2 = 0 ∧ srcN J r K l 0 + srcN J r K l 1 + srcN J r K l 2 ≠ 0)
  --> ⊢ ∑ x ∈ range (dimT (ct r) K), 0 = 0
  · simp
lemma leak1_eq (ω : ℕ → ℝ) : (web n u).leak (fun _ => ω) ((web n u).Y1 (spinVec 0 amp)) = ∑ r ∈ range NC, ω (cNum r) * leak1 r := by
  rw [Y1_eq hF X, leak_eq hF X one_lt_two fun _ => ω]; simp only [← mul_sum]
  --> ⊢ (∑ x ∈ range NC, ω (cNum x) * ∑ i ∈ range (min (cChannels x + 2) (NL + 1)), ∑ e ∈ range (1 + 1), if e ≤ i then leakSum 1 x (i + 1 - 2 * e) i else 0) = …
  exact sum_congr rfl fun r _ => congrArg _ (sum_congr rfl fun l _ => by obtain _ | l := l <;> simp [sum_range_succ])
lemma weight_eq (f : ℕ → ℝ) : ∑ ν : Ix, f ν.c * spinVec 0 amp ν ^ 2 = ∑ c ∈ range NC, f c * weight c := by
  refine Eq.trans (sum_congr rfl fun ν _ => ?_) ((sum_vec hF two_pos fun c a => f c * amp c a ^ 2).trans (by simp [weight, mul_sum]))
  --> ν : Ix;  x✝ : ν ∈ univ  ⊢ f ν.c * spinVec 0 amp ν ^ 2 = spinVec 0 (fun c a => f c * amp c a ^ 2) ν
  unfold spinVec; /-> ⊢ f ν.c * (if ν.p.1 = 0 ∧ cJ ν.c = 0 then amp ν.c ν.p.2 else 0) ^ 2 = if ν.p.1 = 0 ∧ cJ ν.c = 0 then (fun c a => f c * amp c a ^ 2) ν.c ν.p.2 else 0 -/ split_ifs <;> simp
lemma pair_eq (ω : ℕ → ℕ → ℝ) : ∑ s ∈ shells (NL + 1) n, avec u s ^ 2 * (web n u).leak (fun _ => ω s.1) ((web n u).Yg (spinVec 0 amp) s) =
    ∑ c ∈ range NC, ω 1 (cNum c) * weight c * (pairAll - ∑ t ∈ range (cnt c 1), if upL c 1 t = 0 then 0 else pairW t) := by
  have h1 : 1 < NL + 1 := by have := (fact8 hF).2.2.2.1; omega
  have one : ∀ f : Shell → ℝ, ∑ s ∈ shells (NL + 1) n, avec u s ^ 2 * f s = ∑ i ∈ range (n 1), avec u (1, i) ^ 2 * f (1, i) := fun f => by
    --> f : Shell → ℝ
    --> ⊢ ∑ s ∈ shells (NL + 1) n, avec u s ^ 2 * f s = ∑ i ∈ range (n 1), avec u (1, i) ^ 2 * f (1, i)
    rw [sum_shells]; /-> ⊢ ∑ l ∈ range (NL + 1), ∑ i ∈ range (n l), avec u (l, i) ^ 2 * f (l, i) = … -/ exact sum_eq_single_of_mem 1 (mem_range.2 h1) fun l _ e => by simp [avec, e]
  have av : ∀ i ∈ range NR, avec u (1, i) = AV i := fun i hi => by simp [avec, X.eq 1 h1 i (mem_range.1 hi), AV_eq hF X]
  have tot : ∀ (f : ℕ → ℝ) (z : ℝ), (∀ i, NR ≤ i → f i = z) → ∑ i ∈ range (n 1), avec u (1, i) ^ 2 * f i = ∑ i ∈ range NR, AV i ^ 2 * f i + outerA * z := fun f z h => by
    --> f : ℕ → ℝ;  z : ℝ;  h : ∀ (i : ℕ), NR ≤ i → f i = z
    --> ⊢ ∑ i ∈ range (n 1), avec u (1, i) ^ 2 * f i = ∑ i ∈ range NR, AV i ^ 2 * f i + outerA * z
    rw [sum_outer hF X h1 _ (fun i => avec u (1, i) ^ 2 * z) fun i hi => by rw [h i hi], outerA, ← BH_eq hF h1 le_rfl (by omega), mem_spans.1 (X.sp 1 h1 2 (by omega) 0 (by omega))]
    --> ⊢ ∑ i ∈ range (n 1), avec u (1, i) ^ 2 * z + ∑ i ∈ range NR, (avec u (1, i) ^ 2 * f i - avec u (1, i) ^ 2 * z) = ∑ i ∈ range NR, AV i ^ 2 * f i + (∑ i ∈ range (n 1), ((ip 1) (u 1 i)) (bf 1 2 0) * ((ip 1) (u 1 i)) (bf 1 2 0) - ∑ i ∈ range NR, AV i ^ 2) * z
    simp +contextual only [av, sum_sub_distrib, ← sum_mul]; simp only [avec, bf, if_true, ← pow_two]; /-> ⊢ (∑ x ∈ range (n 1), ((ip 1) (u 1 x)) (gsum 0) ^ 2) * z + (∑ x ∈ range NR, AV x ^ 2 * f x - (∑ i ∈ range NR, AV i ^ 2) * z) = ∑ x ∈ range NR, AV x ^ 2 * f x + (∑ x ∈ range (n 1), ((ip 1) (u 1 x)) (gsum 0) ^ 2 - ∑ i ∈ range NR, AV i ^ 2) * z -/ ring
  obtain ⟨P, hP⟩ : ∃ P : ℕ → ℝ, ∀ t, P t = ∑ i ∈ range (n 1), avec u (1, i) ^ 2 * theta (1, i) (1, t) ^ 2 := ⟨_, fun _ => rfl⟩
  have p1 : ∀ t ∈ range NR, AV t ^ 2 * P t = pairW t := fun t ht => by
    --> t : ℕ;  ht : t ∈ range NR  ⊢ AV t ^ 2 * P t = pairW t
    rw [mem_range] at ht
    --> ht : t < NR
    have : ∀ i, theta (1, i) (1, t) = share i 2 (t + 1) := fun i => by simp only [theta, share]; /-> i : ℕ  ⊢ (if min t NR < min i NR then 1 else if min t NR = min i NR then 1 / 2 else 0) = if 2 < 2 ∨ t + 1 ≤ i then 1 else if t + 1 = i + 1 then 1 / 2 else 0 -/ split_ifs <;> first | rfl | omega
    rw [hP, tot _ 1 fun i hi => by rw [theta, if_pos (by dsimp only; omega), one_pow], pairW]; /-> ⊢ AV t ^ 2 * (∑ i ∈ range NR, AV i ^ 2 * theta (1, i) (1, t) ^ 2 + outerA * 1) = AV t ^ 2 * (∑ i ∈ range NR, (share i 2 (t + 1) * AV i) ^ 2 + outerA) -/ simp only [this, mul_pow, mul_one, mul_comm (share _ _ _ ^ 2)]
  have p2 : ∑ t ∈ range (n 1), avec u (1, t) ^ 2 * P t = pairAll := by
    rw [tot _ (outerA / 4) fun t ht => by
      --> t : ℕ;  ht : NR ≤ t  ⊢ P t = outerA / 4
      rw [hP, tot _ (1 / 4) fun i hi => by simp [theta, hi, ht]; norm_num, sum_eq_zero fun i hi => by
        --> i : ℕ;  hi : i ∈ range NR  ⊢ AV i ^ 2 * theta (1, i) (1, t) ^ 2 = 0
        rw [mem_range] at hi; rw [theta, if_neg (by dsimp only; omega), if_neg (by dsimp only; omega)]; simp]; ring, sum_congr rfl p1, pairAll]; /-> ⊢ (range NR).sum pairW + outerA * (outerA / 4) = ∑ t ∈ range NR, pairW t + outerA ^ 2 / 4 -/ ring
  simp only [mul_right_comm _ (weight _)]; rw [← weight_eq hF X, one]; simp only [Web.leak]
  --> ⊢ ∑ x ∈ range (n 1), avec u (1, x) ^ 2 * ∑ x_1, ∑ x_2 ∈ shells (NL + 1) n, ω 1 (cNum x_1.c) * (web n u).out ((web n u).Yg (spinVec 0 amp) (1, x)) x_1 x_2 ^ 2 = ∑ ν, ω 1 (cNum ν.c) * (pairAll - ∑ t ∈ range (cnt ν.c 1), if upL ν.c 1 t = 0 then 0 else pairW t) * spinVec 0 amp ν ^ 2
  rw [sum_congr rfl fun i _ => mul_sum _ _ _, sum_comm]; refine sum_congr rfl fun ν _ => ?_
  --> ν : Ix;  x✝ : ν ∈ univ
  --> ⊢ ∑ x ∈ range (n 1), avec u (1, x) ^ 2 * ∑ x_1 ∈ shells (NL + 1) n, ω 1 (cNum ν.c) * (web n u).out … ν x_1 ^ 2 = …
  rw [← p2, sum_congr (s₁ := range (cnt ν.c 1)) rfl (g := fun t => if upL ν.c 1 t = 0 then 0 else avec u (1, t) ^ 2 * P t) fun t ht => by
    --> t : ℕ;  ht : t ∈ range (cnt ν.c 1)
    --> ⊢ (if upL ν.c 1 t = 0 then 0 else pairW t) = if upL ν.c 1 t = 0 then 0 else avec u (1, t) ^ 2 * P t
    have := range_mono (cnt_le hF ν.hc 1).1 ht; rw [av t this, p1 t this], ← sum_out hF X ν.hc h1]
  --> ⊢ … = (ω 1 (cNum ν.c) * ∑ i ∈ range (n 1), if lnk ν.c (1, i) = 0 then avec u (1, i) ^ 2 * P i else 0) * spinVec 0 amp ν ^ 2
  have : ∀ i, ∑ s ∈ shells (NL + 1) n, ω 1 (cNum ν.c) * (web n u).out ((web n u).Yg (spinVec 0 amp) (1, i)) ν s ^ 2 = _ := fun i =>
    Eq.trans (sum_congr rfl fun s _ => by simp only [Web.out, Web.Yg]; split_ifs <;> ring) (one fun s => if lnk ν.c s = 0 then ω 1 (cNum ν.c) * (theta (1, i) s * spinVec 0 amp ν) ^ 2 else 0)
  --> this : ∀ (i : ℕ), ∑ s ∈ shells (NL + 1) n, ω 1 (cNum ν.c) * (web n u).out ((web n u).Yg (spinVec 0 amp) (1, i)) ν s ^ 2 = ∑ i_1 ∈ range (n 1), avec u (1, i_1) ^ 2 * if lnk ν.c (1, i_1) = 0 then ω 1 (cNum ν.c) * (theta (1, i) (1, i_1) * spinVec 0 amp ν) ^ 2 else 0
  simp only [this]; simp only [mul_sum, sum_mul]; rw [sum_comm]; refine sum_congr rfl fun t _ => ?_
  --> t : ℕ;  x✝ : t ∈ range (n 1)
  --> ⊢ ∑ x ∈ range (n 1), avec u (1, x) ^ 2 * (avec u (1, t) ^ 2 * if lnk ν.c (1, t) = 0 then ω 1 (cNum ν.c) * (theta (1, x) (1, t) * spinVec 0 amp ν) ^ 2 else 0) = (ω 1 (cNum ν.c) * if lnk ν.c (1, t) = 0 then avec u (1, t) ^ 2 * P t else 0) * spinVec 0 amp ν ^ 2
  split_ifs; simp only [hP, mul_sum, sum_mul]; /-> h✝ : lnk ν.c (1, t) = 0  ⊢ ∑ x ∈ range (n 1), avec u (1, x) ^ 2 * (avec u (1, t) ^ 2 * (ω 1 (cNum ν.c) * …)) = ∑ i ∈ range (n 1), ω 1 (cNum ν.c) * (avec u (1, t) ^ 2 * (avec u (1, i) ^ 2 * theta (1, i) (1, t) ^ 2)) * spinVec 0 amp ν ^ 2 -/ exact sum_congr rfl fun _ _ => by ring
  --> h✝ : ¬lnk ν.c (1, t) = 0
  --> ⊢ ∑ x ∈ range (n 1), avec u (1, x) ^ 2 * (avec u (1, t) ^ 2 * 0) = ω 1 (cNum ν.c) * 0 * spinVec 0 amp ν ^ 2
  simp
lemma norm_eq : ∑ ν, spinVec 0 amp ν ^ 2 = normT := by simpa [normT] using weight_eq hF X fun _ => 1
lemma energy_eq : (web n u).energy (spinVec 0 amp) shiftT = energyT := by
  rw [Web.energy, sum_congr rfl (g := fun ν => spinVec 0 (fun c a => (cNum c + shiftT) * amp c a ^ 2 + amp c a * absorb2 c a) ν +
      spinVec 1 (fun c a => 3 / 2 * (img c a + 2 * absorb c a) ^ 2 - 3 * absorb c a ^ 2) ν) fun ν _ => by
    --> ν : Ix;  x✝ : ν ∈ univ
    --> ⊢ (↑((web n u).num ν) + shiftT) * spinVec 0 amp ν ^ 2 + spinVec 0 amp ν * (web n u).yy (spinVec 0 amp) ν + (3 / 2 * (web n u).z1 (spinVec 0 amp) ν ^ 2 - 3 * (web n u).aa (spinVec 0 amp) ν ^ 2) = spinVec 0 (fun c a => (↑(cNum c) + shiftT) * amp c a ^ 2 + amp c a * absorb2 c a) ν + spinVec 1 (fun c a => 3 / 2 * (img c a + 2 * absorb c a) ^ 2 - 3 * absorb c a ^ 2) ν
    rw [Web.z1, Y1_eq hF X, img_eq hF X one_lt_two, yy_eq hF X, aa_eq hF X]; unfold spinVec; split_ifs <;> simp, sum_add_distrib, sum_vec hF two_pos, sum_vec hF one_lt_two, ← sum_add_distrib]
  --> ⊢ ∑ x ∈ range NC, ((if cJ x = 0 then ∑ a ∈ range (cDim x), ((↑(cNum x) + shiftT) * amp x a ^ 2 + amp x a * absorb2 x a) else 0) + if cJ x = 1 then ∑ a ∈ range (cDim x), (3 / 2 * (img x a + 2 * absorb x a) ^ 2 - 3 * absorb x a ^ 2) else 0) = energyT
  refine sum_congr rfl fun c _ => ?_
  --> c : ℕ;  x✝ : c ∈ range NC
  --> ⊢ ((if cJ c = 0 then ∑ a ∈ range (cDim c), ((↑(cNum c) + shiftT) * amp c a ^ 2 + amp c a * absorb2 c a) else 0) + if cJ c = 1 then ∑ a ∈ range (cDim c), (3 / 2 * (img c a + 2 * absorb c a) ^ 2 - 3 * absorb c a ^ 2) else 0) = energyAt c
  rcases Nat.le_one_iff_eq_zero_or_eq_one.1 (Nat.lt_succ_iff.1 (cJ_lt c)) with h | h <;> simp [energyAt, h, weight, image_eq, mul_sum, sum_add_distrib]
lemma res_eq : (web n u).res (spinVec 0 amp) (spinVec 1 amp) shiftT (fun n => wW (min n M0)) (fun n => wEta (min n M0)) (fun n => wMu (min n M0)) = residualT := by
  have a := leak_eq hF X two_pos leakW; have b := pair_eq hF X fun l n => (n + 1) * leakW l (n + 1)
  --> a : ((web n u).leak (fun s => leakW s.1) fun ρ => YY u 0 ρ.c ρ.p) = ∑ r ∈ range NC, ∑ l ∈ range (min (cChannels r + 2) (NL + 1)), leakW l (cNum r) * ∑ e ∈ range (0 + 1), if e ≤ l then leakSum 0 r (l + 0 - 2 * e) l else 0
  --> b : ∑ s ∈ shells (NL + 1) n, avec u s ^ 2 * (web n u).leak (fun x n => (↑n + 1) * leakW s.1 (n + 1)) ((web n u).Yg (spinVec 0 amp) s) = ∑ c ∈ range NC, (↑(cNum c) + 1) * leakW 1 (cNum c + 1) * weight c * (pairAll - ∑ t ∈ range (cnt c 1), if upL c 1 t = 0 then 0 else pairW t)
  rw [Web.res, leak1_eq hF X, show (web n u).omg (fun n => wW (min n M0)) (fun n => wMu (min n M0)) = fun s => leakW s.1 from rfl]
  simp only [Web.z0, Web.z1, Y0_eq hF X, Y1_eq hF X, img_eq hF X one_lt_two, img_eq hF X two_pos, yy_eq hF X, aa_eq hF X]
  rw [a, b, sum_congr rfl (g := spinVec 0 fun c a => if cNum c = 0 then 0 else (img c a + absorb2 c a / 2 + (cNum c + shiftT) * amp c a) ^ 2 / (wW (min (cNum c) M0) + wMu (min (cNum c) M0) * cOut c))
    fun ν _ => by unfold spinVec; beta_reduce; split_ifs <;> ring, sum_vec hF two_pos,
    sum_congr rfl (g := spinVec 1 fun c a => (img c a + 2 * absorb c a + -1 * amp c a) ^ 2 / (2 * wEta (min (cNum c) M0))) fun ν _ => by unfold spinVec; split_ifs <;> ring, sum_vec hF one_lt_two]
  simp only [mul_sum (range NC), ← sum_add_distrib]; refine sum_congr rfl fun c _ => ?_
  --> c : ℕ;  x✝ : c ∈ range NC  ⊢ (long)
  simp only [residualAt]; congr 3
  · rcases Nat.le_one_iff_eq_zero_or_eq_one.1 (Nat.lt_succ_iff.1 (cJ_lt c)) with h | h <;> simp [h, image_eq, sum_div]
  --> ⊢ (∑ l ∈ range (min (cChannels c + 2) (NL + 1)), leakW l (cNum c) * ∑ e ∈ range (0 + 1), if e ≤ l then leakSum 0 c (l + 0 - 2 * e) l else 0) = ∑ l ∈ range (min (cChannels c + 2) (NL + 1)), leakW l (cNum c) * leakSum 0 c l l
  · simp
end Pol
end

/-! The sum of squares in `numerics.py` proves an operator inequality. -/
noncomputable section
namespace Pol
open scoped RealInnerProductSpace
open Finset Numerics

abbrev Ten := ℕ → ℕ → ℕ → ℕ → ℝ
def sort2 (t : ℕ → ℕ → ℝ) (a b : ℕ) : ℝ := if a < b then t a b + t b a else if a = b then t a b + (if a = 0 then ∑ u ∈ range MI, t (2 * u + 2) (2 * u + 1) else 0) else 0
def sortA (t : Ten) : Ten := fun a b c d => sort2 (fun a b => t a b c d) a b
def sortB (t : Ten) : Ten := fun a b c d => sort2 (fun b c => t a b c d) b c
def sortC (t : Ten) : Ten := fun a b c d => sort2 (t a b) c d
def Swaps (ν : ℕ → ℕ → ℝ) : Prop := ∀ a b, a < b → b < NI → ν b a = ν a b + if a % 2 = 1 ∧ b = a + 1 then ν 0 0 else 0
lemma sum_letters {V : Type} [AddCommMonoid V] (n : ℕ) (f : ℕ → V) : ∑ a ∈ range (2 * n + 1), f a = f 0 + ∑ k ∈ range n, (f (2 * k + 1) + f (2 * k + 2)) := by
  induction n with
  --> ⊢ ∑ a ∈ range (2 * 0 + 1), f a = f 0 + ∑ k ∈ range 0, (f (2 * k + 1) + f (2 * k + 2))
  | zero => simp
  --> ih : ∑ a ∈ range (2 * n + 1), f a = f 0 + ∑ k ∈ range n, (f (2 * k + 1) + f (2 * k + 2))
  --> ⊢ ∑ a ∈ range (2 * (n + 1) + 1), f a = f 0 + ∑ k ∈ range (n + 1), (f (2 * k + 1) + f (2 * k + 2))
  | succ n ih => rw [show 2 * (n + 1) + 1 = 2 * n + 1 + 1 + 1 by ring, sum_range_succ, sum_range_succ, ih, sum_range_succ]; /-> ⊢ f 0 + ∑ k ∈ range n, (f (2 * k + 1) + f (2 * k + 2)) + f (2 * n + 1) + f (2 * n + 2) = f 0 + (∑ x ∈ range n, (f (2 * x + 1) + f (2 * x + 2)) + (f (2 * n + 1) + f (2 * n + 2))) -/ abel
lemma sum_below {V : Type} [AddCommMonoid V] {m n : ℕ} (h : m ≤ n) (f : ℕ → V) : ∑ a ∈ range n, (if a < m then f a else 0) = ∑ a ∈ range m, f a := by
  rw [← sum_filter]; congr 1; ext; simp; omega
lemma sum_P {V : Type} [AddCommMonoid V] (f : ℕ → V) : ∑ a ∈ range NB, (if 2 * NM < a then f a else 0) = ∑ q ∈ range 3, f (2 * NM + 1 + q) := by
  rw [show NB = 2 * NM + 1 + 3 from rfl, sum_range_add, sum_eq_zero fun a h => if_neg (by rw [mem_range] at h; omega), zero_add]
  --> ⊢ (∑ x ∈ range 3, if 2 * NM < 2 * NM + 1 + x then f (2 * NM + 1 + x) else 0) = ∑ q ∈ range 3, f (2 * NM + 1 + q)
  exact sum_congr rfl fun q _ => if_pos (by omega)
lemma NI_pos : 0 < NI := Nat.succ_pos _
lemma NB_pos : 0 < NB := Nat.succ_pos _
lemma sort2_sum {ν} (h : Swaps ν) (t) : ∑ a ∈ range NI, ∑ b ∈ range NI, sort2 t a b * ν a b = ∑ a ∈ range NI, ∑ b ∈ range NI, t a b * ν a b := by
  rw [sum_congr rfl fun a ha => sum_congr rfl (g := fun b => t a b * ν a b + ((if a < b then t b a * ν b a else 0) - if b < a then t a b * ν a b else 0) +
    ((if b = 0 then if a = 0 then ∑ u ∈ range MI, t (2 * u + 2) (2 * u + 1) else 0 else 0) - if b = a + 1 then if a % 2 = 1 then t b a else 0 else 0) * ν 0 0) fun b hb => by
    --> a : ℕ;  ha : a ∈ range NI;  b : ℕ;  hb : b ∈ range NI
    --> ⊢ sort2 t a b * ν a b = t a b * ν a b + ((if a < b then t b a * ν b a else 0) - if b < a then t a b * ν a b else 0) + ((if b = 0 then if a = 0 then ∑ u ∈ range MI, t (2 * u + 2) (2 * u + 1) else 0 else 0) - if b = a + 1 then if a % 2 = 1 then t b a else 0 else 0) * ν 0 0
    unfold sort2; by_cases e : a < b
    --> e : a < b
    --> ⊢ (if a < b then t a b + t b a else if a = b then t a b + … else 0) * ν a b = t a b * ν a b + ((if a < b then t b a * ν b a else 0) - if b < a then t a b * ν a b else 0) + ((if b = 0 then if a = 0 then ∑ u ∈ range MI, t (2 * u + 2) (2 * u + 1) else 0 else 0) - …) * ν 0 0
    · rw [h a b e (mem_range.1 hb)]; /-> ⊢ … = t a b * ν a b + ((if a < b then t b a * (ν a b + if a % 2 = 1 ∧ b = a + 1 then ν 0 0 else 0) else 0) - if b < a then t a b * ν a b else 0) + … -/ split_ifs <;> first | omega | ring
    --> e : ¬a < b
    --> ⊢ (if a < b then t a b + t b a else if a = b then t a b + … else 0) * ν a b = t a b * ν a b + ((if a < b then t b a * ν b a else 0) - if b < a then t a b * ν a b else 0) + ((if b = 0 then if a = 0 then ∑ u ∈ range MI, t (2 * u + 2) (2 * u + 1) else 0 else 0) - …) * ν 0 0
    · split_ifs <;> first | omega | (subst_vars; ring)]
  --> ⊢ ∑ a ∈ range NI, ∑ b ∈ range NI, (t a b * ν a b + ((if a < b then t b a * ν b a else 0) - if b < a then t a b * ν a b else 0) + ((if b = 0 then if a = 0 then ∑ u ∈ range MI, t (2 * u + 2) (2 * u + 1) else 0 else 0) - if b = a + 1 then if a % 2 = 1 then t b a else 0 else 0) * ν 0 0) = …
  simp only [sum_add_distrib, sum_sub_distrib, ← sum_mul]
  rw [sum_comm (f := fun a b => if b < a then _ else _), sub_self, add_zero, add_eq_left]; refine mul_eq_zero_of_left (sub_eq_zero.2 ?_) _
  --> ⊢ (∑ x ∈ range NI, ∑ x_1 ∈ range NI, if x_1 = 0 then if x = 0 then … else 0 else 0) = ∑ x ∈ range NI, ∑ x_1 ∈ range NI, if x_1 = x + 1 then if x % 2 = 1 then t x_1 x else 0 else 0
  simp only [sum_ite_eq', mem_range, NI_pos, if_true]; rw [NI, sum_letters]; simp only [Nat.zero_mod, zero_ne_one, if_false, ite_self, zero_add]
  --> ⊢ … = ∑ k ∈ range MI, ((if 2 * k + 1 + 1 < 2 * MI + 1 then if (2 * k + 1) % 2 = 1 then t (2 * k + 1 + 1) (2 * k + 1) else 0 else 0) + if 2 * k + 2 + 1 < 2 * MI + 1 then if (2 * k + 2) % 2 = 1 then t (2 * k + 2 + 1) (2 * k + 2) else 0 else 0)
  exact sum_congr rfl fun k hk => by rw [mem_range] at hk; rw [if_pos (by omega)]; /-> k : ℕ;  hk : k < MI  ⊢ t (2 * k + 2) (2 * k + 1) = (if (2 * k + 1) % 2 = 1 then t (2 * k + 1 + 1) (2 * k + 1) else 0) + … -/ simp
def pair4 (t ν : Ten) : ℝ := ∑ a ∈ range NI, ∑ b ∈ range NI, ∑ c ∈ range NI, ∑ d ∈ range NI, t a b c d * ν a b c d
def sum4 (f : Ten) : ℝ := ∑ a ∈ range NB, ∑ b ∈ range NI, ∑ c ∈ range NI, ∑ d ∈ range NB, f a b c d
lemma sum4_le {f g : Ten} (h : ∀ a < NB, ∀ b < NI, ∀ c < NI, ∀ d < NB, f a b c d ≤ g a b c d) : sum4 f ≤ sum4 g :=
  sum_le_sum fun a ha => sum_le_sum fun b hb => sum_le_sum fun c hc => sum_le_sum fun d hd => h a (mem_range.1 ha) b (mem_range.1 hb) c (mem_range.1 hc) d (mem_range.1 hd)
lemma sum4_congr {f g : Ten} (h : ∀ a < NB, ∀ b < NI, ∀ c < NI, ∀ d < NB, f a b c d = g a b c d) : sum4 f = sum4 g :=
  (sum4_le fun a ha b hb c hc d hd => (h a ha b hb c hc d hd).le).antisymm (sum4_le fun a ha b hb c hc d hd => (h a ha b hb c hc d hd).ge)
lemma sum_rot {V : Type} [AddCommMonoid V] (s t u : Finset ℕ) (f : ℕ → ℕ → ℕ → V) : ∑ a ∈ s, ∑ b ∈ t, ∑ c ∈ u, f a b c = ∑ c ∈ u, ∑ a ∈ s, ∑ b ∈ t, f a b c :=
  (sum_congr rfl fun _ _ => sum_comm).trans sum_comm
structure Moments (ν : Ten) : Prop where
  ab : ∀ c d, Swaps fun a b => ν a b c d
  bc : ∀ a d, Swaps fun b c => ν a b c d
  cd : ∀ a b, Swaps (ν a b)
  unit : ∀ c d, ν 0 0 c d = ν c 0 0 d
  outer : ∀ a, NI ≤ a → a ≤ 2 * NM → ∀ c < NI, ∀ d < NI, ν a 0 c d = ν c d 0 a
  cubic : ∀ q < 3, ∀ c < NI, ∀ d < NI, ν (2 * NM + 1 + q) 0 c d = ν c d 0 (2 * NM + 1 + q) + ∑ g ∈ range NB, comP q c g * ν g 0 0 d + ∑ g ∈ range NB, comP q d g * ν c 0 0 g
  quad : ∀ b < NB, ∀ c, c < b ∧ c ≤ 2 * NM ∧ (b ≤ 2 * NM ∨ c = 0 ∨ mi ((c - 1) / 2) < sIn (ml ((c - 1) / 2))) →
    ν b 0 0 c = ν c 0 0 b + ∑ d ∈ range NB, (if 2 * NM < b then comP (b - (2 * NM + 1)) c d else if d = 0 ∧ c % 2 = 1 ∧ b = c + 1 then 1 else 0) * ν 0 0 0 d
lemma leftover_spec (hI : NI ≤ NB) (n : ℕ) {ν} (M : Moments ν) (h0 : ∀ a b c d, dead n a b c d = 1 → ν a b c d = 0) {c1 c2 : ℝ} (h1 : ∀ a < NB, ∀ b < NI, ∀ c < NI, ∀ d < NB, |ν a b c d| ≤ c1) (h2 : ∀ a < NB, ∀ d < NB, |ν a 0 0 d| ≤ c2) :
    ∃ A C, (∀ z, leftover n z = A + z * C) ∧ 0 ≤ A ∧ -(c1 * A + c2 * C) ≤ sum4 fun a b c d => word n a b c d * ν a b c d := by
  unfold leftover; extract_lets t0 t1 t2 t3 t4 t5 t6 t7 t8 t9 t10 t11 t12 tw tg tx tf tq ty
  --> t0 t1 t2 t3 t4 t5 t6 t7 t8 t9 t10 t11 t12 : ℕ → ℕ → ℕ → ℕ → ℝ;  tw : ℕ → ℕ → ℕ → ℝ
  --> tg : ℕ → ℕ → ℕ → ℕ → ℝ;  tx : ℕ → ℕ → ℕ → ℝ;  tf : ℕ → ℕ → ℕ → ℕ → ℝ;  tq ty : ℕ → ℕ → ℝ  ⊢ (long)
  refine ⟨_, _, fun z => rfl, sum_nonneg fun _ _ => sum_nonneg fun _ _ => sum_nonneg fun _ _ => sum_nonneg fun _ _ => ite_nonneg le_rfl (ite_nonneg le_rfl (abs_nonneg _)), ?_⟩
  have sA : ∀ t, pair4 (sortA t) ν = pair4 t ν := fun t => by
    --> t : Ten  ⊢ pair4 (sortA t) ν = pair4 t ν
    unfold pair4; rw [sum_rot]; symm; rw [sum_rot]; refine sum_congr rfl fun c _ => ?_
    --> c : ℕ;  x✝ : c ∈ range NI
    --> ⊢ ∑ a ∈ range NI, ∑ b ∈ range NI, ∑ d ∈ range NI, t a b c d * ν a b c d = ∑ a ∈ range NI, ∑ b ∈ range NI, ∑ d ∈ range NI, sortA t a b c d * ν a b c d
    rw [sum_rot]; symm; rw [sum_rot]; /-> ⊢ ∑ c_1 ∈ range NI, ∑ a ∈ range NI, ∑ b ∈ range NI, sortA t a b c c_1 * ν a b c c_1 = ∑ c_1 ∈ range NI, ∑ a ∈ range NI, ∑ b ∈ range NI, t a b c c_1 * ν a b c c_1 -/ exact sum_congr rfl fun d _ => sort2_sum (M.ab c d) _
  have sB : ∀ t, pair4 (sortB t) ν = pair4 t ν := fun t => sum_congr rfl fun a _ => by
    --> t : Ten;  a : ℕ;  x✝ : a ∈ range NI
    --> ⊢ ∑ b ∈ range NI, ∑ c ∈ range NI, ∑ d ∈ range NI, sortB t a b c d * ν a b c d = ∑ b ∈ range NI, ∑ c ∈ range NI, ∑ d ∈ range NI, t a b c d * ν a b c d
    symm; rw [sum_rot]; symm; rw [sum_rot]; /-> ⊢ ∑ c ∈ range NI, ∑ a_1 ∈ range NI, ∑ b ∈ range NI, sortB t a a_1 b c * ν a a_1 b c = ∑ c ∈ range NI, ∑ a_1 ∈ range NI, ∑ b ∈ range NI, t a a_1 b c * ν a a_1 b c -/ exact sum_congr rfl fun d _ => sort2_sum (M.bc a d) _
  have sC : ∀ t, pair4 (sortC t) ν = pair4 t ν := fun t => sum_congr rfl fun a _ => sum_congr rfl fun b _ => sort2_sum (M.cd a b) _
  have e0 : pair4 t12 ν = pair4 (word n) ν := (sA t11).trans <| (sB t10).trans <| (sA t9).trans <| (sC t8).trans <| (sB t7).trans <| (sA t6).trans <|
    (sA t5).trans <| (sB t4).trans <| (sA t3).trans <| (sC t2).trans <| (sB t1).trans (sA t0)
  have ex : sum4 (fun a b c d => tf a b c d * ν a b c d) = sum4 fun a b c d => tg a b c d * ν a b c d := by
    have d1 : ∀ a b c d, tf a b c d = if b = 0 ∨ c = 0 then tg a b c d - (if b = 0 ∧ d < NI then tx a c d else 0) + (if a < NI ∧ c = 0 then tx d a b else 0) else tg a b c d := fun _ _ _ _ => rfl
    have d2 : ∀ a c d, ¬(NI ≤ a ∧ a ≤ 2 * NM ∧ c ≠ 0) → tx a c d = 0 := fun _ _ _ h => if_neg h
    clear ty tq; clear_value tf tx tg
    rw [sum4_congr (g := fun a b c d => (tg a b c d - (if b = 0 ∧ d < NI then tx a c d else 0) + (if a < NI ∧ c = 0 then tx d a b else 0)) * ν a b c d) fun a _ b _ c _ d _ => by
      --> a : ℕ;  x✝³ : a < NB;  b : ℕ;  x✝² : b < NI;  c : ℕ;  x✝¹ : c < NI;  d : ℕ;  x✝ : d < NB
      --> ⊢ tf a b c d * ν a b c d = ((tg a b c d - if b = 0 ∧ d < NI then tx a c d else 0) + if a < NI ∧ c = 0 then tx d a b else 0) * ν a b c d
      rw [d1]; /-> ⊢ (if b = 0 ∨ c = 0 then … + … else tg a b c d) * ν a b c d = ((tg a b c d - if b = 0 ∧ d < NI then tx a c d else 0) + if a < NI ∧ c = 0 then tx d a b else 0) * ν a b c d -/ split_ifs <;> first | omega | ring]
    --> ⊢ (sum4 fun a b c d => ((tg a b c d - if b = 0 ∧ d < NI then tx a c d else 0) + if a < NI ∧ c = 0 then tx d a b else 0) * ν a b c d) = …
    simp only [sum4, add_mul, sub_mul, ite_mul, zero_mul, ite_and, sum_add_distrib, sum_sub_distrib, sum_ite_irrel, sum_const_zero, sum_below hI, sum_ite_eq', mem_range, NI_pos, if_true]
    --> ⊢ ∑ x ∈ range NB, ∑ x_1 ∈ range NI, ∑ x_2 ∈ range NI, ∑ x_3 ∈ range NB, tg x x_1 x_2 x_3 * ν x x_1 x_2 x_3 - ∑ x ∈ range NB, ∑ x_1 ∈ range NI, ∑ a ∈ range NI, tx x x_1 a * ν x 0 x_1 a + ∑ a ∈ range NI, ∑ x ∈ range NI, ∑ x_1 ∈ range NB, tx x_1 a x * ν a x 0 x_1 = ∑ x ∈ range NB, ∑ x_1 ∈ range NI, ∑ x_2 ∈ range NI, ∑ x_3 ∈ range NB, tg x x_1 x_2 x_3 * ν x x_1 x_2 x_3
    rw [sum_rot (range NI) (range NI), sub_add, sub_eq_self, sub_eq_zero]
    --> ⊢ … = ∑ c ∈ range NB, ∑ a ∈ range NI, ∑ b ∈ range NI, tx c a b * ν a b 0 c
    refine sum_congr rfl fun a _ => sum_congr rfl fun c hc => sum_congr rfl fun d hd => ?_
    --> a : ℕ;  x✝ : a ∈ range NB;  c : ℕ;  hc : c ∈ range NI;  d : ℕ;  hd : d ∈ range NI
    --> ⊢ tx a c d * ν a 0 c d = tx a c d * ν c d 0 a
    by_cases h : NI ≤ a ∧ a ≤ 2 * NM ∧ c ≠ 0; rw [M.outer a h.1 h.2.1 c (mem_range.1 hc) d (mem_range.1 hd)]; /-> h : ¬(NI ≤ a ∧ a ≤ 2 * NM ∧ c ≠ 0) -/ simp [d2 a c d h]
  have df : ∀ a b c d, tg a b c d = (if a < NI ∧ d < NI then t12 a b c d else word n a b c d) - (if b = 0 ∧ 2 * NM < a ∧ d < NI then tw (a - (2 * NM + 1)) c d else 0) +
    if c = 0 ∧ 2 * NM < d ∧ a < NI then tw (d - (2 * NM + 1)) a b else 0 := fun _ _ _ _ => rfl
  have dq : ∀ a d, tq a d = tf a 0 0 d + (if a < NI ∧ a ≠ 0 then tf 0 0 a d else 0) + (if d < NI then ∑ q ∈ range 3, ∑ c ∈ range NI, tw q c d * comP q c a else 0) +
    if a < NI then ∑ q ∈ range 3, ∑ c ∈ range NI, tw q a c * comP q c d else 0 := fun _ _ => rfl
  have dy : ∀ a d, ¬(d < a ∧ d ≤ 2 * NM ∧ (a ≤ 2 * NM ∨ d = 0 ∨ mi ((d - 1) / 2) < sIn (ml ((d - 1) / 2)))) → ty a d = 0 := fun _ _ h => if_neg h
  clear_value ty tq tf tx tg tw t12; clear t11 t10 t9 t8 t7 t6 t5 t4 t3 t2 t1 t0
  have e1 : sum4 (fun a b c d => tg a b c d * ν a b c d) = sum4 (fun a b c d => word n a b c d * ν a b c d) + (pair4 t12 ν - pair4 (word n) ν) -
      ∑ q ∈ range 3, ∑ c ∈ range NI, ∑ d ∈ range NI, tw q c d * ν (2 * NM + 1 + q) 0 c d + ∑ c ∈ range NI, ∑ d ∈ range NI, ∑ q ∈ range 3, tw q c d * ν c d 0 (2 * NM + 1 + q) := by
    rw [sum4_congr (g := fun a b c d => word n a b c d * ν a b c d + (if a < NI then if d < NI then t12 a b c d * ν a b c d - word n a b c d * ν a b c d else 0 else 0) -
      (if 2 * NM < a then if b = 0 then if d < NI then tw (a - (2 * NM + 1)) c d * ν a b c d else 0 else 0 else 0) +
      if a < NI then if c = 0 then if 2 * NM < d then tw (d - (2 * NM + 1)) a b * ν a b c d else 0 else 0 else 0) fun a _ b _ c _ d _ => by
        --> a : ℕ;  x✝³ : a < NB;  b : ℕ;  x✝² : b < NI;  c : ℕ;  x✝¹ : c < NI;  d : ℕ;  x✝ : d < NB
        --> ⊢ tg a b c d * ν a b c d = ((word n a b c d * ν a b c d + if a < NI then if d < NI then t12 a b c d * ν a b c d - word n a b c d * ν a b c d else 0 else 0) - if 2 * NM < a then if b = 0 then if d < NI then tw (a - (2 * NM + 1)) c d * ν a b c d else 0 else 0 else 0) + if a < NI then if c = 0 then if 2 * NM < d then tw (d - (2 * NM + 1)) a b * ν a b c d else 0 else 0 else 0
        rw [df, add_mul, sub_mul]; congr 1; congr 1; /-> ⊢ (if a < NI ∧ d < NI then t12 a b c d else word n a b c d) * ν a b c d = word n a b c d * ν a b c d + … -/ all_goals (split_ifs <;> first | omega | ring)]
    --> ⊢ (sum4 fun a b c d => ((word n a b c d * ν a b c d + if a < NI then if d < NI then t12 a b c d * ν a b c d - word n a b c d * ν a b c d else 0 else 0) - if 2 * NM < a then if b = 0 then if d < NI then tw (a - (2 * NM + 1)) c d * ν a b c d else 0 else 0 else 0) + if a < NI then if c = 0 then if 2 * NM < d then tw (d - (2 * NM + 1)) a b * ν a b c d else 0 else 0 else 0) = …
    simp only [sum4, pair4, sum_add_distrib, sum_sub_distrib, sum_ite_irrel, sum_const_zero, sum_below hI, sum_P, sum_ite_eq', mem_range, NI_pos, if_true, Nat.add_sub_cancel_left]
  have e2 : sum4 (fun a b c d => tf a b c d * ν a b c d) = sum4 (fun a b c d => if b = 0 ∧ (c = 0 ∨ a = 0) then 0 else tf a b c d * ν a b c d) +
      ∑ a ∈ range NB, ∑ d ∈ range NB, tf a 0 0 d * ν a 0 0 d + ∑ a ∈ range NI, if a ≠ 0 then ∑ d ∈ range NB, tf 0 0 a d * ν 0 0 a d else 0 := by
    rw [sum4_congr (g := fun a b c d => (if b = 0 ∧ (c = 0 ∨ a = 0) then 0 else tf a b c d * ν a b c d) + (if b = 0 then if c = 0 then tf a b c d * ν a b c d else 0 else 0) +
      if a = 0 then if b = 0 then if c ≠ 0 then tf a b c d * ν a b c d else 0 else 0 else 0) fun a _ b _ c _ d _ => by split_ifs <;> first | omega | ring]
    --> ⊢ (sum4 fun a b c d => ((if b = 0 ∧ (c = 0 ∨ a = 0) then 0 else tf a b c d * ν a b c d) + if b = 0 then if c = 0 then tf a b c d * ν a b c d else 0 else 0) + if a = 0 then if b = 0 then if c ≠ 0 then tf a b c d * ν a b c d else 0 else 0 else 0) = …
    simp only [sum4, sum_add_distrib, sum_ite_irrel, sum_const_zero, sum_ite_eq', mem_range, NI_pos, NB_pos, if_true]
  have e3 : ∑ a ∈ range NB, ∑ d ∈ range NB, tq a d * ν a 0 0 d = ∑ a ∈ range NB, ∑ d ∈ range NB, tf a 0 0 d * ν a 0 0 d + (∑ a ∈ range NI, if a ≠ 0 then ∑ d ∈ range NB, tf 0 0 a d * ν 0 0 a d else 0) +
      ∑ q ∈ range 3, ∑ c ∈ range NI, ∑ d ∈ range NI, tw q c d * ∑ g ∈ range NB, comP q c g * ν g 0 0 d + ∑ q ∈ range 3, ∑ c ∈ range NI, ∑ d ∈ range NI, tw q c d * ∑ g ∈ range NB, comP q d g * ν c 0 0 g := by
    simp only [dq, add_mul, sum_add_distrib, ite_mul, zero_mul, ite_and, sum_ite_irrel, sum_const_zero, sum_below hI, sum_mul, mul_sum, mul_assoc]
    refine congrArg₂ _ (congrArg₂ _ (congrArg _ (sum_congr rfl fun a _ => by simp only [M.unit a])) ?_) ?_
    --> ⊢ ∑ x ∈ range NB, ∑ a ∈ range NI, ∑ x_1 ∈ range 3, ∑ x_2 ∈ range NI, tw x_1 x_2 a * (comP x_1 x_2 x * ν x 0 0 a) = ∑ x ∈ range 3, ∑ x_1 ∈ range NI, ∑ x_2 ∈ range NI, ∑ i ∈ range NB, tw x x_1 x_2 * (comP x x_1 i * ν i 0 0 x_2)
    · rw [sum_rot]; refine sum_congr rfl fun q _ => ?_; rw [sum_rot]; /-> q : ℕ;  x✝ : q ∈ range 3  ⊢ ∑ c ∈ range NI, ∑ a ∈ range NB, ∑ b ∈ range NI, tw q c b * (comP q c a * ν a 0 0 b) = ∑ x ∈ range NI, ∑ x_1 ∈ range NI, ∑ i ∈ range NB, tw q x x_1 * (comP q x i * ν i 0 0 x_1) -/ exact sum_congr rfl fun _ _ => sum_comm
    --> ⊢ ∑ a ∈ range NI, ∑ x ∈ range NB, ∑ x_1 ∈ range 3, ∑ x_2 ∈ range NI, tw x_1 a x_2 * (comP x_1 x_2 x * ν a 0 0 x) = ∑ x ∈ range 3, ∑ x_1 ∈ range NI, ∑ x_2 ∈ range NI, ∑ i ∈ range NB, tw x x_1 x_2 * (comP x x_2 i * ν x_1 0 0 i)
    · rw [sum_rot]; /-> ⊢ ∑ c ∈ range 3, ∑ a ∈ range NI, ∑ b ∈ range NB, ∑ x ∈ range NI, tw c a x * (comP c x b * ν a 0 0 b) = … -/ exact sum_congr rfl fun q _ => sum_congr rfl fun _ _ => sum_comm
  rw [e0, sum_rot (range NI)] at e1
  --> e1 : … = … + (pair4 (word n) ν - pair4 (word n) ν) - … + ∑ c ∈ range 3, ∑ a ∈ range NI, ∑ b ∈ range NI, tw c a b * ν a b 0 (2 * NM + 1 + c)
  --> ⊢ (long)
  simp +contextual only [fun q hq c hc d hd => M.cubic q (mem_range.1 hq) c (mem_range.1 hc) d (mem_range.1 hd), mul_add, sum_add_distrib] at e1
  obtain ⟨k, hk⟩ : ∃ k : ℕ → ℕ → ℕ → ℝ, ∀ b c d, (if 2 * NM < b then comP (b - (2 * NM + 1)) c d else if d = 0 ∧ c % 2 = 1 ∧ b = c + 1 then 1 else 0) = k b c d := ⟨_, fun _ _ _ => rfl⟩
  have mq := M.quad; simp only [hk] at mq ⊢
  --> mq : ∀ b < NB, ∀ (c : ℕ), c < b ∧ c ≤ 2 * NM ∧ (b ≤ 2 * NM ∨ c = 0 ∨ mi ((c - 1) / 2) < sIn (ml ((c - 1) / 2))) → ν b 0 0 c = ν c 0 0 b + ∑ x ∈ range NB, k b c x * ν 0 0 0 x
  --> ⊢ -((c1 * ∑ a ∈ range NB, ∑ b ∈ range NI, ∑ c ∈ range NI, ∑ d ∈ range NB, if b = 0 ∧ (c = 0 ∨ a = 0) then 0 else if dead n a b c d = 1 then 0 else |tf a b c d|) + c2 * ∑ x ∈ range NB, ∑ x_1 ∈ range NB, if dead n x 0 0 x_1 = 1 then 0 else |tq x x_1 - ty x x_1 + ty x_1 x + if x = 0 then ∑ x ∈ range NB, ∑ x_2 ∈ range NB, ty x x_2 * k x x_2 x_1 else 0|) ≤ …
  obtain ⟨r, hr⟩ : ∃ r : ℕ → ℕ → ℝ, ∀ a d, tq a d - ty a d + ty d a + (if a = 0 then ∑ b ∈ range NB, ∑ c ∈ range NB, ty b c * k b c d else 0) = r a d := ⟨_, fun _ _ => rfl⟩
  have e4 : ∑ a ∈ range NB, ∑ d ∈ range NB, r a d * ν a 0 0 d = ∑ a ∈ range NB, ∑ d ∈ range NB, tq a d * ν a 0 0 d := by
    have : ∑ b ∈ range NB, ∑ c ∈ range NB, ty b c * ν b 0 0 c = ∑ b ∈ range NB, ∑ c ∈ range NB, ty b c * (ν c 0 0 b + ∑ d ∈ range NB, k b c d * ν 0 0 0 d) :=
      sum_congr rfl fun b hb => sum_congr rfl fun c _ => by by_cases h : ty b c = 0; simp [h]; /-> b : ℕ;  hb : b ∈ range NB;  c : ℕ;  x✝ : c ∈ range NB;  h : ¬ty b c = 0  ⊢ ty b c * ν b 0 0 c = ty b c * (ν c 0 0 b + ∑ d ∈ range NB, k b c d * ν 0 0 0 d) -/ rw [← mq b (mem_range.1 hb) c (not_not.1 (mt (dy b c) h))]
    simp only [mul_add, sum_add_distrib, mul_sum] at this; rw [sum_rot, sum_comm (f := fun b c => ty b c * ν c 0 0 b)] at this
    --> this : … = ∑ y ∈ range NB, ∑ x ∈ range NB, ty x y * ν y 0 0 x + ∑ c ∈ range NB, ∑ a ∈ range NB, ∑ b ∈ range NB, ty a b * (k a b c * ν 0 0 0 c)
    simp only [← hr, add_mul, sub_mul, sum_add_distrib, sum_sub_distrib, ite_mul, zero_mul, sum_ite_irrel, sum_const_zero, sum_ite_eq', mem_range, NB_pos, if_true, sum_mul, mul_assoc]; /-> ⊢ ∑ x ∈ range NB, ∑ x_1 ∈ range NB, tq x x_1 * ν x 0 0 x_1 - ∑ x ∈ range NB, ∑ x_1 ∈ range NB, ty x x_1 * ν x 0 0 x_1 + ∑ x ∈ range NB, ∑ x_1 ∈ range NB, ty x_1 x * ν x 0 0 x_1 + ∑ x ∈ range NB, ∑ x_1 ∈ range NB, ∑ x_2 ∈ range NB, ty x_1 x_2 * (k x_1 x_2 x * ν 0 0 0 x) = … -/ linarith
  have bd : ∀ {x y c : ℝ} {k : ℕ}, (k = 1 → y = 0) → |y| ≤ c → -c * (if k = 1 then 0 else |x|) ≤ x * y := fun {x y c k} z h => by
    --> hk : ∀ (b c d : ℕ), … = k✝ b c d
    --> mq : ∀ b < NB, ∀ (c : ℕ), … → ν b 0 0 c = ν c 0 0 b + ∑ x ∈ range NB, k✝ b c x * ν 0 0 0 x
    --> hr : ∀ (a d : ℕ), (tq a d - ty a d + ty d a + if a = 0 then ∑ b ∈ range NB, ∑ c ∈ range NB, ty b c * k✝ b c d else 0) = r a d
    --> x y c : ℝ;  k : ℕ;  z : k = 1 → y = 0;  h : |y| ≤ c  ⊢ (-c * if k = 1 then 0 else |x|) ≤ x * y
    split_ifs with e; simp [z e]; /-> e : ¬k = 1  ⊢ -c * |x| ≤ x * y -/ nlinarith [neg_abs_le (x * y), abs_mul x y, abs_nonneg x]
  have b1 := sum4_le (f := fun a b c d => -c1 * if b = 0 ∧ (c = 0 ∨ a = 0) then 0 else if dead n a b c d = 1 then 0 else |tf a b c d|) (g := fun a b c d => if b = 0 ∧ (c = 0 ∨ a = 0) then 0 else tf a b c d * ν a b c d)
    fun a ha b hb c hc d hd => by by_cases e : b = 0 ∧ (c = 0 ∨ a = 0); rw [if_pos e, if_pos e, mul_zero]; rw [if_neg e, if_neg e]; /-> a : ℕ;  ha : a < NB;  b : ℕ;  hb : b < NI;  c : ℕ;  hc : c < NI;  d : ℕ;  hd : d < NB;  e : ¬(b = 0 ∧ (c = 0 ∨ a = 0))  ⊢ (-c1 * if dead n a b c d = 1 then 0 else |tf a b c d|) ≤ tf a b c d * ν a b c d -/ exact bd (h0 a b c d) (h1 a ha b hb c hc d hd)
  --> b1 : (sum4 fun a b c d => -c1 * if b = 0 ∧ (c = 0 ∨ a = 0) then 0 else if dead n a b c d = 1 then 0 else |tf a b c d|) ≤ sum4 fun a b c d => if b = 0 ∧ (c = 0 ∨ a = 0) then 0 else tf a b c d * ν a b c d
  have b2 := sum_le_sum fun a (ha : a ∈ range NB) => sum_le_sum fun d (hd : d ∈ range NB) => bd (x := r a d) (h0 a 0 0 d) (h2 a (mem_range.1 ha) d (mem_range.1 hd))
  --> b2 : (∑ i ∈ range NB, ∑ i_1 ∈ range NB, -c2 * if dead n i 0 0 i_1 = 1 then 0 else |r i i_1|) ≤ ∑ i ∈ range NB, ∑ i_1 ∈ range NB, r i i_1 * ν i 0 0 i_1
  rw [sum4] at b1; simp only [← mul_sum] at b1 b2; simp only [hr]; /-> b1 : (-c1 * ∑ i ∈ range NB, ∑ i_1 ∈ range NI, ∑ i_2 ∈ range NI, ∑ i_3 ∈ range NB, if i_1 = 0 ∧ (i_2 = 0 ∨ i = 0) then 0 else if dead n i i_1 i_2 i_3 = 1 then 0 else |tf i i_1 i_2 i_3|) ≤ …;  b2 : (-c2 * ∑ i ∈ range NB, ∑ i_1 ∈ range NB, …) ≤ …  ⊢ -(… + c2 * ∑ x ∈ range NB, ∑ x_1 ∈ range NB, if dead n x 0 0 x_1 = 1 then 0 else |r x x_1|) ≤ … -/ linarith

def md (k : ℕ) : Shell := (ml k, mi k)
def mm (k : ℕ) : ℤ := mu k - ml k
def sgl (a : ℕ) : ℝ := if 2 * NM < a ∧ a % 2 = 1 then -1 else 1
lemma letter_cases {a} (h : a < NB) : a = 0 ∨ (∃ k < NM, a = 2 * k + 1) ∨ (∃ k < NM, a = 2 * k + 2) ∨ ∃ q < 3, a = 2 * NM + 1 + q := by
  unfold NB at h
  --> h : a < 2 * NM + 4
  by_cases a0 : a = 0; /-> a0 : a = 0 -/ exact .inl a0
  --> a0 : ¬a = 0
  by_cases a1 : 2 * NM < a; /-> a1 : 2 * NM < a -/ exact .inr (.inr (.inr ⟨a - (2 * NM + 1), by omega, by omega⟩))
  --> a1 : ¬2 * NM < a
  by_cases a2 : a % 2 = 1; /-> a2 : a % 2 = 1 -/ exacts [.inr (.inl ⟨a / 2, by omega, by omega⟩), .inr (.inr (.inl ⟨a / 2 - 1, by omega, by omega⟩))]
lemma sum_conj {V : Type} [AddCommMonoid V] {N} (h : N = NB ∨ N % 2 = 1 ∧ N ≤ 2 * NM + 1) (f : ℕ → ℕ → V) : ∑ a ∈ range N, f (conj a) a = ∑ a ∈ range N, f a (conj a) := by
  have h1 : ∀ a ∈ range N, conj a ∈ range N ∧ conj (conj a) = a := fun a => by unfold NB at h; simp only [mem_range, conj]; /-> h : N = 2 * NM + 4 ∨ N % 2 = 1 ∧ N ≤ 2 * NM + 1;  a : ℕ  ⊢ (long) -/ grind
  exact sum_nbij' conj conj (fun a e => (h1 a e).1) (fun a e => (h1 a e).1) (fun a e => (h1 a e).2) (fun a e => (h1 a e).2) fun a e => by rw [(h1 a e).2]
lemma sg_three {q : ℕ} (h : q < 3) : sg (q - 1) = if q = 1 then 1 else -1 := by interval_cases q <;> simp [sg]
lemma sum_modes (hF : Facts) {V : Type} [AddCommMonoid V] (f : Shell → ℤ → V) : ∑ s ∈ shells SL sAll, ∑ m ∈ wts s.1, f s m = ∑ k ∈ range NM, f (md k) (mm k) := by
  obtain ⟨-, a, -, b⟩ := fact3 hF
  --> a : ∀ k < NM, ml k < SL ∧ mi k < sAll (ml k) ∧ mu k < 2 * ml k + 1 ∧ mFirst (ml k) (mi k) + mu k = k
  --> b : ∀ l < SL, ∀ i < sAll l, ∀ u < 2 * l + 1, mFirst l i + u < NM ∧ ml (mFirst l i + u) = l ∧ mi (mFirst l i + u) = i ∧ mu (mFirst l i + u) = u
  simp only [sum_wts]; rw [sum_sigma']; symm
  --> ⊢ ∑ k ∈ range NM, f (md k) (mm k) = ∑ x ∈ (shells SL sAll).sigma fun x => range (2 * x.1 + 1), f x.fst (↑x.snd - ↑x.fst.1)
  refine sum_nbij' (fun k => ⟨md k, mu k⟩) (fun x => mFirst x.1.1 x.1.2 + x.2) ?_ ?_ ?_ ?_ fun _ _ => rfl <;> simp only [mem_sigma, mem_shells, mem_range, md]
  --> ⊢ ∀ a < NM, (ml a < SL ∧ mi a < sAll (ml a)) ∧ mu a < 2 * ml a + 1
  · intro k h; have := a k h; /-> k : ℕ;  h : k < NM;  this : ml k < SL ∧ mi k < sAll (ml k) ∧ mu k < 2 * ml k + 1 ∧ mFirst (ml k) (mi k) + mu k = k  ⊢ (ml k < SL ∧ mi k < sAll (ml k)) ∧ mu k < 2 * ml k + 1 -/ tauto
  --> ⊢ ∀ (a : (_ : Shell) × ℕ), (a.fst.1 < SL ∧ a.fst.2 < sAll a.fst.1) ∧ a.snd < 2 * a.fst.1 + 1 → mFirst a.fst.1 a.fst.2 + a.snd < NM
  · intro x h; /-> x : (_ : Shell) × ℕ;  h : (x.fst.1 < SL ∧ x.fst.2 < sAll x.fst.1) ∧ x.snd < 2 * x.fst.1 + 1  ⊢ mFirst x.fst.1 x.fst.2 + x.snd < NM -/ exact (b _ h.1.1 _ h.1.2 _ h.2).1
  --> ⊢ ∀ a < NM, mFirst (ml a) (mi a) + mu a = a
  · intro k h; /-> k : ℕ;  h : k < NM  ⊢ mFirst (ml k) (mi k) + mu k = k -/ exact (a k h).2.2.2
  --> ⊢ ∀ (a : (_ : Shell) × ℕ), (a.fst.1 < SL ∧ a.fst.2 < sAll a.fst.1) ∧ a.snd < 2 * a.fst.1 + 1 → ⟨(ml (mFirst a.fst.1 a.fst.2 + a.snd), mi (mFirst a.fst.1 a.fst.2 + a.snd)), mu (mFirst a.fst.1 a.fst.2 + a.snd)⟩ = a
  · intro x h; /-> x : (_ : Shell) × ℕ;  h : (x.fst.1 < SL ∧ x.fst.2 < sAll x.fst.1) ∧ x.snd < 2 * x.fst.1 + 1  ⊢ ⟨(ml (mFirst x.fst.1 x.fst.2 + x.snd), mi (mFirst x.fst.1 x.fst.2 + x.snd)), mu (mFirst x.fst.1 x.fst.2 + x.snd)⟩ = x -/ simp only [b _ h.1.1 _ h.1.2 _ h.2]
lemma md_mem (hF : Facts) {k} (h : k < NM) : md k ∈ shells SL sAll := mem_shells.2 ⟨((fact3 hF).2.1 k h).1, ((fact3 hF).2.1 k h).2.1⟩
lemma md_inj (hF : Facts) {k j} (h : k < NM) (hj : j < NM) : (md k = md j ∧ mm k = mm j ∧ -(md k).1 ≤ mm k ∧ mm k ≤ (md k).1 ↔ k = j) ∧ (md k = md j → mm k = mm j → k = j) := by
  have := (fact3 hF).2.1 k h; have := (fact3 hF).2.1 j hj; clear hF; simp only [md, mm, Prod.mk.injEq]; /-> this✝ : ml k < SL ∧ mi k < sAll (ml k) ∧ mu k < 2 * ml k + 1 ∧ mFirst (ml k) (mi k) + mu k = k;  this : ml j < SL ∧ mi j < sAll (ml j) ∧ mu j < 2 * ml j + 1 ∧ mFirst (ml j) (mi j) + mu j = j  ⊢ ((ml k = ml j ∧ mi k = mi j) ∧ ↑(mu k) - ↑(ml k) = ↑(mu j) - ↑(ml j) ∧ -↑(ml k) ≤ ↑(mu k) - ↑(ml k) ∧ ↑(mu k) - ↑(ml k) ≤ ↑(ml k) ↔ k = j) ∧ (ml k = ml j ∧ mi k = mi j → ↑(mu k) - ↑(ml k) = ↑(mu j) - ↑(ml j) → k = j) -/ grind

namespace Modes
variable {H : Type} [NormedAddCommGroup H] [InnerProductSpace ℝ H] {B : Base H}
  (O : Modes B (shells SL sAll) (fun t => t.2 < sIn t.1) (fun s t => sD s.1 s.2 t.1 t.2) fun s => if s.1 = 1 then sA s.2 else 0)
def op (a : ℕ) : H →ₗ[ℝ] H := if a = 0 then LinearMap.id else if 2 * NM < a then B.P (a - (2 * NM + 2)) else
  if a % 2 = 1 then O.cr (md (a / 2)) (mm (a / 2)) else O.an (md (a / 2 - 1)) (mm (a / 2 - 1))
@[simp] lemma op_zero (x) : O.op 0 x = x := rfl
lemma op_cr {k} (h : k < NM) : O.op (2 * k + 1) = O.cr (md k) (mm k) := by rw [op, if_neg (by omega), if_neg (by omega), if_pos (by omega), show (2 * k + 1) / 2 = k by omega]
lemma op_an {k} (h : k < NM) : O.op (2 * k + 2) = O.an (md k) (mm k) := by rw [op, if_neg (by omega), if_neg (by omega), if_neg (by omega), show (2 * k + 2) / 2 - 1 = k by omega]
lemma op_P (q) : O.op (2 * NM + 1 + q) = B.P (q - 1) := by rw [op, if_neg (by omega), if_pos (by omega)]; congr 1; /-> ⊢ ↑(2 * NM + 1 + q) - (2 * ↑NM + 2) = ↑q - 1 -/ omega
lemma op_adj {a} (ha : a < NB) (x y) : ⟪O.op (conj a) x, y⟫ = sgl a * ⟪x, O.op a y⟫ := by
  rcases letter_cases ha with rfl | ⟨k, h, rfl⟩ | ⟨k, h, rfl⟩ | ⟨q, h, rfl⟩
  --> ha : 0 < NB  ⊢ ⟪(O.op (conj 0)) x, y⟫ = sgl 0 * ⟪x, (O.op 0) y⟫
  · simp [conj, sgl]
  --> k : ℕ;  h : k < NM;  ha : 2 * k + 1 < NB
  --> ⊢ ⟪(O.op (conj (2 * k + 1))) x, y⟫ = sgl (2 * k + 1) * ⟪x, (O.op (2 * k + 1)) y⟫
  · rw [show conj (2 * k + 1) = 2 * k + 2 by unfold conj; grind, sgl, if_neg (by omega), O.op_cr h, O.op_an h, adj', one_mul]
  --> k : ℕ;  h : k < NM;  ha : 2 * k + 2 < NB
  --> ⊢ ⟪(O.op (conj (2 * k + 2))) x, y⟫ = sgl (2 * k + 2) * ⟪x, (O.op (2 * k + 2)) y⟫
  · rw [show conj (2 * k + 2) = 2 * k + 1 by unfold conj; grind, sgl, if_neg (by omega), O.op_cr h, O.op_an h, adj, one_mul]
  --> q : ℕ;  h : q < 3;  ha : 2 * NM + 1 + q < NB
  --> ⊢ ⟪(O.op (conj (2 * NM + 1 + q))) x, y⟫ = sgl (2 * NM + 1 + q) * ⟪x, (O.op (2 * NM + 1 + q)) y⟫
  · rw [show conj (2 * NM + 1 + q) = 2 * NM + 1 + (2 - q) by unfold conj; grind, op_P, op_P, B.P_adj, sg_three (by omega), show -(((2 - q : ℕ) : ℤ) - 1) = q - 1 by omega, sgl]
    --> ⊢ (if 2 - q = 1 then 1 else -1) * ⟪x, (B.P (↑q - 1)) y⟫ = (if 2 * NM < 2 * NM + 1 + q ∧ (2 * NM + 1 + q) % 2 = 1 then -1 else 1) * ⟪x, (B.P (↑q - 1)) y⟫
    split_ifs <;> first | rfl | omega
lemma fn_op (a w x) : B.fn w (O.op a x) = O.op a (B.fn (fun n => w (after a n)) x) := by
  unfold op after; split_ifs <;> first | omega | simp [B.P_fn, fn_cr, an_fn]
lemma sum_cr (f : ℕ → ℝ) (x) : ∑ g ∈ range NB, (if g ≤ 2 * NM ∧ g % 2 = 1 then f (g / 2) else 0) • O.op g x = ∑ k ∈ range NM, f k • O.cr (md k) (mm k) x := by
  simp only [ite_and, ite_smul, zero_smul, ← Nat.lt_succ_iff]; rw [sum_below (by unfold NB; omega), sum_letters]; simp only [Nat.zero_mod, zero_ne_one, if_false, zero_add]
  --> ⊢ ∑ k ∈ range NM, ((if (2 * k + 1) % 2 = 1 then f ((2 * k + 1) / 2) • (O.op (2 * k + 1)) x else 0) + if (2 * k + 2) % 2 = 1 then f ((2 * k + 2) / 2) • (O.op (2 * k + 2)) x else 0) = …
  exact sum_congr rfl fun k h => by rw [if_pos (by omega), if_neg (by omega), add_zero, O.op_cr (mem_range.1 h), show (2 * k + 1) / 2 = k by omega]
lemma conj_comb (f : ℕ → ℝ) (hf : ∀ g, 2 * NM < g → f g = 0) (x y) : ⟪∑ g ∈ range NB, f (conj g) • O.op g x, y⟫ = ⟪x, ∑ g ∈ range NB, f g • O.op g y⟫ := by
  rw [sum_conj (.inl rfl) fun a b => f a • O.op b x, sum_inner, inner_sum]; refine sum_congr rfl fun g h => ?_
  --> g : ℕ;  h : g ∈ range NB  ⊢ ⟪f g • (O.op (conj g)) x, y⟫ = ⟪x, f g • (O.op g) y⟫
  rw [real_inner_smul_left, real_inner_smul_right, O.op_adj (mem_range.1 h), sgl]; split_ifs with e; simp [hf g e.1]; /-> e : ¬(2 * NM < g ∧ g % 2 = 1)  ⊢ f g * (1 * ⟪x, (O.op g) y⟫) = f g * ⟪x, (O.op g) y⟫ -/ simp
def total (x : H) (G : ℕ → Ten) : ℝ := sum4 fun e b c d => ⟪O.op b (O.op e x), B.fn (fun m => G m b e c d) (O.op c (O.op d x))⟫
def comb (x : H) (U : ℕ → ℕ → ℕ → ℝ) : H := ∑ c ∈ range NI, ∑ d ∈ range NB, B.fn (fun m => U m c d) (O.op c (O.op d x))
lemma total_add (x) (F G : ℕ → Ten) : O.total x (fun m b e c d => F m b e c d + G m b e c d) = O.total x F + O.total x G := by
  simp only [total, sum4, B.fn_add, inner_add_right, sum_add_distrib]
lemma total_sum (x) (s : Finset ℕ) (G : ℕ → ℕ → Ten) : O.total x (fun m b e c d => ∑ i ∈ s, G i m b e c d) = ∑ i ∈ s, O.total x (G i) := by
  induction s using Finset.induction with
  --> ⊢ (O.total x fun m b e c d => ∑ i ∈ ∅, G i m b e c d) = ∑ i ∈ ∅, O.total x (G i)
  | empty => simp [total, sum4, B.fn_const]
  --> i : ℕ;  h : i ∉ s
  --> ih : (O.total x fun m b e c d => ∑ i ∈ s, G i m b e c d) = ∑ i ∈ s, O.total x (G i)
  --> ⊢ (O.total x fun m b e c d => ∑ i ∈ insert i s, G i m b e c d) = ∑ i ∈ insert i s, O.total x (G i)
  | insert i s h ih => simp only [sum_insert h, total_add, ih]
def rank1 (w : ℕ → ℝ) (U V : ℕ → ℕ → ℕ → ℝ) (m b e c d : ℕ) : ℝ := U m b e * (w m * V m c d)
lemma total_rank1 (x w U V) : O.total x (rank1 w U V) = ⟪O.comb x U, B.fn w (O.comb x V)⟫ := by
  rw [comb, sum_comm]; simp only [sum_inner]; simp only [comb, map_sum, inner_sum, B.fn_adj, B.fn_fn]; /-> ⊢ O.total x (rank1 w U V) = ∑ x_1 ∈ range NB, ∑ x_2 ∈ range NI, ∑ x_3 ∈ range NI, ∑ i ∈ range NB, ⟪(O.op x_2) ((O.op x_1) x), (B.fn fun n => U n x_2 x_1 * (w n * V n x_3 i)) ((O.op x_3) ((O.op i) x))⟫ -/ rfl
def lead (k : ℕ) (v : ℕ → ℕ → ℝ) (m c d : ℕ) : ℝ := if c = k then v m d else 0
lemma comb_lead (x) {k} (h : k < NI) (v) : O.comb x (lead k v) = ∑ d ∈ range NB, B.fn (fun m => v m d) (O.op k (O.op d x)) := by
  rw [comb, sum_eq_single_of_mem k (mem_range.2 h) fun c _ e => by simp [lead, e, B.fn_const]]; /-> ⊢ ∑ d ∈ range NB, (B.fn fun m => lead k v m k d) ((O.op k) ((O.op d) x)) = … -/ simp [lead]

variable (hF : Facts)
include hF
lemma sum_proj (f : Shell → ℝ) (m x) : ∑ k ∈ range NM, (if mm k = m then f (md k) else 0) • O.cr (md k) (mm k) x = ∑ s ∈ shells SL sAll, f s • O.cr s m x := by
  rw [← sum_modes hF fun s n => (if n = m then f s else 0) • O.cr s n x]; refine sum_congr rfl fun s _ => ?_
  --> s : Shell;  x✝ : s ∈ shells SL sAll
  --> ⊢ ∑ m_1 ∈ wts s.1, (if m_1 = m then f s else 0) • (O.cr s m_1) x = f s • (O.cr s m) x
  rw [sum_eq_single m (fun _ _ h => by simp [h]) fun h => by simp [O.cr_zero s m (mem_wts.not.1 h)], if_pos rfl]
lemma vecG_eq (q x) : ∑ d ∈ range NB, vecG q d • O.op d x = B.G (q - 1) x := by
  refine (O.sum_cr (modeA · q) x).trans ?_
  --> ⊢ ∑ k ∈ range NM, modeA k q • (O.cr (md k) (mm k)) x = (B.G (↑q - 1)) x
  rw [O.G_eq, ← O.sum_proj hF]; refine sum_congr rfl fun k _ => ?_; congr 1; rw [← ite_and]; /-> k : ℕ;  x✝ : k ∈ range NM  ⊢ modeA k q = if mm k = ↑q - 1 ∧ (md k).1 = 1 then sA (md k).2 else 0 -/ exact if_congr (by simp only [mm, md]; omega) rfl rfl
lemma vecA_eq {q} (h : q < 3) (x) : ∑ d ∈ range NB, vecA q d • O.op d x = B.A (q - 1) x := ext_inner_right ℝ fun y => by
  --> ⊢ ⟪∑ d ∈ range NB, vecA q d • (O.op d) x, y⟫ = ⟪(B.A (↑q - 1)) x, y⟫
  simp only [vecA, mul_smul, ← smul_sum]
  --> ⊢ ⟪(if q = 1 then 1 else -1) • ∑ x_1 ∈ range NB, vecG (2 - q) (conj x_1) • (O.op x_1) x, y⟫ = ⟪(B.A (↑q - 1)) x, y⟫
  rw [real_inner_smul_left, O.conj_comb (vecG (2 - q)) fun g h => if_neg (by omega), O.vecG_eq hF, B.A_adj, sg_three h]; congr 4; /-> ⊢ ↑(2 - q) - 1 = -(↑q - 1) -/ omega
lemma comCr_eq {k} (h : k < NM) (hi : mi k < sIn (ml k)) (q x) : ∑ g ∈ range NB, comCr q k g • O.op g x = B.P (q - 1) (O.cr (md k) (mm k) x) - O.cr (md k) (mm k) (B.P (q - 1) x) := by
  simp only [comCr, ite_and (_ ∧ _)]
  --> ⊢ ∑ x_1 ∈ range NB, (if x_1 ≤ 2 * NM ∧ x_1 % 2 = 1 then if mu (x_1 / 2) + ml k + 1 = mu k + q + ml (x_1 / 2) then sD (ml (x_1 / 2)) (mi (x_1 / 2)) (ml k) (mi k) * ncg (ml k) 1 (ml (x_1 / 2)) (mu k) (ml k) q 1 else 0 else 0) • (O.op x_1) x = …
  rw [O.sum_cr (fun j => if mu j + ml k + 1 = mu k + q + ml j then sD (ml j) (mi j) (ml k) (mi k) * ncg (ml k) 1 (ml j) (mu k) (ml k) q 1 else 0), O.P_cr _ (md_mem hF h) hi, add_sub_cancel_left, ← O.sum_proj hF]
  --> ⊢ ∑ k_1 ∈ range NM, (if mu k_1 + ml k + 1 = mu k + q + ml k_1 then sD (ml k_1) (mi k_1) (ml k) (mi k) * ncg (ml k) 1 (ml k_1) (mu k) (ml k) q 1 else 0) • (O.cr (md k_1) (mm k_1)) x = ∑ k_1 ∈ range NM, (if mm k_1 = mm k + (↑q - 1) then sD (md k_1).1 (md k_1).2 (md k).1 (md k).2 * cg (md k).1 1 (md k_1).1 (mm k) (↑q - 1) else 0) • (O.cr (md k_1) (mm k_1)) x
  refine sum_congr rfl fun j _ => ?_; congr 1; /-> j : ℕ;  x✝ : j ∈ range NM  ⊢ (if mu j + ml k + 1 = mu k + q + ml j then sD (ml j) (mi j) (ml k) (mi k) * ncg (ml k) 1 (ml j) (mu k) (ml k) q 1 else 0) = if mm j = mm k + (↑q - 1) then sD (md j).1 (md j).2 (md k).1 (md k).2 * cg (md k).1 1 (md j).1 (mm k) (↑q - 1) else 0 -/ exact if_congr (by unfold mm; omega) (by simp [md, mm, ncg_eq]) rfl
lemma comP_eq {q c} (hq : q < 3) (hc : c ≤ 2 * NM) (hi : c = 0 ∨ mi ((c - 1) / 2) < sIn (ml ((c - 1) / 2))) (x) :
    O.op (2 * NM + 1 + q) (O.op c x) = O.op c (O.op (2 * NM + 1 + q) x) + ∑ g ∈ range NB, comP q c g • O.op g x := by
  rcases letter_cases (a := c) (by unfold NB; omega) with rfl | ⟨k, h, rfl⟩ | ⟨k, h, rfl⟩ | ⟨q, h, rfl⟩
  --> hc : 0 ≤ 2 * NM;  hi : 0 = 0 ∨ mi ((0 - 1) / 2) < sIn (ml ((0 - 1) / 2))
  --> ⊢ (O.op (2 * NM + 1 + q)) ((O.op 0) x) = (O.op 0) ((O.op (2 * NM + 1 + q)) x) + ∑ g ∈ range NB, comP q 0 g • (O.op g) x
  · simp [comP]
  --> k : ℕ;  h : k < NM;  hc : 2 * k + 1 ≤ 2 * NM
  --> hi : 2 * k + 1 = 0 ∨ mi ((2 * k + 1 - 1) / 2) < sIn (ml ((2 * k + 1 - 1) / 2))
  --> ⊢ (O.op (2 * NM + 1 + q)) ((O.op (2 * k + 1)) x) = (O.op (2 * k + 1)) ((O.op (2 * NM + 1 + q)) x) + ∑ g ∈ range NB, comP q (2 * k + 1) g • (O.op g) x
  · have e : (2 * k + 1 - 1) / 2 = k := by omega
    simp only [comP, if_neg (by omega : ¬(2 * k + 1 = 0 ∨ 2 * NM < 2 * k + 1)), if_pos (by omega : (2 * k + 1) % 2 = 1), e] at hi ⊢
    --> hi : 2 * k + 1 = 0 ∨ mi k < sIn (ml k)  ⊢ … = … + ∑ x_1 ∈ range NB, comCr q k x_1 • (O.op x_1) x
    rw [O.comCr_eq hF h (by omega), op_P, O.op_cr h]; /-> ⊢ (B.P (↑q - 1)) ((O.cr (md k) (mm k)) x) = (O.cr (md k) (mm k)) ((B.P (↑q - 1)) x) + ((B.P (↑q - 1)) ((O.cr (md k) (mm k)) x) - (O.cr (md k) (mm k)) ((B.P (↑q - 1)) x)) -/ abel
  --> k : ℕ;  h : k < NM;  hc : 2 * k + 2 ≤ 2 * NM
  --> hi : 2 * k + 2 = 0 ∨ mi ((2 * k + 2 - 1) / 2) < sIn (ml ((2 * k + 2 - 1) / 2))
  --> ⊢ (O.op (2 * NM + 1 + q)) ((O.op (2 * k + 2)) x) = (O.op (2 * k + 2)) ((O.op (2 * NM + 1 + q)) x) + ∑ g ∈ range NB, comP q (2 * k + 2) g • (O.op g) x
  · have e : (2 * k + 2 - 1) / 2 = k := by omega
    simp only [comP, if_neg (by omega : ¬(2 * k + 2 = 0 ∨ 2 * NM < 2 * k + 2)), if_neg (by omega : ¬(2 * k + 2) % 2 = 1), e, mul_smul, ← smul_sum] at hi ⊢
    --> hi : 2 * k + 2 = 0 ∨ mi k < sIn (ml k)
    --> ⊢ … = … + (if q = 1 then -1 else 1) • ∑ x_1 ∈ range NB, comCr (2 - q) k (conj x_1) • (O.op x_1) x
    refine ext_inner_right ℝ fun y => ?_
    --> y : H  ⊢ ⟪…, y⟫ = ⟪…, y⟫
    rw [inner_add_left, real_inner_smul_left, O.conj_comb (comCr (2 - q) k) fun g h => if_neg (by omega), O.comCr_eq hF h (by omega), op_P, O.op_an h, show ((2 - q : ℕ) : ℤ) - 1 = -(q - 1) by omega]
    --> ⊢ ⟪(B.P (↑q - 1)) ((O.an (md k) (mm k)) x), y⟫ = ⟪(O.an (md k) (mm k)) ((B.P (↑q - 1)) x), y⟫ + (if q = 1 then -1 else 1) * ⟪x, (B.P (-(↑q - 1))) ((O.cr (md k) (mm k)) y) - (O.cr (md k) (mm k)) ((B.P (-(↑q - 1))) y)⟫
    have := B.P_adj (q - 1) x (O.cr (md k) (mm k) y)
    --> this : ⟪(B.P (↑q - 1)) x, (O.cr (md k) (mm k)) y⟫ = sg (↑q - 1) * ⟪x, (B.P (-(↑q - 1))) ((O.cr (md k) (mm k)) y)⟫
    simp only [inner_sub_right, B.P_adj, ← adj', sg_three hq]; /-> ⊢ (if q = 1 then 1 else -1) * ⟪x, …⟫ = (if q = 1 then 1 else -1) * ⟪x, (B.P (-(↑q - 1))) ((O.cr (md k) (mm k)) y)⟫ + (if q = 1 then -1 else 1) * (⟪x, (B.P (-(↑q - 1))) ((O.cr (md k) (mm k)) y)⟫ - ⟪x, (O.cr (md k) (mm k)) ((B.P (-(↑q - 1))) y)⟫) -/ split_ifs <;> ring
  --> hq : q✝ < 3;  h : q < 3;  hc : 2 * NM + 1 + q ≤ 2 * NM
  --> hi : 2 * NM + 1 + q = 0 ∨ mi ((2 * NM + 1 + q - 1) / 2) < sIn (ml ((2 * NM + 1 + q - 1) / 2))
  --> ⊢ (O.op (2 * NM + 1 + q✝)) ((O.op (2 * NM + 1 + q)) x) = (O.op (2 * NM + 1 + q)) ((O.op (2 * NM + 1 + q✝)) x) + ∑ g ∈ range NB, comP q✝ (2 * NM + 1 + q) g • (O.op g) x
  · omega
lemma op_swap {a b} (h : a < b) (hb : b ≤ 2 * NM) (x) : O.op b (O.op a x) = O.op a (O.op b x) + if a % 2 = 1 ∧ b = a + 1 then x else 0 := by
  rcases letter_cases (a := a) (by unfold NB; omega) with rfl | ⟨k, hk, rfl⟩ | ⟨k, hk, rfl⟩ | ⟨q, h, rfl⟩
  --> h : 0 < b  ⊢ (O.op b) ((O.op 0) x) = (O.op 0) ((O.op b) x) + if 0 % 2 = 1 ∧ b = 0 + 1 then x else 0
  · simp
  --> k : ℕ;  hk : k < NM;  h : 2 * k + 1 < b
  --> ⊢ (O.op b) ((O.op (2 * k + 1)) x) = (O.op (2 * k + 1)) ((O.op b) x) + if (2 * k + 1) % 2 = 1 ∧ b = 2 * k + 1 + 1 then x else 0
  all_goals rcases letter_cases (a := b) (by unfold NB; omega) with rfl | ⟨j, hj, rfl⟩ | ⟨j, hj, rfl⟩ | ⟨q, h, rfl⟩
  --> hb : 0 ≤ 2 * NM;  h : 2 * k + 1 < 0
  --> ⊢ (O.op 0) ((O.op (2 * k + 1)) x) = (O.op (2 * k + 1)) ((O.op 0) x) + if (2 * k + 1) % 2 = 1 ∧ 0 = 2 * k + 1 + 1 then x else 0
  any_goals omega
  --> j : ℕ;  hj : j < NM;  hb : 2 * j + 1 ≤ 2 * NM;  h : 2 * k + 1 < 2 * j + 1
  --> ⊢ (O.op (2 * j + 1)) ((O.op (2 * k + 1)) x) = (O.op (2 * k + 1)) ((O.op (2 * j + 1)) x) + if (2 * k + 1) % 2 = 1 ∧ 2 * j + 1 = 2 * k + 1 + 1 then x else 0
  · rw [O.op_cr hk, O.op_cr hj, if_neg (by omega), add_zero, cr_comm]
  --> j : ℕ;  hj : j < NM;  hb : 2 * j + 2 ≤ 2 * NM;  h : 2 * k + 1 < 2 * j + 2
  --> ⊢ (O.op (2 * j + 2)) ((O.op (2 * k + 1)) x) = (O.op (2 * k + 1)) ((O.op (2 * j + 2)) x) + if (2 * k + 1) % 2 = 1 ∧ 2 * j + 2 = 2 * k + 1 + 1 then x else 0
  · rw [O.op_cr hk, O.op_an hj, O.ccr _ (md_mem hF hj)]; congr 1; /-> ⊢ (if md j = md k ∧ mm j = mm k ∧ -↑(md j).1 ≤ mm j ∧ mm j ≤ ↑(md j).1 then x else 0) = … -/ exact if_congr ((md_inj hF hj hk).1.trans (by omega)) rfl rfl
  --> j : ℕ;  hj : j < NM;  hb : 2 * j + 1 ≤ 2 * NM;  h : 2 * k + 2 < 2 * j + 1
  --> ⊢ (O.op (2 * j + 1)) ((O.op (2 * k + 2)) x) = (O.op (2 * k + 2)) ((O.op (2 * j + 1)) x) + if (2 * k + 2) % 2 = 1 ∧ 2 * j + 1 = 2 * k + 2 + 1 then x else 0
  · rw [O.op_an hk, O.op_cr hj, O.ccr _ (md_mem hF hk), if_neg ((md_inj hF hk hj).1.not.2 (by omega)), if_neg (by omega)]; /-> ⊢ (O.cr (md j) (mm j)) ((O.an (md k) (mm k)) x) = (O.cr (md j) (mm j)) ((O.an (md k) (mm k)) x) + 0 + 0 -/ simp
  --> j : ℕ;  hj : j < NM;  hb : 2 * j + 2 ≤ 2 * NM;  h : 2 * k + 2 < 2 * j + 2
  --> ⊢ (O.op (2 * j + 2)) ((O.op (2 * k + 2)) x) = (O.op (2 * k + 2)) ((O.op (2 * j + 2)) x) + if (2 * k + 2) % 2 = 1 ∧ 2 * j + 2 = 2 * k + 2 + 1 then x else 0
  · rw [O.op_an hk, O.op_an hj, if_neg (by omega), add_zero, an_comm]
lemma moments (x y : H) : Moments fun a b c d => ⟪x, O.op a (O.op b (O.op c (O.op d y)))⟫ := by
  have f := (fact3 hF).1
  --> f : MI ≤ NM
  have sw := fun a b (h : a < b) (hb : b < NI) => O.op_swap hF h (by unfold NI at hb; /-> a b : ℕ;  h : a < b;  hb : b < 2 * MI + 1  ⊢ b ≤ 2 * NM -/ omega)
  --> sw : ∀ (a b : ℕ), a < b → b < NI → ∀ (x : H), (O.op b) ((O.op a) x) = (O.op a) ((O.op b) x) + if a % 2 = 1 ∧ b = a + 1 then x else 0
  have cp := fun q (hq : q < 3) c (hc : c < NI) => O.comP_eq hF (c := c) hq (by unfold NI at hc; omega) (or_iff_not_imp_left.2 fun h => (fact3 hF).2.2.1 _ (by unfold NI at hc; /-> q : ℕ;  hq : q < 3;  c : ℕ;  hc : c < 2 * MI + 1;  h : ¬c = 0  ⊢ (c - 1) / 2 < MI -/ omega))
  --> cp : ∀ q < 3, ∀ c < NI, ∀ (x : H), (O.op (2 * NM + 1 + q)) ((O.op c) x) = (O.op c) ((O.op (2 * NM + 1 + q)) x) + ∑ g ∈ range NB, comP q c g • (O.op g) x
  refine ⟨fun c d a b h hb => ?_, fun c d a b h hb => ?_, fun c d a b h hb => ?_, by simp, fun a h1 h2 c hc d hd => by
    --> a : ℕ;  h1 : NI ≤ a;  h2 : a ≤ 2 * NM;  c : ℕ;  hc : c < NI;  d : ℕ;  hd : d < NI
    --> ⊢ ⟪x, (O.op a) ((O.op 0) ((O.op c) ((O.op d) y)))⟫ = ⟪x, (O.op c) ((O.op d) ((O.op 0) ((O.op a) y)))⟫
    simp [O.op_swap hF (hc.trans_le h1) h2, O.op_swap hF (hd.trans_le h1) h2, show ¬(c % 2 = 1 ∧ a = c + 1) by unfold NI at *; omega, show ¬(d % 2 = 1 ∧ a = d + 1) by unfold NI at *; omega], fun q hq c hc d hd => ?_, fun b hb c h => ?_⟩
  --> c d a b : ℕ;  h : a < b;  hb : b < NI
  --> ⊢ (fun a b => …) b a = (fun a b => ⟪x, (O.op a) ((O.op b) ((O.op c) ((O.op d) y)))⟫) a b + if a % 2 = 1 ∧ b = a + 1 then (fun a b => ⟪x, (O.op a) ((O.op b) ((O.op c) ((O.op d) y)))⟫) 0 0 else 0
  iterate 3 (simp only [sw a b h hb]; split_ifs <;> simp [inner_add_right])
  --> q : ℕ;  hq : q < 3;  c : ℕ;  hc : c < NI;  d : ℕ;  hd : d < NI
  --> ⊢ ⟪x, (O.op (2 * NM + 1 + q)) ((O.op 0) ((O.op c) ((O.op d) y)))⟫ = ⟪x, (O.op c) ((O.op d) ((O.op 0) ((O.op (2 * NM + 1 + q)) y)))⟫ + ∑ g ∈ range NB, comP q c g * ⟪x, (O.op g) ((O.op 0) ((O.op 0) ((O.op d) y)))⟫ + ∑ g ∈ range NB, comP q d g * ⟪x, (O.op c) ((O.op 0) ((O.op 0) ((O.op g) y)))⟫
  · simp only [op_zero, cp q hq c hc, cp q hq d hd, map_add, map_sum, map_smul, inner_add_right, inner_sum, real_inner_smul_right]; /-> ⊢ ⟪x, (O.op c) ((O.op d) ((O.op (2 * NM + 1 + q)) y))⟫ + ∑ x_1 ∈ range NB, comP q d x_1 * ⟪x, (O.op c) ((O.op x_1) y)⟫ + ∑ x_1 ∈ range NB, comP q c x_1 * ⟪x, (O.op x_1) ((O.op d) y)⟫ = ⟪x, (O.op c) ((O.op d) ((O.op (2 * NM + 1 + q)) y))⟫ + ∑ x_1 ∈ range NB, comP q c x_1 * ⟪x, (O.op x_1) ((O.op d) y)⟫ + ∑ x_1 ∈ range NB, comP q d x_1 * ⟪x, (O.op c) ((O.op x_1) y)⟫ -/ ring
  --> b : ℕ;  hb : b < NB;  c : ℕ
  --> h : c < b ∧ c ≤ 2 * NM ∧ (b ≤ 2 * NM ∨ c = 0 ∨ mi ((c - 1) / 2) < sIn (ml ((c - 1) / 2)))
  --> ⊢ ⟪x, (O.op b) ((O.op 0) ((O.op 0) ((O.op c) y)))⟫ = ⟪x, (O.op c) ((O.op 0) ((O.op 0) ((O.op b) y)))⟫ + ∑ d ∈ range NB, (if 2 * NM < b then comP (b - (2 * NM + 1)) c d else if d = 0 ∧ c % 2 = 1 ∧ b = c + 1 then 1 else 0) * ⟪x, (O.op 0) ((O.op 0) ((O.op 0) ((O.op d) y)))⟫
  by_cases e : 2 * NM < b <;> simp only [e, if_true, if_false, op_zero]
  --> e : 2 * NM < b
  --> ⊢ ⟪x, (O.op b) ((O.op c) y)⟫ = ⟪x, (O.op c) ((O.op b) y)⟫ + ∑ d ∈ range NB, comP (b - (2 * NM + 1)) c d * ⟪x, (O.op d) y⟫
  · obtain ⟨q, rfl⟩ := Nat.exists_eq_add_of_le e
    --> q : ℕ;  hb : (2 * NM).succ + q < NB
    --> h : c < (2 * NM).succ + q ∧ c ≤ 2 * NM ∧ ((2 * NM).succ + q ≤ 2 * NM ∨ …)
    --> e : 2 * NM < (2 * NM).succ + q
    --> ⊢ ⟪x, (O.op ((2 * NM).succ + q)) ((O.op c) y)⟫ = ⟪x, (O.op c) ((O.op ((2 * NM).succ + q)) y)⟫ + ∑ d ∈ range NB, comP ((2 * NM).succ + q - (2 * NM + 1)) c d * ⟪x, (O.op d) y⟫
    rw [O.comP_eq hF (by unfold NB at hb; omega) h.2.1 (h.2.2.resolve_left (by omega))]; /-> ⊢ ⟪x, (O.op c) ((O.op (2 * NM + 1 + q)) y) + ∑ g ∈ range NB, comP q c g • (O.op g) y⟫ = … -/ simp [inner_add_right, inner_sum, real_inner_smul_right]
  --> e : ¬2 * NM < b
  --> ⊢ ⟪x, (O.op b) ((O.op c) y)⟫ = ⟪x, (O.op c) ((O.op b) y)⟫ + ∑ d ∈ range NB, (if d = 0 ∧ c % 2 = 1 ∧ b = c + 1 then 1 else 0) * ⟪x, (O.op d) y⟫
  · rw [O.op_swap hF h.1 (by omega)]; /-> ⊢ ⟪x, (O.op c) ((O.op b) y) + if c % 2 = 1 ∧ b = c + 1 then y else 0⟫ = … -/ by_cases k : c % 2 = 1 ∧ b = c + 1 <;> simp only [k] <;> simp [inner_add_right, NB_pos]
lemma op_le {a} (h : a ≤ 2 * NM) (x) : ‖O.op a x‖ ^ 2 ≤ B.Q (fun n => n) x + ‖x‖ ^ 2 := by
  have b : ∀ k < NM, ‖O.an (md k) (mm k) x‖ ^ 2 ≤ B.Q (fun n => n) x := fun k h => by
    --> k : ℕ;  h : k < NM  ⊢ ‖(O.an (md k) (mm k)) x‖ ^ 2 ≤ B.Q (fun n => ↑n) x
    simpa [B.Q_const] using O.bessel {k} md mm (by simpa using md_mem hF h) (by simp) (fun _ => 1) (by simp) x
  rcases letter_cases (a := a) (by unfold NB; omega) with rfl | ⟨k, hk, rfl⟩ | ⟨k, hk, rfl⟩ | ⟨q, h, rfl⟩
  --> h : 0 ≤ 2 * NM  ⊢ ‖(O.op 0) x‖ ^ 2 ≤ B.Q (fun n => ↑n) x + ‖x‖ ^ 2
  · simpa using B.Q_nonneg (w := fun n => n) (by simp) x
  --> k : ℕ;  hk : k < NM;  h : 2 * k + 1 ≤ 2 * NM
  --> ⊢ ‖(O.op (2 * k + 1)) x‖ ^ 2 ≤ B.Q (fun n => ↑n) x + ‖x‖ ^ 2
  · rw [O.op_cr hk, ← real_inner_self_eq_norm_sq, adj, O.ccr _ (md_mem hF hk), if_pos ((md_inj hF hk hk).1.2 rfl), inner_add_right, adj']; /-> ⊢ ⟪(O.an (md k) (mm k)) x, (O.an (md k) (mm k)) x⟫ + ⟪x, x⟫ ≤ B.Q (fun n => ↑n) x + ‖x‖ ^ 2 -/ simpa using b k hk
  --> k : ℕ;  hk : k < NM;  h : 2 * k + 2 ≤ 2 * NM
  --> ⊢ ‖(O.op (2 * k + 2)) x‖ ^ 2 ≤ B.Q (fun n => ↑n) x + ‖x‖ ^ 2
  · rw [O.op_an hk]; /-> ⊢ ‖(O.an (md k) (mm k)) x‖ ^ 2 ≤ B.Q (fun n => ↑n) x + ‖x‖ ^ 2 -/ linarith [b k hk, sq_nonneg ‖x‖]
  --> q : ℕ;  h✝ : q < 3;  h : 2 * NM + 1 + q ≤ 2 * NM
  --> ⊢ ‖(O.op (2 * NM + 1 + q)) x‖ ^ 2 ≤ B.Q (fun n => ↑n) x + ‖x‖ ^ 2
  · omega
lemma op_size {a} (h : a < NB) (x) : ‖O.op a x‖ ^ 2 ≤ B.size x := by
  have := B.Q_nonneg (w := fun n => n) (by simp) x; rw [Base.size, add_assoc]
  --> this : 0 ≤ B.Q (fun n => ↑n) x
  --> ⊢ ‖(O.op a) x‖ ^ 2 ≤ ∑ q ∈ wts 1, ‖(B.P q) x‖ ^ 2 + (B.Q (fun n => ↑n) x + ‖x‖ ^ 2)
  by_cases e : a ≤ 2 * NM; /-> e : a ≤ 2 * NM -/ exact le_add_of_nonneg_of_le (by positivity) (O.op_le hF e x)
  --> e : ¬a ≤ 2 * NM
  rw [op, if_neg (by omega), if_pos (by omega)]
  --> ⊢ ‖(B.P (↑a - (2 * ↑NM + 2))) x‖ ^ 2 ≤ ∑ q ∈ wts 1, ‖(B.P q) x‖ ^ 2 + (B.Q (fun n => ↑n) x + ‖x‖ ^ 2)
  exact le_add_of_le_of_nonneg (single_le_sum (f := fun q => ‖B.P q x‖ ^ 2) (fun _ _ => by positivity) (mem_wts.2 (by unfold NB at h; omega))) (by positivity)
lemma word_le (x : H) (p : ℕ → Prop) [DecidablePred p] {a d} (ha : a < NB) (hd : d < NB) :
    |⟪x, O.op a (O.op d (B.fn (fun n => if p n then 1 else 0) x))⟫| ≤ B.size x ∧ ∀ K : ℕ, (∀ w : ℕ → ℝ, (∀ n ≤ K, w n = 0) → B.fn w (B.fn (fun n => if p n then 1 else 0) x) = 0) →
    ∀ b < NI, ∀ c < NI, |⟪x, O.op a (O.op b (O.op c (O.op d (B.fn (fun n => if p n then 1 else 0) x))))⟫| ≤ (K + 3) * B.size x := by
  have s0 := B.size_nonneg x
  --> s0 : 0 ≤ B.size x
  have n1 : ∀ z, ‖B.fn (fun n => if p n then 1 else 0) z‖ ^ 2 ≤ ‖z‖ ^ 2 := fun z => by
    --> z : H  ⊢ ‖(B.fn fun n => if p n then 1 else 0) z‖ ^ 2 ≤ ‖z‖ ^ 2
    rw [B.norm_fn, ← one_mul (‖z‖ ^ 2), ← B.Q_const]; /-> ⊢ B.Q (fun n => (if p n then 1 else 0) * if p n then 1 else 0) z ≤ B.Q (fun x => 1) z -/ exact B.Q_mono (fun n => by split_ifs <;> simp) z
  have s1 : B.size (B.fn (fun n => if p n then 1 else 0) x) ≤ B.size x := add_le_add (add_le_add (sum_le_sum fun q _ => B.P_fn q _ x ▸ n1 _) (by
    --> ⊢ B.Q (fun n => ↑n) ((B.fn fun n => if p n then 1 else 0) x) ≤ B.Q (fun n => ↑n) x
    rw [Grading.Q, B.fn_adj, B.fn_fn, B.fn_fn]; exact B.Q_mono (fun n => by split_ifs <;> simp) x)) (n1 x)
  generalize B.fn (fun n => if p n then 1 else 0) x = y at s1
  --> y : H;  s1 : B.size y ≤ B.size x
  --> ⊢ |⟪x, (O.op a) ((O.op d) y)⟫| ≤ B.size x ∧ ∀ (K : ℕ), (∀ (w : ℕ → ℝ), (∀ n ≤ K, w n = 0) → (B.fn w) y = 0) → ∀ b < NI, ∀ c < NI, |⟪x, (O.op a) ((O.op b) ((O.op c) ((O.op d) y)))⟫| ≤ (↑K + 3) * B.size x
  have fin : ∀ z (C : ℝ), 0 ≤ C → ‖z‖ ^ 2 ≤ C ^ 2 * B.size x → |⟪x, O.op a z⟫| ≤ C * B.size x := fun z C hC h => by
    --> z : H;  C : ℝ;  hC : 0 ≤ C;  h : ‖z‖ ^ 2 ≤ C ^ 2 * B.size x  ⊢ |⟪x, (O.op a) z⟫| ≤ C * B.size x
    refine abs_le_of_sq_le_sq ?_ (by positivity)
    --> ⊢ ⟪x, (O.op a) z⟫ ^ 2 ≤ (C * B.size x) ^ 2
    have := (inner_sq_le (O.op (conj a) x) z).trans (mul_le_mul (O.op_size hF (by unfold NB conj at *; grind) x) h (by positivity) s0)
    --> this : ⟪(O.op (conj a)) x, z⟫ ^ 2 ≤ B.size x * (C ^ 2 * B.size x)
    rw [O.op_adj ha, mul_pow, show sgl a ^ 2 = 1 by unfold sgl; split_ifs <;> simp] at this; /-> this : 1 * ⟪x, (O.op a) z⟫ ^ 2 ≤ B.size x * (C ^ 2 * B.size x) -/ linarith
  have s2 := (O.op_size hF hd y).trans s1
  --> s2 : ‖(O.op d) y‖ ^ 2 ≤ B.size x
  refine ⟨by simpa using fin (O.op d y) 1 zero_le_one (by simpa using s2), fun K hK b hb c hc => fin _ _ (by positivity) ?_⟩
  --> K : ℕ;  hK : ∀ (w : ℕ → ℝ), (∀ n ≤ K, w n = 0) → (B.fn w) y = 0;  b : ℕ;  hb : b < NI;  c : ℕ
  --> hc : c < NI  ⊢ ‖(O.op b) ((O.op c) ((O.op d) y))‖ ^ 2 ≤ (↑K + 3) ^ 2 * B.size x
  have up : ∀ {K z} a, (∀ w : ℕ → ℝ, (∀ n ≤ K, w n = 0) → B.fn w z = 0) → ∀ w : ℕ → ℝ, (∀ n ≤ K + 1, w n = 0) → B.fn w (O.op a z) = 0 := fun a h w hw => by
    --> ha : a✝ < NB
    --> fin : ∀ (z : H) (C : ℝ), 0 ≤ C → ‖z‖ ^ 2 ≤ C ^ 2 * B.size x → |⟪x, (O.op a✝) z⟫| ≤ C * B.size x
    --> h : ∀ (w : ℕ → ℝ), (∀ n ≤ K✝, w n = 0) → (B.fn w) z✝ = 0;  w : ℕ → ℝ;  hw : ∀ n ≤ K✝ + 1, w n = 0
    --> ⊢ (B.fn w) ((O.op a) z✝) = 0
    rw [fn_op, h _ fun n hn => hw _ (by unfold after; split_ifs <;> omega), map_zero]
  have le : ∀ {K : ℕ} {z a}, a < NI → (∀ w : ℕ → ℝ, (∀ n ≤ K, w n = 0) → B.fn w z = 0) → ‖O.op a z‖ ^ 2 ≤ (K + 1) * ‖z‖ ^ 2 := fun {K z a} ha h => by
    --> ha✝ : a✝ < NB
    --> fin : ∀ (z : H) (C : ℝ), 0 ≤ C → ‖z‖ ^ 2 ≤ C ^ 2 * B.size x → |⟪x, (O.op a✝) z⟫| ≤ C * B.size x
    --> hK : ∀ (w : ℕ → ℝ), (∀ n ≤ K✝, w n = 0) → (B.fn w) y = 0;  z : H;  ha : a < NI
    --> h : ∀ (w : ℕ → ℝ), (∀ n ≤ K, w n = 0) → (B.fn w) z = 0  ⊢ ‖(O.op a) z‖ ^ 2 ≤ (↑K + 1) * ‖z‖ ^ 2
    have := B.Q_mono (v := fun n => n) (w := fun n => (K : ℝ) + if n ≤ K then 0 else (n : ℝ)) (fun n => by split_ifs <;> simp [*]) z
    --> this : B.Q (fun n => ↑n) z ≤ B.Q (fun n => ↑K + if n ≤ K then 0 else ↑n) z
    rw [B.Q_add, B.Q_const, Grading.Q.eq_1 _ (fun n => ite _ _ _), h _ fun n hn => if_pos hn, inner_zero_right] at this
    --> this : B.Q (fun n => ↑n) z ≤ ↑K * ‖z‖ ^ 2 + 0
    linarith [O.op_le hF (a := a) (by have := (fact3 hF).1; unfold NI at ha; omega) z]
  grw [le hb (up c (up d hK)), le hc (up d hK), s2]; push_cast; /-> ⊢ (↑K + 1 + 1 + 1) * ((↑K + 1 + 1) * B.size x) ≤ (↑K + 3) ^ 2 * B.size x -/ nlinarith [mul_nonneg K.cast_nonneg s0]
lemma word_vanish {y : H} {n : ℕ} (hy : ∀ w, B.fn w y = w n • y) (w : List ℕ) (h1 : w.Pairwise fun a b => meets a b = 0) (h2 : ∀ a ∈ w, a ≤ 2 * NM)
    (L : List ℕ) (h3 : ∀ a ∈ L, (a ≠ 0 ∧ a ≤ 2 * NM ∧ a % 2 = 0) ∧ ∀ b ∈ w, meets a b = 0) (h4 : n < L.length + (w.map (kills · 0)).sum) :
    L.foldl (fun z a => O.op a z) (w.foldr (fun a z => O.op a z) y) = 0 := by
  induction w generalizing L with
  | nil =>
    --> h1 : List.Pairwise (fun a b => meets a b = 0) [];  h2 : ∀ a ∈ [], a ≤ 2 * NM
    --> h3 : ∀ a ∈ L, (a ≠ 0 ∧ a ≤ 2 * NM ∧ a % 2 = 0) ∧ ∀ b ∈ [], meets a b = 0
    --> h4 : n < L.length + (List.map (fun x => kills x 0) []).sum
    --> ⊢ List.foldl (fun z a => (O.op a) z) (List.foldr (fun a z => (O.op a) z) y []) L = 0
    induction L generalizing y n with
    --> h3 : ∀ a ∈ [], (a ≠ 0 ∧ a ≤ 2 * NM ∧ a % 2 = 0) ∧ ∀ b ∈ [], meets a b = 0
    --> h4 : n < [].length + (List.map (fun x => kills x 0) []).sum
    --> ⊢ List.foldl (fun z a => (O.op a) z) (List.foldr (fun a z => (O.op a) z) y []) [] = 0
    | nil => simp at h4
    | cons a L ih =>
      --> a : ℕ
      --> ih : ∀ {y : H} {n : ℕ}, (∀ (w : ℕ → ℝ), (B.fn w) y = w n • y) → (∀ a ∈ L, (a ≠ 0 ∧ a ≤ 2 * NM ∧ a % 2 = 0) ∧ ∀ b ∈ [], meets a b = 0) → n < L.length + (List.map (fun x => kills x 0) []).sum → List.foldl (fun z a => (O.op a) z) (List.foldr (fun a z => (O.op a) z) y []) L = 0
      --> h3 : ∀ a_1 ∈ a :: L, (a_1 ≠ 0 ∧ a_1 ≤ 2 * NM ∧ a_1 % 2 = 0) ∧ ∀ b ∈ [], meets a_1 b = 0
      --> h4 : n < (a :: L).length + (List.map (fun x => kills x 0) []).sum
      --> ⊢ List.foldl (fun z a => (O.op a) z) (List.foldr (fun a z => (O.op a) z) y []) (a :: L) = 0
      have k := (h3 a (by simp)).1
      --> k : a ≠ 0 ∧ a ≤ 2 * NM ∧ a % 2 = 0
      by_cases e : n = 0
      --> e : n = 0
      · have : O.op a y = 0 := by
          rw [op, if_neg (by omega), if_neg (by omega), if_neg (by omega)]; /-> ⊢ (O.an (md (a / 2 - 1)) (mm (a / 2 - 1))) y = 0 -/ simpa [hy, e, B.fn_const] using O.an_fn (md (a / 2 - 1)) (mm (a / 2 - 1)) (fun n => if n = 0 then 1 else 0) y
        rw [List.foldr_nil, List.foldl_cons, this]; /-> ⊢ List.foldl (fun z a => (O.op a) z) 0 L = 0 -/ exact List.foldl_fixed' (by simp) L
      --> e : ¬n = 0
      · exact ih (y := O.op a y) (n := after a n) (fun w => by rw [fn_op, hy, map_smul]) (fun b h => h3 b (by simp [h])) (by simp at h4 ⊢; unfold after; /-> h4 : n ≤ L.length  ⊢ (if a = 0 ∨ 2 * NM < a then n else if a % 2 = 1 then n + 1 else n - 1) < L.length -/ split_ifs <;> omega)
  | cons c w ih =>
    --> c : ℕ
    --> ih : List.Pairwise (fun a b => meets a b = 0) w → (∀ a ∈ w, a ≤ 2 * NM) → ∀ (L : List ℕ), (∀ a ∈ L, (a ≠ 0 ∧ a ≤ 2 * NM ∧ a % 2 = 0) ∧ ∀ b ∈ w, meets a b = 0) → n < L.length + (List.map (fun x => kills x 0) w).sum → List.foldl (fun z a => (O.op a) z) (List.foldr (fun a z => (O.op a) z) y w) L = 0
    --> h1 : List.Pairwise (fun a b => meets a b = 0) (c :: w);  h2 : ∀ a ∈ c :: w, a ≤ 2 * NM
    --> h3 : ∀ a ∈ L, (a ≠ 0 ∧ a ≤ 2 * NM ∧ a % 2 = 0) ∧ ∀ b ∈ c :: w, meets a b = 0
    --> h4 : n < L.length + (List.map (fun x => kills x 0) (c :: w)).sum
    --> ⊢ List.foldl (fun z a => (O.op a) z) (List.foldr (fun a z => (O.op a) z) y (c :: w)) L = 0
    rw [List.pairwise_cons] at h1; simp only [List.forall_mem_cons] at h2 h3; rw [List.map_cons, List.sum_cons, kills] at h4
    --> h1 : (∀ a' ∈ w, meets c a' = 0) ∧ List.Pairwise (fun a b => meets a b = 0) w
    --> h4 : n < L.length + ((if 0 = 0 ∧ c ≠ 0 ∧ c ≤ 2 * NM ∧ c % 2 = 0 then 1 else 0) + (List.map (fun x => kills x 0) w).sum)
    --> h2 : c ≤ 2 * NM ∧ ∀ x ∈ w, x ≤ 2 * NM
    --> h3 : ∀ a ∈ L, (a ≠ 0 ∧ a ≤ 2 * NM ∧ a % 2 = 0) ∧ meets a c = 0 ∧ ∀ x ∈ w, meets a x = 0
    split_ifs at h4 with k
    --> k : 0 = 0 ∧ c ≠ 0 ∧ c ≤ 2 * NM ∧ c % 2 = 0
    --> h4 : n < L.length + (1 + (List.map (fun x => kills x 0) w).sum)
    · exact ih h1.2 h2.2 (c :: L) (List.forall_mem_cons.2 ⟨⟨k.2, h1.1⟩, fun a h => ⟨(h3 a h).1, (h3 a h).2.2⟩⟩) (by rw [List.length_cons]; /-> ⊢ n < L.length + 1 + (List.map (fun x => kills x 0) w).sum -/ omega)
    --> k : ¬(0 = 0 ∧ c ≠ 0 ∧ c ≤ 2 * NM ∧ c % 2 = 0)
    --> h4 : n < L.length + (0 + (List.map (fun x => kills x 0) w).sum)
    rw [← map_zero (O.op c), ← ih h1.2 h2.2 L (fun a h => ⟨(h3 a h).1, (h3 a h).2.2⟩) (by omega), List.foldr_cons]
    --> ⊢ List.foldl (fun z a => (O.op a) z) ((O.op c) (List.foldr (fun a z => (O.op a) z) y w)) L = (O.op c) (List.foldl (fun z a => (O.op a) z) (List.foldr (fun a z => (O.op a) z) y w) L)
    generalize w.foldr (fun a z => O.op a z) y = z; clear h4 ih
    --> z : H
    --> ⊢ List.foldl (fun z a => (O.op a) z) ((O.op c) z) L = (O.op c) (List.foldl (fun z a => (O.op a) z) z L)
    induction L generalizing z with
    --> h3 : ∀ a ∈ [], (a ≠ 0 ∧ a ≤ 2 * NM ∧ a % 2 = 0) ∧ meets a c = 0 ∧ ∀ x ∈ w, meets a x = 0
    --> ⊢ List.foldl (fun z a => (O.op a) z) ((O.op c) z) [] = (O.op c) (List.foldl (fun z a => (O.op a) z) z [])
    | nil => rfl
    | cons a L ih =>
      --> a : ℕ
      --> ih : (∀ a ∈ L, (a ≠ 0 ∧ a ≤ 2 * NM ∧ a % 2 = 0) ∧ meets a c = 0 ∧ ∀ x ∈ w, meets a x = 0) → ∀ (z : H), List.foldl (fun z a => (O.op a) z) ((O.op c) z) L = (O.op c) (List.foldl (fun z a => (O.op a) z) z L)
      --> h3 : ∀ a_1 ∈ a :: L, (a_1 ≠ 0 ∧ a_1 ≤ 2 * NM ∧ a_1 % 2 = 0) ∧ meets a_1 c = 0 ∧ ∀ x ∈ w, meets a_1 x = 0
      --> ⊢ List.foldl (fun z a => (O.op a) z) ((O.op c) z) (a :: L) = (O.op c) (List.foldl (fun z a => (O.op a) z) z (a :: L))
      obtain ⟨p, q, -⟩ := h3 a (by simp); simp only [meets, ite_eq_right_iff, one_ne_zero, imp_false] at q
      --> p : a ≠ 0 ∧ a ≤ 2 * NM ∧ a % 2 = 0;  q : ¬(c % 2 = 1 ∧ a = c + 1)
      rw [List.foldl_cons, List.foldl_cons, ← ih fun b h => h3 b (by simp [h])]; congr 1
      --> ⊢ (O.op a) ((O.op c) z) = (O.op c) ((O.op a) z)
      rcases lt_trichotomy a c with h | rfl | h
      --> h : a < c
      · rw [O.op_swap hF h h2.1, if_neg (by omega), add_zero]
      --> h1 : (∀ a' ∈ w, meets a a' = 0) ∧ List.Pairwise (fun a b => meets a b = 0) w
      --> h2 : a ≤ 2 * NM ∧ ∀ x ∈ w, x ≤ 2 * NM;  k : ¬(0 = 0 ∧ a ≠ 0 ∧ a ≤ 2 * NM ∧ a % 2 = 0)
      --> ih : (∀ a_1 ∈ L, (a_1 ≠ 0 ∧ a_1 ≤ 2 * NM ∧ a_1 % 2 = 0) ∧ meets a_1 a = 0 ∧ ∀ x ∈ w, meets a_1 x = 0) → ∀ (z : H), List.foldl (fun z a => (O.op a) z) ((O.op a) z) L = (O.op a) …
      --> h3 : ∀ a_1 ∈ a :: L, (a_1 ≠ 0 ∧ a_1 ≤ 2 * NM ∧ a_1 % 2 = 0) ∧ meets a_1 a = 0 ∧ ∀ x ∈ w, meets a_1 x = 0
      --> q : ¬(a % 2 = 1 ∧ a = a + 1)  ⊢ (O.op a) ((O.op a) z) = (O.op a) ((O.op a) z)
      · rfl
      --> h : c < a
      · rw [O.op_swap hF h p.2.1, if_neg q, add_zero]
lemma total_ge (x : H) : (coer - slack) * B.size x ≤ O.total x fun m => gramX (min m M0) := by
  have f := (fact3 hF).1; have hI : NI ≤ NB := by unfold NI NB; /-> f : MI ≤ NM  ⊢ 2 * MI + 1 ≤ 2 * NM + 4 -/ omega
  --> f : MI ≤ NM
  obtain ⟨-, f1, f2⟩ := fact4 hF; have s0 := B.size_nonneg x
  --> f1 : leftover (M0 + 2) 0 ≤ 0;  f2 : ∑ n ∈ range (M0 + 3), (↑n + 3) * leftover n 1 + coer ≤ slack
  --> s0 : 0 ≤ B.size x
  have e : O.total x (fun m => gramX (min m M0)) = ∑ n ∈ range (M0 + 3), sum4 fun a b c d => word n a b c d *
      ⟪x, O.op a (O.op b (O.op c (O.op d (B.fn (fun k => if min k (M0 + 2) = n then 1 else 0) x))))⟫ := by
    simp only [total, sum4]; simp only [sum_comm (s := range (M0 + 3))]
    --> ⊢ ∑ x_1 ∈ range NB, ∑ x_2 ∈ range NI, ∑ x_3 ∈ range NI, ∑ x_4 ∈ range NB, ⟪(O.op x_2) ((O.op x_1) x), (B.fn fun m => gramX (min m M0) x_2 x_1 x_3 x_4) ((O.op x_3) ((O.op x_4) x))⟫ = ∑ x_1 ∈ range NB, ∑ x_2 ∈ range NI, ∑ x_3 ∈ range NI, ∑ y ∈ range NB, ∑ x_4 ∈ range (M0 + 3), word x_4 x_1 x_2 x_3 y * ⟪x, (O.op x_1) ((O.op x_2) ((O.op x_3) ((O.op y) ((B.fn fun k => if min k (M0 + 2) = x_4 then 1 else 0) x))))⟫
    refine (sum_conj (.inl rfl) fun _ e => ∑ b ∈ range NI, ∑ c ∈ range NI, ∑ d ∈ range NB, ⟪O.op b (O.op e x), B.fn (fun m => gramX (min m M0) b e c d) (O.op c (O.op d x))⟫).trans (sum_congr rfl fun a ha => ?_)
    --> a : ℕ;  ha : a ∈ range NB
    --> ⊢ ∑ b ∈ range NI, ∑ c ∈ range NI, ∑ d ∈ range NB, ⟪(O.op b) ((O.op (conj a)) x), (B.fn fun m => gramX (min m M0) b (conj a) c d) ((O.op c) ((O.op d) x))⟫ = ∑ x_1 ∈ range NI, ∑ x_2 ∈ range NI, ∑ y ∈ range NB, ∑ x_3 ∈ range (M0 + 3), word x_3 a x_1 x_2 y * ⟪x, (O.op a) ((O.op x_1) ((O.op x_2) ((O.op y) ((B.fn fun k => if min k (M0 + 2) = x_3 then 1 else 0) x))))⟫
    refine (sum_conj (.inr (by unfold NI; omega)) fun _ b => ∑ c ∈ range NI, ∑ d ∈ range NB, ⟪O.op b (O.op (conj a) x), B.fn (fun m => gramX (min m M0) b (conj a) c d) (O.op c (O.op d x))⟫).trans
      (sum_congr rfl fun b hb => sum_congr rfl fun c _ => sum_congr rfl fun d _ => ?_)
    --> b : ℕ;  hb : b ∈ range NI;  c : ℕ;  x✝¹ : c ∈ range NI;  d : ℕ;  x✝ : d ∈ range NB
    --> ⊢ ⟪(O.op (conj b)) ((O.op (conj a)) x), (B.fn fun m => gramX (min m M0) (conj b) (conj a) c d) ((O.op c) ((O.op d) x))⟫ = ∑ x_1 ∈ range (M0 + 3), word x_1 a b c d * ⟪x, (O.op a) ((O.op b) ((O.op c) ((O.op d) ((B.fn fun k => if min k (M0 + 2) = x_1 then 1 else 0) x))))⟫
    rw [mem_range] at ha hb
    --> ha : a < NB;  hb : b < NI
    rw [O.op_adj (hb.trans_le hI), O.op_adj ha, sgl, if_neg (by unfold NI at hb; omega), one_mul, fn_op, fn_op]
    --> ⊢ sgl a * ⟪x, (O.op a) ((O.op b) ((O.op c) ((O.op d) ((B.fn fun n => gramX (min (after c (after d n)) M0) (conj b) (conj a) c d) x))))⟫ = …
    simp only [← real_inner_smul_right, ← map_smul, ← inner_sum, ← map_sum (O.op _)]; congr 5
    --> ⊢ … (sgl a • x) = ∑ x_1 ∈ range (M0 + 3), … (word x_1 a b c d • x)
    simp only [map_smul, ← B.fn_smul, ← B.fn_sum]; refine B.fn_congr (fun k => ?_) x
    --> k : ℕ
    --> ⊢ sgl a * gramX (min (after c (after d k)) M0) (conj b) (conj a) c d = ∑ i ∈ range (M0 + 3), word i a b c d * if min k (M0 + 2) = i then 1 else 0
    simp only [mul_ite, mul_one, mul_zero, sum_ite_eq, mem_range]; rw [if_pos (by omega), word, sgl,
      show min (after c (after d (min k (M0 + 2)))) M0 = min (after c (after d k)) M0 by unfold after; split_ifs <;> omega]; /-> ⊢ (if 2 * NM < a ∧ a % 2 = 1 then -1 else 1) * … = if 2 * NM < a ∧ a % 2 = 1 then -gramX (min (after c (after d k)) M0) (conj b) (conj a) c d else gramX (min (after c (after d k)) M0) (conj b) (conj a) c d -/ split_ifs <;> simp
  rw [e]; refine le_trans (b := ∑ n ∈ range (M0 + 3), -((n + 3) * leftover n 1) * B.size x) (by rw [← sum_mul, sum_neg_distrib]; gcongr; linarith) (sum_le_sum fun n hn => ?_)
  --> n : ℕ;  hn : n ∈ range (M0 + 3)
  --> ⊢ -((↑n + 3) * leftover n 1) * B.size x ≤ sum4 fun a b c d => word n a b c d * ⟪x, (O.op a) ((O.op b) ((O.op c) ((O.op d) ((B.fn fun k => if min k (M0 + 2) = n then 1 else 0) x))))⟫
  have W := fun a ha d hd => O.word_le hF x (fun k => min k (M0 + 2) = n) (a := a) (d := d) ha hd
  --> W : ∀ a < NB, ∀ d < NB, |⟪x, (O.op a) ((O.op d) ((B.fn fun n_1 => if min n_1 (M0 + 2) = n then 1 else 0) x))⟫| ≤ B.size x ∧ ∀ (K : ℕ), (∀ (w : ℕ → ℝ), (∀ n ≤ K, w n = 0) → (B.fn w) ((B.fn fun n_1 => if min n_1 (M0 + 2) = n then 1 else 0) x) = 0) → ∀ b < NI, ∀ c < NI, |⟪x, (O.op a) ((O.op b) ((O.op c) ((O.op d) ((B.fn fun n_1 => if min n_1 (M0 + 2) = n then 1 else 0) x))))⟫| ≤ (↑K + 3) * B.size x
  have dd : ∀ a b c d, dead n a b c d = 1 → ⟪x, O.op a (O.op b (O.op c (O.op d (B.fn (fun k => if min k (M0 + 2) = n then 1 else 0) x))))⟫ = 0 := by
    intro a b c d h; simp only [dead, ite_eq_left_iff, zero_ne_one, imp_false, not_not] at h
    --> a b c d : ℕ
    --> h : n < M0 + 2 ∧ (kills d n = 1 ∨ kills c (after d n) = 1 ∨ kills b (after c (after d n)) = 1 ∨ kills a (after b (after c (after d n))) = 1 ∨ n < kills a 0 + kills b 0 + kills c 0 + kills d 0 ∧ max (max a b) (max c d) ≤ 2 * NM ∧ meets a b + meets a c + meets a d + meets b c + meets b d + meets c d = 0)
    have y0 : ∀ w, B.fn w (B.fn (fun k => if min k (M0 + 2) = n then 1 else 0) x) = w n • B.fn (fun k => if min k (M0 + 2) = n then 1 else 0) x := fun w => by
      --> w : ℕ → ℝ  ⊢ (B.fn w) … = w n • (B.fn fun k => if min k (M0 + 2) = n then 1 else 0) x
      rw [B.fn_fn, ← B.fn_smul]; /-> ⊢ (B.fn fun n_1 => w n_1 * if min n_1 (M0 + 2) = n then 1 else 0) x = (B.fn fun n_1 => w n * if min n_1 (M0 + 2) = n then 1 else 0) x -/ exact B.fn_congr (fun k => by split_ifs; rw [show k = n by omega]; simp) x
    generalize B.fn (fun k => if min k (M0 + 2) = n then 1 else 0) x = y at y0
    --> y : H;  y0 : ∀ (w : ℕ → ℝ), (B.fn w) y = w n • y
    --> ⊢ ⟪x, (O.op a) ((O.op b) ((O.op c) ((O.op d) y)))⟫ = 0
    have up : ∀ {y n} a, (∀ w, B.fn w y = w n • y) → ∀ w, B.fn w (O.op a y) = w (after a n) • O.op a y := fun a h w => by rw [fn_op, h, map_smul]
    have ki : ∀ {y n a}, (∀ w, B.fn w y = w n • y) → kills a n = 1 → O.op a y = 0 := fun {y n a} h k => by
      --> hn : n✝ ∈ range (M0 + 3)
      --> W : ∀ a < NB, ∀ d < NB, |⟪x, (O.op a) ((O.op d) ((B.fn fun n => if min n (M0 + 2) = n✝ then 1 else 0) x))⟫| ≤ B.size x ∧ ∀ (K : ℕ), (∀ (w : ℕ → ℝ), (∀ n ≤ K, w n = 0) → (B.fn w) ((B.fn fun n => if min n (M0 + 2) = n✝ then 1 else 0) x) = 0) → ∀ b < NI, ∀ c < NI, |⟪x, (O.op a) ((O.op b) ((O.op c) ((O.op d) ((B.fn fun n => if min n (M0 + 2) = n✝ then 1 else 0) x))))⟫| ≤ (↑K + 3) * B.size x
      --> h✝ : n✝ < M0 + 2 ∧ (kills d n✝ = 1 ∨ kills c (after d n✝) = 1 ∨ kills b (after c (after d n✝)) = 1 ∨ kills a✝ (after b (after c (after d n✝))) = 1 ∨ n✝ < kills a✝ 0 + kills b 0 + kills c 0 + kills d 0 ∧ max (max a✝ b) (max c d) ≤ 2 * NM ∧ meets a✝ b + meets a✝ c + meets a✝ d + meets b c + meets b d + meets c d = 0)
      --> y0 : ∀ (w : ℕ → ℝ), (B.fn w) y✝ = w n✝ • y✝;  h : ∀ (w : ℕ → ℝ), (B.fn w) y = w n • y
      --> k : kills a n = 1  ⊢ (O.op a) y = 0
      simp only [kills, ite_eq_left_iff, zero_ne_one, imp_false, not_not] at k
      --> k : n = 0 ∧ a ≠ 0 ∧ a ≤ 2 * NM ∧ a % 2 = 0
      rw [op, if_neg (by omega), if_neg (by omega), if_neg (by omega)]; simpa [h, k.1, B.fn_const] using O.an_fn (md (a / 2 - 1)) (mm (a / 2 - 1)) (fun n => if n = 0 then 1 else 0) y
    rcases h.2 with k | k | k | k | k
    --> k : kills d n = 1
    exacts [by simp [ki y0 k], by simp [ki (up d y0) k], by simp [ki (up c (up d y0)) k], by simp [ki (up b (up c (up d y0))) k],
      (congrArg _ (O.word_vanish hF y0 [a, b, c, d] (by simp; omega) (by simp; omega) [] (by simp) (by simp; omega))).trans (inner_zero_right x)]
  have spec := fun (K : ℕ) hK => leftover_spec hI n (O.moments hF x (B.fn (fun k => if min k (M0 + 2) = n then 1 else 0) x)) dd (c1 := (K + 3) * B.size x) (c2 := (n + 3) * B.size x)
    (fun a ha b hb c hc d hd => (W a ha d hd).2 K hK b hb c hc) fun a ha d hd => (W a ha d hd).1.trans (by nlinarith [mul_nonneg n.cast_nonneg s0])
  --> spec : ∀ (K : ℕ), (∀ (w : ℕ → ℝ), (∀ n ≤ K, w n = 0) → (B.fn w) ((B.fn fun n_1 => if min n_1 (M0 + 2) = n then 1 else 0) x) = 0) → ∃ A C, (∀ (z : ℝ), leftover n z = A + z * C) ∧ 0 ≤ A ∧ -((↑K + 3) * B.size x * A + (↑n + 3) * B.size x * C) ≤ sum4 fun a b c d => word n a b c d * ⟪x, (O.op a) ((O.op b) ((O.op c) ((O.op d) ((B.fn fun k => if min k (M0 + 2) = n then 1 else 0) x))))⟫
  by_cases h : n = M0 + 2
  --> h : n = M0 + 2
  · obtain ⟨K, hK⟩ := B.fin (B.fn (fun k => if min k (M0 + 2) = n then 1 else 0) x)
    --> K : ℕ
    --> hK : (B.fn fun n => if n < K then 1 else 0) ((B.fn fun k => if min k (M0 + 2) = n then 1 else 0) x) = (B.fn fun k => if min k (M0 + 2) = n then 1 else 0) x
    obtain ⟨A, C, a1, a2, a3⟩ := spec K fun w hw => by rw [← hK, B.fn_fn, B.fn_congr (w := fun _ => 0) fun k => by simpa using fun h : k < K => hw k h.le, B.fn_const, zero_smul]
    --> A C : ℝ;  a1 : ∀ (z : ℝ), leftover n z = A + z * C;  a2 : 0 ≤ A
    --> a3 : -((↑K + 3) * B.size x * A + (↑n + 3) * B.size x * C) ≤ sum4 fun a b c d => word n a b c d * ⟪x, (O.op a) ((O.op b) ((O.op c) ((O.op d) ((B.fn fun k => if min k (M0 + 2) = n then 1 else 0) x))))⟫
    rw [← h, a1] at f1; obtain rfl : A = 0 := by linarith
    rw [a1]; /-> ⊢ -((↑n + 3) * (0 + 1 * C)) * B.size x ≤ … -/ linarith
  --> h : ¬n = M0 + 2
  · obtain ⟨A, C, a1, a2, a3⟩ := spec n fun w hw => by rw [B.fn_fn, B.fn_congr (w := fun _ => 0) fun k => by split_ifs; simp [hw k (by omega)]; simp, B.fn_const, zero_smul]
    --> A C : ℝ;  a1 : ∀ (z : ℝ), leftover n z = A + z * C;  a2 : 0 ≤ A
    --> a3 : -((↑n + 3) * B.size x * A + (↑n + 3) * B.size x * C) ≤ sum4 fun a b c d => word n a b c d * ⟪x, (O.op a) ((O.op b) ((O.op c) ((O.op d) ((B.fn fun k => if min k (M0 + 2) = n then 1 else 0) x))))⟫
    rw [a1]; /-> ⊢ -((↑n + 3) * (A + 1 * C)) * B.size x ≤ … -/ linarith
theorem gap (x : H) : B.Q (fun n => wW (min n M0)) x + (B.Q (fun n => n * wMu (min n M0)) x - ∑ s ∈ shells SL sAll, ∑ m ∈ wts s.1, B.Q (fun n => wMu (min (n + 1) M0)) (O.an s m x)) +
    (∑ q ∈ wts 1, B.Q (fun n => wEta (min n M0)) (B.K q x)) / 2 + coer * B.size x ≤ B.llp x + shiftS * ‖x‖ ^ 2 := by
  have f := (fact3 hF).1
  --> f : MI ≤ NM
  have T := O.total_ge hF x
  --> T : (coer - slack) * B.size x ≤ O.total x fun m => gramX (min m M0)
  let ζ : ℕ → ℕ → ℕ → ℝ := fun j m d => if m < M0 ∧ d < NI then root2 m d j else 0
  let S : ℕ → ℕ → ℕ → ℕ → ℕ → ℕ → ℝ := fun k J j m c d => if wClass c d = k then wCoef c d J * root1 (min m M0) (wRow c d J) j else 0
  let lin : (ℕ → ℝ) → ℕ → ℕ → ℕ → ℝ := fun v => lead 0 fun _ => v
  let sq : (ℕ → ℝ) → (ℕ → ℕ → ℕ → ℝ) → ℕ → Ten := fun w U => rank1 w U U
  have e : O.total x (fun m => gramX (min m M0)) = O.total x fun m b e c d =>
      (sq (fun m => (min m M0 : ℕ) * (1 - wMu (min m M0) - slack) + shiftS - wW (min m M0) - slack) (lin fun d => if d = 0 then 1 else 0) m b e c d +
      ∑ k ∈ range NM, sq (fun m => wMu (min (m + 1) M0)) (lin fun d => if d = 2 * k + 2 then 1 else 0) m b e c d +
      ∑ q ∈ range 3, (sq (fun m => 1 / 2 + -1 / 2 * wEta (min m M0)) (lin fun d => vecP q d + 2 * vecA q d) m b e c d + sq (fun _ => -1) (lin (vecA q)) m b e c d +
        rank1 (fun _ => 1 / 2) (lin (vecG q)) (lin (vecA q)) m b e c d + rank1 (fun _ => 1 / 2) (lin (vecA q)) (lin (vecG q)) m b e c d + sq (fun _ => -slack) (lin (vecP q)) m b e c d)) +
      ∑ j ∈ range NI, (sq (fun m => -1 * m) (lead 0 (ζ j)) m b e c d + ∑ k ∈ range MI, sq (fun _ => 1) (lead (2 * k + 2) fun m => ζ j (m + 1)) m b e c d) +
      ∑ k ∈ range 100, ∑ J ∈ range (sizes 12), ∑ j ∈ range (sizes 13), sq (fun _ => -1) (S k J j) m b e c d := by
    refine sum4_congr fun e _ b _ c hc d _ => congrArg _ (B.fn_congr (fun m => ?_) _)
    --> e : ℕ;  x✝² : e < NB;  b : ℕ;  x✝¹ : b < NI;  c : ℕ;  hc : c < NI;  d : ℕ;  x✝ : d < NB;  m : ℕ
    --> ⊢ (fun m => gramX (min m M0)) m b e c d = (fun m b e c d => …) m b e c d
    have z : ∀ m, localZ m e d = ∑ j ∈ range NI, ζ j m e * ζ j m d := fun m => by simp only [localZ, ζ, ite_zero_mul_ite_zero, ite_sum_zero]
    have z0 : (min m M0 : ℕ) * localZ (min m M0) e d = m * localZ m e d ∧ localZ (min m M0 + 1) e d = localZ (m + 1) e d := by
      rcases le_total m M0 with h | h; simp [h]; /-> h : M0 ≤ m -/ simp [h, localZ, show ¬m < M0 by omega, show ¬m + 1 < M0 by omega]
    have ev : ∀ (N b c : ℕ) (y z : ℝ), ∑ k ∈ range N, (if b = 2 * k + 2 then y else 0) * (if c = 2 * k + 2 then z else 0) = if b = c ∧ c ≠ 0 ∧ c % 2 = 0 ∧ c ≤ 2 * N then y * z else 0 := fun N b c y z => by
      --> x✝¹ : b✝ < NI;  hc : c✝ < NI;  N : ℕ;  y z : ℝ
      --> ⊢ (∑ k ∈ range N, (if b = 2 * k + 2 then y else 0) * if c = 2 * k + 2 then z else 0) = if b = c ∧ c ≠ 0 ∧ c % 2 = 0 ∧ c ≤ 2 * N then y * z else 0
      simp only [ite_zero_mul_ite_zero]; split_ifs with h
      --> h : b = c ∧ c ≠ 0 ∧ c % 2 = 0 ∧ c ≤ 2 * N
      --> ⊢ (∑ x ∈ range N, if b = 2 * x + 2 ∧ c = 2 * x + 2 then y * z else 0) = y * z
      · rw [sum_eq_single_of_mem (c / 2 - 1) (mem_range.2 (by omega)) fun k _ e => if_neg (by omega), if_pos (by omega)]
      --> h : ¬(b = c ∧ c ≠ 0 ∧ c % 2 = 0 ∧ c ≤ 2 * N)
      --> ⊢ (∑ x ∈ range N, if b = 2 * x + 2 ∧ c = 2 * x + 2 then y * z else 0) = 0
      · exact sum_eq_zero fun k hk => if_neg (by rw [mem_range] at hk; /-> k : ℕ;  hk : k < N  ⊢ ¬(b = 2 * k + 2 ∧ c = 2 * k + 2) -/ omega)
    beta_reduce; rw [gramX, sub_eq_add_neg _ (squares _ _ _ _ _), z0.1, z0.2, z, z]; congr 1
    --> ⊢ (if b = c then if c = 0 then quadH (min m M0) e d - ↑m * ∑ j ∈ range NI, ζ j m e * ζ j m d else if c % 2 = 0 then ∑ j ∈ range NI, ζ j (m + 1) e * ζ j (m + 1) d else 0 else 0) = …
    · simp only [sq, rank1, lin, lead, one_mul, ev]; unfold NI at hc
      --> hc : c < 2 * MI + 1  ⊢ (long)
      by_cases h : b = 0 ∧ c = 0
      --> h : b = 0 ∧ c = 0  ⊢ (long)
      · simp only [h.1, h.2, if_true, ne_eq, not_true, false_and, and_false, if_false, add_zero, mul_ite _ (wMu _), mul_zero, ev, quadH, show min (min m M0 + 1) M0 = min (m + 1) M0 by omega]
        rw [sub_eq_add_neg _ (_ * _), mul_sum, ← sum_neg_distrib]
        refine congrArg₂ _ (congrArg₂ _ (congrArg₂ _ ?_ (by simp)) (sum_congr rfl fun _ _ => by ring)) (sum_congr rfl fun _ _ => by ring)
        --> ⊢ (if e = 0 ∧ d = 0 then … else 0) = (if e = 0 then 1 else 0) * ((↑(min m M0) * (1 - wMu (min m M0) - slack) + shiftS - wW (min m M0) - slack) * if d = 0 then 1 else 0)
        split_ifs <;> first | omega | ring
      --> h : ¬(b = 0 ∧ c = 0)  ⊢ (long)
      · by_cases h1 : b = 0 <;> by_cases h2 : c = 0
        --> h1 : b = 0;  h2 : c = 0  ⊢ (long)
        · omega
        --> h1 : b = 0;  h2 : ¬c = 0  ⊢ (long)
        · simp [h1, h2, Ne.symm h2]
        --> h1 : ¬b = 0;  h2 : c = 0  ⊢ (long)
        · simp [h1, h2]
        --> h1 : ¬b = 0;  h2 : ¬c = 0  ⊢ (long)
        · simp [h1, h2, show c ≤ 2 * MI by omega, ite_and]
    --> ⊢ -squares (min m M0) b e c d = …
    · simp only [squares, sq, rank1, S]; split_ifs with h
      --> h : wClass b e < 100 ∧ wClass b e = wClass c d
      --> ⊢ -∑ J ∈ range (sizes 12), wCoef b e J * wCoef c d J * ∑ j ∈ range (sizes 13), root1 (min m M0) (wRow b e J) j * root1 (min m M0) (wRow c d J) j = ∑ x ∈ range 100, ∑ x_1 ∈ range (sizes 12), ∑ x_2 ∈ range (sizes 13), (if wClass b e = x then wCoef b e x_1 * root1 (min m M0) (wRow b e x_1) x_2 else 0) * (-1 * if wClass c d = x then wCoef c d x_1 * root1 (min m M0) (wRow c d x_1) x_2 else 0)
      · rw [sum_eq_single_of_mem (s := range 100) _ (mem_range.2 h.1) fun k _ e => by simp [e.symm]]; simp only [← h.2, if_true, mul_sum, ← sum_neg_distrib]
        --> ⊢ ∑ x ∈ range (sizes 12), ∑ x_1 ∈ range (sizes 13), -(wCoef b e x * wCoef c d x * (root1 (min m M0) (wRow b e x) x_1 * root1 (min m M0) (wRow c d x) x_1)) = ∑ x ∈ range (sizes 12), ∑ x_1 ∈ range (sizes 13), wCoef b e x * root1 (min m M0) (wRow b e x) x_1 * (-1 * (wCoef c d x * root1 (min m M0) (wRow c d x) x_1))
        exact sum_congr rfl fun _ _ => sum_congr rfl fun _ _ => by ring
      --> h : ¬(wClass b e < 100 ∧ wClass b e = wClass c d)
      --> ⊢ -0 = ∑ x ∈ range 100, ∑ x_1 ∈ range (sizes 12), ∑ x_2 ∈ range (sizes 13), (if wClass b e = x then wCoef b e x_1 * root1 (min m M0) (wRow b e x_1) x_2 else 0) * (-1 * if wClass c d = x then wCoef c d x_1 * root1 (min m M0) (wRow c d x_1) x_2 else 0)
      · rw [neg_zero]; /-> ⊢ 0 = ∑ x ∈ range 100, ∑ x_1 ∈ range (sizes 12), ∑ x_2 ∈ range (sizes 13), (if wClass b e = x then wCoef b e x_1 * root1 (min m M0) (wRow b e x_1) x_2 else 0) * (-1 * if wClass c d = x then wCoef c d x_1 * root1 (min m M0) (wRow c d x_1) x_2 else 0) -/ exact (sum_eq_zero fun k hk => by rw [mem_range] at hk; split_ifs <;> first | omega | simp).symm
  have l1 : ∀ v, O.comb x (lin v) = ∑ d ∈ range NB, v d • O.op d x := fun v => by simp [lin, O.comb_lead x NI_pos, B.fn_const]
  have l2 : ∀ a < NB, ∑ d ∈ range NB, (if d = a then (1 : ℝ) else 0) • O.op d x = O.op a x := fun a h => by simp [h]
  have l3 : ∀ q ∈ range 3, ∑ d ∈ range NB, vecP q d • O.op d x = B.P (q - 1) x := fun q h => (l2 _ (by rw [mem_range] at h; unfold NB; omega)).trans (by rw [op_P])
  have l4 : ∀ k ∈ range NM, ∑ d ∈ range NB, (if d = 2 * k + 2 then (1 : ℝ) else 0) • O.op d x = O.an (md k) (mm k) x := fun k h => by
    --> k : ℕ;  h : k ∈ range NM
    --> ⊢ ∑ d ∈ range NB, (if d = 2 * k + 2 then 1 else 0) • (O.op d) x = (O.an (md k) (mm k)) x
    rw [mem_range] at h; /-> h : k < NM -/ rw [l2 _ (by unfold NB; omega), O.op_an h]
  have l5 := fun q (h : q ∈ range 3) => O.vecA_eq hF (mem_range.1 h) x
  --> l5 : ∀ q ∈ range 3, ∑ d ∈ range NB, vecA q d • (O.op d) x = (B.A (↑q - 1)) x
  rw [e] at T; simp only [total_add, total_sum, sq, total_rank1, ← Grading.Q.eq_1] at T
  simp +contextual only [l1, add_smul, sum_add_distrib (s := range NB), mul_smul, ← smul_sum, l2 0 NB_pos, l3, l4, l5, O.vecG_eq hF] at T
  have b1 : ∑ k ∈ range 100, ∑ J ∈ range (sizes 12), ∑ j ∈ range (sizes 13), B.Q (fun _ => -1) (O.comb x (S k J j)) ≤ 0 :=
    sum_nonpos fun _ _ => sum_nonpos fun _ _ => sum_nonpos fun _ _ => by simp [B.Q_const]
  --> b1 : ∑ k ∈ range 100, ∑ J ∈ range (sizes 12), ∑ j ∈ range (sizes 13), B.Q (fun x => -1) (O.comb x (S k J j)) ≤ 0
  have b2 : ∑ j ∈ range NI, (B.Q (fun m => -1 * m) (O.comb x (lead 0 (ζ j))) + ∑ k ∈ range MI, B.Q (fun _ => 1) (O.comb x (lead (2 * k + 2) fun m => ζ j (m + 1)))) ≤ 0 := sum_nonpos fun j _ => by
    --> j : ℕ;  x✝ : j ∈ range NI
    --> ⊢ B.Q (fun m => -1 * ↑m) (O.comb x (lead 0 (ζ j))) + ∑ k ∈ range MI, B.Q (fun x => 1) (O.comb x (lead (2 * k + 2) fun m => ζ j (m + 1))) ≤ 0
    have lt : ∀ k ∈ range MI, k < NM := fun k h => (mem_range.1 h).trans_le f
    have := O.bessel (range MI) md mm (fun k h => md_mem hF (lt k h)) (fun k h j hj => (md_inj hF (lt k h) (lt j hj)).2) (fun _ => 1) (by simp) (O.comb x (lead 0 (ζ j)))
    --> this : ∑ i ∈ range MI, B.Q (fun n => 1) ((O.an (md i) (mm i)) (O.comb x (lead 0 (ζ j)))) ≤ B.Q (fun n => ↑n * 1) (O.comb x (lead 0 (ζ j)))
    rw [B.Q_smul, sum_congr rfl (g := fun k => B.Q (fun _ => 1) (O.an (md k) (mm k) (O.comb x (lead 0 (ζ j))))) fun k h => by
      --> k : ℕ;  h : k ∈ range MI  ⊢ … = B.Q (fun x => 1) ((O.an (md k) (mm k)) (O.comb x (lead 0 (ζ j))))
      rw [O.comb_lead x (by rw [mem_range] at h; unfold NI; omega), O.comb_lead x NI_pos, O.op_an (lt k h)]; /-> ⊢ B.Q (fun x => 1) (∑ d ∈ range NB, (B.fn fun m => ζ j (m + 1) d) ((O.an (md k) (mm k)) ((O.op d) x))) = B.Q (fun x => 1) ((O.an (md k) (mm k)) (∑ d ∈ range NB, (B.fn fun m => ζ j m d) ((O.op 0) ((O.op d) x)))) -/ simp [an_fn]]
    --> ⊢ -1 * B.Q Nat.cast (O.comb x (lead 0 (ζ j))) + ∑ k ∈ range MI, B.Q (fun x => 1) ((O.an (md k) (mm k)) (O.comb x (lead 0 (ζ j)))) ≤ 0
    simp only [mul_one] at this; /-> this : … ≤ B.Q (fun n => ↑n) (O.comb x (lead 0 (ζ j))) -/ linarith
  --> b2 : ∑ j ∈ range NI, (B.Q (fun m => -1 * ↑m) (O.comb x (lead 0 (ζ j))) + ∑ k ∈ range MI, B.Q (fun x => 1) (O.comb x (lead (2 * k + 2) fun m => ζ j (m + 1)))) ≤ 0
  have b3 := B.Q_mono (v := fun m => (min m M0 : ℕ) * (1 - wMu (min m M0) - slack) + shiftS - wW (min m M0) - slack)
    (w := fun m => (1 - slack) * m + -1 * (m * wMu (min m M0)) + -1 * wW (min m M0) + (shiftS - slack)) (fun m => by
      --> m : ℕ
      --> ⊢ ↑(min m M0) * (1 - wMu (min m M0) - slack) + shiftS - wW (min m M0) - slack ≤ (1 - slack) * ↑m + -1 * (↑m * wMu (min m M0)) + -1 * wW (min m M0) + (shiftS - slack)
      rcases le_total m M0 with h | h; rw [min_eq_left h]; /-> h : m ≤ M0  ⊢ ↑m * (1 - wMu m - slack) + shiftS - wW m - slack ≤ (1 - slack) * ↑m + -1 * (↑m * wMu m) + -1 * wW m + (shiftS - slack) -/ linarith
      --> h : M0 ≤ m
      rw [min_eq_right h]; nlinarith [(fact4 hF).1, (Nat.cast_le (α := ℝ)).2 h]) x
  --> b3 : B.Q (fun m => ↑(min m M0) * (1 - wMu (min m M0) - slack) + shiftS - wW (min m M0) - slack) x ≤ B.Q (fun m => (1 - slack) * ↑m + -1 * (↑m * wMu (min m M0)) + -1 * wW (min m M0) + (shiftS - slack)) x
  conv_rhs at b3 => simp only [B.Q_add, B.Q_smul, B.Q_const]
  --> b3 : … ≤ (1 - slack) * B.Q Nat.cast x + -1 * B.Q (fun n => ↑n * wMu (min n M0)) x + -1 * B.Q (fun n => wW (min n M0)) x + (shiftS - slack) * ‖x‖ ^ 2
  simp only [B.Q_add (fun _ => 1 / 2), B.Q_smul (-1 / 2), B.Q_const (1 / 2), B.Q_const (-slack), B.Q_const (-1) (B.A _ _), B.fn_const, real_inner_smul_right] at T
  rw [sum_modes hF]; simp only [Base.llp, Base.size, sum_wts 1, Base.K, LinearMap.add_apply, LinearMap.smul_apply, Nat.cast_one, Nat.reduceMul, Nat.reduceAdd,
    sum_range_succ _ 2, sum_range_succ _ 1, sum_range_one, op_zero, real_inner_comm (B.G _ _)] at T ⊢
  linarith
end Modes
end Pol
end

/-! The two bounds. -/
noncomputable section
namespace Pol
open scoped RealInnerProductSpace
open Finset Numerics

lemma Modes.euler {H : Type} [NormedAddCommGroup H] [InnerProductSpace ℝ H] {B : Base H} {Sh inn d Av} (O : Modes B Sh inn d Av) {c p} (hp : p ∈ Occ c) (hc : ∀ s ∈ c, s ∈ Sh) (g : Shell → ℝ) :
    ∑ s ∈ Sh, ∑ m ∈ wts s.1, g s • O.cr s m (O.an s m (O.emb p)) = (c.map g).sum • O.emb p := by
  induction c using Multiset.induction generalizing p with
  --> hp : p ∈ Occ 0;  hc : ∀ s ∈ 0, s ∈ Sh
  --> ⊢ ∑ s ∈ Sh, ∑ m ∈ wts s.1, g s • (O.cr s m) ((O.an s m) (O.emb p)) = (Multiset.map g 0).sum • O.emb p
  | empty => obtain ⟨c, rfl⟩ := occ_zero hp; /-> c : ℝ;  hp : c • 1 ∈ Occ 0  ⊢ ∑ s ∈ Sh, ∑ m ∈ wts s.1, g s • (O.cr s m) ((O.an s m) (O.emb (c • 1))) = (Multiset.map g 0).sum • O.emb (c • 1) -/ simp [O.emb_one, O.an_vac]
  | cons u c ih =>
    --> u : Shell
    --> ih : ∀ {p : Ply}, p ∈ Occ c → (∀ s ∈ c, s ∈ Sh) → ∑ s ∈ Sh, ∑ m ∈ wts s.1, g s • (O.cr s m) ((O.an s m) (O.emb p)) = (Multiset.map g c).sum • O.emb p
    --> hp : p ∈ Occ (u ::ₘ c);  hc : ∀ s ∈ u ::ₘ c, s ∈ Sh
    --> ⊢ ∑ s ∈ Sh, ∑ m ∈ wts s.1, g s • (O.cr s m) ((O.an s m) (O.emb p)) = (Multiset.map g (u ::ₘ c)).sum • O.emb p
    refine Eq.trans (by simp) (occ_eq (∑ s ∈ Sh, ∑ m ∈ wts s.1, g s • O.cr s m ∘ₗ O.an s m ∘ₗ O.emb) (((u ::ₘ c).map g).sum • O.emb) (fun p hp n => ?_) hp)
    --> hp✝ : p✝ ∈ Occ (u ::ₘ c);  hp : p ∈ Occ c;  n : ℤ
    --> ⊢ (∑ s ∈ Sh, ∑ m ∈ wts s.1, g s • O.cr s m ∘ₗ O.an s m ∘ₗ O.emb) (p * xx u n) = ((Multiset.map g (u ::ₘ c)).sum • O.emb) (p * xx u n)
    by_cases hn : -u.1 ≤ n ∧ n ≤ u.1
    swap; simp [(mu_xx u).supp n hn]
    --> hn : -↑u.1 ≤ n ∧ n ≤ ↑u.1
    simp +contextual only [LinearMap.comp_apply, LinearMap.sum_apply, LinearMap.smul_apply, O.emb_xx, O.ccr, map_add, smul_add, sum_add_distrib, Multiset.map_cons, Multiset.sum_cons, add_smul]
    --> ⊢ ∑ x ∈ Sh, ∑ x_1 ∈ wts x.1, g x • (O.cr x x_1) ((O.cr u n) ((O.an x x_1) (O.emb p))) + ∑ x ∈ Sh, ∑ x_1 ∈ wts x.1, g x • (O.cr x x_1) (if x = u ∧ x_1 = n ∧ -↑x.1 ≤ x_1 ∧ x_1 ≤ ↑x.1 then O.emb p else 0) = (g u • O.emb + (Multiset.map g c).sum • O.emb) (p * xx u n)
    rw [add_comm]; congr 1
    --> ⊢ … = (g u • O.emb) (p * xx u n)
    · rw [sum_eq_single_of_mem u (hc u (by simp)) fun t _ h => by simp [h], sum_eq_single_of_mem n (mem_wts.2 hn) fun t _ h => by simp [h]]; /-> ⊢ g u • (O.cr u n) (if u = u ∧ n = n ∧ -↑u.1 ≤ n ∧ n ≤ ↑u.1 then O.emb p else 0) = (g u • O.emb) (p * xx u n) -/ simp [hn, O.emb_xx]
    --> ⊢ … = ((Multiset.map g c).sum • O.emb) (p * xx u n)
    · rw [LinearMap.smul_apply, O.emb_xx, ← map_smul, ← ih hp fun s h => hc s (by simp [h])]; /-> ⊢ … = (O.cr u n) (∑ s ∈ Sh, ∑ m ∈ wts s.1, g s • (O.cr s m) ((O.an s m) (O.emb p))) -/ simp only [map_sum, map_smul, O.cr_comm u n]
lemma Ix.ext_iff' (ν μ : Ix) : ν = μ ↔ ν.c = μ.c ∧ ν.p = μ.p := by
  obtain ⟨⟨a, b⟩, _⟩ := ν; obtain ⟨⟨c, d⟩, _⟩ := μ; /-> a : ℕ;  b : ℕ × ℕ;  property✝¹ : ⟨a, b⟩ ∈ (range NC).sigma cI;  c : ℕ;  d : ℕ × ℕ;  property✝ : ⟨c, d⟩ ∈ (range NC).sigma cI  ⊢ ⟨⟨a, b⟩, property✝¹⟩ = ⟨⟨c, d⟩, property✝⟩ ↔ Ix.c ⟨⟨a, b⟩, property✝¹⟩ = Ix.c ⟨⟨c, d⟩, property✝⟩ ∧ p ⟨⟨a, b⟩, property✝¹⟩ = p ⟨⟨c, d⟩, property✝⟩ -/ simp [Ix.c, Ix.p]

variable (hF : Facts)
include hF
lemma exists_net {n u} (X : Ext n u) : ∃ N : Net sys (web n u) (fun t => t.1 < NL ∧ t.2 < NR),
    (∀ s ∈ shells (NL + 1) n, ∀ m, N.an s m = kill u s m) ∧ sys.pr 0 (N.St (spinVec 0 amp) 0) = sys.vac := by
  obtain ⟨O, hO⟩ := trial_modes hF X
  --> O : Modes sys (shells (NL + 1) n) (fun t => t.1 < NL ∧ t.2 < NR) (dmat u) (avec u)
  --> hO : ∀ s ∈ shells (NL + 1) n, ∀ (m : ℤ), O.an s m = kill u s m
  have occ := fun (ν : Ix) => (basis hF ν.hc).occ ν.p ν.hp
  --> occ : ∀ (ν : Ix) (M : ℤ), el ν.c ν.p M ∈ Occ (cms ν.c)
  have mu := fun (ν : Ix) => (basis hF ν.hc).mu ν.p ν.hp
  --> mu : ∀ (ν : Ix), Mu ν.p.1 (el ν.c ν.p)
  have sh : ∀ ν : Ix, ∀ s ∈ cms ν.c, s ∈ shells (NL + 1) n ∧ s.1 < NL ∧ s.2 < NR := fun ν s h => by
    --> ν : Ix;  s : Shell;  h : s ∈ cms ν.c  ⊢ s ∈ shells (NL + 1) n ∧ s.1 < NL ∧ s.2 < NR
    have := cms_le hF ν.hc h; have := X.le s.1; rw [mem_shells]; /-> this✝ : ν.c ≠ 0 ∧ s.1 < NL ∧ s.2 < NR ∧ (s.1 < hl (ch ν.c) ∨ s.1 = hl (ch ν.c) ∧ s.2 ≤ ci ν.c);  this : s.1 < NL + 1 → NR ≤ n s.1  ⊢ (s.1 < NL + 1 ∧ s.2 < n s.1) ∧ s.1 < NL ∧ s.2 < NR -/ omega
  have root : ∀ ν : Ix, cNum ν.c = 0 → ν.c = 0 ∧ ν.p = (0, 0) := fun ν h => by
    --> ν : Ix;  h : cNum ν.c = 0  ⊢ ν.c = 0 ∧ ν.p = (0, 0)
    have c : ν.c = 0 := cms_inj hF ν.hc (fact10 hF).1 (by rw [cms_zero, ← Multiset.card_eq_zero, (cms_data hF ν.hc).1, h])
    exact ⟨c, by simpa [c, cI_root hF (fact10 hF).2.1] using ν.hp⟩
  refine ⟨⟨O, fun ν M => O.emb (el ν.c ν.p M), fun ν μ M K => ?_, fun w ν M => ?_, fun a b ν M => ?_, fun ρ s h m M => ?_, fun s hs m ν M => ?_, fun ν s ρ h => ?_,
    fun q ν M => O.P_emb (occ ν M) (sh ν) q, fun s t => ?_, fun s => ite_nonneg zero_le_one le_rfl, fun ν h => congrArg Prod.fst (root ν h).2⟩, hO, ?_⟩
  --> ν μ : Ix;  M K : ℤ
  --> ⊢ ⟪O.emb (el ν.c ν.p M), O.emb (el μ.c μ.p K)⟫ = if ν = μ then if M = K ∧ -↑((web n u).sp ν) ≤ M ∧ M ≤ ↑((web n u).sp ν) then 1 else 0 else 0
  · rw [O.inner_emb (occ ν M) (occ μ K) fun s h => (sh ν s h).1]; simp only [Ix.ext_iff']
    --> ⊢ (fi (el ν.c ν.p M)) (el μ.c μ.p K) = if ν.c = μ.c ∧ ν.p = μ.p then if M = K ∧ -↑ν.p.1 ≤ M ∧ M ≤ ↑ν.p.1 then 1 else 0 else 0
    by_cases e : ν.c = μ.c
    --> e : ν.c = μ.c
    · rw [← e, (basis hF ν.hc).inner ν.hp (e ▸ μ.hp)]; /-> ⊢ (if ν.p = μ.p then … else 0) = if ν.c = ν.c ∧ ν.p = μ.p then if M = K ∧ -↑ν.p.1 ≤ M ∧ M ≤ ↑ν.p.1 then 1 else 0 else 0 -/ simp only [true_and]
    --> e : ¬ν.c = μ.c
    · rw [if_neg fun h => e h.1, occ_orth (occ ν M) (occ μ K) fun h => e (cms_inj hF ν.hc μ.hc h)]
  --> w : ℕ → ℝ;  ν : Ix;  M : ℤ
  --> ⊢ (sys.fn w) (O.emb (el ν.c ν.p M)) = w ((web n u).num ν) • O.emb (el ν.c ν.p M)
  · rw [O.fn_emb (occ ν M), (cms_data hF ν.hc).1]
  --> a b : ℝ;  ν : Ix;  M : ℤ
  --> ⊢ ∑ s ∈ (web n u).Sh, ∑ m ∈ wts s.1, (a + b * (web n u).γ s) • (O.cr s m) ((O.an s m) (O.emb (el ν.c ν.p M))) = (a * ↑((web n u).num ν) + b * ↑((web n u).far ν)) • O.emb (el ν.c ν.p M)
  · refine (O.euler (occ ν M) (fun s h => (sh ν s h).1) _).trans (congrArg (· • _) ?_)
    --> ⊢ (Multiset.map (fun s => a + b * (web n u).γ s) (cms ν.c)).sum = a * ↑((web n u).num ν) + b * ↑((web n u).far ν)
    simp only [Multiset.sum_map_add, Multiset.sum_map_mul_left, (cms_data hF ν.hc).2.1]; /-> ⊢ (Multiset.map (fun i => a) (cms ν.c)).sum + b * ↑(cOut ν.c) = a * ↑(cNum ν.c) + b * ↑(cOut ν.c) -/ simp [(cms_data hF ν.hc).1, mul_comm]
  --> ρ : Ix;  s : Shell;  h : (web n u).lk ρ s ≠ 0;  m M : ℤ
  --> ⊢ (O.cr s m) (O.emb (el ρ.c ρ.p M)) = ∑ ν, ((web n u).Bt ν s ρ * cg ((web n u).sp ρ) s.1 ((web n u).sp ν) M m) • O.emb (el ν.c ν.p (M + m))
  · obtain ⟨k, L, -, e, rfl⟩ := lnk_spec hF ρ.hc h
    --> k : ℕ;  L : IsLink k;  e : ρ.c = lr k;  h : (web n u).lk ρ (lsh k) ≠ 0
    --> ⊢ (O.cr (lsh k) m) (O.emb (el ρ.c ρ.p M)) = ∑ ν, ((web n u).Bt ν (lsh k) ρ * cg ((web n u).sp ρ) (lsh k).1 ((web n u).sp ν) M m) • O.emb (el ν.c ν.p (M + m))
    have B := basis hF L.hc; rw [L.ms, ← e] at B
    --> B : IsBasis (lsh k ::ₘ cms ρ.c) (cI (lc k)) (fun x => x.1) (el (lc k))
    refine Eq.trans ?_ (sum_ix fun c x => (bt c x (lsh k) ρ.c ρ.p * cg ρ.p.1 (lsh k).1 x.1 M m) • O.emb (el c x (M + m))).symm
    --> ⊢ … = ∑ c ∈ range NC, ∑ p ∈ cI c, (bt c p (lsh k) ρ.c ρ.p * cg ρ.p.1 (lsh k).1 p.1 M m) • O.emb (el c p (M + m))
    rw [← O.emb_xx, B.mul_eq (mu ρ) (occ ρ), sum_eq_single_of_mem _ (mem_range.2 L.hc) fun c hc h => sum_eq_zero fun x hx => by
      --> c : ℕ;  hc : c ∈ range NC;  h : c ≠ lc k;  x : ℕ × ℕ;  hx : x ∈ cI c
      --> ⊢ (bt c x (lsh k) ρ.c ρ.p * cg ρ.p.1 (lsh k).1 x.1 M m) • O.emb (el c x (M + m)) = 0
      rw [bt_link hF (mem_range.1 hc) ρ.hc hx ρ.hp fun j J a b d => h (by rw [a, ← J.up, ← b, ← d, e, L.up])]; /-> ⊢ (0 * cg ρ.p.1 (lsh k).1 x.1 M m) • O.emb (el c x (M + m)) = 0 -/ simp]
    --> ⊢ O.emb (∑ ν ∈ cI (lc k), (red (lsh k) ν.1 ρ.p.1 (el (lc k) ν) (el ρ.c ρ.p) * cg ρ.p.1 (lsh k).1 ν.1 M m) • el (lc k) ν (M + m)) = ∑ x ∈ cI (lc k), (bt (lc k) x (lsh k) ρ.c ρ.p * cg ρ.p.1 (lsh k).1 x.1 M m) • O.emb (el (lc k) x (M + m))
    simp only [map_sum, map_smul, bt]
  --> s : Shell;  hs : s ∈ (web n u).Sh;  m : ℤ;  ν : Ix;  M : ℤ
  --> ⊢ (O.an s m) (O.emb (el ν.c ν.p M)) = ∑ ρ, ((web n u).Bt ν s ρ * cg ((web n u).sp ρ) s.1 ((web n u).sp ν) (M - m) m) • O.emb (el ρ.c ρ.p (M - m))
  · refine Eq.trans ?_ (sum_ix fun r y => (bt ν.c ν.p s r y * cg y.1 s.1 ν.p.1 (M - m) m) • O.emb (el r y (M - m))).symm
    --> ⊢ (O.an s m) (O.emb (el ν.c ν.p M)) = ∑ c ∈ range NC, ∑ p ∈ cI c, (bt ν.c ν.p s c p * cg p.1 s.1 ν.p.1 (M - m) m) • O.emb (el c p (M - m))
    rw [O.an_emb (occ ν M) hs]
    --> ⊢ O.emb ((dx s m) (el ν.c ν.p M)) = …
    by_cases h : s ∈ cms ν.c
    --> h : s ∈ cms ν.c
    · obtain ⟨k, L, e, rfl⟩ := mem_link hF ν.hc h
      --> k : ℕ;  L : IsLink k;  e : ν.c = lc k;  hs : lsh k ∈ (web n u).Sh;  h : lsh k ∈ cms ν.c
      --> ⊢ O.emb ((dx (lsh k) m) (el ν.c ν.p M)) = ∑ c ∈ range NC, ∑ p ∈ cI c, (bt ν.c ν.p (lsh k) c p * cg p.1 (lsh k).1 ν.p.1 (M - m) m) • O.emb (el c p (M - m))
      rw [(basis hF L.hr).dx_eq (mu ν) (by rw [← L.ms, ← e]; exact occ ν), sum_eq_single_of_mem _ (mem_range.2 L.hr) fun c hc h => sum_eq_zero fun x hx => by
        --> c : ℕ;  hc : c ∈ range NC;  h : c ≠ lr k;  x : ℕ × ℕ;  hx : x ∈ cI c
        --> ⊢ (bt ν.c ν.p (lsh k) c x * cg x.1 (lsh k).1 ν.p.1 (M - m) m) • O.emb (el c x (M - m)) = 0
        rw [bt_link hF ν.hc (mem_range.1 hc) ν.hp hx fun j J a b d => h (cms_inj hF (mem_range.1 hc) L.hr (by
          --> j : ℕ;  J : IsLink j;  a : ν.c = lc j;  b : c = lr j;  d : lsh k = lsh j  ⊢ cms c = cms (lr k)
          have := J.ms; rw [← a, ← b, ← d, e, L.ms] at this; simpa using this.symm))]; /-> ⊢ (0 * cg x.1 (lsh k).1 ν.p.1 (M - m) m) • O.emb (el c x (M - m)) = 0 -/ simp]
      --> ⊢ O.emb (∑ ν_1 ∈ cI (lr k), (red (lsh k) ν.p.1 ν_1.1 (el ν.c ν.p) (el (lr k) ν_1) * cg ν_1.1 (lsh k).1 ν.p.1 (M - m) m) • el (lr k) ν_1 (M - m)) = ∑ x ∈ cI (lr k), (bt ν.c ν.p (lsh k) (lr k) x * cg x.1 (lsh k).1 ν.p.1 (M - m) m) • O.emb (el (lr k) x (M - m))
      simp only [map_sum, map_smul, bt]
    --> h : s ∉ cms ν.c
    · rw [dx_absent h (occ ν M), map_zero]; refine (sum_eq_zero fun c hc => sum_eq_zero fun x hx => ?_).symm
      --> c : ℕ;  hc : c ∈ range NC;  x : ℕ × ℕ;  hx : x ∈ cI c
      --> ⊢ (bt ν.c ν.p s c x * cg x.1 s.1 ν.p.1 (M - m) m) • O.emb (el c x (M - m)) = 0
      rw [bt_link hF ν.hc (mem_range.1 hc) ν.hp hx fun j J a b d => h (by simp [a, J.ms, d])]; /-> ⊢ (0 * cg x.1 s.1 ν.p.1 (M - m) m) • O.emb (el c x (M - m)) = 0 -/ simp
  --> ν : Ix;  s : Shell;  ρ : Ix;  h : (web n u).lk ρ s = 0  ⊢ (web n u).Bt ν s ρ = 0
  · exact bt_link hF ν.hc ρ.hc ν.hp ρ.hp fun k L a b d => L.pos (by rw [← L.up, ← b, ← d]; /-> k : ℕ;  L : IsLink k;  a : ν.c = lc k;  b : ρ.c = lr k;  d : s = lsh k  ⊢ lnk ρ.c s = 0 -/ exact h)
  --> s t : Shell  ⊢ (web n u).θ s t + (web n u).θ t s = 1
  · simp only [theta]; /-> ⊢ ((if min t.2 NR < min s.2 NR then 1 else if min t.2 NR = min s.2 NR then 1 / 2 else 0) + if min s.2 NR < min t.2 NR then 1 else if min s.2 NR = min t.2 NR then 1 / 2 else 0) = 1 -/ split_ifs <;> first | omega | norm_num
  --> ⊢ (sys.pr 0) ({ toModes := O, E := fun ν M => O.emb (el ν.c ν.p M), orth := ⋯, fn_E := ⋯, euler := ⋯, cr_E := ⋯, an_E := ⋯, Bt_out := ⋯, P_E := ⋯, θ_add := ⋯, γ_nonneg := ⋯, num_zero := ⋯ }.St (spinVec 0 amp) 0) = sys.vac
  · let o : Ix := ⟨⟨0, (0, 0)⟩, by simp [(fact10 hF).1, cI_root hF (fact10 hF).2.1]⟩
    rw [Grading.pr, Net.fn_St, Net.St, Fintype.sum_eq_single o fun ν h => by rw [if_neg fun e => h ((Ix.ext_iff' ν o).2 (root ν e))]; /-> ν : Ix;  h : ν ≠ o  ⊢ (0 * spinVec 0 amp ν) • ….E ν 0 = 0 -/ simp]
    --> ⊢ ((if (web n u).num o = 0 then 1 else 0) * spinVec 0 amp o) • ….E o 0 = sys.vac
    simp [o, Ix.c, Ix.p, spinVec, (fact10 hF).2.2.2.1, (fact10 hF).2.2.2.2.2.1, (fact13 hF).2.2.2, el_zero, unitM, O.emb_one]
lemma sys_gap {n u} (X : Ext n u) (x) : sys.Q (fun n => wW (min n M0)) x +
    ∑ s ∈ shells (NL + 1) n, ∑ m ∈ wts s.1, sys.Q (fun n => wMu (min (n + 1) M0) * if SL ≤ s.1 then 1 else 0) (kill u s m x) +
    (∑ q ∈ wts 1, sys.Q (fun n => wEta (min n M0)) (sys.K q x)) / 2 + coer * sys.size x ≤ sys.llp x + shiftS * ‖x‖ ^ 2 := by
  obtain ⟨O, hO⟩ := sos_modes hF
  --> O : Modes sys (shells SL sAll) (fun t => t.2 < sIn t.1) (dmat su) (avec su)
  --> hO : ∀ s ∈ shells SL sAll, ∀ (m : ℤ), O.an s m = kill su s m
  have g := Modes.gap (B := sys) ⟨O.cr, O.an, O.adj, O.ccr, O.cr_comm, O.cr_zero, O.an_fn, fun t ht hi m q x => by rw [O.P_cr t ht hi]; /-> t : Shell;  ht : t ∈ shells SL sAll;  hi : t.2 < sIn t.1;  m q : ℤ  ⊢ (O.cr t m) ((sys.P q) x) + ∑ s ∈ shells SL sAll, (dmat su s t * cg t.1 1 s.1 m q) • (O.cr s (m + q)) x = (O.cr t m) ((sys.P q) x) + ∑ s ∈ shells SL sAll, (sD s.1 s.2 t.1 t.2 * cg t.1 1 s.1 m q) • (O.cr s (m + q)) x -/ simp +contextual only [sD_eq hF],
    fun s h => if_neg h, fun q x => by rw [O.G_eq]; simp +contextual only [sA_eq hF]⟩ hF x
  --> g : sys.Q (fun n => wW (min n M0)) x + (sys.Q (fun n => ↑n * wMu (min n M0)) x - ∑ s ∈ shells SL sAll, ∑ m ∈ wts s.1, sys.Q (fun n => wMu (min (n + 1) M0)) (({ cr := O.cr, an := O.an, adj := ⋯, ccr := ⋯, cr_comm := ⋯, cr_zero := ⋯, an_fn := ⋯, P_cr := ⋯, Av_zero := ⋯, G_eq := ⋯ }.an s m) x)) + (∑ q ∈ wts 1, sys.Q (fun n => wEta (min n M0)) ((sys.K q) x)) / 2 + coer * sys.size x ≤ sys.llp x + shiftS * ‖x‖ ^ 2
  simp +contextual only [hO] at g
  --> g : sys.Q (fun n => wW (min n M0)) x + (… - ∑ x_1 ∈ shells SL sAll, ∑ x_2 ∈ wts x_1.1, sys.Q (fun n => wMu (min (n + 1) M0)) ((kill su x_1 x_2) x)) + … + coer * sys.size x ≤ sys.llp x + shiftS * ‖x‖ ^ 2
  linarith [joint_bessel hF X (fun n => wMu (min n M0)) (fun n => ((fact5 hF).2.2 _ (by omega)).1) x]

theorem bounds (ha : alpha = coupling) (h0 : 0 ≤ coupling) : Claim lowerBound ∧ ¬Claim upperBound := by
  obtain ⟨n, u, X⟩ := exists_ext hF
  --> n : ℕ → ℕ;  u : ℕ → ℕ → Wave;  X : Ext n u
  obtain ⟨N, hN, hv⟩ := exists_net hF X
  --> N : Net sys (web n u) fun t => t.1 < NL ∧ t.2 < NR
  --> hN : ∀ s ∈ shells (NL + 1) n, ∀ (m : ℤ), N.an s m = kill u s m
  --> hv : (sys.pr 0) (N.St (spinVec 0 amp) 0) = sys.vac
  obtain ⟨c0, m0, w⟩ := fact5 hF; obtain ⟨x0, x1, x2, -⟩ := fact13 hF
  --> c0 : 0 < coer;  m0 : 0 < M0
  --> w : ∀ m < M0 + 1, 0 ≤ wMu m ∧ 0 < wEta m ∧ 0 ≤ wW m + floorW ∧ (m = 0 ∨ 0 < wW m);  x0 : 0 ≤ mix
  --> x1 : mix ≤ 1;  x2 : 0 ≤ floorW
  have w := fun n => w (min n M0) (by omega)
  --> w : ∀ (n : ℕ), 0 ≤ wMu (min n M0) ∧ 0 < wEta (min n M0) ∧ 0 ≤ wW (min n M0) + floorW ∧ (min n M0 = 0 ∨ 0 < wW (min n M0))
  have hφ : ∀ J, (web n u).Spin J (spinVec J amp) := fun J ν h => if_neg fun e => h e.1
  have ht : ∀ ν s ρ, ¬Tri ((web n u).sp ρ) s.1 ((web n u).sp ν) → (web n u).Bt ν s ρ = 0 := fun ν s ρ h => red_tri h _ _
  have weak : ∀ c, (∀ n, 0 ≤ wW (min n M0) + c) → ∀ x, coer * sys.size x ≤ sys.llp x + (shiftS + c) * ‖x‖ ^ 2 := fun c h x => by
    --> c : ℝ;  h : ∀ (n : ℕ), 0 ≤ wW (min n M0) + c;  x : Cx Many
    --> ⊢ coer * sys.size x ≤ sys.llp x + (shiftS + c) * ‖x‖ ^ 2
    have a := sys.Q_nonneg h x; rw [sys.Q_add, sys.Q_const] at a
    --> a : 0 ≤ sys.Q (fun n => wW (min n M0)) x + c * ‖x‖ ^ 2
    have b := sum_nonneg fun q (_ : q ∈ wts 1) => sys.Q_nonneg (fun n => (w n).2.1.le) (sys.K q x)
    --> b : 0 ≤ ∑ i ∈ wts 1, sys.Q (fun n => wEta (min n M0)) ((sys.K i) x)
    have d : 0 ≤ ∑ s ∈ shells (NL + 1) n, ∑ m ∈ wts s.1, sys.Q (fun n => wMu (min (n + 1) M0) * if SL ≤ s.1 then 1 else 0) (kill u s m x) :=
      sum_nonneg fun _ _ => sum_nonneg fun _ _ => sys.Q_nonneg (fun n => mul_nonneg (w _).1 (by positivity)) _
    linarith [sys_gap hF X x]
  have hf : coupling - 2 * Wave.V (gsum 0) + Many.fock.Qs (gsum 0) ≤ tiny ^ 2 / 4 := by rw [Vf_eq hF ha, Qf_eq hF, ← ha]; /-> ⊢ alpha - 2 * Vf + Qf ≤ tiny ^ 2 / 4 -/ exact (fact1 hF).2
  have hm : tiny * (2 + 16 * Qf) = mix * coer := (div_mul_cancel₀ _ c0.ne').symm
  constructor
  --> ⊢ Claim lowerBound
  · obtain ⟨c, c1, c2, c3⟩ : ∃ c, shiftS ≤ c ∧ lowerBound ≤ -(Qf + c + mix * floorW) ∧ ∀ x : Many, 0 ≤ sys.llp (re x) + c * ‖re x‖ ^ 2 := by
      rcases fact14 hF with ⟨a, b⟩ | ⟨a, b⟩
      --> a : 0 ≤ wW 0;  b : lowerBound ≤ -(Qf + shiftS + mix * floorW)
      · refine ⟨_, le_rfl, b, fun x => (mul_nonneg c0.le (sys.size_nonneg (re x))).trans ?_⟩
        --> x : Many  ⊢ coer * sys.size (re x) ≤ sys.llp (re x) + shiftS * ‖re x‖ ^ 2
        simpa using weak 0 (fun n => by rcases (w n).2.2.2 with h | h; rwa [h, add_zero]; linarith) (re x)
      --> a : shiftS ≤ shiftT;  b : lowerBound ≤ -(Qf + (shiftT + max 0 (residualT - energyT)) + mix * floorW)
      refine ⟨_, le_add_of_le_of_nonneg a (le_max_left _ _), b, fun x => ?_⟩
      --> x : Many  ⊢ 0 ≤ sys.llp (re x) + (shiftT + max 0 (residualT - energyT)) * ‖re x‖ ^ 2
      have t1 := inner_sq_le Many.fock.vac x; rw [Many.fock.norm_vac] at t1
      --> t1 : ⟪Many.fock.vac, x⟫ ^ 2 ≤ 1 ^ 2 * ‖x‖ ^ 2
      have t2 : sys.pr 0 (re x) = ⟪Many.fock.vac, x⟫ • sys.vac := by apply cx_ext <;> simp [Grading.pr, Fock.base, Many.fock.pr_zero]
      generalize ⟪Many.fock.vac, x⟫ = t at t1 t2
      --> t : ℝ;  t1 : t ^ 2 ≤ 1 ^ 2 * ‖x‖ ^ 2;  t2 : (sys.pr 0) (re x) = t • sys.vac
      have T := N.temple (hφ 0) (hφ 1) ht (w := fun n => wW (min n M0)) (η := fun n => wEta (min n M0)) (μ := fun n => wMu (min n M0)) shiftT
        (fun n h => (w n).2.2.2.resolve_left (by omega)) (fun n => (w n).2.1) (fun n => (w n).1) t (re x - t • N.St (spinVec 0 amp) 0) (by rw [map_sub, map_smul, hv, t2, sub_self]) (by
          --> ⊢ sys.Q (fun n => wW (min n M0)) (re x - t • N.St (spinVec 0 amp) 0) + ∑ s ∈ (web n u).Sh, ∑ m ∈ wts s.1, sys.Q (fun n_1 => wMu (min (n_1 + 1) M0) * (web n u).γ s) ((N.an s m) (re x - t • N.St (spinVec 0 amp) 0)) + (∑ q ∈ wts 1, sys.Q (fun n => wEta (min n M0)) ((sys.K q) (re x - t • N.St (spinVec 0 amp) 0))) / 2 ≤ sys.llp (re x - t • N.St (spinVec 0 amp) 0) + shiftT * ‖re x - t • N.St (spinVec 0 amp) 0‖ ^ 2
          generalize re x - t • N.St (spinVec 0 amp) 0 = y; simp +contextual only [hN]
          --> y : Cx Many
          --> ⊢ sys.Q (fun n => wW (min n M0)) y + ∑ x ∈ shells (NL + 1) n, ∑ x_1 ∈ wts x.1, sys.Q (fun n => wMu (min (n + 1) M0) * if SL ≤ x.1 then 1 else 0) ((kill u x x_1) y) + (∑ q ∈ wts 1, sys.Q (fun n => wEta (min n M0)) ((sys.K q) y)) / 2 ≤ sys.llp y + shiftT * ‖y‖ ^ 2
          linarith [sys_gap hF X y, mul_nonneg c0.le (sys.size_nonneg y), mul_le_mul_of_nonneg_right a (sq_nonneg ‖y‖)])
      --> T : t ^ 2 * ((web n u).energy (spinVec 0 amp) shiftT - (web n u).res (spinVec 0 amp) (spinVec 1 amp) shiftT (fun n => wW (min n M0)) (fun n => wEta (min n M0)) fun n => wMu (min n M0)) ≤ sys.llp (t • N.St (spinVec 0 amp) 0 + (re x - t • N.St (spinVec 0 amp) 0)) + shiftT * ‖t • N.St (spinVec 0 amp) 0 + (re x - t • N.St (spinVec 0 amp) 0)‖ ^ 2
      rw [add_sub_cancel, energy_eq hF X, res_eq hF X] at T
      --> T : t ^ 2 * (energyT - residualT) ≤ sys.llp (re x) + shiftT * ‖re x‖ ^ 2
      have t3 : t ^ 2 ≤ ‖re x‖ ^ 2 := by rw [Fock.cx_norm]; /-> ⊢ t ^ 2 ≤ ‖WithLp.fst (re x)‖ ^ 2 + ‖WithLp.snd (re x)‖ ^ 2 -/ simpa using t1
      linarith [mul_le_mul (le_max_right 0 (residualT - energyT)) t3 (sq_nonneg t) (le_max_left _ _)]
    refine Many.claim (Many.fock.lower (fact1 hF).1 (sharp h0) hf Many.mean_spec fun x => ?_)
    --> x : Many
    --> ⊢ (Many.fock.Qs (gsum 0) + lowerBound) * ‖x‖ ^ 2 + tiny * (2 + 16 * Many.fock.Qs (gsum 0)) * Many.fock.size x ≤ Many.fock.llp (gsum 0) x
    have a := c3 x; have b := weak floorW (fun n => (w n).2.2.1) (re x)
    --> a : 0 ≤ sys.llp (re x) + c * ‖re x‖ ^ 2
    --> b : coer * sys.size (re x) ≤ sys.llp (re x) + (shiftS + floorW) * ‖re x‖ ^ 2
    simp only [Fock.base_llp, Fock.base_size, Fock.cx_norm, re_fst, re_snd, show Many.fock.size 0 = 0 by simp [Fock.size, Fock.N, Grading.Q],
      show Many.fock.llp (gsum 0) 0 = 0 by simp [Fock.llp, Fock.N, Grading.Q], norm_zero] at a b
    --> a : 0 ≤ Many.fock.llp (gsum 0) x + 0 + c * (‖x‖ ^ 2 + 0 ^ 2)
    --> b : coer * (Many.fock.size x + 0) ≤ Many.fock.llp (gsum 0) x + 0 + (shiftS + floorW) * (‖x‖ ^ 2 + 0 ^ 2)
    rw [Qf_eq hF, hm]
    --> ⊢ (Qf + lowerBound) * ‖x‖ ^ 2 + mix * coer * Many.fock.size x ≤ Many.fock.llp (gsum 0) x
    linarith [mul_nonneg (sub_nonneg.2 x1) a, mul_le_mul_of_nonneg_left b x0, mul_le_mul_of_nonneg_right c2 (sq_nonneg ‖x‖), mul_le_mul_of_nonneg_right c1 (mul_nonneg x0 (sq_nonneg ‖x‖))]
  --> ⊢ ¬Claim upperBound
  · obtain ⟨p, a, c⟩ := fact15 hF
    --> p : 0 < normT;  a : (1 + mix) * (energyT + excessT) / normT + mix * floorW - Qf - shiftT < upperBound
    --> c : shiftS ≤ shiftT
    obtain ⟨-, e1, e2⟩ := N.energy_bounds (hφ 0) ht shiftT
    --> e1 : sys.llp (N.St (spinVec 0 amp) 0) + shiftT * ‖N.St (spinVec 0 amp) 0‖ ^ 2 ≤ (web n u).energy (spinVec 0 amp) shiftT + 3 / 2 * (web n u).leak (fun x n => ↑n + 1) ((web n u).Y1 (spinVec 0 amp))
    --> e2 : ‖N.St (spinVec 0 amp) 0‖ ^ 2 = ∑ ν, spinVec 0 amp ν ^ 2
    rw [energy_eq hF X, leak1_eq hF X, ← excessT] at e1; rw [norm_eq hF X] at e2
    --> e1 : sys.llp (N.St (spinVec 0 amp) 0) + shiftT * ‖N.St (spinVec 0 amp) 0‖ ^ 2 ≤ energyT + excessT
    --> e2 : ‖N.St (spinVec 0 amp) 0‖ ^ 2 = normT
    generalize N.St (spinVec 0 amp) 0 = x at e1 e2
    --> x : Cx Many;  e1 : sys.llp x + shiftT * ‖x‖ ^ 2 ≤ energyT + excessT;  e2 : ‖x‖ ^ 2 = normT
    have b := weak floorW (fun n => (w n).2.2.1) x
    --> b : coer * sys.size x ≤ sys.llp x + (shiftS + floorW) * ‖x‖ ^ 2
    have key : sys.llp x + mix * coer * sys.size x < (Qf + upperBound) * ‖x‖ ^ 2 := by
      rw [e2] at b e1 ⊢
      --> e1 : sys.llp x + shiftT * normT ≤ energyT + excessT
      --> b : coer * sys.size x ≤ sys.llp x + (shiftS + floorW) * normT
      --> ⊢ sys.llp x + mix * coer * sys.size x < (Qf + upperBound) * normT
      linarith [mul_lt_mul_of_pos_right a p, div_mul_cancel₀ ((1 + mix) * (energyT + excessT)) p.ne', mul_le_mul_of_nonneg_left b x0, mul_le_mul_of_nonneg_left e1 x0,
        mul_le_mul_of_nonneg_right c (mul_nonneg x0 p.le)]
    rw [Fock.base_llp, Fock.base_size, Fock.cx_norm, ← hm, ← Qf_eq hF] at key
    --> key : Many.fock.llp (gsum 0) (WithLp.fst x) + Many.fock.llp (gsum 0) (WithLp.snd x) + tiny * (2 + 16 * Many.fock.Qs (gsum 0)) * (Many.fock.size (WithLp.fst x) + Many.fock.size (WithLp.snd x)) < (Many.fock.Qs (gsum 0) + upperBound) * (‖WithLp.fst x‖ ^ 2 + ‖WithLp.snd x‖ ^ 2)
    intro H
    --> H : Claim upperBound  ⊢ False
    have := fun y => not_lt.1 fun h => (Many.fock.upper (E := upperBound) (x := y) (fact1 hF).1 (sharp h0) hf Many.mean_spec h).elim fun T hT => Many.not_claim hT H
    --> this : ∀ (y : Many), (Many.fock.Qs (gsum 0) + upperBound) * ‖y‖ ^ 2 ≤ Many.fock.llp (gsum 0) y + tiny * (2 + 16 * Many.fock.Qs (gsum 0)) * Many.fock.size y
    linarith [this x.fst, this x.snd]
end Pol
end

theorem main : Facts → Claim (-3.170626759) ∧ ¬Claim (-3.170564601) :=
  fun h => Pol.bounds h (by norm_num [Numerics.alpha, coupling]) (by norm_num [coupling])
```
